# Charge gap of Ga²⁶⁺: bounds proved in Lean

## Problem

I want rigorous lower and upper bounds on the charge gap of the gallium ion Ga²⁶⁺, in hartree. That is its ionisation energy minus its electron affinity, E(4) + E(6) − 2 E(5), where E(n) is the ground-state energy with n electrons. The Hamiltonian is the nonrelativistic Coulomb one, with a fixed point nucleus. Each energy is the infimum over states of every spin.

## Result

The exact value is between 4.190162 and 4.901914. The bounds differ by 15% of the upper one.

## The claim in Lean 4

```lean
import Mathlib

open MeasureTheory

abbrev Space := EuclideanSpace ℝ (Fin 3)

/-- `N` quantum particles: their masses, their potential energy, and a condition on their wave function. -/
structure Particles (N : ℕ) where
  mass : Fin N → ℝ
  potential : (Fin N → Space) → ℝ
  Allowed : ((Fin N → Space) → ℝ) → Prop

def Particles.IsState {N : ℕ} (S : Particles N) (ψ : (Fin N → Space) → ℝ) : Prop :=
  ContDiff ℝ (⊤ : ℕ∞) ψ ∧ HasCompactSupport ψ ∧ S.Allowed ψ ∧ ∫ x, ψ x ^ 2 = 1

noncomputable def kinetic {N : ℕ} (mass : Fin N → ℝ) (ψ : (Fin N → Space) → ℝ)
    (x : Fin N → Space) : ℝ :=
  ∑ i, ∑ k, fderiv ℝ ψ x (Pi.single i (EuclideanSpace.single k 1)) ^ 2 / (2 * mass i)

noncomputable def Particles.energy {N : ℕ} (S : Particles N) (ψ : (Fin N → Space) → ℝ) : ℝ :=
  ∫ x, (kinetic S.mass ψ x + S.potential x * ψ x ^ 2)

noncomputable def Particles.groundEnergy {N : ℕ} (S : Particles N) : ℝ :=
  sInf (S.energy '' {ψ | S.IsState ψ})

/-- The Pauli principle for electrons, of which the first `up` have spin up and the rest spin down. -/
def Pauli {N : ℕ} (up : ℕ) (ψ : (Fin N → Space) → ℝ) : Prop :=
  ∀ i j : Fin N, i ≠ j → (i.val < up ↔ j.val < up) → ∀ x, ψ (x ∘ Equiv.swap i j) = -ψ x

/-- The Coulomb energy of electrons at `x`, among nuclei given as (charge, position). -/
noncomputable def coulomb {N : ℕ} (nuclei : List (ℝ × Space)) (x : Fin N → Space) : ℝ :=
  ∑ i, ((∑ j ∈ Finset.Iio i, 1 / ‖x i - x j‖) - (nuclei.map fun n => n.1 / ‖x i - n.2‖).sum)

/-- The Coulomb repulsion of the nuclei, with each pair counted once. -/
noncomputable def nuclearRepulsion : List (ℝ × Space) → ℝ
  | [] => 0
  | n :: rest => (rest.map fun m => n.1 * m.1 / ‖n.2 - m.2‖).sum + nuclearRepulsion rest

/-- `N` electrons, `up` of them with spin up, among fixed nuclei. -/
noncomputable def molecule (N up : ℕ) (nuclei : List (ℝ × Space)) : Particles N where
  mass _ := 1
  potential x := coulomb nuclei x + nuclearRepulsion nuclei
  Allowed := Pauli up

/-- The same particles, with a further condition on their wave function. -/
def Particles.restrict {N : ℕ} (S : Particles N) (P : ((Fin N → Space) → ℝ) → Prop) : Particles N :=
  { S with Allowed := fun ψ => S.Allowed ψ ∧ P ψ }

/-- The same particles, with `V` added to their potential energy. -/
def Particles.perturb {N : ℕ} (S : Particles N) (V : (Fin N → Space) → ℝ) : Particles N :=
  { S with potential := fun x => S.potential x + V x }

/-- The energy levels, by the min-max principle. They are counted from 0, with multiplicity. -/
noncomputable def Particles.level {N : ℕ} (S : Particles N) (k : ℕ) : ℝ :=
  sInf {E | ∃ ψ : Fin (k + 1) → (Fin N → Space) → ℝ, ∀ c : Fin (k + 1) → ℝ, ∑ a, c a ^ 2 = 1 →
    S.IsState (∑ a, c a • ψ a) ∧ S.energy (∑ a, c a • ψ a) ≤ E}

noncomputable def mean {N : ℕ} (f ψ : (Fin N → Space) → ℝ) : ℝ :=
  ∫ x, f x * ψ x ^ 2

/-- The value of `A` in the ground state, or its least value if there are several: the lower limit of
`A ψ` as the energy of `ψ` tends to the lowest. -/
noncomputable def Particles.groundValue {N : ℕ} (S : Particles N) (A : ((Fin N → Space) → ℝ) → ℝ) : ℝ :=
  sSup {a | ∃ ε > 0, ∀ ψ, S.IsState ψ → S.energy ψ ≤ S.groundEnergy + ε → a ≤ A ψ}

noncomputable def nuclei : List (ℝ × Space) :=
  [(31, !₂[0, 0, 0])]

noncomputable def quantity : ℝ :=
  (molecule 4 2 nuclei).groundEnergy
    + (molecule 6 3 nuclei).groundEnergy
    - 2 * (molecule 5 3 nuclei).groundEnergy

def Claim (bound : ℝ) : Prop :=
  bound ≤ quantity
```

## Numerical facts

These assertions were checked in ball arithmetic. The proof assumes them, as the proposition `Facts` about exact real numbers, with their definitions in the namespace `Numerics`. A body of `...` stands for an array in the certificate.

```python
def qm_choices(n: Nat, up: Nat) -> Nat:
    return n if n <= up else n - up

def qm_swap(a: Nat, b: Nat, i: Nat) -> Nat:
    return b if i == a else a if i == b else i

# The number of permutations of n electrons that keep each one's spin.
def qm_perms(n: Nat, up: Nat) -> Nat:
    return 1 if n == 0 else qm_choices(n, up) * qm_perms(n - 1, up)

# Where the p-th of them sends i.
def qm_perm(n: Nat, up: Nat, p: Nat, i: Nat) -> Nat:
    w = qm_choices(n, up)
    return i if n == 0 else qm_swap(n - 1, n - 1 - p % w, qm_perm(n - 1, up, p // w, i))

def qm_perm_sign(n: Nat, up: Nat, p: Nat) -> Real:
    w = qm_choices(n, up)
    return 1 if n == 0 else (1 if p % w == 0 else -1) * qm_perm_sign(n - 1, up, p // w)

@table(122)
def lA(A: Nat) -> Nat:
    return sum(1 if (i+1)*(i+1) <= A else 0 for i in range(10))
def ntd(A: Nat) -> Nat: ...
def ycd(A: Nat, t: Nat) -> Real: ...
def yed(A: Nat, t: Nat, i: Nat) -> Nat: ...
def nt(A: Nat) -> Nat:
    return 3 if A == 6 else 2 if A == 8 else 1 if A < 9 else ntd(A)
def yc(A: Nat, t: Nat) -> Real:
    return ((2.0 if A == 6 else 1.0) if t == 0 else -1.0) if A < 9 else ycd(A,t)
def ye(A: Nat, t: Nat, i: Nat) -> Nat:
    return (0 if A == 0 else 3 if A == 1 else 9 if A == 2 else 1 if A == 3 else 4 if A == 4 else 12 if A == 5 else (18 if t == 0 else 2 if t == 1 else 6) if A == 6 else 10 if A == 7 else 2 if t == 0 else 6) // 3**i % 3 if A < 9 else yed(A,t,i)
@table(40)
def gmo(n: Nat) -> Real:
    return prod(2*real(i)+1 for i in range(n//2)) if n % 2 == 0 else 0
@table(40)
def ddf(n: Nat) -> Real:
    return prod(2*real(i)+3 for i in range(n//2))
def Gi(A: Nat, B: Nat, C: Nat) -> Real:
    return sum(yc(A,s)*yc(B,t)*yc(C,u)*prod(gmo(ye(A,s,i)+ye(B,t,i)+ye(C,u,i)) for i in range(3)) for s in range(nt(A)) for t in range(nt(B)) for u in range(nt(C)))
@table(121)
def ny(A: Nat) -> Real:
    return sqrt(ddf(2*lA(A))/Gi(0,A,A))
def G0(A: Nat, B: Nat, C: Nat) -> Real:
    return ny(A)*ny(B)*ny(C)*(Gi(A,B,C)/ddf(lA(A)+lA(B)+lA(C)))
@table(16,121,121)
def Gt(A: Nat, B: Nat, C: Nat) -> Real:
    return G0(A,B,C)
@table(81,81,100)
def Gfull(A: Nat, B: Nat, C: Nat) -> Real:
    return G0(A,B,C)
def Gw(A: Nat, B: Nat, C: Nat) -> Real:
    return Gfull(A,B,C) if A < 81 and B < 81 and C < 100 else Gt(A,B,C) if A < 16 else Gt(B,A,C) if B < 16 else Gt(C,A,B) if C < 16 else G0(A,B,C)
assert all(ye(A,t,0)+ye(A,t,1)+ye(A,t,2) == lA(A) for A in range(121) for t in range(nt(A))) # @ydeg
assert all(0 < Gi(0,A,A) for A in range(121)) # @ypos
assert all(A == B or Gt(0,A,B) == 0 for A in range(121) for B in range(121)) # @yorth
def yl(A: Nat, t: Nat, i: Nat, j: Nat) -> Nat:
    return ye(A,t,j) - (2 if i == j else 0)
assert all(sum(yc(A,t)*(real(ye(A,t,i))*(real(ye(A,t,i))-1)) if yl(A,t,i,0) == yl(A,s,j,0) and yl(A,t,i,1) == yl(A,s,j,1) and yl(A,t,i,2) == yl(A,s,j,2) else 0 for t in range(nt(A)) for i in range(3)) == 0 for A in range(121) for s in range(nt(A)) for j in range(3)) # @yharm
def cld(a: Nat, A: Nat) -> Real: ...
def cli(a: Nat, A: Nat, C: Nat) -> Real: ...
def clq(a: Nat, A: Nat, i: Nat, j: Nat) -> Real:
    return sum(yc(a,s)*yc(A,t)*yc(a,i)*yc(A,j)*prod(gmo(ye(a,s,k)+ye(A,t,k)+ye(a,i,k)+ye(A,j,k)) for k in range(3)) for s in range(nt(a)) for t in range(nt(A)))
def ddu(n: Nat) -> Real: ...
assert all(ddf(n)*ddu(n) == ddf(24) for n in range(25)) # @ddu
assert all(10 < lA(a)+lA(A) or (0 < cld(a,A) and all(cld(a,A)*(Gi(a,A,C)*ddu(lA(a)+lA(A)+lA(C))) == cli(a,A,C)*(Gi(0,C,C)*ddu(2*lA(C))) for C in range(121)) and cld(a,A)*(sum(clq(a,A,i,j) for i in range(nt(a)) for j in range(nt(A)))*ddu(2*(lA(a)+lA(A)))) == sum(cli(a,A,C)*(Gi(a,A,C)*ddu(lA(a)+lA(A)+lA(C))) for C in range(121))) for a in range(9) for A in range(121)) # @yclos
assert all(sum(1 if lA(C)+2*k == lA(B)+lA(b) else 0 for k in range(lA(b)+1)) == 1 or Gt(b,B,C) == 0 for b in range(9) for B in range(121) for C in range(121)) # @ysel
def an0(A: Nat, B: Nat, a: Nat, b: Nat, k: Nat) -> Real:
    return sum(Gt(b,B,C)*Gw(A,a,C) if lA(C)+2*k == lA(B)+lA(b) else 0 for C in range(121))
def anc(A: Nat, B: Nat, a: Nat, b: Nat, k: Nat) -> Nat:
    return 1 if b < 4 or a < 9 else 0
@table(81,81,81,4,2)
def ant(A: Nat, B: Nat, a: Nat, b: Nat, k: Nat) -> Real:
    return an0(A,B,a,b,k) if anc(A,B,a,b,k) == 1 else 0
def anw(A: Nat, B: Nat, a: Nat, b: Nat, k: Nat) -> Real:
    return ant(A,B,a,b,k) if anc(A,B,a,b,k) == 1 else an0(A,B,a,b,k)
def anf(A: Nat, B: Nat, a: Nat, b: Nat, k: Nat) -> Nat: ...
assert all(anf(A,B,a,b,k) != 0 or anw(A,B,a,b,k) == 0 for A in range(81) for B in range(81) for a in range(81) for b in range(4) for k in range(2)) # @anf

@table(230)
def mom(n: Nat) -> Real:
    return factorial(n)/56.0**(n+1)
@table(100,120)
def cho(n: Nat, k: Nat) -> Real:
    return choose(n,k)
@table(11,11)
def leg(k: Nat, e: Nat) -> Real:
    return (1.0 if e == 0 else 0.0) if k == 0 else ((2*real(k)-1)*(0 if e == 0 else leg(k-1,e-1)) - (real(k)-1)*leg(k-2,e))/k
@table(11,11,11,11)
def lgc(k: Nat, e: Nat, q: Nat, p: Nat) -> Real:
    return leg(k,e)*cho(e,q)*cho(e-q,p)*(-1.0)**q/2.0**e
@table(70)
def K0(c: Nat) -> Real:
    return pi**2/8 if c == 0 else log(2) if c == 1 else ((real(c)-2)*K0(c-2)+1/(real(c)-1))/c
@table(68,152)
def KA(c: Nat, n: Nat) -> Real:
    return 2*(K0(c)-sum(1/((2*real(i)+1)*(2*real(i)+1+c)) for i in range(n//2))) if n % 2 == 0 else 0
@table(68,76,76)
def KB(c: Nat, b: Nat, i: Nat) -> Real:
    return sum(cho(b,j)*KA(c,i+j) for j in range(b+1))
@table(76,76,68)
def J0(a: Nat, b: Nat, c: Nat) -> Real:
    return mom(a+b+c-1)/2.0**(a+b)*sum(cho(a,i)*(-1.0)**i*KB(c,b,i) for i in range(a+1))
@table(11,62,62,44)
def JJ(k: Nat, a: Nat, b: Nat, c: Nat) -> Real:
    return sum(lgc(k,e,q,p)*J0(a+e-2*q-2*p,b+2*p-e,c+2*q) for e in range(k+1) for q in range(e+1) for p in range(e-q+1))
@table(66,44,2,112)
def P0(b: Nat, c: Nat, x: Nat, m: Nat) -> Real:
    return (cho(c,m)*(1-(-1.0)**(c-m))*mom(b-1+(c-m)) if x == 0 else ((-1.0)**c-1)*cho(b-1,m)*mom(b-1-m+c))/(2*real(c))
def PH(k: Nat, b: Nat, c: Nat, x: Nat, m: Nat) -> Real:
    return sum(lgc(k,e,q,p)*(P0(b+2*p-e,c+2*q,x,m-(10+e-2*q-2*p)) if 10+e-2*q-2*p <= m else 0) for e in range(k+1) for q in range(e+1) for p in range(e-q+1))
@table(3,30)
def FN(x: Nat, n: Nat) -> Real:
    return -log(real(x)+1) if n == 0 else ((-(56*(real(x)+1)))**n/factorial(n)-56*(real(x)+1)*FN(x,n-1))/n
@table(3,180)
def FP(x: Nat, m: Nat) -> Real:
    return FN(x,21-m) if m < 22 else factorial(m-22)/(56*(real(x)+1))**(m-22+1)

@table(9,22,22)
def lag(l: Nat, n: Nat, j: Nat) -> Real:
    return (-1.0)**j*choose(n+2*l+2,n-j)*choose(n,j)*factorial(n-j) if j <= n else 0
@table(9,22,22)
def lgg(l: Nat, n: Nat, m: Nat) -> Real:
    return sum(lag(l,n,i)*lag(l,m,j)*factorial(2*l+i+j+2) for i in range(22) for j in range(22))
assert all(0 < lgg(l,n,n) and (n == m or lgg(l,n,m) == 0) for l in range(9) for n in range(22) for m in range(22)) # @lag
def hhv(z: Nat, l: Nat, k: Nat, j: Nat) -> Real: ...
def hhs(z: Nat, l: Nat, n: Nat) -> Nat: ...
@table(6,9,22)
def hhSS(z: Nat, l: Nat, k: Nat) -> Real:
    return sum(hhv(z,l,k,i)*hhv(z,l,k,i) for i in range(22))
@table(23,6,9,22,22)
def hhq(k: Nat, z: Nat, l: Nat, n: Nat, j: Nat) -> Real:
    return ((-1.0)**hhs(z,l,n) if n == j else 0) if k == 0 else hhq(k-1,z,l,n,j)-2*(sum(sum(hhv(z,l,k-1,7*a+i)*hhq(k-1,z,l,n,7*a+i) for i in range(7)) for a in range(3))+hhv(z,l,k-1,21)*hhq(k-1,z,l,n,21))/hhSS(z,l,k-1)*hhv(z,l,k-1,j)
@table(6,9,22,22)
def oc(z: Nat, l: Nat, n: Nat, j: Nat) -> Real:
    return sum(hhq(22,z,l,n,i)*(sqrt(56.0**(2*l+3)/lgg(l,i,i))*lag(l,i,j)*56.0**j) for i in range(22))
@table(2,6,9,22,23)
def hco(y: Nat, z: Nat, l: Nat, n: Nat, i: Nat) -> Real:
    return sum(oc(z,l,n,j)*((-(real(j)*(real(j)+2*real(l)+1))/2 if i == j-1 else 0)+(28*(real(l)+j+1)-31*real(y) if i == j else 0)+(-392.0 if i == j+1 else 0)) for j in range(22))
@table(2,6,9,22,22)
def hrad(y: Nat, z: Nat, l: Nat, n: Nat, m: Nat) -> Real:
    return sum(hco(y,z,l,m,i)*oc(z,l,n,j)*mom(2*l+i+j+1) for i in range(23) for j in range(22))
@table(3,9,22,22)
def hgam(z: Nat, l: Nat, n: Nat, m: Nat) -> Real:
    return sum(hco(1,z,l,n,i)*hco(1,z,l,m,j)*mom(2*l+i+j) for i in range(23) for j in range(23))-sum(hrad(1,z,l,i,n)*hrad(1,z,l,i,m) for i in range(22))
def eps(y: Nat, z: Nat, l: Nat, n: Nat) -> Real: ...
def Zm(z: Nat, l: Nat, n: Nat, m: Nat) -> Real: ...
def hyc(l: Nat, i: Nat, j: Nat) -> Real:
    return 1.0 if j == 0 else 0.0 if i < j else -31/6 if l == 1 else -31/2 if i == 1 else -62/3 if j == 1 else 1922/27
def hyn(l: Nat, i: Nat) -> Real:
    return sum(hyc(l,i,j)*hyc(l,i,k)*(factorial(2*l+j+k+2)/(62/(real(l)+i+1))**(2*l+j+k+3)) for j in range(3) for k in range(3))
@table(3,3,3,22)
def hyo(z: Nat, l: Nat, i: Nat, n: Nat) -> Real:
    return sum(hyc(l,i,j)*oc(z,l,n,k)*(factorial(2*l+j+k+2)/(31/(real(l)+i+1)+28)**(2*l+j+k+3)) for j in range(3) for k in range(22))
def hyl(l: Nat, i: Nat) -> Real:
    return (961/(2*(real(l)+i+1)**2)-961/32)/hyn(l,i)
def hsh(z: Nat, l: Nat, n: Nat, m: Nat) -> Real:
    return hrad(1,z,l,n,m)+(961/32 if n == m else 0)
def hyd(z: Nat, l: Nat, i: Nat, n: Nat) -> Real:
    return hyo(z,l,i,n)-sum(hyo(z,l,i,j)*Zm(z,l,j,n) for j in range(22))
@table(3,9,22,22)
def hlow(z: Nat, l: Nat, n: Nat, m: Nat) -> Real:
    return 2*sum(hsh(z,l,n,i)*Zm(z,l,i,m) for i in range(22))-sum(Zm(z,l,i,n)*Zm(z,l,j,m)*(hsh(z,l,i,j)+100*hgam(z,l,i,j)) for i in range(22) for j in range(22))-1.0002*sum(hyl(l,i)*(hyd(z,l,i,n)*hyd(z,l,i,m)) for i in range(3-l))
assert all(psd(22, lambda n, m: hlow(z,l,n,m)-(961/32+eps(y,z,l,n) if n == m else 0)) for l in range(9) for y in range(2) for z in range(3)) # @hlow
assert all(0 <= hyl(l,i) and hyl(l,i)*(hyn(l,i)-sum(hyo(z,l,i,n)**2 for n in range(22))) <= 0.0000008 for z in range(3) for l in range(3) for i in range(3-l)) # @hleak
def lB(p: Nat) -> Nat:
    return lA(p//2)
def ia(a: Nat) -> Nat:
    return 2*(a//2-1)+a%2
def ib(a: Nat) -> Nat:
    return 1 if a//2 == 1 else 0
def ir(a: Nat) -> Nat:
    return a//2 if a < 4 else 2
def ni(p: Nat) -> Nat:
    return 2 if p < 2 else 1 if p < 8 else 0
def ix(p: Nat, n: Nat) -> Nat:
    return p+2*n if p < 2 else p+2
@table(6,9,22,9,22,43)
def PP(z: Nat, l: Nat, n: Nat, k: Nat, m: Nat, e: Nat) -> Real:
    return sum(oc(z,l,n,i)*oc(z,k,m,e-i) if i <= e and e-i < 22 else 0 for i in range(22))
@table(3,4,2,9,22,3,61)
def PJ(z: Nat, c: Nat, k: Nat, l: Nat, n: Nat, r: Nat, a: Nat) -> Real:
    return sum(PP(z,l,n,r//2,r%2,e)*JJ(l+r//2-2*k,a,l+r//2+e+2,c) for e in range(43))
def R4(z: Nat, c: Nat, k: Nat, l1: Nat, l2: Nat, l: Nat, r: Nat, n1: Nat, n2: Nat, n: Nat) -> Real:
    return sum(PP(z,l1,n1,l,n,e)*PJ(z,c,k,l2,n2,r,l1+l+e+2) for e in range(43))
def r4n() -> Nat: ...
def r4d(i: Nat, j: Nat) -> Nat: ...
def r4i(c: Nat, k: Nat, l1: Nat, l2: Nat, l: Nat, r: Nat) -> Nat: ...
@table(r4n(),3,22,22,22)
def R4t(i: Nat, z: Nat, n1: Nat, n2: Nat, n: Nat) -> Real:
    return R4(z,r4d(i,0),r4d(i,1),r4d(i,2),r4d(i,3),r4d(i,4),r4d(i,5),n1,n2,n)
@table(4,2,9,9,9,3)
def r4k(c: Nat, k: Nat, l1: Nat, l2: Nat, l: Nat, r: Nat) -> Nat:
    i = r4i(c,k,l1,l2,l,r)
    return 1 if r4d(i,0) == c and r4d(i,1) == k and r4d(i,2) == l1 and r4d(i,3) == l2 and r4d(i,4) == l and r4d(i,5) == r else 0
def R4w(z: Nat, c: Nat, k: Nat, l1: Nat, l2: Nat, l: Nat, r: Nat, n1: Nat, n2: Nat, n: Nat) -> Real:
    return R4t(r4i(c,k,l1,l2,l,r),z,n1,n2,n) if r4k(c,k,l1,l2,l,r) == 1 else R4(z,c,k,l1,l2,l,r,n1,n2,n)
def af(p: Nat, q: Nat, s: Nat, a: Nat, k: Nat) -> Nat:
    return anf(p//2,q//2,s//2,a//2-1,k) if p % 2 == s % 2 and q % 2 == a % 2 else 0
def ag(p: Nat, q: Nat, s: Nat, a: Nat, k: Nat) -> Real:
    return anw(p//2,q//2,s//2,a//2-1,k)
def Vsp(z: Nat, c: Nat, p: Nat, n1: Nat, q: Nat, n2: Nat, s: Nat, n: Nat, a: Nat) -> Real:
    return sum(0 if af(p,q,s,a,k) == 0 else ag(p,q,s,a,k)*R4w(z,c,k,lB(p),lB(q),lB(s),ir(a),n1,n2,n) for k in range(ir(a)//2+1))
def Vin(z: Nat, c: Nat, a: Nat, b: Nat, s: Nat, t: Nat) -> Real:
    return Vsp(z,c,ia(a),ib(a),ia(b),ib(b),ia(s),ib(s),t)
def hin(y: Nat, z: Nat, p: Nat, n: Nat, a: Nat) -> Real:
    return hrad(y,z,lB(p),n,ib(a)) if p == ia(a) else 0
def wI(z: Nat, a: Nat, b: Nat) -> Real: ...
def eX(z: Nat) -> Real: ...
assert all(0 < wI(z,a,b) and wI(z,a,b) == wI(z,b,a) for z in range(3) for a in range(10) for b in range(10)) # @wpos
assert all(psd(100, lambda i, j: (1/wI(z,i//10,i%10) if i == j else 0)-Vin(z,3,i//10,i%10,j//10,j%10)) for z in range(3)) # @wpsd
assert all(psd(10, lambda a, b: (578.0 if a == b else 0)-hin(0,z,ia(a),ib(a),b)) for z in range(3)) # @kin
assert all(psd(10, lambda a, b: (12+eps(1,z,lB(ia(a)),ib(a)) if a == b else 0)-hin(1,z,ia(a),ib(a),b)) for z in range(3)) # @hup
assert all(eX(z) <= -30.1 and -490 <= eps(1,z,lB(p),n) and (n < ni(p) or eX(z) <= eps(1,z,lB(p),n)) and (ni(p) <= n or eps(1,z,lB(p),n) <= -12) for z in range(3) for p in range(162) for n in range(22)) # @eX

@table(1024,10)
def bit(m: Nat, a: Nat) -> Nat:
    return m//2**a%2
@table(1024,10)
def flp(m: Nat, a: Nat) -> Nat:
    return m-2**a if bit(m,a) == 1 else m+2**a
@table(1024,2)
def pcs(m: Nat, s: Nat) -> Nat:
    return sum(bit(m,a) if a % 2 == s else 0 for a in range(10))
@table(1024)
def pc(m: Nat) -> Nat:
    return sum(bit(m,a) for a in range(10))
@table(1024,10)
def sgA(m: Nat, a: Nat) -> Real:
    return 0 if bit(m,a) == 1 else (-1.0)**sum(bit(m,b) for b in range(a))
@table(1024,10)
def sgC(m: Nat, a: Nat) -> Real:
    return (-1.0)**sum(bit(m,b) for b in range(a)) if bit(m,a) == 1 else 0
def En(z: Nat) -> Real: ...
def dl(z: Nat) -> Real: ...
@table(2,3,1024)
def LAM(y: Nat, z: Nat, m: Nat) -> Real:
    return sum(eps(y,z,lB(ia(a)),ib(a))+sum(wI(z,a,b) if bit(m,b) == 1 and b != a else 0 for b in range(10))/2 if bit(m,a) == 1 else 0 for a in range(10))-En(z)
@table(3,1024)
def LD(z: Nat, m: Nat) -> Real:
    return LAM(1,z,m)-dl(z)
assert all((pc(m) != z+3 or (30.1 < LD(z,m) and all(n < ni(p) or 0 < LD(z,m)+eps(0,z,lB(p),n) for p in range(162) for n in range(22)))) and (z+2 < pc(m) or 0 < LD(z,m)+real(z+4-pc(m))*eX(z)) for m in range(1024) for z in range(3)) # @Dpos
@table(1024,1010)
def fK(m: Nat, t: Nat) -> Nat:
    return flp(flp(flp(m,t//100),t%10),t//10%10) if t < 1000 else flp(m,t%10)
@table(1024,1010)
def fS(m: Nat, t: Nat) -> Real:
    return sgC(m,t//100)*sgA(flp(m,t//100),t%10)*sgA(flp(flp(m,t//100),t%10),t//10%10) if t < 1000 else sgA(m,t%10)
@table(1024,1010)
def fO(m: Nat, t: Nat) -> Nat:
    return 0 if fS(m,t) == 0 else 1
def fV(z: Nat, p: Nat, n: Nat, t: Nat) -> Real:
    return Vsp(z,1,p,n,ia(t//100),ib(t//100),ia(t//10%10),ib(t//10%10),t%10) if t < 1000 else hin(1,z,p,n,t%10)
def fN(p: Nat) -> Nat: ...
def fL(p: Nat, j: Nat) -> Nat: ...
assert all(all(fL(p,j) < 1010 for j in range(fN(p))) and all(sum(1 if fL(p,j) == t else 0 for j in range(fN(p))) == 1 or all(fV(z,p,n,t) == 0 for z in range(3) for n in range(22)) for t in range(1010)) for p in range(162)) # @fL
@table(3,162,22,100)
def fVt(z: Nat, p: Nat, n: Nat, j: Nat) -> Real:
    return fV(z,p,n,fL(p,j))
def Fm(z: Nat, p: Nat, n: Nat, K: Nat, m: Nat) -> Real:
    return sum(fVt(z,p,n,j)*fS(m,fL(p,j)) if fK(m,fL(p,j)) == K else 0 for j in range(fN(p)))
def fq(p: Nat, K: Nat, m: Nat) -> Nat:
    return sum(fO(m,fL(p,j)) if fK(m,fL(p,j)) == K else 0 for j in range(fN(p)))
def Hm(z: Nat, K: Nat, m: Nat) -> Real:
    return sum(sgC(m,a)*sum((0.5 if fL(ia(a),j) < 1000 else 1.0)*fVt(z,ia(a),ib(a),j)*fS(flp(m,a),fL(ia(a),j)) if fK(flp(m,a),fL(ia(a),j)) == K else 0 for j in range(fN(ia(a)))) for a in range(10))
def hN(m: Nat) -> Nat: ...
def hL(m: Nat, j: Nat) -> Nat: ...
assert all(pc(m) != z+2 or (all(hL(m,j) < 1024 for j in range(hN(m))) and all(sum(1 if hL(m,j) == K else 0 for j in range(hN(m))) == 1 or Hm(z,K,m) == 0 for K in range(1024))) for m in range(1024) for z in range(3)) # @hL
def Hmt(z: Nat, m: Nat, j: Nat) -> Real:
    return Hm(z,hL(m,j),m)
def lam(z: Nat, c: Nat) -> Real: ...
assert all(0 < lam(z,c)+2*eX(z) for z in range(3) for c in range(8)) # @lam
@table(3,8,9,9,22,22)
def vwt(z: Nat, c: Nat, l: Nat, k: Nat, n: Nat, m: Nat) -> Real:
    return (0 if n+l < 2 or m+k < 2 else 1/(lam(z,c)+eps(1,z,l,n)+eps(1,z,k,m)))-1/(lam(z,c)+eX(z)-30.1)
def RR(z: Nat, c: Nat, l1: Nat, l2: Nat, a: Nat, b: Nat, k: Nat, s: Nat, t: Nat, j: Nat) -> Real:
    return sum(vwt(z,c,l1,l2,n,m)*(R4w(z,1,k,l1,l2,a//2,b,n,m,a%2)*R4w(z,1,j,l1,l2,s//2,t,n,m,s%2)) for n in range(22) for m in range(22))
@table(3,8,9,9,3,3,2,3,3,2)
def RRt(z: Nat, c: Nat, l1: Nat, l2: Nat, a: Nat, b: Nat, k: Nat, s: Nat, t: Nat, j: Nat) -> Real:
    return RR(z,c,l1,l2,a,b,k,s,t,j) if r4k(1,k,l1,l2,a//2,b)*r4k(1,j,l1,l2,s//2,t) == 1 else 0
def RRw(z: Nat, c: Nat, l1: Nat, l2: Nat, a: Nat, b: Nat, k: Nat, s: Nat, t: Nat, j: Nat) -> Real:
    return RRt(z,c,l1,l2,a,b,k,s,t,j) if r4k(1,k,l1,l2,a//2,b)*r4k(1,j,l1,l2,s//2,t) == 1 else RR(z,c,l1,l2,a,b,k,s,t,j)
def vgf(a: Nat, b: Nat, s: Nat, t: Nat, p: Nat) -> Nat:
    return sum(af(p,q,ia(a),b,k)*af(p,q,ia(s),t,j) for q in range(162) for k in range(ir(b)//2+1) for j in range(ir(t)//2+1))
@table(10,10,10,10,162)
def vgt(a: Nat, b: Nat, s: Nat, t: Nat, p: Nat) -> Nat:
    return vgf(a,b,s,t,p)
@table(3,8,10,10,10,10)
def VG(z: Nat, c: Nat, a: Nat, b: Nat, s: Nat, t: Nat) -> Real:
    return Vin(z,0,a,b,s,t)/(lam(z,c)+eX(z)-30.1)+sum(0 if vgt(a,b,s,t,p) == 0 else sum(0 if af(p,q,ia(a),b,k)*af(p,q,ia(s),t,j) == 0 else ag(p,q,ia(a),b,k)*ag(p,q,ia(s),t,j)*RRw(z,c,lB(p),lB(q),ir(a),ir(b),k,ir(s),ir(t),j) for q in range(162) for k in range(ir(b)//2+1) for j in range(ir(t)//2+1)) for p in range(162))
def VGa(z: Nat, c: Nat, a: Nat, b: Nat) -> Real:
    return VG(z,c,a,b,a,b)-VG(z,c,a,b,b,a)-VG(z,c,b,a,a,b)+VG(z,c,b,a,b,a)
def cls(z: Nat, m: Nat) -> Nat: ...
assert all(z+2 < pc(m) or pc(m) < z or (cls(z,m) < 8 and real(z+4-pc(m))*lam(z,cls(z,m)) <= 2*LD(z,m)) for m in range(1024) for z in range(3)) # @cls

def nch() -> Nat: ...
def csg(h: Nat) -> Nat: ...
def cty(h: Nat) -> Nat: ...
def cso(h: Nat) -> Nat: ...
def cdg(h: Nat) -> Nat: ...
def hdd(s: Nat, i: Nat, e: Nat) -> Real: ...
def hmi(i: Nat, j: Nat, k: Nat) -> Nat: ...
def t0(h: Nat) -> Nat:
    return 0 if cty(h) == 0 else 1 if cty(h) == 1 else 3 if cty(h) == 2 else 4
def tnn(h: Nat) -> Nat:
    return 1 if cty(h) == 0 else 2 if cty(h) == 1 else 1 if cty(h) == 2 else 3
def tsw(t: Nat) -> Nat:
    return 2 if t == 1 else 1 if t == 2 else 5 if t == 4 else 4 if t == 5 else t
def tla(t: Nat) -> Nat:
    return 2 if t == 4 else 1 if t == 1 or t == 3 or t == 6 else 0
def tlb(t: Nat) -> Nat:
    return tla(tsw(t))
def tsg(h: Nat, t: Nat) -> Real:
    return (-1.0)**csg(h)*(-1.0 if t == 3 else 1.0)
def t6a(M: Nat, e: Nat) -> Nat:
    return (3 if e == 0 else 1) if M == 0 or M == 4 else (1 if e == 0 else 2) if M == 1 else (2 if e == 0 else 3 if e == 1 else 1) if M == 2 else (3 if e == 0 else 2)
def tA(t: Nat, M: Nat, e: Nat) -> Nat:
    return 1+M%3 if t == 1 else 1+(M+1+e)%3 if t == 3 else 4+M if t == 4 else t6a(M,e) if t == 6 else 0
def tB(t: Nat, M: Nat, e: Nat) -> Nat:
    return 1+M%3 if t == 2 else 1+(M+2+2*e)%3 if t == 3 else 4+M if t == 5 else t6a(M,e if M == 2 or M == 4 else 1-e) if t == 6 else 0
def tC(t: Nat, M: Nat, e: Nat) -> Real:
    return (1.0 if e == 0 else -1.0 if e == 1 else 0.0) if t == 3 else ((4.0 if e == 0 else -2.0) if M == 2 else 0.0 if e == 2 else (2.0 if e == 0 else -2.0) if M == 4 else 1.0) if t == 6 else 1.0 if e == 0 else 0.0
@table(7,5,3)
def tN(t: Nat, M: Nat, e: Nat) -> Real:
    return tC(t,M,e)/(ny(tA(t,M,e))*ny(tB(t,M,e)))
def hraw(h: Nat, t: Nat, i: Nat, j: Nat, k: Nat) -> Real:
    return sum(hdd(cso(h)+(t-t0(h)),hmi(i,j,k),e) for e in range(3)) if t0(h) <= t and t < t0(h)+tnn(h) else 0
def Fz(h: Nat, t: Nat, i: Nat, j: Nat, k: Nat) -> Real:
    return hraw(h,t,i,j,k)+tsg(h,t)*hraw(h,tsw(t),j,i,k) if i+j+k < 19 else 0
def shi(s: Nat) -> Nat:
    return 0 if s == 0 or s == 4 else 1 if s == 1 or s == 6 else 3 if s == 5 else 2
def shj(s: Nat) -> Nat:
    return 4 if s == 4 or s == 6 else 2
def shk(s: Nat) -> Nat:
    return 2 if s < 3 else 0
def shc(s: Nat, h: Nat, t: Nat, i: Nat, j: Nat, k: Nat) -> Real:
    return -2*real(k)*(Fz(h,1,i,j,k) if t == 2 else Fz(h,4,i,j,k) if t == 6 else 2*Fz(h,6,i,j,k) if t == 5 else 0) if s == 7 else (real(i)*(real(i)+1+2*real(tla(t))+k) if s == 0 else 62-28*(2*real(i)+2+2*real(tla(t))+k) if s == 1 else 784.0 if s == 2 else real(k)*(real(k)+1+2*real(tla(t))+i) if s == 3 else -(real(i)*k) if s == 4 else -28*real(k) if s == 5 else 28*real(k))*Fz(h,t,i,j,k)
def Fh(h: Nat, t: Nat, i: Nat, j: Nat, k: Nat) -> Real:
    return -sum(shc(s,h,t,i+1-shi(s),j+1-shj(s),k+1-shk(s)) if shi(s) <= i+1 and shj(s) <= j+1 and shk(s) <= k+1 else 0 for s in range(8))/2
def Fv(v: Nat, h: Nat, t: Nat, i: Nat, j: Nat, k: Nat) -> Real:
    return (Fz(h,t,i-1,j-1,k-1) if 1 <= i and 1 <= j and 1 <= k else 0) if v == 0 else Fh(h,t,i,j,k)+tsg(h,t)*Fh(h,tsw(t),j,i,k)+(Fz(h,t,i-1,j-1,k) if 1 <= i and 1 <= j else 0) if v == 1 else Fh(h,t,i,j,k)
def nsl() -> Nat: ...
def sch(s: Nat) -> Nat: ...
def slt(s: Nat) -> Nat: ...
assert all(cdg(h) <= 22 and sch(cso(h)+u) == h and slt(cso(h)+u) == t0(h)+u for h in range(nch()) for u in range(tnn(h))) # @slot
assert all((t0(h) <= t and t < t0(h)+tnn(h) and i+j+k < cdg(h) and 0 < i+j+k) or Fv(v,h,t,i,j,k) == 0 for h in range(nch()) for v in range(3) for t in range(7) for i in range(22) for j in range(22-i) for k in range(22-i-j)) # @Fzero
def FT(s: Nat, v: Nat, i: Nat, j: Nat, k: Nat) -> Real:
    return Fv(v,sch(s),slt(s),i,j,k) if i+j+k < cdg(sch(s)) else 0
def HJ(s: Nat, v: Nat, L: Nat, a: Nat, b: Nat, c: Nat) -> Real:
    d = cdg(sch(s))
    x = tla(slt(s))+a
    y = tlb(slt(s))+b
    return sum(FT(s,v,i,j,k)*JJ(L,x+i,y+j,c+k) for i in range(d) for j in range(d-i) for k in range(d-i-j))
def hLm(s: Nat) -> Nat: ...
def hjc(s: Nat, L: Nat, a: Nat, b: Nat) -> Nat:
    return 1 if L < hLm(s) and L <= a+tla(slt(s)) and a < L+tla(slt(s))+22 and L <= b+tlb(slt(s)) and b < L+tlb(slt(s))+22 else 0
def HJt(s: Nat, v: Nat, L: Nat, a: Nat, b: Nat) -> Real:
    return HJ(s,v,L,a+1,b+1,1) if hjc(s,L,a,b) == 1 else 0
def HJw(s: Nat, v: Nat, L: Nat, a: Nat, b: Nat) -> Real:
    return HJt(s,v,L,a,b) if hjc(s,L,a,b) == 1 else HJ(s,v,L,a+1,b+1,1)
def H2(z: Nat, s: Nat, L: Nat, l1: Nat, l2: Nat, v: Nat, i: Nat, m: Nat) -> Real:
    return sum(oc(z,l2,m,j)*HJw(s,v,L,l1+i,l2+j) for j in range(22))
def rhn() -> Nat: ...
def rhd(i: Nat, j: Nat) -> Nat: ...
def rhi(s: Nat, L: Nat, l1: Nat, l2: Nat) -> Nat: ...
def H2t(r: Nat, v: Nat, i: Nat, m: Nat) -> Real:
    return H2(rhd(r,0),rhd(r,1),rhd(r,2),rhd(r,3),rhd(r,4),v,i,m)
def RHt(r: Nat, v: Nat, n: Nat, m: Nat) -> Real:
    return sum(oc(rhd(r,0),rhd(r,3),n,i)*H2t(r,v,i,m) for i in range(22))
def RHw(z: Nat, s: Nat, L: Nat, l1: Nat, l2: Nat, v: Nat, n: Nat, m: Nat) -> Real:
    r = rhi(s,L,l1,l2)
    return RHt(r,v,n,m) if rhd(r,0) == z and rhd(r,1) == s and rhd(r,2) == L and rhd(r,3) == l1 and rhd(r,4) == l2 else sum(oc(z,l1,n,i)*H2(z,s,L,l1,l2,v,i,m) for i in range(22))
@table(121,81,7,5,3)
def AH(A: Nat, B: Nat, t: Nat, M: Nat, k: Nat) -> Real:
    return sum(tN(t,M,e)*an0(A,B,tA(t,M,e),tB(t,M,e),k) for e in range(3))
def ahf(A: Nat, B: Nat, t: Nat, M: Nat, k: Nat) -> Nat: ...
assert all(ahf(A,B,t,M,k) != 0 or AH(A,B,t,M,k) == 0 for A in range(81) for B in range(81) for t in range(7) for M in range(5) for k in range(3)) # @ahf
def HM(z: Nat, v: Nat, w: Nat, A: Nat, n: Nat, B: Nat, m: Nat) -> Real:
    return sum(0 if ahf(A,B,t0(w//5)+u,w%5,k) == 0 else AH(A,B,t0(w//5)+u,w%5,k)*RHw(z,cso(w//5)+u,lA(B)+tlb(t0(w//5)+u)-2*k,lA(A),lA(B),v,n,m) for u in range(tnn(w//5)) for k in range(tlb(t0(w//5)+u)+1))
def gmd(s: Nat, L: Nat) -> Nat: ...
def GMt(s: Nat, v: Nat, L: Nat, a: Nat, b: Nat, c: Nat) -> Real:
    return HJ(s,v,L,a,b,c) if a+b+c < gmd(s,L) else 0
def GMw(s: Nat, v: Nat, L: Nat, a: Nat, b: Nat, c: Nat) -> Real:
    return GMt(s,v,L,a,b,c) if a+b+c < gmd(s,L) else HJ(s,v,L,a,b,c)
@table(7,5,7,5,3)
def AG(s: Nat, N: Nat, t: Nat, M: Nat, k: Nat) -> Real:
    return sum(tN(s,N,e)*AH(tA(s,N,e),tB(s,N,e),t,M,k) for e in range(3))
def agf(s: Nat, N: Nat, t: Nat, M: Nat, k: Nat) -> Nat: ...
assert all(agf(s,N,t,M,k) != 0 or AG(s,N,t,M,k) == 0 for s in range(7) for N in range(5) for t in range(7) for M in range(5) for k in range(3)) # @agf
def GR(r: Nat, x: Nat, s: Nat, v: Nat, L: Nat) -> Real:
    d = cdg(sch(r))
    return sum(FT(r,x,i,j,k)*GMw(s,v,L,tla(slt(r))+i,tlb(slt(r))+j,k) for i in range(d) for j in range(d-i) for k in range(d-i-j))
def Gram(x: Nat, y: Nat, v: Nat, w: Nat) -> Real:
    return sum(0 if agf(t0(y//5)+r,y%5,t0(w//5)+u,w%5,k) == 0 else AG(t0(y//5)+r,y%5,t0(w//5)+u,w%5,k)*GR(cso(y//5)+r,x,cso(w//5)+u,v,tlb(t0(y//5)+r)+tlb(t0(w//5)+u)-2*k) for r in range(tnn(y//5)) for u in range(tnn(w//5)) for k in range(tlb(t0(w//5)+u)+1))
def grf(y: Nat, w: Nat) -> Nat: ...
def Gramt(y: Nat, w: Nat, x: Nat, v: Nat) -> Real:
    return Gram(x,y,v,w) if grf(y,w) == 1 else 0
def Gramw(x: Nat, y: Nat, v: Nat, w: Nat) -> Real:
    return Gramt(y,w,x,v) if grf(y,w) == 1 else Gram(x,y,v,w)

def rt(x: Real) -> Real:
    return sqrt(abs(x)+0.00000000000000000000000001)
@table(3,9,22,2,90)
def PF(z: Nat, l: Nat, n: Nat, x: Nat, m: Nat) -> Real:
    return sum(oc(z,l,n,j)*FP(x,m+(l+j+12)) for j in range(22))
@table(10,54,2,90)
def PH1(k: Nat, b: Nat, x: Nat, m: Nat) -> Real:
    return PH(k,b,1,x,m)
@table(3,2,9,22,3,2,90)
def PQ(z: Nat, k: Nat, l: Nat, n: Nat, r: Nat, x: Nat, m: Nat) -> Real:
    return sum(PP(z,l,n,r//2,r%2,e)*PH1(l+r//2-2*k,l+r//2+e+2,x,m) for e in range(43))
def OC(z: Nat, k: Nat, l1: Nat, n1: Nat, l: Nat, n: Nat, r: Nat, x: Nat, m: Nat) -> Real:
    return sum(oc(z,l1,n1,j)*(PQ(z,k,l,n,r,x,m-(l1+j+1)) if l1+j+1 <= m else 0) for j in range(22))
@table(3,2,9,3,3,44,2,90)
def RC(z: Nat, y: Nat, l: Nat, a: Nat, b: Nat, i: Nat, x: Nat, m: Nat) -> Real:
    return OC(z,i//22,l,i%22,a//2,a%2,b,x,m) if y == 0 else OC(z,i//22,a//2,a%2,l,i%22,b,x,m)
@table(3,2,9,3,3,44,2,90)
def RT(z: Nat, y: Nat, l: Nat, a: Nat, b: Nat, i: Nat, x: Nat, m: Nat) -> Real:
    return sum(RC(z,y,l,a,b,i,u,n)*FP(x+u,m+n) for u in range(2) for n in range(90))
@table(3,2,9,3,3,44,44)
def RI(z: Nat, y: Nat, l: Nat, a: Nat, b: Nat, i: Nat, j: Nat) -> Real:
    return sum(RC(z,y,l,a,b,i,x,m)*RT(z,y,l,a,b,j,x,m) for x in range(2) for m in range(90))
def rpc(l: Nat, a: Nat, b: Nat, d: Nat) -> Nat:
    return 1 if d < 9 and (l+a//2+b//2+d) % 2 == 0 and d <= l+a//2+b//2 and l <= d+a//2+b//2 else 0
@table(3,2,9,3,3,9,44,22)
def RP(z: Nat, y: Nat, l: Nat, a: Nat, b: Nat, d: Nat, i: Nat, n: Nat) -> Real:
    return sum(RC(z,y,l,a,b,i,x,m)*PF(z,d,n,x,m) for x in range(2) for m in range(90)) if rpc(l,a,b,d) == 1 else 0
@table(3,2,9,3,3,9,44,44)
def RG(z: Nat, y: Nat, l: Nat, a: Nat, b: Nat, d: Nat, i: Nat, j: Nat) -> Real:
    return sum(RP(z,y,l,a,b,d,i,n)*RP(z,y,l,a,b,d,j,n) for n in range(22)) if rpc(l,a,b,d) == 1 else 0
@table(81,2,4,4,2,121)
def AO(A: Nat, y: Nat, a: Nat, b: Nat, k: Nat, D: Nat) -> Real:
    return an0(D,a,A,b,k) if y == 0 else an0(D,A,a,b,k)
@table(81,2,4,4,2,2,10)
def AAo(A: Nat, y: Nat, a: Nat, b: Nat, k: Nat, j: Nat, d: Nat) -> Real:
    return sum(AO(A,y,a,b,k,D)*AO(A,y,a,b,j,D) if d == 9 or lA(D) == d else 0 for D in range(121))
@table(3,2,81,5,5,22,22)
def Gam(z: Nat, y: Nat, A: Nat, a: Nat, b: Nat, n: Nat, m: Nat) -> Real:
    return sum(AAo(A,y,a-1,b-1,k,j,9)*RI(z,y,lA(A),ir(2*a),ir(2*b),k*22+n,j*22+m)-sum(AAo(A,y,a-1,b-1,k,j,d)*RG(z,y,lA(A),ir(2*a),ir(2*b),d,k*22+n,j*22+m) for d in range(9)) for k in range(ir(2*b)//2+1) for j in range(ir(2*b)//2+1))
def PH2(k: Nat, b: Nat, c: Nat, x: Nat, m: Nat) -> Real:
    return PH(k,b,c+1,x,m)
def PB(z: Nat, r: Nat, L: Nat, b: Nat, c: Nat, x: Nat, m: Nat) -> Real:
    return sum(oc(z,r//2,r%2,j)*PH2(L,b+(r//2+j+1),c,x,m) for j in range(22))
def chz(h: Nat) -> Nat: ...
def HC(s: Nat, v: Nat, r: Nat, q: Nat, x: Nat, m: Nat) -> Real:
    d = cdg(sch(s))
    return sum(sum(FT(s,v,i,j,k)*PB(chz(sch(s)),r,tlb(slt(s))+r//2-2*q,tlb(slt(s))+j,k,x,m-(tla(slt(s))+i)) for j in range(d-i) for k in range(d-i-j)) if tla(slt(s))+i <= m else 0 for i in range(d)) if q <= r//2 else 0
def HT(s: Nat, v: Nat, r: Nat, q: Nat, x: Nat, m: Nat) -> Real:
    return sum(HC(s,v,r,q,u,n)*FP(x+u,m+n) for u in range(2) for n in range(90))
def HP(s: Nat, v: Nat, r: Nat, q: Nat, d: Nat, n: Nat) -> Real:
    return sum(HC(s,v,r,q,x,m)*PF(chz(sch(s)),d,n,x,m) for x in range(2) for m in range(90))
def AL(D: Nat, t: Nat, M: Nat, b: Nat, k: Nat) -> Real:
    return sum(tN(t,M,e)*an0(D,tB(t,M,e),tA(t,M,e),b,k) for e in range(3))
def AAh(s: Nat, t: Nat, M: Nat, b: Nat, k: Nat, j: Nat, d: Nat) -> Real:
    return sum(AL(D,s,M,b,k)*AL(D,t,M,b,j) if d == 9 or lA(D) == d else 0 for D in range(121))
def LK3(w: Nat, v: Nat, b: Nat) -> Real:
    h = w//5
    r = ir(2*b)
    return rt(sum(AAh(t0(h)+s,t0(h)+t,w%5,b-1,k,j,9)*sum(HC(cso(h)+s,v,r,k,x,m)*HT(cso(h)+t,v,r,j,x,m) for x in range(2) for m in range(90))-sum(AAh(t0(h)+s,t0(h)+t,w%5,b-1,k,j,d)*sum(HP(cso(h)+s,v,r,k,d,n)*HP(cso(h)+t,v,r,j,d,n) for n in range(22)) for d in range(9)) for s in range(tnn(h)) for k in range(r//2+1) for t in range(tnn(h)) for j in range(r//2+1)))

@table(3,1010)
def lkF(z: Nat, t: Nat) -> Real:
    return (rt(Gam(z,0,ia(t//10%10)//2,t%10//2,t//100//2,ib(t//10%10),ib(t//10%10))) if t//100%2 == t%10%2 else 0) if t < 1000 else rt(hgam(z,lB(ia(t%10)),ib(t%10),ib(t%10)))
def moN(z: Nat, s: Nat) -> Nat: ...
def moL(z: Nat, s: Nat, i: Nat) -> Nat: ...
@table(3,4,1024)
def moC(z: Nat, s: Nat, m: Nat) -> Nat:
    return sum(1 if moL(z,s,i) == m else 0 for i in range(moN(z,s)))
def ps0(z: Nat, m: Nat) -> Real: ...
def gam(z: Nat) -> Real: ...
def Dz(z: Nat) -> Real: ...
def mu(z: Nat, s: Nat, i: Nat) -> Real: ...
def spk(z: Nat, u: Nat, d: Nat) -> Nat:
    return 1 if u == (z+5)//2 and d == (z+4)//2 else 0
def sek(z: Nat, s: Nat, m: Nat) -> Nat:
    return 1 if spk(z,pcs(m,0),pcs(m,1)) == 1 and (bit(m,4)+bit(m,5)) % 2 == s//2 and (bit(m,8)+bit(m,9)) % 2 == s//2 and (bit(m,6)+bit(m,7)) % 2 == s % 2 else 0
assert all(moC(z,s,m) == 1 or (moC(z,s,m) == 0 and ((sek(z,s,m) == 0 and (s != z or ps0(z,m) == 0)) or dl(z)+gam(z)+Dz(z) <= LAM(0,z,m))) for m in range(1024) for z in range(3) for s in range(4)) # @mo
assert all(0 < dl(z) and 0 < gam(z) and 0 < Dz(z) and all(0 < mu(z,s,i) and mu(z,s,i) < 1 for i in range(2)) and all(moL(z,s,i) < 1024 and pc(moL(z,s,i)) == z+4 for i in range(moN(z,s))) for z in range(3) for s in range(4)) # @par
@table(3,4,16,1024)
def HMo(z: Nat, s: Nat, i: Nat, m: Nat) -> Real:
    return Hm(z,moL(z,s,i),m)
def Bx1(z: Nat, K: Nat, L: Nat) -> Real:
    return sum(sum(0 if fq(p,K,m) == 0 else sum(0 if n < ni(p) else Fm(z,p,n,K,m)*Fm(z,p,n,L,m)/(LD(z,m)+eps(0,z,lB(p),n)) for n in range(22)) for p in range(162)) if pc(m) == z+3 else 0 for m in range(1024))
def prm(K: Nat, m: Nat, a: Nat, b: Nat) -> Real:
    return sgA(m,b)*sgA(flp(m,b),a) if flp(flp(m,b),a) == K else 0
def Bx2(z: Nat, K: Nat, L: Nat) -> Real:
    return sum(sum(0 if prm(K,m,a,b) == 0 else sum(prm(K,m,a,b)*prm(L,m,s,t)*VG(z,cls(z,m),a,b,s,t) for s in range(10) for t in range(10)) for a in range(10) for b in range(10)) if pc(m) == z+2 else 0 for m in range(1024))/2
@table(3,4)
def Bxl(z: Nat, s: Nat) -> Real:
    return sum(sum(lkF(z,t)*abs(fS(m,t))*moC(z,s,fK(m,t)) for t in range(1010))**2/(LD(z,m)-30.1) if pc(m) == z+3 else 0 for m in range(1024))
@table(3,4,16,16,3)
def BX(z: Nat, s: Nat, i: Nat, j: Nat, k: Nat) -> Real:
    return (sum(HMo(z,s,i,m)*HMo(z,s,j,m) if moC(z,s,m) == 0 else 0 for m in range(1024)) if k == 0 else Bx1(z,moL(z,s,i),moL(z,s,j)) if k == 1 else Bx2(z,moL(z,s,i),moL(z,s,j))) if i < moN(z,s) and j < moN(z,s) else 0
assert all(psd(moN(z,s), lambda i, j: HMo(z,s,i,moL(z,s,j))+(1000.0 if s == z else 0)*(ps0(z,moL(z,s,i))*ps0(z,moL(z,s,j)))-BX(z,s,i,j,0)/Dz(z)-BX(z,s,i,j,1)/mu(z,s,0)-BX(z,s,i,j,2)/mu(z,s,1)-(En(z)+dl(z)+gam(z)+Bxl(z,s)/mu(z,s,0) if i == j else 0)) for z in range(3) for s in range(4)) # @gap

assert all(ps0(z,m) == 0 for z in range(3) for m in range(1024)) # @ps0
def up0(z: Nat, m: Nat) -> Real: ...
assert all(up0(z,m) == 0 or spk(z,pcs(m,0),pcs(m,1)) == 1 and pc(m) == z+4 for z in range(3) for m in range(1024)) # @up0
def Eu(z: Nat) -> Real: ...
def U00(z: Nat) -> Real:
    return sum(sum(Hm(z,K,m)*up0(z,K) for K in range(1024))*up0(z,m) if spk(z,pcs(m,0),pcs(m,1)) == 1 else 0 for m in range(1024))-Eu(z)*sum(up0(z,m)*up0(z,m) for m in range(1024))

def sdl(u: Nat) -> Nat: ...
def sdn(u: Nat) -> Nat: ...
def sdi(p: Nat) -> Nat: ...
def dtn(z: Nat) -> Nat: ...
def dtd(z: Nat, i: Nat, a: Nat) -> Nat: ...
def dtc(z: Nat, i: Nat) -> Real: ...
def Eup(z: Nat) -> Real: ...
@table(3,dtn(3),6)
def dto(z: Nat, i: Nat, a: Nat) -> Nat:
    return a+sum(dtd(z,i,t) for t in range(a+1))
assert all(dto(z,i,a) < 3564 and sdl(sdi(dto(z,i,a))) == lA(dto(z,i,a)//44) and sdn(sdi(dto(z,i,a))) == dto(z,i,a)//2 % 22 for z in range(3) for i in range(dtn(z)) for a in range(z+4)) # @dok
assert all(sum(1 if dto(z,i,a) % 2 == 0 else 0 for a in range(z+4)) == (z+5)//2 and sum(1 if dto(z,i,a) % 2 == 1 else 0 for a in range(z+4)) == (z+4)//2 for z in range(3) for i in range(dtn(z))) # @dsp
@table(3,3,34,22,58)
def PJu(z: Nat, k: Nat, q: Nat, s: Nat, a: Nat) -> Real:
    return 0 if sdl(s) < k else sum(PP(z+3,sdl(q),sdn(q),sdl(s),sdn(s),e)*JJ(sdl(q)+sdl(s)-2*k,a,sdl(q)+sdl(s)+e+2,1) for e in range(43))
@table(34,34,34,22,3,3)
def R4u(p: Nat, q: Nat, r: Nat, s: Nat, z: Nat, k: Nat) -> Real:
    return 0 if sdl(s) < k else sum(PP(z+3,sdl(p),sdn(p),sdl(r),sdn(r),e)*PJu(z,k,q,s,sdl(p)+sdl(r)+e+2) for e in range(43))
@table(49,49,49,9,3)
def anu(A: Nat, B: Nat, a: Nat, b: Nat, k: Nat) -> Real:
    return an0(A,B,a,b,k)
def Wlo(z: Nat, p: Nat, q: Nat, r: Nat, s: Nat) -> Real:
    return sum(anu(p//44,q//44,r//44,s//44,k)*R4u(sdi(p),sdi(q),sdi(r),sdi(s),z,k) for k in range(lA(s//44)+1)) if p % 2 == r % 2 and q % 2 == s % 2 else 0
def hku(y: Nat, z: Nat, p: Nat, q: Nat) -> Real:
    return hrad(y,z+3,lA(p//44),p//2 % 22,q//2 % 22) if p % 2 == q % 2 and p//44 == q//44 else 0
def Vup(z: Nat, p: Nat, q: Nat, r: Nat, s: Nat) -> Real:
    return Wlo(z,p,q,r,s) if s < 396 else Wlo(z,q,p,s,r) if r < 396 else Wlo(z,r,s,p,q) if q < 396 else Wlo(z,s,r,q,p) if p < 396 else (hku(0,z,p,r)/34+(17.0 if p == r else 0) if q == s else 0)
@table(3,10,6)
def ph1(z: Nat, a: Nat, b: Nat) -> Real:
    return prod((-1.0 if t < b else 1.0) if t != a else 1.0 for t in range(z+4))
@table(3,6,6)
def ph2(z: Nat, a: Nat, b: Nat) -> Real:
    return 0 if b == a else ph1(z,9,a)*ph1(z,a,b)
def dms(z: Nat, i: Nat, a: Nat, b: Nat, j: Nat, c: Nat, d: Nat) -> Nat:
    return sum(1 if x != a and x != b and sum(1 if y != c and y != d and dto(z,j,y) == dto(z,i,x) else 0 for y in range(z+4)) == 0 else 0 for x in range(z+4))
def dte(z: Nat, i: Nat, a: Nat, b: Nat, j: Nat, c: Nat, d: Nat) -> Real:
    return (ph1(z,9,a)*ph1(z,9,c)*hku(1,z,dto(z,i,a),dto(z,j,c)) if b == a and d == c else 0)+ph2(z,a,b)*ph2(z,c,d)*Vup(z,dto(z,i,a),dto(z,i,b),dto(z,j,c),dto(z,j,d))/2
def dtH(z: Nat, i: Nat, j: Nat) -> Real:
    return sum(sum(dte(z,i,a,b,j,c,d) if dms(z,i,a,b,j,c,d) == 0 and dms(z,j,c,d,i,a,b) == 0 else 0 for c in range(z+4) for d in range(z+4)) if dms(z,i,a,b,j,9,9) == 0 else 0 for a in range(z+4) for b in range(z+4))-(Eup(z) if dms(z,i,9,9,j,9,9) == 0 and dms(z,j,9,9,i,9,9) == 0 else 0)
@table(dtn(3),3)
def dtR(i: Nat, z: Nat) -> Real:
    return sum(dtc(z,j)*dtH(z,i,j) if dms(z,i,9,9,j,9,9) <= 2 else 0 for j in range(dtn(z))) if i < dtn(z) else 0
def dtU(z: Nat) -> Real:
    return sum(dtc(z,i)*dtR(i,z) for i in range(dtn(z)))
assert all(dtU(z) < 0 for z in range(3)) # @dtU

bits = 256
assert 4.190162 < En(0)+En(2)-2*Eup(1)
assert Eup(0)+Eup(2)-2*En(1) < 4.901914
```

The certificate's arrays, by value or by size: ntd: 121; ycd: 121 × 40; yed: 121 × 40 × 3; ddu: 25; cld: 9 × 121; cli: 9 × 121 × 121; anf: 81 × 81 × 81 × 4 × 2; ahf: 81 × 81 × 7 × 5 × 3; agf: 7 × 5 × 7 × 5 × 3; r4n = 605; r4d: 605 × 6; r4i: 4 × 2 × 9 × 9 × 9 × 3; hhv: 6 × 9 × 22 × 22; hhs: 6 × 9 × 22; eps: 2 × 3 × 9 × 22; Zm: 3 × 9 × 22 × 22; wI: 3 × 10 × 10; eX = [-58.48385850455135, -67.87172471965624, -72.92796890485242]; En = [-1153.866108392071, -1251.213278240899, -1344.0677560798213]; hmi: 19 × 19 × 19; csg: 80; cty: 80; cso: 80; cdg: 80; chz: 80; sch: 138; slt: 138; hdd: 138 × 1330 × 3; nch = 0; nsl = 0; grf: 400 × 400; gmd: 138 × 5; ps0: 3 × 1024; rhn = 0; rhd: 2191 × 5; rhi: 138 × 11 × 9 × 9; hLm: 138; fN: 162; fL: 162 × 100; hN: 1024; hL: 1024 × 40; up0: 3 × 1024; Eu = [-1153.4911965986303, -1250.76446036168, -1343.4395917611428]; dl = [1e-08, 1e-08, 1e-08]; gam = [1e-08, 1e-08, 1e-08]; Dz = [308.72644752368427, 267.2609615363472, 185.1653149728327]; mu: 3 × 4 × 2; lam: 3 × 8; cls: 3 × 1024; moN = [[4, 2, 2, 0], [3, 3, 3, 3], [6, 4, 4, 6]]; moL: 3 × 4 × 16; sdl = [0, 0, 0, 0, 0, 0, 0, 0, 1, 1, 1, 1, 1, 1, 1, 1, 2, 2, 2, 2, 2, 2, 3, 3, 3, 3, 3, 4, 4, 4, 5, 5, 6, 6]; sdn = [0, 1, 2, 3, 4, 5, 6, 7, 0, 1, 2, 3, 4, 5, 6, 7, 0, 1, 2, 3, 4, 5, 0, 1, 2, 3, 4, 0, 1, 2, 0, 1, 0, 1]; sdi: 3564; dtn = [6000, 10000, 14000, 14000]; dtd: 3 × 14000 × 6; dtc: 3 × 14000; Eup = [-1153.7895307148544, -1251.0620136751963, -1343.7351124160175].

## Proof

Comments that start with `-->` or `/->` are Lean's own output: what is new in the first goal and its hypotheses before the next tactic, apart from very long entries. In them, … is a subterm that hasn't changed since that goal or hypothesis was last shown.

```lean
-- Left out here: 1159 repetitive declarations (Config, unit, unitOf, …, Facts).
section
class FAng : Prop  where
  hAng : NAng.Facts
theorem F_ydeg [FAng] : type_of% ((id FAng.hAng : NAng.Facts).1) := (id FAng.hAng : NAng.Facts).1
theorem F_ypos [FAng] : type_of% ((id FAng.hAng : NAng.Facts).2.1) := (id FAng.hAng : NAng.Facts).2.1
theorem F_yorth [FAng] : type_of% ((id FAng.hAng : NAng.Facts).2.2.1) := (id FAng.hAng : NAng.Facts).2.2.1
theorem F_yharm [FAng] : type_of% ((id FAng.hAng : NAng.Facts).2.2.2.1) := (id FAng.hAng : NAng.Facts).2.2.2.1
theorem F_ddu [FAng] : type_of% ((id FAng.hAng : NAng.Facts).2.2.2.2.1) := (id FAng.hAng : NAng.Facts).2.2.2.2.1
theorem F_yclos [FAng] : type_of% ((id FAng.hAng : NAng.Facts).2.2.2.2.2.1) := (id FAng.hAng : NAng.Facts).2.2.2.2.2.1
theorem F_ysel [FAng] : type_of% ((id FAng.hAng : NAng.Facts).2.2.2.2.2.2.1) := (id FAng.hAng : NAng.Facts).2.2.2.2.2.2.1
theorem F_anf [FAng] : type_of% ((id FAng.hAng : NAng.Facts).2.2.2.2.2.2.2.1) := (id FAng.hAng : NAng.Facts).2.2.2.2.2.2.2.1
end

-- Module NRad
section

end

-- Module NOrb
def NOrb.Facts : Prop :=
  (∀ «l» : ℕ, «l» < (9 : ℕ) → (∀ «n» : ℕ, «n» < (22 : ℕ) → (∀ «m» : ℕ, «m» < (22 : ℕ) → (((0 : ℝ) < (Numerics.«lgg» «l» «n» «n»)) ∧ ((«n» = «m») ∨ ((Numerics.«lgg» «l» «n» «m») = (0 : ℝ))))))) ∧
  (∀ «l» : ℕ, «l» < (9 : ℕ) → (∀ «y» : ℕ, «y» < (2 : ℕ) → (∀ «z» : ℕ, «z» < (3 … (the rest restates the numerics in Lean)
section
class FOrb : Prop extends FAng where
  hOrb : NOrb.Facts
theorem F_lag [FOrb] : type_of% ((id FOrb.hOrb : NOrb.Facts).1) := (id FOrb.hOrb : NOrb.Facts).1
theorem F_hlow [FOrb] : type_of% ((id FOrb.hOrb : NOrb.Facts).2.1) := (id FOrb.hOrb : NOrb.Facts).2.1
theorem F_hleak [FOrb] : type_of% ((id FOrb.hOrb : NOrb.Facts).2.2.1) := (id FOrb.hOrb : NOrb.Facts).2.2.1
theorem F_wpos [FOrb] : type_of% ((id FOrb.hOrb : NOrb.Facts).2.2.2.1) := (id FOrb.hOrb : NOrb.Facts).2.2.2.1
theorem F_wpsd [FOrb] : type_of% ((id FOrb.hOrb : NOrb.Facts).2.2.2.2.1) := (id FOrb.hOrb : NOrb.Facts).2.2.2.2.1
theorem F_kin [FOrb] : type_of% ((id FOrb.hOrb : NOrb.Facts).2.2.2.2.2.1) := (id FOrb.hOrb : NOrb.Facts).2.2.2.2.2.1
theorem F_hup [FOrb] : type_of% ((id FOrb.hOrb : NOrb.Facts).2.2.2.2.2.2.1) := (id FOrb.hOrb : NOrb.Facts).2.2.2.2.2.2.1
theorem F_eX [FOrb] : type_of% ((id FOrb.hOrb : NOrb.Facts).2.2.2.2.2.2.2.1) := (id FOrb.hOrb : NOrb.Facts).2.2.2.2.2.2.2.1
end

-- Module NMask
def NMask.Facts : Prop :=
  (∀ «m» : ℕ, «m» < (1024 : ℕ) → (∀ «z» : ℕ, «z» < (3 : ℕ) → ((((Numerics.«pc» «m») ≠ («z» + (3 : ℕ))) ∨ (((30.1 : ℝ) < (Numerics.«LD» «z» «m»)) ∧ (∀ «p» : ℕ, «p» < (162 : ℕ) → (∀ «n» : ℕ, «n» < (22 : ℕ) → ((«n» < (Numerics.«ni» «p»)) ∨ ((0 : ℝ) < ((Numerics.«LD» «z» «m») … (the rest restates the numerics in Lean)
section
class FMask : Prop extends FOrb where
  hMask : NMask.Facts
theorem F_Dpos [FMask] : type_of% ((id FMask.hMask : NMask.Facts).1) := (id FMask.hMask : NMask.Facts).1
theorem F_fL [FMask] : type_of% ((id FMask.hMask : NMask.Facts).2.1) := (id FMask.hMask : NMask.Facts).2.1
theorem F_hL [FMask] : type_of% ((id FMask.hMask : NMask.Facts).2.2.1) := (id FMask.hMask : NMask.Facts).2.2.1
theorem F_lam [FMask] : type_of% ((id FMask.hMask : NMask.Facts).2.2.2.1) := (id FMask.hMask : NMask.Facts).2.2.2.1
theorem F_cls [FMask] : type_of% ((id FMask.hMask : NMask.Facts).2.2.2.2.1) := (id FMask.hMask : NMask.Facts).2.2.2.2.1
end

-- Module Nm
section
noncomputable section
namespace GA
open Finset
variable {ι κ : Type*} {s t : Finset ι} {f g : ι → ℝ}
def nm (s : Finset ι) (f : ι → ℝ) : ℝ := √(∑ i ∈ s, f i ^ 2)
lemma nm_nn (s : Finset ι) (f) : 0 ≤ nm s f := Real.sqrt_nonneg _
lemma nm_sq (s : Finset ι) (f) : nm s f ^ 2 = ∑ i ∈ s, f i ^ 2 := Real.sq_sqrt (by positivity)
lemma nm_cs (s : Finset ι) (f g) : |∑ i ∈ s, f i * g i| ≤ nm s f * nm s g :=
  abs_le_of_sq_le_sq (by rw [mul_pow, nm_sq, nm_sq]; exact sum_mul_sq_le_sq_mul_sq _ _ _) (mul_nonneg (nm_nn _ _) (nm_nn _ _))
lemma nm_add {a b} (hf : nm s f ≤ a) (hg : nm s g ≤ b) : nm s (fun i => f i + g i) ≤ a + b := by
  refine le_trans (Real.sqrt_le_iff.2 ⟨add_nonneg (nm_nn s f) (nm_nn s g), ?_⟩) (add_le_add hf hg)
  --> ⊢ ∑ i ∈ s, (fun i => f i + g i) i ^ 2 ≤ (nm s f + nm s g) ^ 2
  simp only [add_sq, nm_sq, sum_add_distrib, mul_assoc, ← mul_sum]; /-> ⊢ ∑ x ∈ s, f x ^ 2 + 2 * ∑ i ∈ s, f i * g i + ∑ x ∈ s, g x ^ 2 ≤ ∑ i ∈ s, f i ^ 2 + 2 * (nm s f * nm s g) + ∑ i ∈ s, g i ^ 2 -/ linarith [(abs_le.1 (nm_cs s f g)).2]
lemma nm_mul (c : ℝ) : nm s (fun i => c * f i) = |c| * nm s f := by
  simp only [nm, mul_pow, ← mul_sum, Real.sqrt_mul (sq_nonneg c), Real.sqrt_sq_eq_abs]
lemma nm_smul (c : ℝ) {a} (h : nm s f ≤ a) : nm s (fun i => c * f i) ≤ |c| * a := by rw [nm_mul]; /-> ⊢ |c| * nm s f ≤ |c| * a -/ gcongr
lemma nm_neg : nm s (fun i => - f i) = nm s f := by simp [nm]
lemma nm_sub {a b} (hf : nm s f ≤ a) (hg : nm s g ≤ b) : nm s (fun i => f i - g i) ≤ a + b := nm_add hf (nm_neg.trans_le hg)
lemma nm_mono (h : ∀ i ∈ s, |f i| ≤ |g i|) : nm s f ≤ nm s g := Real.sqrt_le_sqrt (sum_le_sum fun i hi => sq_le_sq.2 (h i hi))
lemma nm_of {a} (k : nm s g ≤ a) (h : ∀ i ∈ s, f i = g i) : nm s f ≤ a := (nm_mono fun i hi => by rw [h i hi]).trans k
lemma nm_subset (h : s ⊆ t) : nm s f ≤ nm t f := Real.sqrt_le_sqrt (sum_le_sum_of_subset_of_nonneg h fun _ _ _ => sq_nonneg _)
lemma nm_sum (u : Finset κ) {f : κ → ι → ℝ} {a : κ → ℝ} (h : ∀ k ∈ u, nm s (f k) ≤ a k) : nm s (fun i => ∑ k ∈ u, f k i) ≤ ∑ k ∈ u, a k := by
  classical
  induction u using Finset.induction with
  --> h : ∀ k ∈ ∅, nm s (f k) ≤ a k  ⊢ (nm s fun i => ∑ k ∈ ∅, f k i) ≤ ∑ k ∈ ∅, a k
  | empty => simp [nm]
  --> k : κ;  hk : k ∉ u;  ih : (∀ k ∈ u, nm s (f k) ≤ a k) → (nm s fun i => ∑ k ∈ u, f k i) ≤ ∑ k ∈ u, a k
  --> h : ∀ k_1 ∈ insert k u, nm s (f k_1) ≤ a k_1
  --> ⊢ (nm s fun i => ∑ k ∈ insert k u, f k i) ≤ ∑ k ∈ insert k u, a k
  | insert k u hk ih => simp only [sum_insert hk]; /-> ⊢ (nm s fun i => f k i + ∑ k ∈ u, f k i) ≤ a k + ∑ k ∈ u, a k -/ exact nm_add (h k (by simp)) (ih fun k hk => h k (by simp [hk]))
lemma nm_le_sq {a} (h : nm s f ≤ a) : ∑ i ∈ s, f i ^ 2 ≤ a ^ 2 := by rw [← nm_sq]; gcongr; /-> ⊢ 0 ≤ nm s f -/ exact nm_nn _ _
lemma sum_rot {α β γ M : Type*} [AddCommMonoid M] (s : Finset α) (t : Finset β) (u : Finset γ) (f : α → β → γ → M) :
    ∑ a ∈ s, ∑ b ∈ t, ∑ c ∈ u, f a b c = ∑ b ∈ t, ∑ c ∈ u, ∑ a ∈ s, f a b c := by
  rw [sum_comm]; exact sum_congr rfl fun _ _ => sum_comm
lemma sum_22 {α β γ δ M : Type*} [AddCommMonoid M] (s : Finset α) (t : Finset β) (u : Finset γ) (v : Finset δ) (f : α → β → γ → δ → M) :
    ∑ a ∈ s, ∑ b ∈ t, ∑ c ∈ u, ∑ d ∈ v, f a b c d = ∑ c ∈ u, ∑ d ∈ v, ∑ a ∈ s, ∑ b ∈ t, f a b c d := by
  simp only [sum_rot t u v]; rw [sum_rot]
macro "sc " a:Lean.Parser.Term.funBinder b:Lean.Parser.Term.funBinder : tactic => `(tactic| refine Finset.sum_congr rfl fun $a $b => ?_)
macro "sl " a:Lean.Parser.Term.funBinder b:Lean.Parser.Term.funBinder : tactic => `(tactic| refine Finset.sum_le_sum fun $a $b => ?_)
macro "sring" : tactic => `(tactic| ((repeat (with_reducible refine Finset.sum_congr rfl fun _ _ => ?_)); ring))

abbrev Mat := ℕ → ℕ → ℝ
def Anti (a : Mat) := ∀ p q, a q p = - a p q
structure Ham where
  M : ℕ
  h : Mat
  V : ℕ → ℕ → Mat
  hs : ∀ p q, h p q = h q p
  Vs : ∀ p q r s, V p q r s = V r s p q
  Vx : ∀ p q r s, V p q r s = V q p s r
namespace Ham
variable (H : Ham)
abbrev R := range H.M
def ip (a b : Mat) : ℝ := ∑ p ∈ H.R, ∑ q ∈ H.R, a p q * b p q
def h1 (a : Mat) : Mat := fun p q => ∑ r ∈ H.R, H.h p r * a r q
def v2 (a : Mat) : Mat := fun p q => ∑ r ∈ H.R, ∑ s ∈ H.R, H.V p q r s * a r s
def h12 (a : Mat) : Mat := fun p q => H.h1 a p q - H.h1 a q p + H.v2 a p q
variable {a b c : Mat}
lemma ip_comm (a b) : H.ip a b = H.ip b a := by simp only [ip, mul_comm]
lemma ip_nn (a) : 0 ≤ H.ip a a := sum_nonneg fun _ _ => sum_nonneg fun _ _ => mul_self_nonneg _
lemma h1_symm (a b) : H.ip (H.h1 a) b = H.ip (H.h1 b) a := by
  simp only [ip, h1, sum_mul]; rw [sum_rot, sum_comm]; sc r _; sc q _; sc p _; rw [H.hs]; /-> r : ℕ;  x✝² : r ∈ H.R;  q : ℕ;  x✝¹ : q ∈ H.R;  p : ℕ;  x✝ : p ∈ H.R  ⊢ H.h r p * a r q * b p q = H.h r p * b p q * a r q -/ ring
lemma v2_symm (a b) : H.ip (H.v2 a) b = H.ip (H.v2 b) a := by
  simp only [ip, v2, sum_mul]; rw [sum_22]; sc _ _; sc _ _; sc _ _; sc _ _; rw [H.Vs]; /-> x✝⁷ : ℕ;  x✝⁶ : x✝⁷ ∈ H.R;  x✝⁵ : ℕ;  x✝⁴ : x✝⁵ ∈ H.R;  x✝³ : ℕ;  x✝² : x✝³ ∈ H.R;  x✝¹ : ℕ;  x✝ : x✝¹ ∈ H.R  ⊢ H.V x✝⁷ x✝⁵ x✝³ x✝¹ * a x✝⁷ x✝⁵ * b x✝³ x✝¹ = H.V x✝⁷ x✝⁵ x✝³ x✝¹ * b x✝³ x✝¹ * a x✝⁷ x✝⁵ -/ ring
lemma v2_anti (h : Anti a) : Anti (H.v2 a) := fun p q => by
  --> ⊢ H.v2 a q p = -H.v2 a p q
  simp only [v2, ← sum_neg_distrib]; rw [sum_comm]; sc r _; sc s _; rw [H.Vx, h r s]; /-> r : ℕ;  x✝¹ : r ∈ H.R;  s : ℕ;  x✝ : s ∈ H.R  ⊢ H.V p q r s * -a r s = -(H.V p q r s * a r s) -/ ring
lemma h12_anti (h : Anti a) : Anti (H.h12 a) := fun p q => by simp only [h12, H.v2_anti h p q]; /-> ⊢ H.h1 a q p - H.h1 a p q + -H.v2 a p q = -(H.h1 a p q - H.h1 a q p + H.v2 a p q) -/ ring
lemma ip_asym (a c : Mat) (h : Anti b) : H.ip (fun p q => a p q - a q p + c p q) b = 2 * H.ip a b + H.ip c b := by
  have : H.ip (fun p q => a q p) b = - H.ip a b := by
    simp only [ip, ← sum_neg_distrib]; rw [sum_comm]; sc p _; sc q _; rw [h p q]; /-> p : ℕ;  x✝¹ : p ∈ H.R;  q : ℕ;  x✝ : q ∈ H.R  ⊢ a p q * -b p q = -(a p q * b p q) -/ ring
  simp only [ip, add_mul, sub_mul, sum_add_distrib, sum_sub_distrib] at this ⊢; /-> this : ∑ x ∈ H.R, ∑ x_1 ∈ H.R, a x_1 x * b x x_1 = -∑ p ∈ H.R, ∑ q ∈ H.R, a p q * b p q  ⊢ ∑ x ∈ H.R, ∑ x_1 ∈ H.R, a x x_1 * b x x_1 - ∑ x ∈ H.R, ∑ x_1 ∈ H.R, a x_1 x * b x x_1 + ∑ x ∈ H.R, ∑ x_1 ∈ H.R, c x x_1 * b x x_1 = 2 * ∑ p ∈ H.R, ∑ q ∈ H.R, a p q * b p q + ∑ x ∈ H.R, ∑ x_1 ∈ H.R, c x x_1 * b x x_1 -/ linarith
lemma ip_h12 (a) (h : Anti b) : H.ip (H.h12 a) b = 2 * H.ip (H.h1 a) b + H.ip (H.v2 a) b := H.ip_asym _ _ h
lemma h12_symm (ha : Anti a) (h : Anti b) : H.ip (H.h12 a) b = H.ip (H.h12 b) a := by
  rw [H.ip_h12 _ h, H.ip_h12 _ ha, h1_symm, v2_symm]
@[simp] lemma ip_add : H.ip (a + b) c = H.ip a c + H.ip b c := by simp [ip, add_mul, sum_add_distrib]
@[simp] lemma ip_add' : H.ip c (a + b) = H.ip c a + H.ip c b := by simp [ip, mul_add, sum_add_distrib]
@[simp] lemma ip_sub : H.ip (a - b) c = H.ip a c - H.ip b c := by simp [ip, sub_mul]
@[simp] lemma ip_sub' : H.ip c (a - b) = H.ip c a - H.ip c b := by simp [ip, mul_sub]
@[simp] lemma ip_smul (t : ℝ) : H.ip (t • a) c = t * H.ip a c := by simp [ip, mul_sum, mul_assoc]
@[simp] lemma ip_smul' (t : ℝ) : H.ip c (t • a) = t * H.ip c a := by simp [ip, mul_sum, mul_left_comm]
@[simp] lemma h1_add : H.h1 (a + b) = H.h1 a + H.h1 b := by ext; /-> x✝¹ x✝ : ℕ  ⊢ H.h1 (a + b) x✝¹ x✝ = (H.h1 a + H.h1 b) x✝¹ x✝ -/ simp [h1, mul_add, sum_add_distrib]
@[simp] lemma h1_sub : H.h1 (a - b) = H.h1 a - H.h1 b := by ext; /-> x✝¹ x✝ : ℕ  ⊢ H.h1 (a - b) x✝¹ x✝ = (H.h1 a - H.h1 b) x✝¹ x✝ -/ simp [h1, mul_sub]
@[simp] lemma h1_smul (t : ℝ) : H.h1 (t • a) = t • H.h1 a := by ext; /-> x✝¹ x✝ : ℕ  ⊢ H.h1 (t • a) x✝¹ x✝ = (t • H.h1 a) x✝¹ x✝ -/ simp [h1, mul_sum, mul_left_comm]
@[simp] lemma v2_add : H.v2 (a + b) = H.v2 a + H.v2 b := by ext; /-> x✝¹ x✝ : ℕ  ⊢ H.v2 (a + b) x✝¹ x✝ = (H.v2 a + H.v2 b) x✝¹ x✝ -/ simp [v2, mul_add, sum_add_distrib]
@[simp] lemma v2_sub : H.v2 (a - b) = H.v2 a - H.v2 b := by ext; /-> x✝¹ x✝ : ℕ  ⊢ H.v2 (a - b) x✝¹ x✝ = (H.v2 a - H.v2 b) x✝¹ x✝ -/ simp [v2, mul_sub]
@[simp] lemma v2_smul (t : ℝ) : H.v2 (t • a) = t • H.v2 a := by ext; /-> x✝¹ x✝ : ℕ  ⊢ H.v2 (t • a) x✝¹ x✝ = (t • H.v2 a) x✝¹ x✝ -/ simp [v2, mul_sum, mul_left_comm]
@[simp] lemma h12_add : H.h12 (a + b) = H.h12 a + H.h12 b := by ext; simp [h12]; /-> x✝¹ x✝ : ℕ  ⊢ H.h1 a x✝¹ x✝ + H.h1 b x✝¹ x✝ - (H.h1 a x✝ x✝¹ + H.h1 b x✝ x✝¹) + (H.v2 a x✝¹ x✝ + H.v2 b x✝¹ x✝) = H.h1 a x✝¹ x✝ - H.h1 a x✝ x✝¹ + H.v2 a x✝¹ x✝ + (H.h1 b x✝¹ x✝ - H.h1 b x✝ x✝¹ + H.v2 b x✝¹ x✝) -/ ring
@[simp] lemma h12_sub : H.h12 (a - b) = H.h12 a - H.h12 b := by ext; simp [h12]; /-> x✝¹ x✝ : ℕ  ⊢ H.h1 a x✝¹ x✝ - H.h1 b x✝¹ x✝ - (H.h1 a x✝ x✝¹ - H.h1 b x✝ x✝¹) + (H.v2 a x✝¹ x✝ - H.v2 b x✝¹ x✝) = H.h1 a x✝¹ x✝ - H.h1 a x✝ x✝¹ + H.v2 a x✝¹ x✝ - (H.h1 b x✝¹ x✝ - H.h1 b x✝ x✝¹ + H.v2 b x✝¹ x✝) -/ ring
@[simp] lemma h12_smul (t : ℝ) : H.h12 (t • a) = t • H.h12 a := by ext; simp [h12]; /-> x✝¹ x✝ : ℕ  ⊢ t * H.h1 a x✝¹ x✝ - t * H.h1 a x✝ x✝¹ + t * H.v2 a x✝¹ x✝ = t * (H.h1 a x✝¹ x✝ - H.h1 a x✝ x✝¹ + H.v2 a x✝¹ x✝) -/ ring
end Ham
lemma Anti.add {a b} (h : Anti a) (k : Anti b) : Anti (a + b) := fun p q => by simp [h p q, k p q]; /-> ⊢ -a p q + -b p q = -b p q + -a p q -/ ring
lemma Anti.sub {a b} (h : Anti a) (k : Anti b) : Anti (a - b) := fun p q => by simp [h p q, k p q]; /-> ⊢ -a p q + b p q = b p q - a p q -/ ring
lemma Anti.smul {a} (h : Anti a) (t : ℝ) : Anti (t • a) := fun p q => by simp [h p q]
end GA
end
end

-- Module Ang
section
noncomputable section
namespace GA
open QM Finset Real MeasureTheory Filter Topology Numerics
set_option maxHeartbeats 800000
@[simp] theorem dc0 : (0.0 : ℝ) = 0 := by norm_num
@[simp] theorem dc1 : (1.0 : ℝ) = 1 := by norm_num
@[simp] theorem dc2 : (2.0 : ℝ) = 2 := by norm_num
@[simp] theorem dc56 : (56.0 : ℝ) = 56 := by norm_num
def sph : Measure Space := ENNReal.ofReal (4 * π)⁻¹ • solidAngle
theorem sph_eq (f : Space → ℝ) : ∫ x, f x ∂sph = (4 * π)⁻¹ * ∫ x, f x ∂solidAngle := by
  rw [sph, integral_smul_measure, ENNReal.toReal_ofReal (by positivity)]; /-> ⊢ (4 * π)⁻¹ • ∫ (x : Space), f x ∂solidAngle = (4 * π)⁻¹ * ∫ (x : Space), f x ∂solidAngle -/ rfl
theorem sph_int {f : Space → ℝ} (h : Continuous f) : Integrable f sph :=
  (integrable_solidAngle h).smul_measure ENNReal.ofReal_ne_top
theorem sph_congr {f g : Space → ℝ} (h : ∀ x, ‖x‖ = 1 → f x = g x) : ∫ x, f x ∂sph = ∫ x, g x ∂sph := by
  rw [sph_eq, sph_eq, solidAngle_congr h]
theorem sph_const (c : ℝ) : ∫ _, c ∂sph = c := by
  rw [sph_eq, integral_solidAngle continuous_const]; simp; field_simp; /-> ⊢ (1 + 1) ^ 2 * c = 4 * c -/ ring
theorem sph_rad {f : Space → ℝ} (h : Integrable f) : ∫ x, f x = ∫ r in Set.Ioi (0 : ℝ), 4 * π * r ^ 2 * ∫ y, f (r • y) ∂sph := by
  rw [integral_radius_solidAngle h]; congr 1; ext r; rw [sph_eq]; /-> r : ℝ  ⊢ r ^ 2 * ∫ (ω : Space), f (r • ω) ∂solidAngle = 4 * π * r ^ 2 * ((4 * π)⁻¹ * ∫ (x : Space), f (r • x) ∂solidAngle) -/ field_simp
def dir (x : Space) : Space := ‖x‖⁻¹ • x
@[fun_prop] theorem dir_meas : Measurable dir := by unfold dir; fun_prop
theorem dir_norm {x : Space} (h : x ≠ 0) : ‖dir x‖ = 1 := by simp [dir, norm_smul, h]
theorem dir_le (x : Space) : ‖dir x‖ ≤ 1 := by
  by_cases h : x = 0
  · simp [dir, h]
  · rw [dir_norm h]
theorem norm_ray {r : ℝ} {y : Space} (h : 0 < r) (k : ‖y‖ = 1) : ‖r • y‖ = r := by simp [norm_smul, k, h.le]
theorem dir_ray {r : ℝ} {y : Space} (h : 0 < r) (k : ‖y‖ = 1) : dir (r • y) = y := by
  rw [dir, norm_ray h k, inv_smul_smul₀ h.ne']
theorem int_dir {α} [MeasurableSpace α] {μ : Measure α} {φ : Space → ℝ} (h : Continuous φ) {p : α → Space} (hp : Measurable p)
    {g : α → ℝ} (hg : Integrable g μ) : Integrable (fun x => φ (dir (p x)) * g x) μ := by
  obtain ⟨C, hC⟩ := (isCompact_closedBall (0 : Space) 1).exists_bound_of_continuousOn h.continuousOn
  --> C : ℝ;  hC : ∀ x ∈ Metric.closedBall 0 1, ‖φ x‖ ≤ C
  exact hg.bdd_mul (c := C) (h.measurable.comp (dir_meas.comp hp)).aestronglyMeasurable (.of_forall fun x => hC _ (by simpa using dir_le _))
theorem sep {φ : Space → ℝ} (h : Continuous φ) (g : ℝ → ℝ) (hg : Integrable fun x : Space => g ‖x‖) :
    ∫ x, φ (dir x) * g ‖x‖ = (∫ x, φ x ∂sph) * ∫ x : Space, g ‖x‖ := by
  rw [sph_rad hg, sph_rad (int_dir h measurable_id' hg), ← integral_const_mul]
  --> ⊢ ∫ (r : ℝ) in Set.Ioi 0, 4 * π * r ^ 2 * ∫ (y : Space), φ (dir (r • y)) * g ‖r • y‖ ∂sph = ∫ (a : ℝ) in Set.Ioi 0, (∫ (x : Space), φ x ∂sph) * (4 * π * a ^ 2 * ∫ (y : Space), g ‖a • y‖ ∂sph)
  refine setIntegral_congr_fun measurableSet_Ioi fun r hr => ?_
  --> r : ℝ;  hr : r ∈ Set.Ioi 0
  --> ⊢ … = (∫ (x : Space), φ x ∂sph) * (4 * π * r ^ 2 * ∫ (y : Space), g ‖r • y‖ ∂sph)
  rw [sph_congr (f := fun y => g ‖r • y‖) (g := fun _ => g r) fun y k => by rw [norm_ray hr k], sph_const,
    sph_congr (g := fun y => φ y * g r) fun y k => by rw [dir_ray hr k, norm_ray hr k], integral_mul_const]; /-> ⊢ 4 * π * r ^ 2 * ((∫ (a : Space), φ a ∂sph) * g r) = (∫ (x : Space), φ x ∂sph) * (4 * π * r ^ 2 * g r) -/ ring
theorem ae_nz : ∀ᵐ x : Space, x ≠ 0 := by simp [ae_iff]
def mun : ℕ → ℕ → ℝ
  | 0, n => if n % 2 = 0 then 1 / (n + 1) else 0
  | _ + 1, 0 => 0
  | l + 1, n + 1 => (n + 1) / (n + l + 3) * mun l n
theorem mun_B (l n : ℕ) : (n + 1 - l) * mun l (n + 1) = (n + 1) * mun (l + 1) n := by
  induction l generalizing n with
  | zero =>
    --> ⊢ (↑n + 1 - ↑0) * mun 0 (n + 1) = (↑n + 1) * mun (0 + 1) n
    rcases n with _ | n
    --> ⊢ (↑0 + 1 - ↑0) * mun 0 (0 + 1) = (↑0 + 1) * mun (0 + 1) 0
    · simp [mun]
    --> ⊢ (↑(n + 1) + 1 - ↑0) * mun 0 (n + 1 + 1) = (↑(n + 1) + 1) * mun (0 + 1) (n + 1)
    simp only [mun, show (n + 1 + 1) % 2 = n % 2 by omega]; /-> ⊢ ((↑(n + 1) + 1 - ↑0) * if n % 2 = 0 then 1 / (↑(n + 1 + 1) + 1) else 0) = (↑(n + 1) + 1) * ((↑n + 1) / (↑n + ↑0 + 3) * if n % 2 = 0 then 1 / (↑n + 1) else 0) -/ split_ifs <;> push_cast <;> field_simp <;> ring
  | succ l ih =>
    --> ih : ∀ (n : ℕ), (↑n + 1 - ↑l) * mun l (n + 1) = (↑n + 1) * mun (l + 1) n
    --> ⊢ (↑n + 1 - ↑(l + 1)) * mun (l + 1) (n + 1) = (↑n + 1) * mun (l + 1 + 1) n
    rcases n with _ | n
    --> ⊢ (↑0 + 1 - ↑(l + 1)) * mun (l + 1) (0 + 1) = (↑0 + 1) * mun (l + 1 + 1) 0
    · cases l <;> simp [mun]
    --> ⊢ (↑(n + 1) + 1 - ↑(l + 1)) * mun (l + 1) (n + 1 + 1) = (↑(n + 1) + 1) * mun (l + 1 + 1) (n + 1)
    rw [mun, mun]; push_cast; /-> ⊢ (↑n + 1 + 1 - (↑l + 1)) * ((↑n + 1 + 1) / (↑n + 1 + ↑l + 3) * mun l (n + 1)) = (↑n + 1 + 1) * ((↑n + 1) / (↑n + (↑l + 1) + 3) * mun (l + 1) n) -/ linear_combination (n + 2) / (n + l + 4) * ih n
def Pl (k : ℕ) (t : ℝ) : ℝ := ∑ e ∈ range (k + 1), leg k e * t ^ e
@[fun_prop] theorem Pl_cont (k) : Continuous (Pl k) := by unfold Pl; /-> ⊢ Continuous fun t => ∑ e ∈ range (k + 1), leg k e * t ^ e -/ fun_prop
theorem leg_zero (k e : ℕ) (h : k < e) : leg k e = 0 := by
  induction k using Nat.strong_induction_on generalizing e with | _ k ih
  --> ih : ∀ m < k, ∀ (e : ℕ), m < e → leg m e = 0
  rw [leg]; by_cases k0 : k = 0
  --> k0 : k = 0
  --> ⊢ (if k = 0 then if e = 0 then 1.0 else 0.0 else (((2 * ↑k - 1) * if e = 0 then 0 else leg (k - 1) (e - 1)) - (↑k - 1) * leg (k - 2) e) / ↑k) = 0
  · simp [k0]; /-> ⊢ ¬e = 0 -/ omega
  --> k0 : ¬k = 0
  --> ⊢ (if k = 0 then if e = 0 then 1.0 else 0.0 else (((2 * ↑k - 1) * if e = 0 then 0 else leg (k - 1) (e - 1)) - (↑k - 1) * leg (k - 2) e) / ↑k) = 0
  · simp [k0, ih (k - 1) (by omega) (e - 1) (by omega), ih (k - 2) (by omega) e (by omega)]
theorem leg_mun (k n M : ℕ) (h : k < M) : ∑ e ∈ range M, leg k e * mun 0 (n + e) = mun k n := by
  induction k using Nat.strong_induction_on generalizing n M with | _ k ih
  --> ih : ∀ m < k, ∀ (n M : ℕ), m < M → ∑ e ∈ range M, leg m e * mun 0 (n + e) = mun m n
  rcases k with _ | k
  --> ih : ∀ m < 0, ∀ (n M : ℕ), m < M → ∑ e ∈ range M, leg m e * mun 0 (n + e) = mun m n;  h : 0 < M
  --> ⊢ ∑ e ∈ range M, leg 0 e * mun 0 (n + e) = mun 0 n
  · unfold leg; /-> ⊢ ∑ x ∈ range M, (if 0 = 0 then if x = 0 then 1.0 else 0.0 else (((2 * ↑0 - 1) * if x = 0 then 0 else leg (0 - 1) (x - 1)) - (↑0 - 1) * leg (0 - 2) x) / ↑0) * mun 0 (n + x) = mun 0 n -/ simp [h]
  --> ih : ∀ m < k + 1, ∀ (n M : ℕ), m < M → ∑ e ∈ range M, leg m e * mun 0 (n + e) = mun m n
  --> h : k + 1 < M  ⊢ ∑ e ∈ range M, leg (k + 1) e * mun 0 (n + e) = mun (k + 1) n
  obtain ⟨M, rfl⟩ : ∃ m, M = m + 1 := ⟨M - 1, by omega⟩
  --> ⊢ ∑ e ∈ range (M + 1), leg (k + 1) e * mun 0 (n + e) = mun (k + 1) n
  have a := ih k (by omega) (n + 1) M (by omega)
  --> a : ∑ e ∈ range M, leg k e * mun 0 (n + 1 + e) = mun k (n + 1)
  have b := ih (k - 1) (by omega) n (M + 1) (by omega)
  --> b : ∑ e ∈ range (M + 1), leg (k - 1) e * mun 0 (n + e) = mun (k - 1) n
  have c : ∑ e ∈ range (M + 1), (if e = 0 then 0 else leg k (e - 1)) * mun 0 (n + e) = mun k (n + 1) := by
    rw [sum_range_succ', ← a]; /-> ⊢ ∑ k_1 ∈ range M, (if k_1 + 1 = 0 then 0 else leg k (k_1 + 1 - 1)) * mun 0 (n + (k_1 + 1)) + (if 0 = 0 then 0 else leg k (0 - 1)) * mun 0 (n + 0) = ∑ e ∈ range M, leg k e * mun 0 (n + 1 + e) -/ simp [add_assoc, add_comm 1]
  have d : k * mun (k - 1) n * (n + 1) = k * (n + k + 2) * mun k (n + 1) := by
    rcases k with _ | k
    --> ih : ∀ m < 0 + 1, ∀ (n M : ℕ), m < M → ∑ e ∈ range M, leg m e * mun 0 (n + e) = mun m n
    --> h : 0 + 1 < M + 1;  a : ∑ e ∈ range M, leg 0 e * mun 0 (n + 1 + e) = mun 0 (n + 1)
    --> b : ∑ e ∈ range (M + 1), leg (0 - 1) e * mun 0 (n + e) = mun (0 - 1) n
    --> c : ∑ e ∈ range (M + 1), (if e = 0 then 0 else leg 0 (e - 1)) * mun 0 (n + e) = mun 0 (n + 1)
    --> ⊢ ↑0 * mun (0 - 1) n * (↑n + 1) = ↑0 * (↑n + ↑0 + 2) * mun 0 (n + 1)
    · simp
    --> ih : ∀ m < k + 1 + 1, ∀ (n M : ℕ), m < M → ∑ e ∈ range M, leg m e * mun 0 (n + e) = mun m n
    --> h : k + 1 + 1 < M + 1;  a : ∑ e ∈ range M, leg (k + 1) e * mun 0 (n + 1 + e) = mun (k + 1) (n + 1)
    --> b : ∑ e ∈ range (M + 1), leg (k + 1 - 1) e * mun 0 (n + e) = mun (k + 1 - 1) n
    --> c : ∑ e ∈ range (M + 1), (if e = 0 then 0 else leg (k + 1) (e - 1)) * mun 0 (n + e) = mun (k + 1) (n + 1)
    --> ⊢ ↑(k + 1) * mun (k + 1 - 1) n * (↑n + 1) = ↑(k + 1) * (↑n + ↑(k + 1) + 2) * mun (k + 1) (n + 1)
    · simp only [mun, Nat.add_sub_cancel]; push_cast; field_simp; /-> ⊢ mun k n * (↑n + ↑k + 3) = mun k n * (↑n + (↑k + 1) + 2) -/ ring
  trans ((2 * k + 1) * mun k (n + 1) - k * mun (k - 1) n) / (k + 1)
  --> ⊢ … = ((2 * ↑k + 1) * mun k (n + 1) - ↑k * mun (k - 1) n) / (↑k + 1)
  · rw [← b, ← c, mul_sum, mul_sum, ← sum_sub_distrib, sum_div]; sc e he
    --> e : ℕ;  he : e ∈ range (M + 1)
    --> ⊢ leg (k + 1) e * mun 0 (n + e) = ((2 * ↑k + 1) * ((if e = 0 then 0 else leg k (e - 1)) * mun 0 (n + e)) - ↑k * (leg (k - 1) e * mun 0 (n + e))) / (↑k + 1)
    rw [leg, if_neg (by omega), show k + 1 - 2 = k - 1 by omega]; push_cast; /-> ⊢ (((2 * (↑k + 1) - 1) * if e = 0 then 0 else leg k (e - 1)) - (↑k + 1 - 1) * leg (k - 1) e) / (↑k + 1) * mun 0 (n + e) = … -/ ring
  --> ⊢ ((2 * ↑k + 1) * mun k (n + 1) - ↑k * mun (k - 1) n) / (↑k + 1) = mun (k + 1) n
  · rw [div_eq_iff (by positivity)]; apply mul_left_cancel₀ (a := (n + 1 : ℝ)) (by positivity)
    --> ⊢ (↑n + 1) * ((2 * ↑k + 1) * mun k (n + 1) - ↑k * mun (k - 1) n) = (↑n + 1) * (mun (k + 1) n * (↑k + 1))
    linear_combination (k + 1) * mun_B k n - d
section
open MvPolynomial
abbrev Po := MvPolynomial (Fin 3) ℝ
def ev (P : Po) (x : Space) : ℝ := eval (fun i => x i) P
@[fun_prop] theorem ev_cd (P : Po) {n} : ContDiff ℝ n (ev P) := by
  unfold ev
  induction P using MvPolynomial.induction_on <;> simp only [map_add, map_mul, eval_C, eval_X] <;> fun_prop
@[fun_prop] theorem ev_diff (P : Po) : Differentiable ℝ (ev P) := (ev_cd P (n := 1)).differentiable (by simp)
@[fun_prop] theorem ev_cont (P : Po) : Continuous (ev P) := (ev_diff P).continuous
theorem ev_line (P : Po) (x v : Space) : HasDerivAt (fun t : ℝ => ev P (x + t • v)) (∑ i, v i * ev (pderiv i P) x) 0 := by
  induction P using MvPolynomial.induction_on with
  --> a : ℝ  ⊢ HasDerivAt (fun t => ev (C a) (x + t • v)) (∑ i, v.ofLp i * ev ((pderiv i) (C a)) x) 0
  | C a => simpa [ev] using hasDerivAt_const (0 : ℝ) a
  --> p q : MvPolynomial (Fin 3) ℝ
  --> a : HasDerivAt (fun t => ev p (x + t • v)) (∑ i, v.ofLp i * ev ((pderiv i) p) x) 0
  --> b : HasDerivAt (fun t => ev q (x + t • v)) (∑ i, v.ofLp i * ev ((pderiv i) q) x) 0
  --> ⊢ HasDerivAt (fun t => ev (p + q) (x + t • v)) (∑ i, v.ofLp i * ev ((pderiv i) (p + q)) x) 0
  | add p q a b => simpa [ev, mul_add, sum_add_distrib] using a.fun_add b
  | mul_X p i a =>
    --> p : MvPolynomial (Fin 3) ℝ;  i : Fin 3
    --> a : HasDerivAt (fun t => ev p (x + t • v)) (∑ i, v.ofLp i * ev ((pderiv i) p) x) 0
    --> ⊢ HasDerivAt (fun t => ev (p * X i) (x + t • v)) (∑ i_1, v.ofLp i_1 * ev ((pderiv i_1) (p * X i)) x) 0
    have := a.fun_mul (((hasDerivAt_id' (0 : ℝ)).mul_const (v i)).const_add (x i))
    --> this : HasDerivAt (fun i_1 => ev p (x + i_1 • v) * (x.ofLp i + i_1 * v.ofLp i)) ((∑ i, v.ofLp i * ev ((pderiv i) p) x) * (x.ofLp i + 0 * v.ofLp i) + ev p (x + 0 • v) * (1 * v.ofLp i)) 0
    refine (this.congr_of_eventuallyEq (.of_forall fun t => by simp [ev])).congr_deriv ?_
    --> ⊢ (∑ i, v.ofLp i * ev ((pderiv i) p) x) * (x.ofLp i + 0 * v.ofLp i) + ev p (x + 0 • v) * (1 * v.ofLp i) = ∑ i_1, …
    fin_cases i <;> simp [ev, Fin.sum_univ_three] <;> ring
theorem ev_pd (P : Po) (x v : Space) : pd v (ev P) x = ∑ i, v i * ev (pderiv i P) x := pd_of_line (ev_diff P x) (ev_line P x v)
theorem ev_euler {P : Po} {d} (h : P.IsHomogeneous d) (x : Space) : ∑ i, x i * ev (pderiv i P) x = d * ev P x := by
  simpa [ev] using congrArg (ev · x) h.sum_X_mul_pderiv
def av : Po →ₗ[ℝ] ℝ where
  toFun P := ∫ x, ev P x ∂sph
  map_add' P Q := by rw [← integral_add (sph_int (ev_cont _)) (sph_int (ev_cont _))]; /-> ⊢ ∫ (x : Space), ev (P + Q) x ∂sph = ∫ (a : Space), ev P a + ev Q a ∂sph -/ simp [ev]
  map_smul' c P := by simp [ev, integral_const_mul]
theorem av_def (P : Po) : av P = ∫ x, ev P x ∂sph := rfl
theorem av_C (c : ℝ) (P : Po) : av (C c * P) = c * av P := by rw [C_mul', map_smul]; /-> ⊢ c • av P = c * av P -/ rfl
theorem av_N (c : ℕ) (P : Po) : av (c * P) = c * av P := by rw [← av_C]; /-> ⊢ av (↑c * P) = av (C ↑c * P) -/ simp
theorem av_one : av 1 = 1 := by simp only [av_def, ev, map_one, sph_const]
theorem av_X {P : Po} {d} (h : P.IsHomogeneous d) (i) : av (X i * P) = av (pderiv i P) / (d + 2) := by
  have : av (pderiv i P - C (d + 2 : ℝ) * (X i * P)) = 0 := by
    rw [av_def, sph_eq]; apply mul_eq_zero_of_right
    --> ⊢ ∫ (x : Space), ev ((pderiv i) P - C (↑d + 2) * (X i * P)) x ∂solidAngle = 0
    rw [← solidAngle_by_parts (ev_cd P) (unit i)]; congr 1; ext x
    --> x : Space  ⊢ … = pd (unit i) (ev P) x - inner ℝ (unit i) x * (pd x (ev P) x + 2 * ev P x)
    rw [ev_pd, ev_pd, ev_euler h]; simp [ev, unit, EuclideanSpace.inner_single_left]; /-> ⊢ (↑d + 2) * (x.ofLp i * (eval fun i => x.ofLp i) P) = x.ofLp i * (↑d * (eval fun i => x.ofLp i) P + 2 * (eval fun i => x.ofLp i) P) -/ ring
  rw [map_sub, av_C] at this; field_simp; /-> this : av ((pderiv i) P) - (↑d + 2) * av (X i * P) = 0  ⊢ av (X i * P) * (↑d + 2) = av ((pderiv i) P) -/ linarith
theorem pder_comm (i j) (P : Po) : pderiv i (pderiv j P) = pderiv j (pderiv i P) := …  -- left out, as it's much like another proof
def Harm (P : Po) (l : ℕ) : Prop := P.IsHomogeneous l ∧ ∑ i, pderiv i (pderiv i P) = 0
theorem Harm.pd {P l} (h : Harm P l) (j) : Harm (pderiv j P) (l - 1) :=
  ⟨h.1.pderiv, by rw [sum_congr rfl fun i _ => show pderiv i (pderiv i (pderiv j P)) = pderiv j (pderiv i (pderiv i P)) by rw [pder_comm i j, pder_comm i j], ← map_sum, h.2, map_zero]⟩
theorem Harm.av0 {P l} (h : Harm P l) (hl : 0 < l) : av P = 0 := by
  have := congrArg av h.1.sum_X_mul_pderiv
  --> this : av (∑ i, X i * (pderiv i) P) = av (l • P)
  simp only [map_sum, fun i => av_X (h.pd i).1 i] at this
  --> this : ∑ x, av ((pderiv x) ((pderiv x) P)) / (↑(l - 1) + 2) = av (l • P)
  rw [← sum_div, ← map_sum, h.2, map_nsmul] at this; /-> this : av 0 / (↑(l - 1) + 2) = l • av P -/ simpa [hl.ne'] using this
theorem hom0 {P : Po} (h : P.IsHomogeneous 0) : ∃ c, P = C c :=
  ⟨_, totalDegree_eq_zero_iff_eq_C.1 (Nat.le_zero.1 h.totalDegree_le)⟩
theorem Harm.low {P Q : Po} {l d} (h : Harm P l) (k : Q.IsHomogeneous d) (hl : d < l) : av (Q * P) = 0 := by
  induction d using Nat.strong_induction_on generalizing P Q l with | _ d ih
  --> ih : ∀ m < d, ∀ {P Q : Po} {l : ℕ}, Harm P l → IsHomogeneous Q m → m < l → av (Q * P) = 0
  by_cases d0 : d = 0
  --> d0 : d = 0
  · subst d0; obtain ⟨c, rfl⟩ := hom0 k; /-> ih : ∀ m < 0, ∀ {P Q : Po} {l : ℕ}, Harm P l → IsHomogeneous Q m → m < l → av (Q * P) = 0;  hl : 0 < l;  c : ℝ;  k : (C c).IsHomogeneous 0  ⊢ av (C c * P) = 0 -/ rw [av_C, h.av0 hl, mul_zero]
  --> d0 : ¬d = 0
  have : av ((d • Q) * P) = 0 := by
    rw [← k.sum_X_mul_pderiv, sum_mul, map_sum]; refine sum_eq_zero fun i _ => ?_
    --> i : Fin 3;  x✝ : i ∈ univ  ⊢ av (X i * (pderiv i) Q * P) = 0
    rw [mul_assoc, av_X (k.pderiv.mul h.1), pderiv_mul, map_add, ih _ (by omega) h k.pderiv.pderiv (by omega),
      ih _ (by omega) (h.pd i) k.pderiv (by omega)]; /-> ⊢ (0 + 0) / (↑(d - 1 + l) + 2) = 0 -/ simp
  rw [smul_mul_assoc, map_nsmul] at this; /-> this : d • av (Q * P) = 0 -/ simpa [d0] using this
theorem Harm.pow {P l} (h : Harm P l) {x : Space} (hx : ‖x‖ = 1) (n : ℕ) :
    ∫ y, inner ℝ x y ^ n * ev P y ∂sph = mun l n * ev P x := by
  obtain ⟨L, hL⟩ : ∃ L : Po, L = ∑ i, C (x i) * X i := ⟨_, rfl⟩
  have L1 : L.IsHomogeneous 1 := hL ▸ IsHomogeneous.sum _ _ _ fun i _ => isHomogeneous_C_mul_X _ _
  have L2 (i) : pderiv i L = C (x i) := by simp [hL, Pi.single_apply]
  have x1 : ∑ i, x i ^ 2 = 1 := by rw [← EuclideanSpace.real_norm_sq_eq, hx, one_pow]
  trans av (L ^ n * P)
  --> ⊢ ∫ (y : Space), inner ℝ x y ^ n * ev P y ∂sph = av (L ^ n * P)
  · simp [av_def, ev, hL, PiLp.inner_apply, mul_comm]
  --> ⊢ av (L ^ n * P) = mun l n * ev P x
  induction n using Nat.strong_induction_on generalizing P l with | _ n ih
  --> ih : ∀ m < n, ∀ {P : Po} {l : ℕ}, Harm P l → av (L ^ m * P) = mun l m * ev P x
  rcases n with _ | n
  --> ih : ∀ m < 0, ∀ {P : Po} {l : ℕ}, Harm P l → av (L ^ m * P) = mun l m * ev P x
  --> ⊢ av (L ^ 0 * P) = mun l 0 * ev P x
  · rcases l with _ | l
    --> h : Harm P 0  ⊢ av (L ^ 0 * P) = mun 0 0 * ev P x
    · obtain ⟨c, rfl⟩ := hom0 h.1; rw [mul_comm, av_C]; /-> c : ℝ;  h : Harm (C c) 0  ⊢ c * av (L ^ 0) = mun 0 0 * ev (C c) x -/ simp [av_one, mun, ev]
    --> h : Harm P (l + 1)  ⊢ av (L ^ 0 * P) = mun (l + 1) 0 * ev P x
    · simp [mun, h.av0]
  --> ih : ∀ m < n + 1, ∀ {P : Po} {l : ℕ}, Harm P l → av (L ^ m * P) = mun l m * ev P x
  --> ⊢ av (L ^ (n + 1) * P) = mun l (n + 1) * ev P x
  have e : av (L ^ (n + 1) * P) = ∑ i, x i * av (X i * (L ^ n * P)) := by
    simp only [← av_C, ← map_sum, ← mul_assoc, ← sum_mul, ← hL, pow_succ']
  have f (i) : av (X i * (L ^ n * P)) = (x i * (n * (mun l (n - 1) * ev P x)) + mun (l - 1) n * ev (pderiv i P) x) / (n + l + 2) := by
    rw [av_X ((L1.pow n).mul h.1), ← ih _ (by omega) h, ← ih _ (by omega) (h.pd i), ← av_N, ← av_C, ← map_add, pderiv_mul, pderiv_pow, L2]
    --> ⊢ av (↑n * L ^ (n - 1) * C (x.ofLp i) * P + L ^ n * (pderiv i) P) / (↑(1 * n + l) + 2) = av (C (x.ofLp i) * (↑n * (L ^ (n - 1) * P)) + L ^ n * (pderiv i) P) / (↑n + ↑l + 2)
    congr 2
    --> ⊢ ↑n * L ^ (n - 1) * C (x.ofLp i) * P + L ^ n * (pderiv i) P = … + L ^ n * (pderiv i) P
    · ring
    --> ⊢ ↑(1 * n + l) = ↑n + ↑l
    · simp
  have R : mun l (n + 1) = (n * mun l (n - 1) + l * mun (l - 1) n) / (n + l + 2) := by
    rcases l with _ | l <;> rcases n with _ | n
    --> h : Harm P 0;  ih : ∀ m < 0 + 1, ∀ {P : Po} {l : ℕ}, Harm P l → av (L ^ m * P) = mun l m * ev P x
    --> e : av (L ^ (0 + 1) * P) = ∑ i, x.ofLp i * av (X i * (L ^ 0 * P))
    --> f : ∀ (i : Fin 3), av (X i * (L ^ 0 * P)) = (x.ofLp i * (↑0 * (mun 0 (0 - 1) * ev P x)) + mun (0 - 1) 0 * ev ((pderiv i) P) x) / (↑0 + ↑0 + 2)
    --> ⊢ mun 0 (0 + 1) = (↑0 * mun 0 (0 - 1) + ↑0 * mun (0 - 1) 0) / (↑0 + ↑0 + 2)
    · simp [mun]
    --> h : Harm P 0;  ih : ∀ m < n + 1 + 1, ∀ {P : Po} {l : ℕ}, Harm P l → av (L ^ m * P) = mun l m * ev P x
    --> e : av (L ^ (n + 1 + 1) * P) = ∑ i, x.ofLp i * av (X i * (L ^ (n + 1) * P))
    --> f : ∀ (i : Fin 3), av (X i * (L ^ (n + 1) * P)) = (x.ofLp i * (↑(n + 1) * (mun 0 (n + 1 - 1) * ev P x)) + mun (0 - 1) (n + 1) * ev ((pderiv i) P) x) / (↑(n + 1) + ↑0 + 2)
    --> ⊢ mun 0 (n + 1 + 1) = (↑(n + 1) * mun 0 (n + 1 - 1) + ↑0 * mun (0 - 1) (n + 1)) / (↑(n + 1) + ↑0 + 2)
    · simp only [Nat.add_sub_cancel, mun, show (n + 1 + 1) % 2 = n % 2 by omega]; /-> ⊢ (if n % 2 = 0 then 1 / (↑(n + 1 + 1) + 1) else 0) = ((↑(n + 1) * if n % 2 = 0 then 1 / (↑n + 1) else 0) + ↑0 * mun (0 - 1) (n + 1)) / (↑(n + 1) + ↑0 + 2) -/ split_ifs <;> push_cast <;> field_simp <;> ring
    --> h : Harm P (l + 1)
    --> ih : ∀ m < 0 + 1, ∀ {P : Po} {l : ℕ}, Harm P l → av (L ^ m * P) = mun l m * ev P x
    --> e : av (L ^ (0 + 1) * P) = ∑ i, x.ofLp i * av (X i * (L ^ 0 * P))
    --> f : ∀ (i : Fin 3), av (X i * (L ^ 0 * P)) = (x.ofLp i * (↑0 * (mun (l + 1) (0 - 1) * ev P x)) + mun (l + 1 - 1) 0 * ev ((pderiv i) P) x) / (↑0 + ↑(l + 1) + 2)
    --> ⊢ mun (l + 1) (0 + 1) = (↑0 * mun (l + 1) (0 - 1) + ↑(l + 1) * mun (l + 1 - 1) 0) / (↑0 + ↑(l + 1) + 2)
    · cases l <;> norm_num [mun]
    --> h : Harm P (l + 1)
    --> ih : ∀ m < n + 1 + 1, ∀ {P : Po} {l : ℕ}, Harm P l → av (L ^ m * P) = mun l m * ev P x
    --> e : av (L ^ (n + 1 + 1) * P) = ∑ i, x.ofLp i * av (X i * (L ^ (n + 1) * P))
    --> f : ∀ (i : Fin 3), av (X i * (L ^ (n + 1) * P)) = (x.ofLp i * (↑(n + 1) * (mun (l + 1) (n + 1 - 1) * ev P x)) + mun (l + 1 - 1) (n + 1) * ev ((pderiv i) P) x) / (↑(n + 1) + ↑(l + 1) + 2)
    --> ⊢ mun (l + 1) (n + 1 + 1) = (↑(n + 1) * mun (l + 1) (n + 1 - 1) + ↑(l + 1) * mun (l + 1 - 1) (n + 1)) / (↑(n + 1) + ↑(l + 1) + 2)
    · rw [mun]; push_cast; /-> ⊢ (↑n + 1 + 1) / (↑n + 1 + ↑l + 3) * mun l (n + 1) = ((↑n + 1) * mun (l + 1) n + (↑l + 1) * mun l (n + 1)) / (↑n + 1 + (↑l + 1) + 2) -/ linear_combination mun_B l n / (n + l + 4)
  have u := ev_euler h.1 x
  --> u : ∑ i, x.ofLp i * ev ((pderiv i) P) x = ↑l * ev P x
  simp only [e, f, R, Fin.sum_univ_three] at x1 u ⊢
  --> x1 : x.ofLp 0 ^ 2 + x.ofLp 1 ^ 2 + x.ofLp 2 ^ 2 = 1
  --> u : x.ofLp 0 * ev ((pderiv 0) P) x + x.ofLp 1 * ev ((pderiv 1) P) x + x.ofLp 2 * ev ((pderiv 2) P) x = ↑l * ev P x
  --> ⊢ x.ofLp 0 * ((x.ofLp 0 * (↑n * (mun l (n - 1) * ev P x)) + mun (l - 1) n * ev ((pderiv 0) P) x) / (↑n + ↑l + 2)) + x.ofLp 1 * ((x.ofLp 1 * (↑n * (mun l (n - 1) * ev P x)) + mun (l - 1) n * ev ((pderiv 1) P) x) / (↑n + ↑l + 2)) + x.ofLp 2 * ((x.ofLp 2 * (↑n * (mun l (n - 1) * ev P x)) + mun (l - 1) n * ev ((pderiv 2) P) x) / (↑n + ↑l + 2)) = (↑n * mun l (n - 1) + ↑l * mun (l - 1) n) / (↑n + ↑l + 2) * ev P x
  linear_combination (n * mun l (n - 1) * ev P x * x1 + mun (l - 1) n * u) / (n + l + 2)
theorem Harm.fh {P l} (h : Harm P l) {x : Space} (hx : ‖x‖ = 1) {φ : ℝ → ℝ} (hφ : Continuous φ) :
    ∫ y, (ev P y - ev P x * Pl l (inner ℝ x y)) * φ (inner ℝ x y) ∂sph = 0 := by
  obtain ⟨g, hg⟩ : ∃ g : Space → ℝ, g = fun y => ev P y - ev P x * Pl l (inner ℝ x y) := ⟨_, rfl⟩
  have gc : Continuous g := by rw [hg]; /-> ⊢ Continuous fun y => ev P y - ev P x * Pl l (inner ℝ x y) -/ fun_prop
  have o (n) : ∫ y, inner ℝ x y ^ n ∂sph = mun 0 n := by
    simpa [ev] using Harm.pow (P := 1) ⟨isHomogeneous_one _ _, by simp⟩ hx n
  have a (n : ℕ) : ∫ y, g y * inner ℝ x y ^ n ∂sph = 0 := by
    trans ∫ y, inner ℝ x y ^ n * ev P y - ev P x * ∑ e ∈ range (l + 1), leg l e * inner ℝ x y ^ (n + e) ∂sph
    --> ⊢ … = ∫ (y : Space), inner ℝ x y ^ n * ev P y - ev P x * ∑ e ∈ range (l + 1), leg l e * inner ℝ x y ^ (n + e) ∂sph
    · congr 1; ext y; simp only [hg, Pl, pow_add, mul_left_comm (leg _ _), ← mul_sum]; /-> y : Space  ⊢ (ev P y - ev P x * ∑ e ∈ range (l + 1), leg l e * inner ℝ x y ^ e) * inner ℝ x y ^ n = inner ℝ x y ^ n * ev P y - ev P x * (inner ℝ x y ^ n * ∑ i ∈ range (l + 1), leg l i * inner ℝ x y ^ i) -/ ring
    --> ⊢ ∫ (y : Space), inner ℝ x y ^ n * ev P y - ev P x * ∑ e ∈ range (l + 1), leg l e * inner ℝ x y ^ (n + e) ∂sph = 0
    rw [integral_sub (sph_int (by fun_prop)) (sph_int (by fun_prop)), integral_const_mul, integral_finsetSum _ fun _ _ => sph_int (by fun_prop)]
    --> ⊢ ∫ (a : Space), inner ℝ x a ^ n * ev P a ∂sph - ev P x * ∑ i ∈ range (l + 1), ∫ (a : Space), leg l i * inner ℝ x a ^ (n + i) ∂sph = 0
    simp only [integral_const_mul, o, h.pow hx, leg_mun l n _ l.lt_add_one]; /-> ⊢ mun l n * ev P x - ev P x * mun l n = 0 -/ ring
  have b (p : Polynomial ℝ) : ∫ y, g y * p.eval (inner ℝ x y) ∂sph = 0 := by
    simp only [Polynomial.eval_eq_sum_range, mul_sum, mul_left_comm (g _)]
    --> ⊢ ∫ (y : Space), ∑ x_1 ∈ range (p.natDegree + 1), p.coeff x_1 * (g y * inner ℝ x y ^ x_1) ∂sph = 0
    rw [integral_finsetSum _ fun _ _ => sph_int (by fun_prop)]; /-> ⊢ ∑ i ∈ range (p.natDegree + 1), ∫ (a : Space), p.coeff i * (g a * inner ℝ x a ^ i) ∂sph = 0 -/ simp [integral_const_mul, a]
  suffices |∫ y, g y * φ (inner ℝ x y) ∂sph| ≤ (∫ y, |g y| ∂sph) * 0 by simpa [hg] using this
  refine ge_of_tendsto (x := 𝓝[>] (0 : ℝ)) ((tendsto_id.const_mul _).mono_left nhdsWithin_le_nhds) ?_
  --> ⊢ ∀ᶠ (c : ℝ) in 𝓝[>] 0, |∫ (y : Space), g y * φ (inner ℝ x y) ∂sph| ≤ (∫ (y : Space), |g y| ∂sph) * id c
  filter_upwards [self_mem_nhdsWithin] with ε hε
  --> ε : ℝ;  hε : ε ∈ Set.Ioi 0
  --> ⊢ |∫ (y : Space), g y * φ (inner ℝ x y) ∂sph| ≤ (∫ (y : Space), |g y| ∂sph) * id ε
  obtain ⟨p, hp⟩ := exists_polynomial_near_of_continuousOn (-1) 1 φ hφ.continuousOn ε hε
  --> p : Polynomial ℝ;  hp : ∀ x ∈ Set.Icc (-1) 1, |Polynomial.eval x p - φ x| < ε
  rw [← sub_zero (∫ y, g y * _ ∂sph), ← b p, ← integral_sub (sph_int (by fun_prop)) (sph_int (by fun_prop)), ← integral_mul_const]
  --> ⊢ |∫ (a : Space), g a * φ (inner ℝ x a) - g a * Polynomial.eval (inner ℝ x a) p ∂sph| ≤ ∫ (a : Space), |g a| * id ε ∂sph
  refine abs_integral_le_integral_abs.trans ?_
  --> ⊢ ∫ (a : Space), |…| ∂sph ≤ ∫ (a : Space), |g a| * id ε ∂sph
  rw [sph_congr (g := fun y => |g y| * min |p.eval (inner ℝ x y) - φ (inner ℝ x y)| ε)]
  --> ⊢ ∫ (x_1 : Space), |g x_1| * min |Polynomial.eval (inner ℝ x x_1) p - φ (inner ℝ x x_1)| ε ∂sph ≤ ∫ (a : Space), |g a| * id ε ∂sph
  · exact integral_mono (sph_int (by fun_prop)) (sph_int (by fun_prop)) fun y => mul_le_mul_of_nonneg_left (min_le_right _ _) (abs_nonneg _)
  --> ⊢ ∀ (x_1 : Space), ‖x_1‖ = 1 → |g x_1 * φ (inner ℝ x x_1) - g x_1 * Polynomial.eval (inner ℝ x x_1) p| = |g x_1| * min |Polynomial.eval (inner ℝ x x_1) p - φ (inner ℝ x x_1)| ε
  intro y hy
  --> y : Space;  hy : ‖y‖ = 1
  --> ⊢ |g y * φ (inner ℝ x y) - g y * Polynomial.eval (inner ℝ x y) p| = |g y| * min |Polynomial.eval (inner ℝ x y) p - φ (inner ℝ x y)| ε
  rw [min_eq_left (hp _ (abs_le.1 (by simpa [hx, hy] using abs_real_inner_le_norm x y))).le, ← mul_sub, abs_mul, abs_sub_comm]
def mo (e : Fin 3 → ℕ) : Po := ∏ i, X i ^ e i
theorem mo_hom (e) : (mo e).IsHomogeneous (∑ i, e i) := IsHomogeneous.prod _ _ _ fun i _ => isHomogeneous_X_pow _ _
theorem mo_mul (e f) : mo e * mo f = mo fun i => e i + f i := by simp [mo, pow_add, prod_mul_distrib]
theorem mo_pd (e i) : pderiv i (mo e) = (e i : ℝ) • mo fun j => e j - if i = j then 1 else 0 := by
  rw [← C_mul']; /-> ⊢ (pderiv i) (mo e) = C ↑(e i) * mo fun j => e j - if i = j then 1 else 0 -/ fin_cases i <;> simp [mo, Fin.prod_univ_three] <;> ring
theorem ddf_pos (n) : 0 < ddf n := by unfold ddf; /-> ⊢ 0 < ∏ i ∈ range (n / 2), (2 * ↑i + 3) -/ positivity
theorem av_mo (e) : av (mo e) = (∏ i, gmo (e i)) / ddf (∑ i, e i) := by
  induction' h : ∑ i, e i using Nat.strong_induction_on with n ih generalizing e
  --> n : ℕ;  ih : ∀ m < n, ∀ (e : Fin 3 → ℕ), ∑ i, e i = m → av (mo e) = (∏ i, gmo (e i)) / ddf m
  --> h : ∑ i, e i = n  ⊢ av (mo e) = (∏ i, gmo (e i)) / ddf n
  by_cases z : ∀ i, e i = 0
  --> z : ∀ (i : Fin 3), e i = 0
  · subst h; /-> ih : ∀ m < ∑ i, e i, ∀ (e : Fin 3 → ℕ), ∑ i, e i = m → av (mo e) = (∏ i, gmo (e i)) / ddf m  ⊢ av (mo e) = (∏ i, gmo (e i)) / ddf (∑ i, e i) -/ simp [z, mo, av_one, gmo, ddf]
  --> z : ¬∀ (i : Fin 3), e i = 0
  obtain ⟨i, hi⟩ := not_forall.1 z
  --> i : Fin 3;  hi : ¬e i = 0
  obtain ⟨f, rfl⟩ : ∃ f : Fin 3 → ℕ, e = fun j => f j + if i = j then 1 else 0 :=
    ⟨fun j => e j - if i = j then 1 else 0, by ext j; dsimp only; /-> j : Fin 3  ⊢ e j = (e j - if i = j then 1 else 0) + if i = j then 1 else 0 -/ split_ifs with k <;> [(subst k; omega); rfl]⟩
  --> ⊢ av (mo fun j => f j + if i = j then 1 else 0) = (∏ i_1, gmo ((fun j => f j + if i = j then 1 else 0) i_1)) / ddf n
  simp [sum_add_distrib] at h
  --> h : ∑ x, f x + 1 = n
  rw [← mo_mul, show (mo fun j => if i = j then 1 else 0) = X i by simp [mo], mul_comm, av_X (mo_hom f), mo_pd, map_smul]
  --> ⊢ ↑(f i) • av (mo fun j => f j - if i = j then 1 else 0) / (↑(∑ i, f i) + 2) = …
  by_cases f0 : f i = 0
  --> f0 : f i = 0
  · rw [prod_eq_zero (mem_univ i) (by simp [f0, gmo])]; /-> ⊢ ↑(f i) • av (mo fun j => f j - if i = j then 1 else 0) / (↑(∑ i, f i) + 2) = 0 / ddf n -/ simp [f0]
  --> f0 : ¬f i = 0
  obtain ⟨e, rfl⟩ : ∃ e : Fin 3 → ℕ, f = fun j => e j + if i = j then 1 else 0 :=
    ⟨fun j => f j - if i = j then 1 else 0, by ext j; dsimp only; /-> j : Fin 3  ⊢ f j = (f j - if i = j then 1 else 0) + if i = j then 1 else 0 -/ split_ifs with k <;> [(subst k; omega); rfl]⟩
  --> ⊢ ↑((fun j => e j + if i = j then 1 else 0) i) • av (mo fun j => (fun j => e j + if i = j then 1 else 0) j - if i = j then 1 else 0) / (↑(∑ i_1, (fun j => e j + if i = j then 1 else 0) i_1) + 2) = (∏ i_1, gmo ((fun j => (fun j => e j + if i = j then 1 else 0) j + if i = j then 1 else 0) i_1)) / ddf n
  simp [sum_add_distrib] at h ⊢
  --> h : ∑ x, e x + 1 + 1 = n
  --> ⊢ (↑(e i) + 1) * av (mo fun j => e j) / (∑ x, ↑(e x) + 1 + 2) = (∏ x, gmo ((e x + if i = x then 1 else 0) + if i = x then 1 else 0)) / ddf n
  have g (n) : gmo (n + 1 + 1) = (n + 1) * gmo n := by
    simp only [gmo, show (n + 1 + 1) % 2 = n % 2 by omega, show (n + 1 + 1) / 2 = n / 2 + 1 by omega, prod_range_succ]
    --> ⊢ (if n % 2 = 0 then (∏ x ∈ range (n / 2), (2 * ↑x + 1)) * (2 * ↑(n / 2) + 1) else 0) = (↑n + 1) * if n % 2 = 0 then ∏ i ∈ range (n / 2), (2 * ↑i + 1) else 0
    split_ifs
    --> h✝ : n % 2 = 0
    --> ⊢ (∏ x ∈ range (n / 2), (2 * ↑x + 1)) * (2 * ↑(n / 2) + 1) = (↑n + 1) * ∏ x ∈ range (n / 2), (2 * ↑x + 1)
    · rw [mul_comm]; congr 1; norm_cast; /-> ⊢ 2 * (n / 2) + 1 = n + 1 -/ omega
    --> h✝ : ¬n % 2 = 0  ⊢ 0 = (↑n + 1) * 0
    · simp
  have p : ∏ j, gmo (e j + (if i = j then 1 else 0) + if i = j then 1 else 0) = (e i + 1) * ∏ j, gmo (e j) := by
    fin_cases i <;> simp [Fin.prod_univ_three, g] <;> ring
  rw [ih _ (by omega) e rfl, p]
  --> ⊢ (↑(e i) + 1) * ((∏ i, gmo (e i)) / ddf (∑ i, e i)) / (∑ x, ↑(e x) + 1 + 2) = ((↑(e i) + 1) * ∏ j, gmo (e j)) / ddf n
  by_cases v : ∀ j, e j % 2 = 0
  --> v : ∀ (j : Fin 3), e j % 2 = 0
  · obtain ⟨m, hm⟩ : ∃ m, ∑ j, e j = 2 * m := dvd_sum fun j _ => Nat.dvd_of_mod_eq_zero (v j)
    rw [← Nat.cast_sum, hm, ddf, ddf, show n / 2 = m + 1 by omega, prod_range_succ]; simp; field_simp; /-> ⊢ (∏ i, gmo (e i)) * (2 * ↑m + 3) = (∏ i, gmo (e i)) * (2 * ↑m + 1 + 2) -/ ring
  --> v : ¬∀ (j : Fin 3), e j % 2 = 0
  · obtain ⟨j, hj⟩ := not_forall.1 v
    --> j : Fin 3;  hj : ¬e j % 2 = 0
    rw [prod_eq_zero (mem_univ j) (by rw [gmo, if_neg hj])]; /-> ⊢ (↑(e i) + 1) * (0 / ddf (∑ i, e i)) / (∑ x, ↑(e x) + 1 + 2) = (↑(e i) + 1) * 0 / ddf n -/ simp
def YR (A : ℕ) : Po := ∑ t ∈ range (nt A), yc A t • mo fun i => ye A t i
def YP (A : ℕ) : Po := ny A • YR A
def Yh (A : ℕ) (x : Space) : ℝ := ev (YP A) (dir x)
theorem lA_le : ∀ A < 121, ∀ l < 11, (lA A ≤ l ↔ A < (l + 1) * (l + 1)) := by unfold lA; /-> ⊢ ∀ A < 121, ∀ l < 11, (∑ i ∈ range 10, if (i + 1) * (i + 1) ≤ A then 1 else 0) ≤ l ↔ A < (l + 1) * (l + 1) -/ decide +kernel
theorem lA8 {A} (h : A < 81) : lA A ≤ 8 := (lA_le A (by omega) 8 (by omega)).2 h
theorem lA2 {A} (h : A < 9) : lA A ≤ 2 := (lA_le A (by omega) 2 (by omega)).2 h
theorem YR0 : YR 0 = 1 := by simp [YR, nt, yc, ye, mo]
theorem YP0 : YP 0 = 1 := by simp [YP, YR0, ny, Gi, nt, yc, ye, gmo, ddf, lA]
variable [FAng] {A B D : ℕ}
theorem ye_sum (h : A < 121) {t} (ht : t ∈ range (nt A)) : ∑ i : Fin 3, ye A t i = lA A := by
  rw [Fin.sum_univ_three]; /-> ⊢ ye A t ↑0 + ye A t ↑1 + ye A t ↑2 = lA A -/ exact F_ydeg A h t (mem_range.1 ht)
theorem YR_harm (h : A < 121) : Harm (YR A) (lA A) := by
  refine ⟨IsHomogeneous.sum _ _ _ fun t ht => by rw [← C_mul', ← ye_sum h ht]; exact (mo_hom _).C_mul _, ?_⟩
  --> ⊢ ∑ i, (pderiv i) ((pderiv i) (YR A)) = 0
  let k (p : ℕ × Fin 3) (j : Fin 3) := yl A p.1 p.2 j
  trans ∑ p ∈ range (nt A) ×ˢ univ, (yc A p.1 * ((ye A p.1 (p.2 : Fin 3) : ℝ) * (ye A p.1 p.2 - 1))) • mo (k p)
  --> ⊢ ∑ i, (pderiv i) ((pderiv i) (YR A)) = ∑ p ∈ range (nt A) ×ˢ univ, (yc A p.1 * (↑(ye A p.1 ↑p.2) * (↑(ye A p.1 ↑p.2) - 1))) • mo (k p)
  · simp only [YR, map_sum, Derivation.map_smul, mo_pd, smul_smul]
    --> ⊢ (∑ x, ∑ x_1 ∈ range (nt A), (yc A x_1 * ↑(ye A x_1 ↑x) * ↑(ye A x_1 ↑x - if True then 1 else 0)) • mo fun j => (ye A x_1 ↑j - if x = j then 1 else 0) - if x = j then 1 else 0) = …
    rw [sum_product, sum_comm]; sc t ht; sc i hi; congr 1
    --> t : ℕ;  ht : t ∈ range (nt A);  i : Fin 3;  hi : i ∈ univ
    --> ⊢ yc A t * ↑(ye A t ↑i) * ↑(ye A t ↑i - if True then 1 else 0) = yc A (t, i).1 * (↑(ye A (t, i).1 ↑(t, i).2) * (↑(ye A (t, i).1 ↑(t, i).2) - 1))
    · cases ye A t i <;> simp [mul_assoc]
    --> t : ℕ;  ht : t ∈ range (nt A);  i : Fin 3;  hi : i ∈ univ
    --> ⊢ (mo fun j => (ye A t ↑j - if i = j then 1 else 0) - if i = j then 1 else 0) = mo (k (t, i))
    · congr 1; ext j; simp only [k, yl, Fin.val_inj]; /-> j : Fin 3  ⊢ ((ye A t ↑j - if i = j then 1 else 0) - if i = j then 1 else 0) = ye A t ↑j - if i = j then 2 else 0 -/ split_ifs <;> omega
  --> ⊢ ∑ p ∈ range (nt A) ×ˢ univ, (yc A p.1 * (↑(ye A p.1 ↑p.2) * (↑(ye A p.1 ↑p.2) - 1))) • mo (k p) = 0
  rw [← sum_fiberwise_of_maps_to (g := k) fun p hp => mem_image_of_mem k hp]
  --> ⊢ ∑ j ∈ image k (range (nt A) ×ˢ univ), ∑ i ∈ range (nt A) ×ˢ univ with k i = j, (yc A i.1 * (↑(ye A i.1 ↑i.2) * (↑(ye A i.1 ↑i.2) - 1))) • mo (k i) = 0
  refine sum_eq_zero fun e he => ?_
  --> e : Fin 3 → ℕ;  he : e ∈ image k (range (nt A) ×ˢ univ)
  --> ⊢ ∑ i ∈ range (nt A) ×ˢ univ with k i = e, … = 0
  obtain ⟨q, hq, rfl⟩ := mem_image.1 he
  --> q : ℕ × Fin 3;  hq : q ∈ range (nt A) ×ˢ univ;  he : k q ∈ image k (range (nt A) ×ˢ univ)
  --> ⊢ ∑ i ∈ range (nt A) ×ˢ univ with k i = k q, … = 0
  rw [sum_congr rfl fun p hp => by rw [(mem_filter.1 hp).2], ← sum_smul]
  --> ⊢ (∑ i ∈ range (nt A) ×ˢ univ with k i = k q, yc A i.1 * …) • mo (k q) = 0
  apply smul_eq_zero_of_left
  --> ⊢ ∑ i ∈ range (nt A) ×ˢ univ with k i = k q, yc A i.1 * (↑(ye A i.1 ↑i.2) * (↑(ye A i.1 ↑i.2) - 1)) = 0
  refine Eq.trans ?_ (F_yharm A h q.1 (by simpa using hq) q.2 q.2.2)
  --> ⊢ … = ∑ t ∈ range (nt A), ∑ i ∈ range 3, if yl A t i 0 = yl A q.1 (↑q.2) 0 ∧ yl A t i 1 = yl A q.1 (↑q.2) 1 ∧ yl A t i 2 = yl A q.1 (↑q.2) 2 then yc A t * (↑(ye A t i) * (↑(ye A t i) - 1)) else 0
  rw [sum_filter, sum_product]; sc t ht; rw [sum_range]; sc i hi
  --> t : ℕ;  ht : t ∈ range (nt A);  i : Fin 3;  hi : i ∈ univ
  --> ⊢ (if k (t, i) = k q then yc A (t, i).1 * (↑(ye A (t, i).1 ↑(t, i).2) * (↑(ye A (t, i).1 ↑(t, i).2) - 1)) else 0) = if yl A t (↑i) 0 = yl A q.1 (↑q.2) 0 ∧ yl A t (↑i) 1 = yl A q.1 (↑q.2) 1 ∧ yl A t (↑i) 2 = yl A q.1 (↑q.2) 2 then yc A t * (↑(ye A t ↑i) * (↑(ye A t ↑i) - 1)) else 0
  simp [k, funext_iff, Fin.forall_fin_succ]
theorem YP_harm (h : A < 121) : Harm (YP A) (lA A) :=
  ⟨by rw [YP, ← C_mul']; exact (YR_harm h).1.C_mul _, by simp only [YP, Derivation.map_smul, ← smul_sum, (YR_harm h).2, smul_zero]⟩
theorem YP_Yh (h : A < 121) {x : Space} (hx : x ≠ 0) : ev (YP A) x = Yh A x * ‖x‖ ^ lA A := by
  simp only [Yh, ev, YP, YR, smul_eval, map_sum, mul_assoc, sum_mul]; congr 1; sc t ht
  --> t : ℕ;  ht : t ∈ range (nt A)
  --> ⊢ yc A t * (eval fun i => x.ofLp i) (mo fun i => ye A t ↑i) = yc A t * ((eval fun i => (dir x).ofLp i) (mo fun i => ye A t ↑i) * ‖x‖ ^ lA A)
  rw [← ye_sum h ht, ← prod_pow_eq_pow_sum]; simp only [mo, map_prod, map_pow, eval_X, ← prod_mul_distrib, ← mul_pow]
  --> ⊢ yc A t * ∏ x_1, x.ofLp x_1 ^ ye A t ↑x_1 = yc A t * ∏ x_1, ((dir x).ofLp x_1 * ‖x‖) ^ ye A t ↑x_1
  congr 2; ext i; have := norm_pos_iff.2 hx; congr 1; simp [dir]; /-> i : Fin 3;  this : 0 < ‖x‖  ⊢ x.ofLp i = ‖x‖⁻¹ * x.ofLp i * ‖x‖ -/ field_simp
theorem av_YR (a : A < 121) (b : B < 121) (d : D < 121) : av (YR A * (YR B * YR D)) = Gi A B D / ddf (lA A + lA B + lA D) := by
  rw [YR, YR, YR, sum_mul_sum, sum_mul]; simp only [mul_sum, map_sum, Gi, sum_div]; sc s hs; sc t ht; sc u hu
  --> s : ℕ;  hs : s ∈ range (nt A);  t : ℕ;  ht : t ∈ range (nt B);  u : ℕ;  hu : u ∈ range (nt D)
  --> ⊢ av ((yc A s • mo fun i => ye A s ↑i) * ((yc B t • mo fun i => ye B t ↑i) * yc D u • mo fun i => ye D u ↑i)) = (yc A s * yc B t * yc D u * ∏ i ∈ range 3, gmo (ye A s i + ye B t i + ye D u i)) / ddf (lA A + lA B + lA D)
  simp only [smul_mul_smul_comm, mo_mul, map_smul, av_mo, sum_add_distrib, ye_sum a hs, ye_sum b ht, ye_sum d hu, prod_range, add_assoc, smul_eq_mul]; /-> ⊢ yc A s * (yc B t * yc D u) * ((∏ i, gmo (ye A s ↑i + (ye B t ↑i + ye D u ↑i))) / ddf (lA A + (lA B + lA D))) = (yc A s * yc B t * yc D u * ∏ i, gmo (ye A s ↑i + (ye B t ↑i + ye D u ↑i))) / ddf (lA A + (lA B + lA D)) -/ ring
theorem G0_eq (a : A < 121) (b : B < 121) (d : D < 121) : G0 A B D = av (YP A * YP B * YP D) := by
  simp only [G0, ← av_YR a b d, YP, smul_mul_smul_comm, map_smul, smul_eq_mul, mul_assoc]
theorem YR_sq (a : A < 121) : av (YR A * YR A) = Gi 0 A A / ddf (2 * lA A) := by
  simpa [YR0, two_mul, show lA 0 = 0 by simp [lA]] using av_YR (A := 0) (by omega) a a
theorem ny_pos (a : A < 121) : 0 < ny A := sqrt_pos.2 (div_pos (ddf_pos _) (F_ypos A a))
theorem ny_sq (a : A < 121) : ny A * ny A = ddf (2 * lA A) / Gi 0 A A := mul_self_sqrt (div_pos (ddf_pos _) (F_ypos A a)).le
theorem YP_on (a : A < 121) (b : B < 121) : av (YP A * YP B) = if A = B then 1 else 0 := by
  split_ifs with e
  --> e : A = B  ⊢ av (YP A * YP B) = 1
  · subst e; have := ddf_pos (2 * lA A); have := F_ypos A a
    --> b : A < 121;  this✝ : 0 < ddf (2 * lA A);  this : 0 < Gi 0 A A  ⊢ av (YP A * YP A) = 1
    rw [YP, smul_mul_smul_comm, map_smul, YR_sq a, ny_sq a, smul_eq_mul]; /-> ⊢ ddf (2 * lA A) / Gi 0 A A * (Gi 0 A A / ddf (2 * lA A)) = 1 -/ field_simp
  --> e : ¬A = B  ⊢ av (YP A * YP B) = 0
  · simpa [Gt, G0_eq _ a b, YP0, e] using F_yorth A a B b
theorem G0_sel (a : A < 9) (b : B < 121) (d : D < 121) (h : G0 A B D ≠ 0) : ∃ k ≤ lA A, lA D + 2 * k = lA B + lA A := by
  have := (F_ysel A a B b D d).resolve_right h
  --> this : (∑ k ∈ range (lA A + 1), if lA D + 2 * k = lA B + lA A then 1 else 0) = 1
  obtain ⟨k, hk, e⟩ := exists_ne_zero_of_sum_ne_zero (this.trans_ne one_ne_zero)
  --> k : ℕ;  hk : k ∈ range (lA A + 1);  e : (if lA D + 2 * k = lA B + lA A then 1 else 0) ≠ 0
  exact ⟨k, Nat.lt_succ_iff.1 (mem_range.1 hk), by simpa using e⟩
theorem Yh_mul (a : A < 9) (b : B < 121) (l : lA A + lA B ≤ 10) :
    ∀ᵐ x : Space, Yh A x * Yh B x = ∑ D ∈ range 121, G0 A B D * Yh D x := by
  have a' : A < 121 := by omega
  obtain ⟨c0, c1, c2⟩ := (F_yclos A a B b).resolve_left (by omega)
  --> c0 : 0 < cld A B
  --> c1 : ∀ C < 121, cld A B * (Gi A B C * ddu (lA A + lA B + lA C)) = cli A B C * (Gi 0 C C * ddu (2 * lA C))
  --> c2 : cld A B * ((∑ i ∈ range (nt A), ∑ j ∈ range (nt B), clq A B i j) * ddu (2 * (lA A + lA B))) = ∑ C ∈ range 121, cli A B C * (Gi A B C * ddu (lA A + lA B + lA C))
  have du (n) (h : n < 25) : ddu n = ddf 24 / ddf n := by rw [← F_ddu n h]; have := ddf_pos n; /-> this : 0 < ddf n  ⊢ ddu n = ddf n * ddu n / ddf n -/ field_simp
  have d0 := ddf_pos 24
  --> d0 : 0 < ddf 24
  have l10 (D) (h : D < 121) := (lA_le D h 10 (by omega)).2 h
  --> l10 : ∀ D < 121, lA D ≤ 10
  have q : av (YR A * (YR B * (YR A * YR B))) = (∑ i ∈ range (nt A), ∑ j ∈ range (nt B), clq A B i j) / ddf (2 * (lA A + lA B)) := by
    rw [YR, YR, sum_mul_sum, sum_mul_sum, sum_mul]; simp only [mul_sum, map_sum, clq, sum_div]; sc s hs; sc t ht; sc u hu; sc v hv
    --> s : ℕ;  hs : s ∈ range (nt A);  t : ℕ;  ht : t ∈ range (nt B);  u : ℕ;  hu : u ∈ range (nt A);  v : ℕ
    --> hv : v ∈ range (nt B)
    --> ⊢ av ((yc A s • mo fun i => ye A s ↑i) * ((yc B t • mo fun i => ye B t ↑i) * ((yc A u • mo fun i => ye A u ↑i) * yc B v • mo fun i => ye B v ↑i))) = (yc A u * yc B v * yc A s * yc B t * ∏ k ∈ range 3, gmo (ye A u k + ye B v k + ye A s k + ye B t k)) / ddf (2 * (lA A + lA B))
    simp only [smul_mul_smul_comm, mo_mul, map_smul, av_mo, sum_add_distrib, ye_sum a' hs, ye_sum b ht, ye_sum a' hu, ye_sum b hv, prod_range, smul_eq_mul]
    --> ⊢ yc A s * (yc B t * (yc A u * yc B v)) * ((∏ i, gmo (ye A s ↑i + (ye B t ↑i + (ye A u ↑i + ye B v ↑i)))) / ddf (lA A + (lA B + (lA A + lA B)))) = (yc A u * yc B v * yc A s * yc B t * ∏ i, gmo (ye A u ↑i + ye B v ↑i + ye A s ↑i + ye B t ↑i)) / ddf (2 * (lA A + lA B))
    rw [prod_congr rfl fun (i : Fin 3) _ => congrArg gmo (show ye A s i + (ye B t i + (ye A u i + ye B v i)) = ye A u i + ye B v i + ye A s i + ye B t i by ring)]; /-> ⊢ … * ((∏ i, …) / ddf (lA A + (lA B + (lA A + lA B)))) = (yc A u * yc B v * yc A s * yc B t * ∏ i, gmo (ye A u ↑i + ye B v ↑i + ye A s ↑i + ye B t ↑i)) / ddf (2 * (lA A + lA B)) -/ ring_nf
  have par : av (YP A * YP B * (YP A * YP B)) = ∑ D ∈ range 121, G0 A B D * G0 A B D := by
    have := congrArg (ny A * ny B * (ny A * ny B) / cld A B / ddf 24 * ·) c2
    --> this : ny A * ny B * (ny A * ny B) / cld A B / ddf 24 * (cld A B * ((∑ i ∈ range (nt A), ∑ j ∈ range (nt B), clq A B i j) * ddu (2 * (lA A + lA B)))) = ny A * ny B * (ny A * ny B) / cld A B / ddf 24 * ∑ C ∈ range 121, cli A B C * (Gi A B C * ddu (lA A + lA B + lA C))
    rw [mul_sum (range 121)] at this
    --> this : … = ∑ i ∈ range 121, … * (cli A B i * (Gi A B i * ddu (lA A + lA B + lA i)))
    refine Eq.trans ?_ (this.trans (sum_congr rfl fun D hD => ?_))
    --> ⊢ av (YP A * YP B * (YP A * YP B)) = ny A * ny B * (ny A * ny B) / cld A B / ddf 24 * (cld A B * ((∑ i ∈ range (nt A), ∑ j ∈ range (nt B), clq A B i j) * ddu (2 * (lA A + lA B))))
    · simp only [YP, smul_mul_smul_comm, map_smul, smul_eq_mul]; rw [mul_assoc (YR A), q, du _ (by omega)]; /-> ⊢ ny A * ny B * (ny A * ny B) * (… / ddf (2 * (lA A + lA B))) = ny A * ny B * (ny A * ny B) / cld A B / ddf 24 * (cld A B * ((∑ i ∈ range (nt A), ∑ j ∈ range (nt B), clq A B i j) * (ddf 24 / ddf (2 * (lA A + lA B))))) -/ field_simp
    --> D : ℕ;  hD : D ∈ range 121
    --> ⊢ ny A * ny B * (ny A * ny B) / cld A B / ddf 24 * (cli A B D * (Gi A B D * ddu (lA A + lA B + lA D))) = G0 A B D * G0 A B D
    have d := mem_range.1 hD; have := l10 D d; have e := c1 D d; have := F_ypos D d; have := ddf_pos (2 * lA D); have := ddf_pos (lA A + lA B + lA D)
    --> d : D < 121;  this✝² : lA D ≤ 10
    --> e : cld A B * (Gi A B D * ddu (lA A + lA B + lA D)) = cli A B D * (Gi 0 D D * ddu (2 * lA D))
    --> this✝¹ : 0 < Gi 0 D D;  this✝ : 0 < ddf (2 * lA D);  this : 0 < ddf (lA A + lA B + lA D)
    rw [du _ (by omega), du (2 * _) (by omega)] at e
    --> e : cld A B * (Gi A B D * (ddf 24 / ddf (lA A + lA B + lA D))) = cli A B D * (Gi 0 D D * (ddf 24 / ddf (2 * lA D)))
    rw [eq_div_of_mul_eq (by positivity) e.symm, du _ (by omega)]
    --> ⊢ … * (cld A B * (Gi A B D * (ddf 24 / ddf (lA A + lA B + lA D))) / (Gi 0 D D * (ddf 24 / ddf (2 * lA D))) * (Gi A B D * (ddf 24 / ddf (lA A + lA B + lA D)))) = G0 A B D * G0 A B D
    trans (ny A * ny B * (Gi A B D / ddf (lA A + lA B + lA D))) ^ 2 * (ny D * ny D)
    --> ⊢ … = (ny A * ny B * (Gi A B D / ddf (lA A + lA B + lA D))) ^ 2 * (ny D * ny D)
    · rw [ny_sq d]; /-> ⊢ … = … * (ddf (2 * lA D) / Gi 0 D D) -/ field_simp
    --> ⊢ (ny A * ny B * (Gi A B D / ddf (lA A + lA B + lA D))) ^ 2 * (ny D * ny D) = G0 A B D * G0 A B D
    · rw [G0]; /-> ⊢ … = ny A * ny B * ny D * (Gi A B D / ddf (lA A + lA B + lA D)) * (ny A * ny B * ny D * (Gi A B D / ddf (lA A + lA B + lA D))) -/ ring
  obtain ⟨P, hP⟩ : ∃ P, P = YP A * YP B - ∑ D ∈ range 121, G0 A B D • YP D := ⟨_, rfl⟩
  have o (D) (d : D ∈ range 121) : av (P * YP D) = 0 := by
    simp only [hP, sub_mul, sum_mul, map_sub, map_sum, smul_mul_assoc, map_smul]
    --> ⊢ av (YP A * YP B * YP D) - ∑ x ∈ range 121, G0 A B x • av (YP x * YP D) = 0
    rw [sum_congr rfl fun E e => by rw [YP_on (mem_range.1 e) (mem_range.1 d)], ← G0_eq a' b (mem_range.1 d)]; /-> ⊢ (G0 A B D - ∑ E ∈ range 121, G0 A B E • if E = D then 1 else 0) = 0 -/ simp [mem_range.1 d]
  have z : av (P * P) = 0 := by
    nth_rw 2 [hP]; simp only [mul_sub, mul_sum, map_sub, map_sum, mul_smul_comm, map_smul]
    --> ⊢ av (P * (YP A * YP B)) - ∑ x ∈ range 121, G0 A B x • av (P * YP x) = 0
    rw [sum_eq_zero fun D d => by rw [o D d, smul_zero], sub_zero]
    --> ⊢ av (P * (YP A * YP B)) = 0
    simp only [hP, sub_mul, sum_mul, map_sub, map_sum, smul_mul_assoc, map_smul, par, sub_eq_zero]
    --> ⊢ ∑ D ∈ range 121, G0 A B D * G0 A B D = ∑ x ∈ range 121, G0 A B x • av (YP x * (YP A * YP B))
    sc D d; rw [mul_comm (YP D), ← G0_eq a' b (mem_range.1 d)]; /-> D : ℕ;  d : D ∈ range 121  ⊢ G0 A B D * G0 A B D = G0 A B D • G0 A B D -/ rfl
  have i : Integrable fun x : Space => (1 + ‖x‖) ^ (-4 : ℝ) := integrable_one_add_norm (by simp; /-> ⊢ 3 < 4 -/ norm_num)
  have s := sep (ev_cont (P * P)) (fun r => (1 + r) ^ (-4 : ℝ)) i
  --> s : ∫ (x : Space), ev (P * P) (dir x) * (1 + ‖x‖) ^ (-4) = (∫ (x : Space), ev (P * P) x ∂sph) * ∫ (x : Space), (1 + ‖x‖) ^ (-4)
  rw [← av_def, z, zero_mul, integral_eq_zero_iff_of_nonneg (fun x => mul_nonneg (by simp [ev, mul_self_nonneg]) (by positivity)) (int_dir (ev_cont _) measurable_id' i)] at s
  --> s : (fun x => ev (P * P) (dir x) * (1 + ‖x‖) ^ (-4)) =ᵐ[volume] 0
  filter_upwards [s] with x hx
  --> x : Space;  hx : ev (P * P) (dir x) * (1 + ‖x‖) ^ (-4) = 0 x
  have := (mul_eq_zero.1 hx).resolve_right (by positivity)
  --> this : ev (P * P) (dir x) = 0
  simpa [ev, hP, Yh, sub_eq_zero] using this
end
end GA
end
end

-- Module Rad
section
noncomputable section
namespace GA
open QM Finset Real MeasureTheory Filter Topology Numerics
set_option maxHeartbeats 800000
theorem mom_gen (n : ℕ) {a : ℝ} (h : 0 < a) : ∫ r in Set.Ioi (0 : ℝ), r ^ n * exp (-(a * r)) = n.factorial / a ^ (n + 1) := by
  have := integral_rpow_mul_exp_neg_mul_Ioi (a := n + 1) (by positivity) h
  rw [Gamma_nat_eq_factorial, add_sub_cancel_right] at this; norm_cast at this; rw [this]; simp; ring
/-- integrable, with a given integral -/
def HI {α} [MeasurableSpace α] (μ : Measure α) (f : α → ℝ) (v : ℝ) : Prop := Integrable f μ ∧ ∫ x, f x ∂μ = v
section
variable {α β ι : Type*} [MeasurableSpace α] [MeasurableSpace β] {μ : Measure α} {f g : α → ℝ} {v w : ℝ}
theorem HI.of (h : ∫ x, f x ∂μ = v) (k : v ≠ 0) : HI μ f v := ⟨.of_integral_ne_zero (h ▸ k), h⟩
theorem HI.mul (h : HI μ f v) (c : ℝ) : HI μ (fun x => c * f x) (c * v) := ⟨h.1.const_mul c, by rw [integral_const_mul, h.2]⟩
theorem HI.mul' (c : ℝ) (h : c ≠ 0 → HI μ f v) : HI μ (fun x => c * f x) (c * v) := by
  by_cases k : c = 0
  · simp [k, HI]
  · exact (h k).mul c
theorem HI.add (h : HI μ f v) (k : HI μ g w) : HI μ (fun x => f x + g x) (v + w) := ⟨h.1.add k.1, by rw [integral_add h.1 k.1, h.2, k.2]⟩
theorem HI.sum (s : Finset ι) {f : ι → α → ℝ} {v : ι → ℝ} (h : ∀ i ∈ s, HI μ (f i) (v i)) : HI μ (fun x => ∑ i ∈ s, f i x) (∑ i ∈ s, v i) := …  -- left out, as it's much like another proof
theorem HI.ae (h : HI μ f v) (k : ∀ᵐ x ∂μ, f x = g x) (e : v = w) : HI μ g w := ⟨h.1.congr k, by rw [← integral_congr_ae k, h.2, e]⟩
theorem HI.eq (h : HI μ f v) (k : ∀ x, f x = g x) (e : v = w) : HI μ g w := h.ae (.of_forall k) e
theorem HI.on {s} (h : HI (μ.restrict s) f v) (m : MeasurableSet s) (k : ∀ x ∈ s, f x = g x) (e : v = w) : HI (μ.restrict s) g w :=
  h.ae (ae_restrict_of_forall_mem m k) e
theorem HI.prod {ν : Measure β} [SFinite μ] [SFinite ν] {g : β → ℝ} {s t} (h : HI (μ.restrict s) f v) (k : HI (ν.restrict t) g w) :
    HI ((μ.prod ν).restrict (s ×ˢ t)) (fun x => f x.1 * g x.2) (v * w) := by
  rw [← Measure.prod_restrict]; /-> ⊢ HI ((μ.restrict s).prod (ν.restrict t)) (fun x => f x.1 * g x.2) (v * w) -/ exact ⟨h.1.mul_prod k.1, by rw [integral_prod_mul, h.2, k.2]⟩
end
theorem HI.tr {X Y} [MeasureSpace X] [MeasureSpace Y] {f : X → ℝ} {s : Set Y} {g v} (t : Transforms f s g) (h : HI (volume.restrict s) g v) : HI volume f v :=
  ⟨t.1.2 h.1, t.2.trans h.2⟩
theorem mom_hi' (n : ℕ) {a : ℝ} (h : 0 < a) : HI (volume.restrict (Set.Ioi 0)) (fun r : ℝ => r ^ n * exp (-(a * r))) (n.factorial / a ^ (n + 1)) :=
  .of (mom_gen n h) (by positivity)
theorem mom_hi (n : ℕ) : HI (volume.restrict (Set.Ioi 0)) (fun r : ℝ => r ^ n * exp (-(56 * r))) (mom n) :=
  (mom_hi' n (a := 56) (by norm_num)).eq (fun _ => rfl) (by norm_num [mom])
theorem K0_sum (c : ℕ) : HasSum (fun i : ℕ => 1 / ((2 * (i : ℝ) + 1) * (2 * i + 1 + c))) (K0 c) := by
  induction c using Nat.twoStepInduction with
  | zero =>
    --> ⊢ HasSum (fun i => 1 / ((2 * ↑i + 1) * (2 * ↑i + 1 + ↑0))) (K0 0)
    have z := hasSum_zeta_two
    --> z : HasSum (fun n => 1 / ↑n ^ 2) (π ^ 2 / 6)
    have o := (z.summable.comp_injective (i := fun i => 2 * i + 1) fun a b h => by simpa using h).hasSum
    --> o : HasSum ((fun n => 1 / ↑n ^ 2) ∘ fun i => 2 * i + 1) (∑' (b : ℕ), ((fun n => 1 / ↑n ^ 2) ∘ fun i => 2 * i + 1) b)
    have e : HasSum (fun i : ℕ => 1 / ((2 * i : ℕ) : ℝ) ^ 2) (π ^ 2 / 6 / 4) := (z.div_const 4).congr_fun fun i => by push_cast; /-> i : ℕ  ⊢ 1 / (2 * ↑i) ^ 2 = 1 / ↑i ^ 2 / 4 -/ ring
    have := (HasSum.even_add_odd (f := fun n : ℕ => 1 / (n : ℝ) ^ 2) e o).unique z
    --> this : π ^ 2 / 6 / 4 + ∑' (b : ℕ), ((fun n => 1 / ↑n ^ 2) ∘ fun i => 2 * i + 1) b = π ^ 2 / 6
    rw [eq_sub_of_add_eq' this] at o
    --> o : HasSum ((fun n => 1 / ↑n ^ 2) ∘ fun i => 2 * i + 1) (π ^ 2 / 6 - π ^ 2 / 6 / 4)
    rw [show K0 0 = π ^ 2 / 6 - π ^ 2 / 6 / 4 by rw [K0]; simp; /-> ⊢ π ^ 2 / 8 = π ^ 2 / 6 - π ^ 2 / 6 / 4 -/ ring]
    --> ⊢ HasSum (fun i => 1 / ((2 * ↑i + 1) * (2 * ↑i + 1 + ↑0))) (π ^ 2 / 6 - π ^ 2 / 6 / 4)
    exact o.congr_fun fun i => by simp [sq]
  | one =>
    --> ⊢ HasSum (fun i => 1 / ((2 * ↑i + 1) * (2 * ↑i + 1 + ↑1))) (K0 1)
    rw [hasSum_iff_tendsto_nat_of_nonneg (fun _ => by positivity), K0]
    --> ⊢ Tendsto (fun n => ∑ i ∈ range n, …) atTop (𝓝 (if 1 = 0 then π ^ 2 / 8 else if 1 = 1 then log 2 else ((↑1 - 2) * K0 (1 - 2) + 1 / (↑1 - 1)) / ↑1))
    have t := tendsto_harmonic_sub_log
    --> t : Tendsto (fun n => ↑(harmonic n) - log ↑n) atTop (𝓝 eulerMascheroniConstant)
    have := ((t.comp (tendsto_id.const_mul_atTop' two_pos)).sub t).add_const (log 2)
    --> this : Tendsto (fun x => ((fun n => ↑(harmonic n) - log ↑n) ∘ fun x => 2 * id x) x - (↑(harmonic x) - log ↑x) + log 2) atTop (𝓝 (eulerMascheroniConstant - eulerMascheroniConstant + log 2))
    simp only [sub_self, zero_add] at this
    --> this : Tendsto … atTop (𝓝 (log 2))
    refine this.congr' ?_
    --> ⊢ (fun x => ((fun n => ↑(harmonic n) - log ↑n) ∘ fun x => 2 * id x) x - (↑(harmonic x) - log ↑x) + log 2) =ᶠ[atTop] fun n => …
    filter_upwards [eventually_gt_atTop 0] with n hn
    --> n : ℕ;  hn : 0 < n  ⊢ … n - (↑(harmonic n) - log ↑n) + log 2 = …
    trans (harmonic (2 * n) : ℝ) - harmonic n
    --> ⊢ … = ↑(harmonic (2 * n)) - ↑(harmonic n)
    · simp [log_mul, hn.ne']; /-> ⊢ ↑(harmonic (2 * n)) - (log 2 + log ↑n) - (↑(harmonic n) - log ↑n) + log 2 = ↑(harmonic (2 * n)) - ↑(harmonic n) -/ ring
    --> ⊢ ↑(harmonic (2 * n)) - ↑(harmonic n) = ∑ i ∈ range n, 1 / ((2 * ↑i + 1) * (2 * ↑i + 1 + ↑1))
    clear hn
    induction n with
    --> ⊢ ↑(harmonic (2 * 0)) - ↑(harmonic 0) = ∑ i ∈ range 0, 1 / ((2 * ↑i + 1) * (2 * ↑i + 1 + ↑1))
    | zero => simp
    --> ih : ↑(harmonic (2 * n)) - ↑(harmonic n) = ∑ i ∈ range n, 1 / ((2 * ↑i + 1) * (2 * ↑i + 1 + ↑1))
    --> ⊢ ↑(harmonic (2 * (n + 1))) - ↑(harmonic (n + 1)) = ∑ i ∈ range (n + 1), 1 / ((2 * ↑i + 1) * (2 * ↑i + 1 + ↑1))
    | succ n ih => rw [sum_range_succ, ← ih, Nat.mul_succ]; simp only [harmonic_succ]; push_cast; field_simp; /-> ⊢ ((↑(harmonic (2 * n)) * (2 * ↑n + 1) + 1) * (2 * ↑n + 1 + 1) + (2 * ↑n + 1)) * (↑n + 1) - (2 * ↑n + 1) * (2 * ↑n + 1 + 1) * (↑(harmonic n) * (↑n + 1) + 1) = (↑n + 1) * ((2 * ↑n + 1) * (2 * ↑n + 1 + 1) * (↑(harmonic (2 * n)) - ↑(harmonic n)) + 1) -/ ring
  | more c ih _ =>
    --> ih : HasSum (fun i => 1 / ((2 * ↑i + 1) * (2 * ↑i + 1 + ↑c))) (K0 c)
    --> a✝ : HasSum (fun i => 1 / ((2 * ↑i + 1) * (2 * ↑i + 1 + ↑(c + 1)))) (K0 (c + 1))
    --> ⊢ HasSum (fun i => 1 / ((2 * ↑i + 1) * (2 * ↑i + 1 + ↑(c + 2)))) (K0 (c + 2))
    rw [hasSum_iff_tendsto_nat_of_nonneg (fun _ => by positivity)]
    --> ⊢ Tendsto (fun n => ∑ i ∈ range n, 1 / ((2 * ↑i + 1) * (2 * ↑i + 1 + ↑(c + 2)))) atTop (𝓝 (K0 (c + 2)))
    have t : Tendsto (fun n : ℕ => 1 / (2 * (n : ℝ) + (1 + c))) atTop (𝓝 0) :=
      tendsto_const_nhds.div_atTop (tendsto_atTop_add_const_right _ _ (tendsto_natCast_atTop_atTop.const_mul_atTop two_pos))
    rw [show K0 (c + 2) = (c * K0 c + 1 / (c + 1) - 0) / (c + 2) by rw [K0]; simp; /-> ⊢ (↑c * K0 c + (↑c + 2 - 1)⁻¹) / (↑c + 2) = (↑c * K0 c + (↑c + 1)⁻¹) / (↑c + 2) -/ ring]
    --> ⊢ Tendsto … atTop (𝓝 ((↑c * K0 c + 1 / (↑c + 1) - 0) / (↑c + 2)))
    refine ((((ih.tendsto_sum_nat.const_mul _).add_const _).sub t).div_const _).congr fun n => ?_
    --> n : ℕ
    --> ⊢ (↑c * ∑ i ∈ range n, 1 / ((2 * ↑i + 1) * (2 * ↑i + 1 + ↑c)) + 1 / (↑c + 1) - 1 / (2 * ↑n + (1 + ↑c))) / (↑c + 2) = …
    induction n with
    --> ⊢ (↑c * ∑ i ∈ range 0, … + 1 / (↑c + 1) - 1 / (2 * ↑0 + (1 + ↑c))) / (↑c + 2) = ∑ i ∈ range 0, …
    | zero => simp [add_comm]
    --> ih : (↑c * ∑ i ∈ range n, … + 1 / (↑c + 1) - 1 / (2 * ↑n + (1 + ↑c))) / (↑c + 2) = ∑ i ∈ range n, 1 / ((2 * ↑i + 1) * (2 * ↑i + 1 + ↑(c + 2)))
    --> ⊢ (↑c * ∑ i ∈ range (n + 1), … + 1 / (↑c + 1) - 1 / (2 * ↑(n + 1) + (1 + ↑c))) / (↑c + 2) = ∑ i ∈ range (n + 1), …
    | succ n ih => rw [sum_range_succ, sum_range_succ, ← ih]; generalize Finset.sum (M := ℝ) (range n) _ = S; push_cast; field_simp; ring
theorem KA_hi (c n : ℕ) : HI (volume.restrict (Set.Ioo (0 : ℝ) 1 ×ˢ Set.Ioo (-1 : ℝ) 1))
    (fun p => p.1 ^ c * (p.1 * p.2) ^ n / (1 - (p.1 * p.2) ^ 2)) (KA c n) := by
  set S := Set.Ioo (0 : ℝ) 1 ×ˢ Set.Ioo (-1 : ℝ) 1
  --> ⊢ HI (volume.restrict S) (fun p => p.1 ^ c * (p.1 * p.2) ^ n / (1 - (p.1 * p.2) ^ 2)) (KA c n)
  have mS : MeasurableSet S := measurableSet_Ioo.prod measurableSet_Ioo
  have pw (a : ℝ) (h : a ≤ 1) (n : ℕ) : HI (volume.restrict (Set.Ioo a 1)) (· ^ n) ((1 - a ^ (n + 1)) / (n + 1)) :=
    ⟨(continuous_pow n).integrableOn_Icc.mono_set Set.Ioo_subset_Icc_self, by rw [← integral_Ioc_eq_integral_Ioo, ← intervalIntegral.integral_of_le h]; /-> a : ℝ;  h : a ≤ 1  ⊢ ∫ (x : ℝ) in a..1, x ^ n = (1 - a ^ (n + 1)) / (↑n + 1) -/ simp⟩
  have m (n : ℕ) : HI (volume.restrict S) (fun p => p.1 ^ c * (p.1 * p.2) ^ n) ((1 + (-1) ^ n) * (1 / ((n + 1) * (n + 1 + c)))) :=
    ((pw 0 (by simp) (c + n)).prod (pw (-1) (by simp) n)).eq (fun p => by ring) (by simp; field_simp; /-> ⊢ (1 - (-1) ^ (n + 1)) * (↑n + 1 + ↑c) = (↑c + ↑n + 1) * (1 + (-1) ^ n) -/ ring)
  have b (p) (h : p ∈ S) : |p.1 * p.2| < 1 := by
    rw [abs_mul, abs_of_pos h.1.1]; /-> ⊢ p.1 * |p.2| < 1 -/ nlinarith [abs_lt.2 h.2, h.1.1, h.1.2]
  have b2 (p) (h : p ∈ S) := (sq_lt_one_iff_abs_lt_one _).2 (b p h)
  --> b2 : ∀ p ∈ S, (p.1 * p.2) ^ 2 < 1
  have b3 (n : ℕ) (p) (h : p ∈ S) : ‖(p.1 * p.2) ^ n‖ ≤ 1 := by rw [norm_pow]; /-> ⊢ ‖p.1 * p.2‖ ^ n ≤ 1 -/ exact pow_le_one₀ (norm_nonneg _) (b p h).le
  have v (n : ℕ) : ∫ p in S, p.1 ^ c * (p.1 * p.2) ^ n / (1 - (p.1 * p.2) ^ 2) = KA c n := by
    have := hasSum_integral_of_summable_integral_norm (fun i : ℕ => (m (n + 2 * i)).1) <|
      ((K0_sum c).summable.mul_left 2).of_nonneg_of_le (fun _ => by positivity) fun i =>
        (setIntegral_mono_on (m _).1.norm (m (2 * i)).1 mS fun p h => by
          --> i : ℕ;  p : ℝ × ℝ;  h : p ∈ S
          --> ⊢ ‖p.1 ^ c * (p.1 * p.2) ^ (n + 2 * i)‖ ≤ p.1 ^ c * (p.1 * p.2) ^ (2 * i)
          have := h.1.1
          --> this : 0 < p.1
          rw [pow_add, mul_left_comm, norm_mul, pow_mul, norm_of_nonneg (r := _ ^ c * _) (by positivity)]
          --> ⊢ ‖(p.1 * p.2) ^ n‖ * (p.1 ^ c * ((p.1 * p.2) ^ 2) ^ i) ≤ p.1 ^ c * ((p.1 * p.2) ^ 2) ^ i
          exact mul_le_of_le_one_left (by positivity) (b3 n p h)).trans (by rw [(m _).2]; /-> i : ℕ  ⊢ (1 + (-1) ^ (2 * i)) * (1 / ((↑(2 * i) + 1) * (↑(2 * i) + 1 + ↑c))) ≤ 2 * (1 / ((2 * ↑i + 1) * (2 * ↑i + 1 + ↑c))) -/ norm_num)
    --> this : HasSum (fun x => ∫ (a : ℝ × ℝ) in S, a.1 ^ c * (a.1 * a.2) ^ (n + 2 * x)) (∫ (a : ℝ × ℝ) in S, ∑' (i : ℕ), a.1 ^ c * (a.1 * a.2) ^ (n + 2 * i))
    rw [setIntegral_congr_fun (g := fun p => p.1 ^ c * (p.1 * p.2) ^ n / (1 - (p.1 * p.2) ^ 2)) mS fun p h => by
      --> p : ℝ × ℝ;  h : p ∈ S  ⊢ ∑' (i : ℕ), p.1 ^ c * (p.1 * p.2) ^ (n + 2 * i) = (fun p => …) p
      simp only [pow_add, pow_mul, tsum_mul_left, tsum_geometric_of_lt_one (sq_nonneg _) (b2 p h)]; ring] at this
    --> this : HasSum … (∫ (x : ℝ × ℝ) in S, x.1 ^ c * (x.1 * x.2) ^ n / (1 - (x.1 * x.2) ^ 2) ∂volume)
    refine this.unique ?_
    --> ⊢ HasSum (fun x => ∫ (a : ℝ × ℝ) in S, a.1 ^ c * (a.1 * a.2) ^ (n + 2 * x)) (KA c n)
    simp only [fun n => (m n).2, KA]; split_ifs with e
    --> e : n % 2 = 0
    --> ⊢ HasSum (fun x => (1 + (-1) ^ (n + 2 * x)) * (1 / ((↑(n + 2 * x) + 1) * (↑(n + 2 * x) + 1 + ↑c)))) (2 * (K0 c - ∑ i ∈ range (n / 2), 1 / ((2 * ↑i + 1) * (2 * ↑i + 1 + ↑c))))
    · obtain ⟨k, rfl⟩ := Nat.dvd_of_mod_eq_zero e
      --> k : ℕ
      --> this : HasSum (fun x => ∫ (a : ℝ × ℝ) in S, a.1 ^ c * (a.1 * a.2) ^ (2 * k + 2 * x)) (∫ (x : ℝ × ℝ) in S, x.1 ^ c * (x.1 * x.2) ^ (2 * k) / (1 - (x.1 * x.2) ^ 2) ∂volume)
      --> e : 2 * k % 2 = 0
      --> ⊢ HasSum (fun x => (1 + (-1) ^ (2 * k + 2 * x)) * (1 / ((↑(2 * k + 2 * x) + 1) * (↑(2 * k + 2 * x) + 1 + ↑c)))) (2 * (K0 c - ∑ i ∈ range (2 * k / 2), …))
      exact (((hasSum_nat_add_iff' _).2 (K0_sum c)).mul_left 2).congr_fun fun i => by simp [pow_add]; /-> i : ℕ  ⊢ (1 + 1) * ((2 * ↑k + 2 * ↑i + 1 + ↑c)⁻¹ * (2 * ↑k + 2 * ↑i + 1)⁻¹) = 2 * ((2 * (↑i + ↑k) + 1 + ↑c)⁻¹ * (2 * (↑i + ↑k) + 1)⁻¹) -/ ring
    --> e : ¬n % 2 = 0
    --> ⊢ HasSum (fun x => (1 + (-1) ^ (n + 2 * x)) * (1 / ((↑(n + 2 * x) + 1) * (↑(n + 2 * x) + 1 + ↑c)))) 0
    · simp [pow_add, (Nat.odd_iff.2 (by omega) : Odd n).neg_one_pow, hasSum_zero]
  have k : 0 < K0 c := lt_of_lt_of_le (by positivity) (le_hasSum (K0_sum c) 0 fun _ _ => by positivity)
  refine ⟨((HI.of (v 0) (by simp [KA, k.ne'])).1.bdd_mul (by fun_prop) (ae_restrict_of_forall_mem mS (b3 n))).congr (.of_forall fun p => ?_), v n⟩
  --> p : ℝ × ℝ  ⊢ (fun x => (x.1 * x.2) ^ n * (x.1 ^ c * (x.1 * x.2) ^ 0 / (1 - (x.1 * x.2) ^ 2))) p = … p
  dsimp only; /-> ⊢ (p.1 * p.2) ^ n * (p.1 ^ c * (p.1 * p.2) ^ 0 / (1 - (p.1 * p.2) ^ 2)) = … -/ ring
def Ee (r : ℝ) : ℝ := exp (-(28 * r)) / √(4 * π)
@[fun_prop] theorem Ee_cont : Continuous Ee := by unfold Ee; /-> ⊢ Continuous fun r => rexp (-(28 * r)) / √(4 * π) -/ fun_prop
theorem Ee_sq (r) : Ee r ^ 2 = exp (-(56 * r)) / (4 * π) := by
  rw [Ee, div_pow, sq_sqrt (by positivity), sq, ← exp_add]; /-> ⊢ rexp (-(28 * r) + -(28 * r)) / (4 * π) = rexp (-(56 * r)) / (4 * π) -/ ring_nf
def K1 (b c : ℕ) (s u : ℝ) : ℝ := s ^ b / s ^ 2 * Ee s ^ 2 * (u ^ c / u ^ 2)
def Kn (a b c : ℕ) (x : Config 2) : ℝ := ‖x 0‖ ^ a / ‖x 0‖ ^ 2 * Ee ‖x 0‖ ^ 2 * K1 b c ‖x 1‖ ‖x 0 - x 1‖
theorem J0_hi (a b c : ℕ) (h : 0 < a + b + c) : HI volume (Kn a b c) (J0 a b c) := by
  have t := Transforms.hylleraas 0 (fun p => p.1 ^ a / p.1 ^ 2 * Ee p.1 ^ 2 * K1 b c p.2.1 p.2.2) (by unfold K1; /-> ⊢ Measurable fun p => p.1 ^ a / p.1 ^ 2 * Ee p.1 ^ 2 * (p.2.1 ^ b / p.2.1 ^ 2 * Ee p.2.1 ^ 2 * (p.2.2 ^ c / p.2.2 ^ 2)) -/ fun_prop)
  simp only [sub_zero] at t
  --> t : Transforms (fun x => ‖x 0‖ ^ a / ‖x 0‖ ^ 2 * Ee ‖x 0‖ ^ 2 * K1 b c ‖x 1‖ ‖x 0 - x 1‖) (Set.Ioi 0 ×ˢ Set.Ioo 0 1 ×ˢ Set.Ioo (-1) 1) fun x => π ^ 2 * x.1 ^ 5 * x.2.1 ^ 2 * (1 - (x.2.1 * x.2.2) ^ 2) * ((x.1 * (1 + x.2.1 * x.2.2) / 2) ^ a / (x.1 * (1 + x.2.1 * x.2.2) / 2) ^ 2 * Ee (x.1 * (1 + x.2.1 * x.2.2) / 2) ^ 2 * K1 b c (x.1 * (1 - x.2.1 * x.2.2) / 2) (x.1 * x.2.1))
  refine .tr t ((((mom_hi (a + b + c - 1)).mul (1 / 2 ^ (a + b))).prod (HI.sum (range (a + 1)) fun i _ => HI.sum (range (b + 1)) fun j _ =>
    (KA_hi c (i + j)).mul (cho a i * cho b j * (-1) ^ j))).on (measurableSet_Ioi.prod (measurableSet_Ioo.prod measurableSet_Ioo)) ?_ ?_)
  · rintro ⟨s, p, q⟩ ⟨hs : 0 < s, ⟨p0 : 0 < p, p1 : p < 1⟩, q0 : -1 < q, q1 : q < 1⟩
    --> s p q : ℝ;  hs : 0 < s;  p0 : 0 < p;  p1 : p < 1;  q0 : -1 < q;  q1 : q < 1  ⊢ (long)
    have u : 0 < 1 + p * q := by nlinarith
    have v : 0 < 1 - p * q := by nlinarith
    dsimp only
    --> ⊢ 1 / 2 ^ (a + b) * (s ^ (a + b + c - 1) * rexp (-(56 * s))) * ∑ i ∈ range (a + 1), ∑ i_1 ∈ range (b + 1), cho a i * cho b i_1 * (-1) ^ i_1 * (p ^ c * (p * q) ^ (i + i_1) / (1 - (p * q) ^ 2)) = π ^ 2 * s ^ 5 * p ^ 2 * (1 - (p * q) ^ 2) * ((s * (1 + p * q) / 2) ^ a / (s * (1 + p * q) / 2) ^ 2 * Ee (s * (1 + p * q) / 2) ^ 2 * K1 b c (s * (1 - p * q) / 2) (s * p))
    have e : ∑ i ∈ range (a + 1), ∑ j ∈ range (b + 1), cho a i * cho b j * (-1) ^ j * (p ^ c * (p * q) ^ (i + j) / (1 - (p * q) ^ 2)) =
        (1 + p * q) ^ a * (1 - p * q) ^ b * (p ^ c / (1 - (p * q) ^ 2)) := by
      rw [add_comm 1, sub_eq_neg_add 1 (p * q), add_pow, add_pow, sum_mul_sum]; simp only [sum_mul]; sc i hi; sc j hj
      --> i : ℕ;  hi : i ∈ range (a + 1);  j : ℕ;  hj : j ∈ range (b + 1)
      --> ⊢ … = (p * q) ^ i * 1 ^ (a - i) * ↑(a.choose i) * ((-(p * q)) ^ j * 1 ^ (b - j) * ↑(b.choose j)) * (p ^ c / (1 - (p * q) ^ 2))
      rw [neg_pow (p * q)]; simp only [cho, one_pow]; /-> ⊢ ↑(a.choose i) * ↑(b.choose j) * (-1) ^ j * … = (p * q) ^ i * 1 * ↑(a.choose i) * ((-1) ^ j * (p * q) ^ j * 1 * ↑(b.choose j)) * (p ^ c / (1 - (p * q) ^ 2)) -/ ring
    have f : exp (-(56 * s)) = exp (-(56 * (s * (1 + p * q) / 2))) * exp (-(56 * (s * (1 - p * q) / 2))) := by rw [← exp_add]; /-> ⊢ rexp (-(56 * s)) = rexp (-(56 * (s * (1 + p * q) / 2)) + -(56 * (s * (1 - p * q) / 2))) -/ ring_nf
    rw [e, f, K1, Ee_sq, Ee_sq, pow_sub₀ _ hs.ne' h, show 1 - (p * q) ^ 2 = (1 + p * q) * (1 - p * q) by ring]
    generalize 1 + p * q = U at *; generalize 1 - p * q = V at *
    --> U : ℝ;  u : 0 < U;  V : ℝ;  v : 0 < V;  e : … = U ^ a * V ^ b * (p ^ c / (1 - (p * q) ^ 2))
    --> f : rexp (-(56 * s)) = rexp (-(56 * (s * U / 2))) * rexp (-(56 * (s * V / 2)))
    --> ⊢ 1 / 2 ^ (a + b) * (s ^ (a + b + c) * (s ^ Nat.succ 0)⁻¹ * (rexp (-(56 * (s * U / 2))) * rexp (-(56 * (s * V / 2))))) * (U ^ a * V ^ b * (p ^ c / (U * V))) = π ^ 2 * s ^ 5 * p ^ 2 * (U * V) * ((s * U / 2) ^ a / (s * U / 2) ^ 2 * (rexp (-(56 * (s * U / 2))) / (4 * π)) * ((s * V / 2) ^ b / (s * V / 2) ^ 2 * (rexp (-(56 * (s * V / 2))) / (4 * π)) * ((s * p) ^ c / (s * p) ^ 2)))
    simp only [div_pow, mul_pow, pow_add]; field_simp; /-> ⊢ s * 4 ^ 2 = s ^ Nat.succ 0 * 2 ^ 4 -/ ring
  --> ⊢ 1 / 2 ^ (a + b) * mom (a + b + c - 1) * ∑ i ∈ range (a + 1), ∑ i_1 ∈ range (b + 1), cho a i * cho b i_1 * (-1) ^ i_1 * KA c (i + i_1) = J0 a b c
  · simp only [J0, KB]; congr 1
    --> ⊢ 1 / 2 ^ (a + b) * mom (a + b + c - 1) = mom (a + b + c - 1) / 2.0 ^ (a + b)
    · norm_num; /-> ⊢ (2 ^ (a + b))⁻¹ * mom (a + b + c - 1) = mom (a + b + c - 1) / 2 ^ (a + b) -/ ring
    --> ⊢ … = ∑ i ∈ range (a + 1), cho a i * (-1.0) ^ i * ∑ j ∈ range (b + 1), cho b j * KA c (i + j)
    sc i hi; rw [mul_sum]; sc j hj
    --> i : ℕ;  hi : i ∈ range (a + 1);  j : ℕ;  hj : j ∈ range (b + 1)
    --> ⊢ cho a i * cho b j * (-1) ^ j * KA c (i + j) = cho a i * (-1.0) ^ i * (cho b j * KA c (i + j))
    by_cases e : (i + j) % 2 = 0
    --> e : (i + j) % 2 = 0
    · rw [neg_one_pow_eq_pow_mod_two, show j % 2 = i % 2 by omega, ← neg_one_pow_eq_pow_mod_two]; norm_num; /-> ⊢ cho a i * cho b j * (-1) ^ i * KA c (i + j) = cho a i * (-1) ^ i * (cho b j * KA c (i + j)) -/ ring
    --> e : ¬(i + j) % 2 = 0
    · rw [KA, if_neg e]; /-> ⊢ cho a i * cho b j * (-1) ^ j * 0 = cho a i * (-1.0) ^ i * (cho b j * 0) -/ simp
def Ser (c : ℕ → ℕ → ℝ) (n : ℕ) (r v : ℝ) : Prop :=
  (∀ x m, n ≤ m → c x m = 0) ∧ HasSum (fun m => (c 0 m + c 1 m * exp (-(56 * r))) * r ^ m) v
section
variable {c : ℕ → ℕ → ℝ} {n k : ℕ} {r v w : ℝ}
theorem Ser.mul (h : Ser c n r v) (a : ℝ) : Ser (fun x m => a * c x m) n r (a * v) :=
  ⟨fun x m k => by simp [h.1 x m k], (h.2.mul_left a).congr_fun fun m => by ring⟩
theorem Ser.sum (s : Finset ℕ) {c : ℕ → ℕ → ℕ → ℝ} {v : ℕ → ℝ} (h : ∀ i ∈ s, Ser (c i) n r (v i)) :
    Ser (fun x m => ∑ i ∈ s, c i x m) n r (∑ i ∈ s, v i) :=
  ⟨fun x m k => sum_eq_zero fun i hi => (h i hi).1 x m k, (hasSum_sum fun i hi => (h i hi).2).congr_fun fun m => by simp only [← sum_mul, sum_add_distrib]⟩
theorem Ser.shift (h : Ser c k r v) (s n : ℕ) (l : k + s ≤ n) : Ser (fun x m => if s ≤ m then c x (m - s) else 0) n r (r ^ s * v) := by
  refine ⟨fun x m k => by simp [h.1 x (m - s) (by omega)], (hasSum_nat_add_iff' s).1 ?_⟩
  --> ⊢ HasSum (fun n => (… 0 (n + s) + (fun x m => if s ≤ m then c x (m - s) else 0) 1 (n + s) * rexp (-(56 * r))) * r ^ (n + s)) (r ^ s * v - ∑ i ∈ range s, ((fun x m => if s ≤ m then c x (m - s) else 0) 0 i + (fun x m => if s ≤ m then c x (m - s) else 0) 1 i * rexp (-(56 * r))) * r ^ i)
  rw [sum_eq_zero fun i hi => by simp [(mem_range.1 hi).not_ge], sub_zero]
  --> ⊢ HasSum … (r ^ s * v)
  exact (h.2.mul_left _).congr_fun fun m => by simp; /-> m : ℕ  ⊢ (c 0 m + c 1 m * rexp (-(56 * r))) * r ^ (m + s) = r ^ s * ((c 0 m + c 1 m * rexp (-(56 * r))) * r ^ m) -/ ring
theorem Ser.of (h : ∀ x m, n ≤ m → c x m = 0) : Ser c n r (∑ m ∈ range n, (c 0 m + c 1 m * exp (-(56 * r))) * r ^ m) :=
  ⟨h, hasSum_sum_of_ne_finset_zero fun m k => by simp [h _ m (by simpa using k)]⟩
theorem Ser.val (h : Ser c n r v) : ∑ m ∈ range n, (c 0 m + c 1 m * exp (-(56 * r))) * r ^ m = v := (Ser.of h.1).2.unique h.2
theorem Ser.eq (h : Ser c n r v) (e : v = w) : Ser c n r w := e ▸ h
end
def Ph0 (b c : ℕ) (r : ℝ) : ℝ := ∑ m ∈ range (c + 1), P0 b c 0 m * r ^ m + ∑ m ∈ range b, P0 b c 1 m * exp (-(56 * r)) * r ^ m
theorem P0_ser {b : ℕ} (c : ℕ) (hb : 0 < b) (r : ℝ) : Ser (P0 b c) (max (c + 1) b) r (Ph0 b c r) := by
  refine ⟨fun x m h => ?_, ?_⟩
  --> x m : ℕ;  h : max (c + 1) b ≤ m  ⊢ P0 b c x m = 0
  · simp [P0, cho, Nat.choose_eq_zero_of_lt (show c < m by omega), Nat.choose_eq_zero_of_lt (show b - 1 < m by omega)]
  --> ⊢ HasSum (fun m => (P0 b c 0 m + P0 b c 1 m * rexp (-(56 * r))) * r ^ m) (Ph0 b c r)
  simp only [add_mul]
  --> ⊢ HasSum (fun m => P0 b c 0 m * r ^ m + P0 b c 1 m * rexp (-(56 * r)) * r ^ m) (Ph0 b c r)
  refine (hasSum_sum_of_ne_finset_zero fun m h => ?_).add (hasSum_sum_of_ne_finset_zero fun m h => ?_) <;> rw [mem_range] at h
  --> m : ℕ;  h : ¬m < c + 1  ⊢ P0 b c 0 m * r ^ m = 0
  · simp [P0, cho, Nat.choose_eq_zero_of_lt (show c < m by omega)]
  --> m : ℕ;  h : ¬m < b  ⊢ P0 b c 1 m * rexp (-(56 * r)) * r ^ m = 0
  · simp [P0, cho, Nat.choose_eq_zero_of_lt (show b - 1 < m by omega)]
theorem P0_hi {b c : ℕ} (hb : 0 < b) (hc : 0 < c) {x : Space} (hx : x ≠ 0) :
    HI volume (fun y => K1 b c ‖y‖ ‖x - y‖) (Ph0 b c ‖x‖ / ‖x‖) := by
  have hr := norm_pos_iff.2 hx
  --> hr : 0 < ‖x‖
  have t := Transforms.bipolar (a := 0) (b := x) hr (by simp) (fun p => K1 b c p.1 p.2) (by unfold K1; /-> ⊢ Measurable fun p => p.1 ^ b / p.1 ^ 2 * Ee p.1 ^ 2 * (p.2 ^ c / p.2 ^ 2) -/ fun_prop)
  --> t : Transforms (fun x_1 => K1 b c (‖x_1 - 0‖, ‖x_1 - x‖).1 (‖x_1 - 0‖, ‖x_1 - x‖).2) {(r, s) | ‖x‖ < r + s ∧ r < s + ‖x‖ ∧ s < r + ‖x‖} fun x_1 => match x_1 with | (r, s) => 2 * π / ‖x‖ * r * s * K1 b c (r, s).1 (r, s).2
  simp only [sub_zero, norm_sub_rev _ x] at t
  --> t : Transforms (fun x_1 => K1 b c ‖x_1‖ ‖x - x_1‖) {x_1 | ‖x‖ < x_1.1 + x_1.2 ∧ x_1.1 < x_1.2 + ‖x‖ ∧ x_1.2 < x_1.1 + ‖x‖} fun x_1 => 2 * π / ‖x‖ * x_1.1 * x_1.2 * K1 b c x_1.1 x_1.2
  refine .tr t ?_; clear t
  --> ⊢ HI (volume.restrict {x_1 | ‖x‖ < x_1.1 + x_1.2 ∧ x_1.1 < x_1.2 + ‖x‖ ∧ x_1.2 < x_1.1 + ‖x‖}) (fun x_1 => 2 * π / ‖x‖ * x_1.1 * x_1.2 * K1 b c x_1.1 x_1.2) (Ph0 b c ‖x‖ / ‖x‖)
  generalize ‖x‖ = r at *
  --> r : ℝ;  hr : 0 < r
  --> ⊢ HI (volume.restrict {x | r < x.1 + x.2 ∧ x.1 < x.2 + r ∧ x.2 < x.1 + r}) (fun x => 2 * π / r * x.1 * x.2 * K1 b c x.1 x.2) (Ph0 b c r / r)
  obtain ⟨b, rfl⟩ : ∃ m, b = m + 1 := ⟨b - 1, by omega⟩
  --> ⊢ HI … (fun x => 2 * π / r * x.1 * x.2 * K1 (b + 1) c x.1 x.2) (Ph0 (b + 1) c r / r)
  have A : HI (volume.restrict (Set.Ioi 0)) (fun s => s ^ b * exp (-(56 * s)) * ((r + s) ^ c - (r - s) ^ c) / (2 * c)) (∑ m ∈ range (c + 1), P0 (b + 1) c 0 m * r ^ m) := by
    refine (HI.sum (range (c + 1)) fun m _ => (mom_hi (b + (c - m))).mul (cho c m * (1 - (-1) ^ (c - m)) * r ^ m / (2 * c))).eq (fun s => ?_) ?_
    --> s : ℝ
    --> ⊢ ∑ i ∈ range (c + 1), cho c i * (1 - (-1) ^ (c - i)) * r ^ i / (2 * ↑c) * (s ^ (b + (c - i)) * rexp (-(56 * s))) = …
    · rw [sub_eq_add_neg r, add_pow, add_pow, ← sum_sub_distrib, mul_sum, sum_div]; sc m hm; rw [neg_pow s, cho]; /-> m : ℕ;  hm : m ∈ range (c + 1)  ⊢ ↑(c.choose m) * (1 - (-1) ^ (c - m)) * r ^ m / (2 * ↑c) * (s ^ (b + (c - m)) * rexp (-(56 * s))) = s ^ b * rexp (-(56 * s)) * (r ^ m * s ^ (c - m) * ↑(c.choose m) - r ^ m * ((-1) ^ (c - m) * s ^ (c - m)) * ↑(c.choose m)) / (2 * ↑c) -/ ring
    --> ⊢ ∑ i ∈ range (c + 1), cho c i * (1 - (-1) ^ (c - i)) * r ^ i / (2 * ↑c) * mom (b + (c - i)) = ∑ m ∈ range (c + 1), P0 (b + 1) c 0 m * r ^ m
    · sc m hm; norm_num [P0]; /-> m : ℕ;  hm : m ∈ range (c + 1)  ⊢ cho c m * (1 - (-1) ^ (c - m)) * r ^ m / (2 * ↑c) * mom (b + (c - m)) = cho c m * (1 - (-1) ^ (c - m)) * mom (b + (c - m)) / (2 * ↑c) * r ^ m -/ ring
  have B : HI (volume.restrict (Set.Ioi 0)) (fun s => (r + s) ^ b * exp (-(56 * (r + s))) * ((-s) ^ c - s ^ c) / (2 * c)) (∑ m ∈ range (b + 1), P0 (b + 1) c 1 m * exp (-(56 * r)) * r ^ m) := by
    refine (HI.sum (range (b + 1)) fun m _ => (mom_hi (b - m + c)).mul (cho b m * ((-1) ^ c - 1) * r ^ m * exp (-(56 * r)) / (2 * c))).eq (fun s => ?_) ?_
    --> s : ℝ
    --> ⊢ ∑ i ∈ range (b + 1), cho b i * ((-1) ^ c - 1) * r ^ i * rexp (-(56 * r)) / (2 * ↑c) * (s ^ (b - i + c) * rexp (-(56 * s))) = …
    · rw [add_pow, sum_mul, sum_mul, sum_div]; sc m hm; rw [neg_pow s, cho, mul_add, neg_add, exp_add]; /-> m : ℕ;  hm : m ∈ range (b + 1)  ⊢ ↑(b.choose m) * ((-1) ^ c - 1) * r ^ m * rexp (-(56 * r)) / (2 * ↑c) * (s ^ (b - m + c) * rexp (-(56 * s))) = r ^ m * s ^ (b - m) * ↑(b.choose m) * (rexp (-(56 * r)) * rexp (-(56 * s))) * ((-1) ^ c * s ^ c - s ^ c) / (2 * ↑c) -/ ring
    --> ⊢ ∑ i ∈ range (b + 1), cho b i * ((-1) ^ c - 1) * r ^ i * rexp (-(56 * r)) / (2 * ↑c) * mom (b - i + c) = ∑ m ∈ range (b + 1), …
    · sc m hm; norm_num [P0]; /-> m : ℕ;  hm : m ∈ range (b + 1)  ⊢ cho b m * ((-1) ^ c - 1) * r ^ m * rexp (-(56 * r)) / (2 * ↑c) * mom (b - m + c) = ((-1) ^ c - 1) * cho b m * mom (b - m + c) / (2 * ↑c) * rexp (-(56 * r)) * r ^ m -/ ring
  have ind {α} [MeasureSpace α] {S : Set α} {f v} (m : MeasurableSet S) : HI (volume.restrict S) f v ↔ HI volume (S.indicator f) v := by
    simp only [HI, integrable_indicator_iff m, integral_indicator m]; /-> ⊢ Integrable f (volume.restrict S) ∧ ∫ (x : α) in S, f x = v ↔ IntegrableOn f S volume ∧ ∫ (x : α) in S, f x = v -/ rfl
  rw [ind measurableSet_Ioi] at A B
  --> A : HI volume ((Set.Ioi 0).indicator fun s => …) …
  --> B : HI volume ((Set.Ioi 0).indicator fun s => …) …
  --> ind : ∀ {α : Type} [inst : MeasureSpace α] {S : Set α} {f : α → ℝ} {v : ℝ}, …
  have C := (A.add ⟨B.1.comp_sub_right r, (integral_sub_right_eq_self _ r).trans B.2⟩).mul r⁻¹
  --> C : HI volume (fun x => r⁻¹ * ((Set.Ioi 0).indicator (fun s => s ^ b * rexp (-(56 * s)) * ((r + s) ^ c - (r - s) ^ c) / (2 * ↑c)) x + (Set.Ioi 0).indicator (fun s => (r + s) ^ b * rexp (-(56 * (r + s))) * ((-s) ^ c - s ^ c) / (2 * ↑c)) (x - r))) (r⁻¹ * (∑ m ∈ range (c + 1), P0 (b + 1) c 0 m * r ^ m + ∑ m ∈ range (b + 1), P0 (b + 1) c 1 m * rexp (-(56 * r)) * r ^ m))
  set S := {p : ℝ × ℝ | r < p.1 + p.2 ∧ p.1 < p.2 + r ∧ p.2 < p.1 + r}
  --> ⊢ HI (volume.restrict S) (fun x => 2 * π / r * x.1 * x.2 * K1 (b + 1) c x.1 x.2) (Ph0 (b + 1) c r / r)
  have mS : MeasurableSet S := by simp only [S]; /-> ⊢ MeasurableSet {p | r < p.1 + p.2 ∧ p.1 < p.2 + r ∧ p.2 < p.1 + r} -/ measurability
  rw [ind mS]
  --> ⊢ HI volume (S.indicator fun x => 2 * π / r * x.1 * x.2 * K1 (b + 1) c x.1 x.2) (Ph0 (b + 1) c r / r)
  set F := S.indicator fun p => 2 * π / r * p.1 * p.2 * K1 (b + 1) c p.1 p.2
  --> ⊢ HI volume F (Ph0 (b + 1) c r / r)
  have e (s u) : F (s, u) = if 0 < s then (Set.Ioo |r - s| (r + s)).indicator (fun u => s ^ b * exp (-(56 * s)) / (2 * r) * u ^ (c - 1)) u else 0 := by
    have : (s, u) ∈ S ↔ 0 < s ∧ u ∈ Set.Ioo |r - s| (r + s) := by simp only [S, Set.mem_setOf_eq, Set.mem_Ioo, abs_lt]; /-> ⊢ r < s + u ∧ s < u + r ∧ u < s + r ↔ 0 < s ∧ (-u < r - s ∧ r - s < u) ∧ u < r + s -/ grind
    simp only [F, Set.indicator_apply, this, ← ite_and]; split_ifs with h
    --> h : 0 < s ∧ u ∈ Set.Ioo |r - s| (r + s)
    --> ⊢ 2 * π / r * s * u * K1 (b + 1) c s u = s ^ b * rexp (-(56 * s)) / (2 * r) * u ^ (c - 1)
    · have := h.1; have := (abs_nonneg _).trans_lt h.2.1
      --> this✝ : 0 < s;  this : 0 < u
      rw [K1, Ee_sq, pow_sub₀ _ this.ne' hc]; field_simp; /-> ⊢ 2 ^ 2 * s ^ (b + 1) * u ^ Nat.succ 0 = s * u * 4 * s ^ b -/ ring
    --> h : ¬(0 < s ∧ u ∈ Set.Ioo |r - s| (r + s))  ⊢ 0 = 0
    · rfl
  have n (s u) : ‖F (s, u)‖ = F (s, u) := by
    apply norm_of_nonneg; rw [e]; split_ifs
    --> h✝ : 0 < s
    --> ⊢ 0 ≤ (Set.Ioo |r - s| (r + s)).indicator (fun u => s ^ b * rexp (-(56 * s)) / (2 * r) * u ^ (c - 1)) u
    · exact Set.indicator_nonneg (fun u h => by have := (abs_nonneg _).trans_lt h.1; positivity) _
    --> h✝ : ¬0 < s  ⊢ 0 ≤ 0
    · rfl
  have D : HI volume (fun s => ∫ u, F (s, u)) (Ph0 (b + 1) c r / r) := by
    refine C.eq (fun s => ?_) (by rw [Ph0]; /-> ⊢ r⁻¹ * (∑ m ∈ range (c + 1), P0 (b + 1) c 0 m * r ^ m + ∑ m ∈ range (b + 1), P0 (b + 1) c 1 m * rexp (-(56 * r)) * r ^ m) = (∑ m ∈ range (c + 1), P0 (b + 1) c 0 m * r ^ m + ∑ m ∈ range (b + 1), P0 (b + 1) c 1 m * rexp (-(56 * r)) * r ^ m) / r -/ ring)
    --> s : ℝ
    --> ⊢ r⁻¹ * ((Set.Ioi 0).indicator (fun s => s ^ b * rexp (-(56 * s)) * ((r + s) ^ c - (r - s) ^ c) / (2 * ↑c)) s + (Set.Ioi 0).indicator (fun s => (r + s) ^ b * rexp (-(56 * (r + s))) * ((-s) ^ c - s ^ c) / (2 * ↑c)) (s - r)) = ∫ (u : ℝ), F (s, u)
    simp only [e]
    --> ⊢ … = ∫ (u : ℝ), if 0 < s then (Set.Ioo |r - s| (r + s)).indicator (fun u => s ^ b * rexp (-(56 * s)) / (2 * r) * u ^ (c - 1)) u else 0
    by_cases h : 0 < s
    --> h : 0 < s
    · simp only [h, if_true]
      --> ⊢ … = ∫ (u : ℝ), …
      rw [integral_indicator measurableSet_Ioo, ← integral_Ioc_eq_integral_Ioo, ← intervalIntegral.integral_of_le (by grind), intervalIntegral.integral_const_mul, integral_pow]
      --> ⊢ … = s ^ b * rexp (-(56 * s)) / (2 * r) * (((r + s) ^ (c - 1 + 1) - |r - s| ^ (c - 1 + 1)) / (↑(c - 1) + 1))
      simp only [Set.indicator_apply, Set.mem_Ioi, h, if_true, Nat.sub_add_cancel hc, Nat.cast_pred hc, add_sub_cancel, sub_add_cancel, neg_sub]
      --> ⊢ r⁻¹ * (… + if 0 < s - r then s ^ b * rexp (-(56 * s)) * ((r - s) ^ c - (s - r) ^ c) / (2 * ↑c) else 0) = s ^ b * rexp (-(56 * s)) / (2 * r) * (((r + s) ^ c - |r - s| ^ c) / ↑c)
      split_ifs
      --> h✝ : 0 < s - r  ⊢ r⁻¹ * (… + …) = …
      · rw [abs_of_neg (by linarith), neg_sub]; /-> ⊢ … = s ^ b * rexp (-(56 * s)) / (2 * r) * (((r + s) ^ c - (s - r) ^ c) / ↑c) -/ ring
      --> h✝ : ¬0 < s - r  ⊢ r⁻¹ * (… + 0) = …
      · rw [abs_of_nonneg (by linarith)]; /-> ⊢ … = s ^ b * rexp (-(56 * s)) / (2 * r) * (((r + s) ^ c - (r - s) ^ c) / ↑c) -/ ring
    --> h : ¬0 < s
    · simp [h, show ¬r < s by linarith]
  have I : Integrable F (volume.prod volume) := by
    refine (integrable_prod_iff (Measurable.indicator (by unfold K1; fun_prop) mS).aestronglyMeasurable).2 ⟨.of_forall fun s => ?_, ?_⟩
    --> s : ℝ
    --> ⊢ Integrable (fun y => S.indicator (fun p => 2 * π / r * p.1 * p.2 * K1 (b + 1) c p.1 p.2) (s, y)) volume
    · change Integrable fun u => F (s, u)
      simp only [e]; split_ifs
      --> h✝ : 0 < s
      --> ⊢ Integrable (fun u => (Set.Ioo |r - s| (r + s)).indicator (fun u => s ^ b * rexp (-(56 * s)) / (2 * r) * u ^ (c - 1)) u) volume
      · exact (integrable_indicator_iff measurableSet_Ioo).2 ((Continuous.integrableOn_Icc (by fun_prop)).mono_set Set.Ioo_subset_Icc_self)
      --> h✝ : ¬0 < s  ⊢ Integrable (fun u => 0) volume
      · simp
    --> ⊢ Integrable (fun x => ∫ (y : ℝ), ‖S.indicator (fun p => 2 * π / r * p.1 * p.2 * K1 (b + 1) c p.1 p.2) (x, y)‖ ∂volume) volume
    · change Integrable fun s => ∫ u, ‖F (s, u)‖
      simpa only [n] using D.1
  exact ⟨I, (integral_prod _ I).trans D.2⟩
def TT (e : ℝ) : ℝ := ∫ r in Set.Ioi e, exp (-(56 * r)) / r ^ 1
theorem tail_int (n : ℕ) {a e : ℝ} (ha : 0 < a) (he : 0 < e) : IntegrableOn (fun r => exp (-(a * r)) / r ^ n) (Set.Ioi e) := by
  refine ((exp_neg_integrableOn_Ioi e ha).div_const (e ^ n)).mono' (Measurable.aestronglyMeasurable (by fun_prop)) (ae_restrict_of_forall_mem measurableSet_Ioi fun r (h : e < r) => ?_)
  --> r : ℝ;  h : e < r  ⊢ ‖rexp (-(a * r)) / r ^ n‖ ≤ rexp (-a * r) / e ^ n
  have := he.trans h
  --> this : 0 < r
  rw [norm_of_nonneg (by positivity), neg_mul]; /-> ⊢ rexp (-(a * r)) / r ^ n ≤ rexp (-(a * r)) / e ^ n -/ gcongr
theorem TT_lim {a : ℝ} (h : 1 ≤ a) : Tendsto (fun e => TT e - TT (a * e)) (𝓝[>] 0) (𝓝 (log a)) := by
  have c : Continuous fun e : ℝ => ∫ t in (1 : ℝ)..a, exp (-(56 * (t * e))) / max t 1 :=
    intervalIntegral.continuous_parametric_intervalIntegral_of_continuous' (f := fun e t : ℝ => exp (-(56 * (t * e))) / max t 1) (show Continuous fun p : ℝ × ℝ => exp (-(56 * (p.2 * p.1))) / max p.2 1 from Continuous.div₀ (by fun_prop) (by fun_prop) fun _ => by positivity) _ _
  have m (e : ℝ) : ∫ t in (1 : ℝ)..a, exp (-(56 * (t * e))) / max t 1 = ∫ t in (1 : ℝ)..a, exp (-(56 * (t * e))) / t :=
    intervalIntegral.integral_congr fun t k => by rw [Set.uIcc_of_le h] at k; /-> e t : ℝ;  k : t ∈ Set.Icc 1 a  ⊢ rexp (-(56 * (t * e))) / max t 1 = rexp (-(56 * (t * e))) / t -/ simp only [max_eq_left k.1]
  simp only [m] at c
  --> c : Continuous fun e => ∫ (t : ℝ) in 1..a, rexp (-(56 * (t * e))) / t
  refine ((c.tendsto' 0 _ (by simp [integral_inv_of_pos one_pos (one_pos.trans_le h)])).mono_left nhdsWithin_le_nhds).congr' ?_
  --> ⊢ (fun e => ∫ (t : ℝ) in 1..a, rexp (-(56 * (t * e))) / t) =ᶠ[𝓝[>] 0] fun e => TT e - TT (a * e)
  filter_upwards [self_mem_nhdsWithin] with e (he : 0 < e)
  --> e : ℝ;  he : 0 < e  ⊢ ∫ (t : ℝ) in 1..a, rexp (-(56 * (t * e))) / t = TT e - TT (a * e)
  rw [TT, TT, intervalIntegral.integral_Ioi_sub_Ioi (tail_int 1 (by norm_num) he) (by nlinarith)]
  --> ⊢ ∫ (t : ℝ) in 1..a, rexp (-(56 * (t * e))) / t = ∫ (x : ℝ) in e..a * e, rexp (-(56 * x)) / x ^ 1
  have := intervalIntegral.smul_integral_comp_mul_right (a := 1) (b := a) (fun r => exp (-(56 * r)) / r ^ 1) e
  --> this : e • ∫ (x : ℝ) in 1..a, rexp (-(56 * (x * e))) / (x * e) ^ 1 = ∫ (x : ℝ) in 1 * e..a * e, rexp (-(56 * x)) / x ^ 1
  rw [one_mul] at this; rw [← this, ← intervalIntegral.integral_smul]; congr 1; ext t; simp; /-> this : e • ∫ (x : ℝ) in 1..a, rexp (-(56 * (x * e))) / (x * e) ^ 1 = ∫ (x : ℝ) in e..a * e, rexp (-(56 * x)) / x ^ 1;  t : ℝ  ⊢ rexp (-(56 * (t * e))) / t = e * (rexp (-(56 * (t * e))) / (t * e)) -/ field_simp
def FL (f : ℝ → ℝ) (v : ℝ) : Prop := ∃ (P : Polynomial ℝ) (c : ℝ), P.eval 0 = 0 ∧ Tendsto (fun e => f e - P.eval e⁻¹ - c * TT e) (𝓝[>] 0) (𝓝 v)
section
variable {f g : ℝ → ℝ} {v w : ℝ}
theorem FL.of (h : Tendsto f (𝓝[>] 0) (𝓝 v)) : FL f v := ⟨0, 0, by simpa⟩
theorem FL.add (h : FL f v) (k : FL g w) : FL (fun e => f e + g e) (v + w) := by
  obtain ⟨P, c, a, h⟩ := h; obtain ⟨Q, d, b, k⟩ := k
  --> P : Polynomial ℝ;  c : ℝ;  a : Polynomial.eval 0 P = 0
  --> h : Tendsto (fun e => f e - Polynomial.eval e⁻¹ P - c * TT e) (𝓝[>] 0) (𝓝 v);  Q : Polynomial ℝ
  --> d : ℝ;  b : Polynomial.eval 0 Q = 0
  --> k : Tendsto (fun e => g e - Polynomial.eval e⁻¹ Q - d * TT e) (𝓝[>] 0) (𝓝 w)
  exact ⟨P + Q, c + d, by simp [a, b], (h.add k).congr fun e => by simp; /-> e : ℝ  ⊢ f e - Polynomial.eval e⁻¹ P - c * TT e + (g e - Polynomial.eval e⁻¹ Q - d * TT e) = f e + g e - (Polynomial.eval e⁻¹ P + Polynomial.eval e⁻¹ Q) - (c + d) * TT e -/ ring⟩
theorem FL.mul (h : FL f v) (t : ℝ) : FL (fun e => t * f e) (t * v) := by
  obtain ⟨P, c, a, h⟩ := h
  --> P : Polynomial ℝ;  c : ℝ;  a : Polynomial.eval 0 P = 0
  --> h : Tendsto (fun e => f e - Polynomial.eval e⁻¹ P - c * TT e) (𝓝[>] 0) (𝓝 v)
  exact ⟨t • P, t * c, by simp [a], (h.const_mul t).congr fun e => by simp; /-> e : ℝ  ⊢ t * (f e - Polynomial.eval e⁻¹ P - c * TT e) = t * f e - t * Polynomial.eval e⁻¹ P - t * c * TT e -/ ring⟩
theorem FL.eq (h : FL f v) (k : ∀ e > 0, f e = g e) (l : v = w) : FL g w := by
  obtain ⟨P, c, a, h⟩ := h
  --> P : Polynomial ℝ;  c : ℝ;  a : Polynomial.eval 0 P = 0
  --> h : Tendsto (fun e => f e - Polynomial.eval e⁻¹ P - c * TT e) (𝓝[>] 0) (𝓝 v)
  exact ⟨P, c, a, l ▸ h.congr' (by filter_upwards [self_mem_nhdsWithin] with e he; /-> e : ℝ;  he : e ∈ Set.Ioi 0  ⊢ f e - Polynomial.eval e⁻¹ P - c * TT e = g e - Polynomial.eval e⁻¹ P - c * TT e -/ rw [k e he])⟩
theorem FL.uniq (h : FL f v) (k : Tendsto f (𝓝[>] 0) (𝓝 w)) : w = v := by
  obtain ⟨P, c, a, h⟩ := h
  --> P : Polynomial ℝ;  c : ℝ;  a : Polynomial.eval 0 P = 0
  --> h : Tendsto (fun e => f e - Polynomial.eval e⁻¹ P - c * TT e) (𝓝[>] 0) (𝓝 v)
  have pl (P : Polynomial ℝ) (L) (h : Tendsto (fun e : ℝ => P.eval e⁻¹) (𝓝[>] 0) (𝓝 L)) : P.eval 0 = L := by
    obtain ⟨a, b⟩ := P.tendsto_nhds_iff.1 (by simpa [Function.comp_def] using h.comp tendsto_inv_atTop_nhdsGT_zero)
    --> a : P.leadingCoeff = L;  b : P.degree ≤ 0
    rw [← a, Polynomial.eq_C_of_degree_le_zero b]; /-> ⊢ Polynomial.eval 0 (Polynomial.C (P.coeff 0)) = (Polynomial.C (P.coeff 0)).leadingCoeff -/ simp
  have t : Tendsto (fun e => P.eval e⁻¹ + c * TT e) (𝓝[>] 0) (𝓝 (w - v)) := (k.sub h).congr fun e => by ring
  have d : Tendsto (fun e : ℝ => 2 * e) (𝓝[>] 0) (𝓝[>] 0) := by simpa using TendstoNhdsWithinIoi.const_mul (two_pos (α := ℝ)) (tendsto_id (x := 𝓝[>] 0))
  have := pl (P - P.comp (.X * .C 2⁻¹)) _ (((t.sub (t.comp d)).sub ((TT_lim one_le_two).const_mul c)).congr fun e => by simp; /-> e : ℝ  ⊢ Polynomial.eval e⁻¹ P + c * TT e - (Polynomial.eval (e⁻¹ * 2⁻¹) P + c * TT (2 * e)) - c * (TT e - TT (2 * e)) = Polynomial.eval e⁻¹ P - Polynomial.eval (2⁻¹ * e⁻¹) P -/ ring_nf)
  --> this : Polynomial.eval 0 (P - P.comp (Polynomial.X * Polynomial.C 2⁻¹)) = w - v - (w - v) - c * log 2
  obtain rfl : c = 0 := by norm_num [a] at this; /-> this : c = 0 -/ exact this
  linarith [pl P _ (by simpa using t)]
theorem FL_exp (a : ℝ) (n : ℕ) : FL (fun e => exp (a * e) / e ^ n) (a ^ n / n.factorial) := by
  have s (m) (h : m ≤ n) : FL (fun e => (∑ i ∈ range m, (a * e) ^ i / i.factorial) / e ^ n) 0 := by
    induction m with
    --> h : 0 ≤ n  ⊢ FL (fun e => (∑ i ∈ range 0, (a * e) ^ i / ↑i.factorial) / e ^ n) 0
    | zero => exact .of (by simp)
    | succ m ih =>
      --> ih : m ≤ n → FL (fun e => (∑ i ∈ range m, (a * e) ^ i / ↑i.factorial) / e ^ n) 0;  h : m + 1 ≤ n
      --> ⊢ FL (fun e => (∑ i ∈ range (m + 1), (a * e) ^ i / ↑i.factorial) / e ^ n) 0
      have : FL (fun e => e⁻¹ ^ (n - m)) 0 := ⟨.X ^ (n - m), 0, by simp; omega, by simp⟩
      exact ((ih (by omega)).add (this.mul (a ^ m / m.factorial))).eq (fun e he => by rw [sum_range_succ, inv_pow_sub₀ he.ne' (by omega)]; ring) (by simp)
  have o := (Real.exp_sub_sum_range_succ_isLittleO_pow n).comp_tendsto (l' := 𝓝[>] 0) (k := (a * ·)) (((continuous_const_mul a).tendsto' 0 0 (by simp)).mono_left nhdsWithin_le_nhds)
  --> o : ((fun x => rexp x - ∑ i ∈ range (n + 1), x ^ i / ↑i.factorial) ∘ fun x => a * x) =o[𝓝[>] 0] ((fun x => x ^ n) ∘ fun x => a * x)
  simp only [Function.comp_def, mul_pow a _ n] at o
  --> o : (fun x => rexp (a * x) - ∑ i ∈ range (n + 1), (a * x) ^ i / ↑i.factorial) =o[𝓝[>] 0] fun x => a ^ n * x ^ n
  refine ((s n le_rfl).add (.of (o.of_const_mul_right.tendsto_div_nhds_zero.add_const (a ^ n / n.factorial)))).eq (fun e he => ?_) (by simp)
  --> e : ℝ;  he : e > 0
  --> ⊢ (∑ i ∈ range n, (a * e) ^ i / ↑i.factorial) / e ^ n + ((rexp (a * e) - ∑ i ∈ range (n + 1), (a * e) ^ i / ↑i.factorial) / e ^ n + a ^ n / ↑n.factorial) = rexp (a * e) / e ^ n
  rw [sum_range_succ]; generalize Finset.sum (M := ℝ) (range n) _ = S; field_simp; /-> S : ℝ  ⊢ S * ↑n.factorial + (rexp (a * e) * ↑n.factorial - (S * ↑n.factorial + (a * e) ^ n) + e ^ n * a ^ n) = rexp (a * e) * ↑n.factorial -/ ring
theorem FL_FN (x n : ℕ) : FL (fun e => ∫ r in Set.Ioi e, exp (-(56 * (x + 1) * r)) / r ^ (n + 1)) (FN x n) := by
  induction n with
  | zero =>
    --> ⊢ FL (fun e => ∫ (r : ℝ) in Set.Ioi e, rexp (-(56 * (↑x + 1) * r)) / r ^ (0 + 1)) (FN x 0)
    refine ⟨0, 1, by simp, ?_⟩
    --> ⊢ Tendsto (fun e => … e - Polynomial.eval e⁻¹ 0 - 1 * TT e) (𝓝[>] 0) (𝓝 (FN x 0))
    rw [FN, if_pos rfl]
    --> ⊢ Tendsto … (𝓝[>] 0) (𝓝 (-log (↑x + 1)))
    refine (TT_lim (a := x + 1) (by simp)).neg.congr fun e => ?_
    --> e : ℝ  ⊢ -(TT e - TT ((↑x + 1) * e)) = …
    have := integral_comp_mul_left_Ioi (fun r => (x + 1) * (exp (-(56 * r)) / r ^ 1)) e (b := x + 1) (by positivity)
    --> this : ∫ (x_1 : ℝ) in Set.Ioi e, (↑x + 1) * (rexp (-(56 * ((↑x + 1) * x_1))) / ((↑x + 1) * x_1) ^ 1) = (↑x + 1)⁻¹ • ∫ (x_1 : ℝ) in Set.Ioi ((↑x + 1) * e), (↑x + 1) * (rexp (-(56 * x_1)) / x_1 ^ 1)
    conv_rhs at this => rw [integral_const_mul, smul_eq_mul, inv_mul_cancel_left₀ (by positivity), ← TT]
    --> this : … = TT ((↑x + 1) * e)
    rw [← this]; simp; congr 1; ext r; /-> r : ℝ  ⊢ (↑x + 1) * (rexp (-(56 * ((↑x + 1) * r))) / ((↑x + 1) * r)) = rexp (-(56 * (↑x + 1) * r)) / r -/ field_simp
  | succ n ih =>
    --> ih : FL (fun e => ∫ (r : ℝ) in Set.Ioi e, rexp (-(56 * (↑x + 1) * r)) / r ^ (n + 1)) (FN x n)
    --> ⊢ FL (fun e => ∫ (r : ℝ) in Set.Ioi e, rexp (-(56 * (↑x + 1) * r)) / r ^ (n + 1 + 1)) (FN x (n + 1))
    rw [FN, if_neg (by omega)]
    --> ⊢ FL … (((-(56 * (↑x + 1))) ^ (n + 1) / ↑(n + 1).factorial - 56 * (↑x + 1) * FN x (n + 1 - 1)) / ↑(n + 1))
    have ha : 0 < 56 * ((x : ℝ) + 1) := by positivity
    generalize 56 * ((x : ℝ) + 1) = a at *
    --> a : ℝ;  ih : FL (fun e => ∫ (r : ℝ) in Set.Ioi e, rexp (-(a * r)) / r ^ (n + 1)) (FN x n);  ha : 0 < a
    --> ⊢ FL (fun e => ∫ (r : ℝ) in Set.Ioi e, rexp (-(a * r)) / r ^ (n + 1 + 1)) (((-a) ^ (n + 1) / ↑(n + 1).factorial - a * FN x (n + 1 - 1)) / ↑(n + 1))
    refine (((FL_exp (-a) (n + 1)).add (ih.mul (-a))).mul (n + 1)⁻¹).eq (fun e he => ?_) (by push_cast; /-> ⊢ (↑n + 1)⁻¹ * ((-a) ^ (n + 1) / ↑(n + 1).factorial + -a * FN x n) = ((-a) ^ (n + 1) / ↑(n + 1).factorial - a * FN x n) / (↑n + 1) -/ ring)
    --> e : ℝ;  he : e > 0
    --> ⊢ (↑n + 1)⁻¹ * (rexp (-a * e) / e ^ (n + 1) + -a * ∫ (r : ℝ) in Set.Ioi e, rexp (-(a * r)) / r ^ (n + 1)) = …
    have i := (tail_int (n + 1) ha he).const_mul (-a); have j := (tail_int (n + 1 + 1) ha he).const_mul (n + 1)
    --> i : Integrable (fun x => -a * (rexp (-(a * x)) / x ^ (n + 1))) (volume.restrict (Set.Ioi e))
    --> j : Integrable (fun x => (↑n + 1) * (rexp (-(a * x)) / x ^ (n + 1 + 1))) (volume.restrict (Set.Ioi e))
    have := integral_Ioi_of_hasDerivAt_of_tendsto' (f := fun r => exp (-(a * r)) / r ^ (n + 1)) (m := 0) (fun r (h : e ≤ r) => by
      --> r : ℝ;  h : e ≤ r
      --> ⊢ HasDerivAt (fun r => rexp (-(a * r)) / r ^ (n + 1)) (((fun x => -a * (rexp (-(a * x)) / x ^ (n + 1))) - fun x => (↑n + 1) * (rexp (-(a * x)) / x ^ (n + 1 + 1))) r) r
      have := he.trans_le h
      --> this : 0 < r
      exact ((((hasDerivAt_id' r).const_mul a).fun_neg.exp).fun_div (hasDerivAt_pow (n + 1) r) (by positivity)).congr_deriv (by simp; field_simp; ring)) (i.sub j)
      ((tendsto_exp_neg_atTop_nhds_zero.comp (tendsto_id.const_mul_atTop ha)).div_atTop (tendsto_pow_atTop (by omega)))
    --> this : ∫ (x : ℝ) in Set.Ioi e, ((fun x => -a * (rexp (-(a * x)) / x ^ (n + 1))) - fun x => (↑n + 1) * (rexp (-(a * x)) / x ^ (n + 1 + 1))) x = 0 - rexp (-(a * e)) / e ^ (n + 1)
    rw [integral_sub' i j, integral_const_mul, integral_const_mul] at this
    --> this : (-a * ∫ (a_1 : ℝ) in Set.Ioi e, rexp (-(a * a_1)) / a_1 ^ (n + 1)) - (↑n + 1) * ∫ (a_1 : ℝ) in Set.Ioi e, rexp (-(a * a_1)) / a_1 ^ (n + 1 + 1) = 0 - rexp (-(a * e)) / e ^ (n + 1)
    rw [inv_mul_eq_iff_eq_mul₀ (by positivity), neg_mul a e]; /-> ⊢ rexp (-(a * e)) / e ^ (n + 1) + … = (↑n + 1) * … -/ linarith
theorem tail_lim {α} [MeasurableSpace α] {μ : Measure α} {p f : α → ℝ} (m : Measurable p) (h : IntegrableOn f {x | 0 < p x} μ) :
    Tendsto (fun e => ∫ x in {x | e < p x}, f x ∂μ) (𝓝[>] 0) (𝓝 (∫ x in {x | 0 < p x}, f x ∂μ)) := by
  have M (e) : MeasurableSet {x | e < p x} := m measurableSet_Ioi
  have c : AECover (μ.restrict {x | 0 < p x}) (𝓝[>] (0 : ℝ)) fun e => {x | e < p x} :=
    ⟨ae_restrict_of_forall_mem (M 0) fun x h => (eventually_lt_nhds h).filter_mono nhdsWithin_le_nhds, M⟩
  refine (c.integral_tendsto_of_countably_generated h).congr' ?_
  --> ⊢ (fun i => ∫ (x : α) in {x | i < p x}, f x ∂μ.restrict {x | 0 < p x}) =ᶠ[𝓝[>] 0] fun e => ∫ (x : α) in {x | e < p x}, f x ∂μ
  filter_upwards [self_mem_nhdsWithin] with e (he : 0 < e)
  --> e : ℝ;  he : 0 < e
  --> ⊢ ∫ (x : α) in {x | e < p x}, f x ∂μ.restrict {x | 0 < p x} = ∫ (x : α) in {x | e < p x}, f x ∂μ
  rw [Measure.restrict_restrict_of_subset (show {x | e < p x} ⊆ {x | 0 < p x} from fun x k => lt_trans (b := e) he k)]
theorem FL_FP (x m : ℕ) : (∀ e > 0, IntegrableOn (fun r : ℝ => r ^ m / r ^ 22 * exp (-(56 * (x + 1) * r))) (Set.Ioi e)) ∧
    FL (fun e => ∫ r in Set.Ioi e, r ^ m / r ^ 22 * exp (-(56 * (x + 1) * r))) (FP x m) := by
  have ha : 0 < 56 * ((x : ℝ) + 1) := by positivity
  suffices ∃ g : ℝ → ℝ, (∀ r > 0, g r = r ^ m / r ^ 22 * exp (-(56 * (x + 1) * r))) ∧ (∀ e > 0, IntegrableOn g (Set.Ioi e)) ∧ FL (fun e => ∫ r in Set.Ioi e, g r) (FP x m) by
    --> this : ∃ g, (∀ r > 0, g r = r ^ m / r ^ 22 * rexp (-(56 * (↑x + 1) * r))) ∧ (∀ e > 0, IntegrableOn g (Set.Ioi e) volume) ∧ FL (fun e => ∫ (r : ℝ) in Set.Ioi e, g r) (FP x m)
    obtain ⟨g, a, b, c⟩ := this
    --> g : ℝ → ℝ;  a : ∀ r > 0, g r = r ^ m / r ^ 22 * rexp (-(56 * (↑x + 1) * r))
    --> b : ∀ e > 0, IntegrableOn g (Set.Ioi e) volume
    --> c : FL (fun e => ∫ (r : ℝ) in Set.Ioi e, g r) (FP x m)
    exact ⟨fun e h => (b e h).congr_fun (fun r k => a r (lt_trans h k)) measurableSet_Ioi, c.eq (fun e h => setIntegral_congr_fun measurableSet_Ioi fun r k => a r (lt_trans h k)) rfl⟩
  rw [FP]; split_ifs with h
  --> h : m < 22  ⊢ ∃ g, … ∧ … ∧ FL … (FN x (21 - m))
  · refine ⟨_, fun r hr => ?_, fun e => tail_int (21 - m + 1) ha, FL_FN _ _⟩
    --> r : ℝ;  hr : r > 0
    --> ⊢ rexp (-(56 * (↑x + 1) * r)) / r ^ (21 - m + 1) = r ^ m / r ^ 22 * rexp (-(56 * (↑x + 1) * r))
    rw [show 21 - m + 1 = 22 - m by omega, pow_sub₀ _ hr.ne' h.le]; /-> ⊢ rexp (-(56 * (↑x + 1) * r)) / (r ^ 22 * (r ^ m)⁻¹) = r ^ m / r ^ 22 * rexp (-(56 * (↑x + 1) * r)) -/ field_simp
  --> h : ¬m < 22  ⊢ ∃ g, … ∧ … ∧ FL … (↑(m - 22).factorial / (56 * (↑x + 1)) ^ (m - 22 + 1))
  · have i := mom_hi' (m - 22) ha
    --> i : HI (volume.restrict (Set.Ioi 0)) (fun r => r ^ (m - 22) * rexp (-(56 * (↑x + 1) * r))) (↑(m - 22).factorial / (56 * (↑x + 1)) ^ (m - 22 + 1))
    refine ⟨_, fun r hr => ?_, fun e he => IntegrableOn.mono_set i.1 (Set.Ioi_subset_Ioi he.le), .of ?_⟩
    --> r : ℝ;  hr : r > 0
    --> ⊢ r ^ (m - 22) * rexp (-(56 * (↑x + 1) * r)) = r ^ m / r ^ 22 * rexp (-(56 * (↑x + 1) * r))
    · rw [pow_sub₀ _ hr.ne' (by omega)]; /-> ⊢ r ^ m * (r ^ 22)⁻¹ * rexp (-(56 * (↑x + 1) * r)) = r ^ m / r ^ 22 * rexp (-(56 * (↑x + 1) * r)) -/ rfl
    --> ⊢ Tendsto (fun e => ∫ (r : ℝ) in Set.Ioi e, r ^ (m - 22) * rexp (-(56 * (↑x + 1) * r))) (𝓝[>] 0) (𝓝 …)
    · rw [← i.2]; /-> ⊢ Tendsto … (𝓝[>] 0) (𝓝 (∫ (x_1 : ℝ) in Set.Ioi 0, (fun r => r ^ (m - 22) * rexp (-(56 * (↑x + 1) * r))) x_1)) -/ exact tail_lim (p := id) measurable_id i.1
end
end GA
end
end

-- Module Two
section
/- The lemmas on two-electron integrals, as explicit proof terms (one node per line). `addDecl` sends each to the kernel. -/
section
open Lean in
run_meta do
  let txt := "… (771734 characters of data)"
  let nm (s : String) : Name := (s.splitOn "|").foldl (fun n c => match c.toNat? with | some k => .num n k | none => .str n c) .anonymous
  let lvs (l : List String) : List Lean.Level := l.foldr (fun c st => match c, st with
    | "z", st => .zero :: st | "s", a :: st => .succ a :: st | "m", a :: b :: st => .max a b :: st
    | "i", a :: b :: st => .imax a b :: st | "p", st => st | c, st => .param (nm c) :: st) []
  let mut A : Array Expr := #[]
  for l in txt.splitOn "\n" do
    let w := l.splitOn " "
    let n (i : Nat) : Nat := ((w.getD i "").toNat?).getD 0
    let a := A.getD (n 1) default
    let b := A.getD (n 2) default
    let c := A.getD (n 3) default
    let bi : BinderInfo := match n 3 with | 0 => .default | 1 => .implicit | 2 => .strictImplicit | _ => .instImplicit
    let k := w.head!
    if k == "T" then addDecl (.thmDecl {name := nm w[3]!, levelParams := (w.drop 4).map nm, type := a, value := b})
    if k == "D" then
      addDecl (.defnDecl {name := nm w[3]!, levelParams := (w.drop 4).map nm, type := a, value := b, hints := .regular (getMaxHeight (← getEnv) b + 1), safety := .safe})
      modifyEnv (addNoncomputable · (nm w[3]!))
      enableRealizationsForConst (nm w[3]!)
    A := A.push (match k with
      | "b" => .bvar (n 1) | "s" => .sort (lvs w.tail).head! | "c" => .const (nm w[1]!) (lvs (w.drop 2)) | "a" => .app a b
      | "l" => .lam (nm w[4]!) a b bi | "f" => .forallE (nm w[4]!) a b bi | "e" => .letE `x a b c false
      | "n" => .lit (.natVal (n 1)) | "p" => .proj (nm w[3]!) (n 2) a | _ => a)
end
end

-- Module Lap
section
noncomputable section
namespace GA
open QM Finset Real MeasureTheory Filter Topology Numerics
set_option maxHeartbeats 200000
section
variable {E : Type*} [NormedAddCommGroup E] [NormedSpace ℝ E] {f g : E → ℝ} {x v : E}
theorem cd_ev (h : ContDiffAt ℝ 2 f x) : ∀ᶠ y in 𝓝 x, DifferentiableAt ℝ f y :=
  (h.eventually (by simp)).mono fun _ k => k.differentiableAt (by simp)
theorem cd_d (h : ContDiffAt ℝ 2 f x) : DifferentiableAt ℝ f x := h.differentiableAt (by simp)
theorem cd_pd (h : ContDiffAt ℝ 2 f x) : DifferentiableAt ℝ (pd v f) x :=
  ((h.fderiv_right (m := 1) (by norm_num)).differentiableAt (by simp)).clm_apply (differentiableAt_const v)
theorem pd_ev (h : f =ᶠ[𝓝 x] g) : pd v f x = pd v g x := by unfold pd; rw [h.fderiv_eq]
theorem pd_ad (h : DifferentiableAt ℝ f x) (k : DifferentiableAt ℝ g x) : pd v (fun y => f y + g y) x = pd v f x + pd v g x := by
  unfold pd; rw [fderiv_fun_add h k]; rfl
theorem pd2_mul (h : ContDiffAt ℝ 2 f x) (k : ContDiffAt ℝ 2 g x) :
    pd v (pd v fun y => f y * g y) x = pd v (pd v f) x * g x + 2 * (pd v f x * pd v g x) + f x * pd v (pd v g) x := by
  rw [pd_ev (g := fun y => pd v f y * g y + f y * pd v g y) (by filter_upwards [cd_ev h, cd_ev k] with y a b using pd_mul a b),
    pd_ad ((cd_pd h).fun_mul (cd_d k)) ((cd_d h).fun_mul (cd_pd k)), pd_mul (cd_pd h) (cd_d k), pd_mul (cd_d h) (cd_pd k)]
  --> ⊢ pd v (pd v f) x * g x + pd v f x * pd v g x + (pd v f x * pd v g x + f x * pd v (pd v g) x) = …
  ring
theorem pd2_add (h : ContDiffAt ℝ 2 f x) (k : ContDiffAt ℝ 2 g x) :
    pd v (pd v fun y => f y + g y) x = pd v (pd v f) x + pd v (pd v g) x := by
  rw [pd_ev (g := fun y => pd v f y + pd v g y) (by filter_upwards [cd_ev h, cd_ev k] with y a b using pd_ad a b), pd_ad (cd_pd h) (cd_pd k)]
theorem d_line {t : ℝ} (h : DifferentiableAt ℝ f (x + t • v)) : deriv (fun t : ℝ => f (x + t • v)) t = pd v f (x + t • v) := by
  have a : HasDerivAt (fun t : ℝ => x + t • v) v t := by simpa using ((hasDerivAt_id t).smul_const v).const_add x
  exact (h.hasFDerivAt.comp_hasDerivAt t a).deriv
theorem pd2_line (h : ContDiffAt ℝ 2 f x) : pd v (pd v f) x = deriv (deriv fun t : ℝ => f (x + t • v)) 0 := by
  have t : Tendsto (fun t : ℝ => x + t • v) (𝓝 0) (𝓝 x) := Continuous.tendsto' (by fun_prop) _ _ (by simp)
  have e : (deriv fun t : ℝ => f (x + t • v)) =ᶠ[𝓝 0] fun t => pd v f (x + t • v) := (t.eventually (cd_ev h)).mono fun _ k => d_line k
  rw [e.deriv_eq, d_line (by simpa using cd_pd h)]; /-> ⊢ pd v (pd v f) x = pd v (pd v f) (x + 0 • v) -/ simp
end
structure LP (f : Space → ℝ) (x : Space) (g : Fin 3 → ℝ) (L : ℝ) : Prop where
  c : ContDiffAt ℝ 2 f x
  g : ∀ k, pd (unit k) f x = g k
  l : lap f x = L
def LQ (f : Space → ℝ) (x : Space) (L : ℝ) : Prop := ContDiffAt ℝ 2 f x ∧ lap f x = L
section
variable {f f' : Space → ℝ} {x : Space} {g g' : Fin 3 → ℝ} {L L' : ℝ}
theorem LP.mul (h : LP f x g L) (k : LP f' x g' L') : LP (fun y => f y * f' y) x (fun i => g i * f' x + f x * g' i) (L * f' x + 2 * ∑ i, g i * g' i + f x * L') :=
  ⟨h.c.mul k.c, fun i => by rw [pd_mul (cd_d h.c) (cd_d k.c), h.g, k.g], by
    --> ⊢ lap (fun y => f y * f' y) x = L * f' x + 2 * ∑ i, g i * g' i + f x * L'
    rw [← h.l, ← k.l]; /-> ⊢ lap (fun y => f y * f' y) x = lap f x * f' x + 2 * ∑ i, g i * g' i + f x * lap f' x -/ simp only [lap, pd2_mul h.c k.c, h.g, k.g, sum_add_distrib, mul_sum, sum_mul]⟩
theorem LP.q (h : LP f x g L) : LQ f x L := ⟨h.c, h.l⟩
theorem LP.const (c : ℝ) (x) : LP (fun _ => c) x (fun _ => 0) 0 := by
  have this (v : Space) (c : ℝ) : pd v (fun _ => c) = fun _ => 0 := by ext; /-> ⊢ pd v (fun x => c) x✝ = 0 -/ simp [pd]
  --> this : ∀ (v : Space) (c : ℝ), (pd v fun x => c) = fun x => 0
  exact ⟨contDiffAt_const, by simp [this], by simp [lap, this]⟩
theorem LQ.eq (h : LQ f x L) (e : ∀ y, f y = f' y) (k : L = L') : LQ f' x L' := by rwa [← funext e, ← k]
theorem LQ.mul (h : LQ f x L) (c : ℝ) : LQ (fun y => c * f y) x (c * L) :=
  ((LP.const c x).mul ⟨h.1, fun _ => rfl, h.2⟩).q.eq (fun _ => rfl) (by simp)
theorem LQ.sum {ι} (s : Finset ι) {f : ι → Space → ℝ} {L : ι → ℝ} (h : ∀ i ∈ s, LQ (f i) x (L i)) : LQ (fun y => ∑ i ∈ s, f i y) x (∑ i ∈ s, L i) := by
  induction s using Finset.cons_induction with
  --> h : ∀ i ∈ ∅, LQ (f i) x (L i)  ⊢ LQ (fun y => ∑ i ∈ ∅, f i y) x (∑ i ∈ ∅, L i)
  | empty => simpa using (LP.const 0 x).q
  | cons a s _ ih =>
    --> a : ι;  h✝ : a ∉ s;  ih : (∀ i ∈ s, LQ (f i) x (L i)) → LQ (fun y => ∑ i ∈ s, f i y) x (∑ i ∈ s, L i)
    --> h : ∀ i ∈ cons a s h✝, LQ (f i) x (L i)
    --> ⊢ LQ (fun y => ∑ i ∈ cons a s h✝, f i y) x (∑ i ∈ cons a s h✝, L i)
    have p := h a (by simp); have q := ih fun i k => h i (by simp [k])
    --> p : LQ (f a) x (L a);  q : LQ (fun y => ∑ i ∈ s, f i y) x (∑ i ∈ s, L i)
    simp only [sum_cons]
    --> ⊢ LQ (fun y => f a y + ∑ i ∈ s, f i y) x (L a + ∑ i ∈ s, L i)
    exact ⟨p.1.add q.1, by rw [← p.2, ← q.2]; /-> ⊢ lap (fun y => f a y + ∑ i ∈ s, f i y) x = lap (f a) x + lap (fun y => ∑ i ∈ s, f i y) x -/ simp only [lap, pd2_add p.1 q.1, sum_add_distrib]⟩
theorem ev_unit (P : Po) (k) : pd (unit k) (ev P) = ev (MvPolynomial.pderiv k P) := by
  ext x; rw [ev_pd]; /-> x : Space  ⊢ ∑ i, (unit k).ofLp i * ev ((MvPolynomial.pderiv i) P) x = ev ((MvPolynomial.pderiv k) P) x -/ simp [unit]
theorem LP.harm {P l} (h : Harm P l) (x) : LP (ev P) x (fun k => ev (MvPolynomial.pderiv k P) x) 0 :=
  ⟨(ev_cd P).contDiffAt, fun k => by rw [ev_unit], by simp only [lap, ev_unit]; /-> ⊢ ∑ x_1, ev ((MvPolynomial.pderiv x_1) ((MvPolynomial.pderiv x_1) P)) x = 0 -/ simp only [ev, ← map_sum, h.2, map_zero]⟩
theorem rad_d (j : ℕ) (a : ℝ) {r : ℝ} (h : r ≠ 0) : HasDerivAt (fun r => r ^ j * exp (-(a * r))) (r ^ j * exp (-(a * r)) * (j / r - a)) r := by
  refine ((hasDerivAt_pow j r).fun_mul (((hasDerivAt_id' r).const_mul a).fun_neg.exp)).congr_deriv ?_
  --> ⊢ ↑j * r ^ (j - 1) * rexp (-(a * r)) + r ^ j * (rexp (-(a * r)) * -(a * 1)) = r ^ j * rexp (-(a * r)) * (↑j / r - a)
  cases j with
  --> ⊢ ↑0 * r ^ (0 - 1) * rexp (-(a * r)) + r ^ 0 * (rexp (-(a * r)) * -(a * 1)) = r ^ 0 * rexp (-(a * r)) * (↑0 / r - a)
  | zero => simp
  --> ⊢ ↑(j + 1) * r ^ (j + 1 - 1) * rexp (-(a * r)) + r ^ (j + 1) * (rexp (-(a * r)) * -(a * 1)) = r ^ (j + 1) * rexp (-(a * r)) * (↑(j + 1) / r - a)
  | succ j => simp only [Nat.add_sub_cancel, pow_succ]; field_simp; /-> ⊢ ↑(j + 1) + -(a * r) = ↑(j + 1) - a * r -/ ring
theorem LP.rad (j : ℕ) (a : ℝ) {c : Space} (h : x ≠ c) : LP (fun y => ‖y - c‖ ^ j * exp (-(a * ‖y - c‖))) x
    (fun k => ‖x - c‖ ^ j * exp (-(a * ‖x - c‖)) * (j / ‖x - c‖ - a) / ‖x - c‖ * (x k - c k))
    (‖x - c‖ ^ j * exp (-(a * ‖x - c‖)) * (j * (j + 1) / ‖x - c‖ ^ 2 - 2 * a * (j + 1) / ‖x - c‖ + a ^ 2)) := by
  have n : ‖x - c‖ ≠ 0 := by simpa [sub_eq_zero] using h
  have cn : ContDiffAt ℝ 2 (fun y : Space => ‖y - c‖) x := ContDiffAt.norm ℝ (by fun_prop) (sub_ne_zero.2 h)
  refine ⟨(cn.pow j).mul (contDiffAt_const.mul cn).neg.exp, fun k => ?_, ?_⟩
  --> k : Fin 3  ⊢ pd (unit k) … x = …
  · rw [pd_comp (f := fun y : Space => ‖y - c‖) (rad_d j a n) (cd_d cn), pd_norm k h]
    --> ⊢ … * ((x.ofLp k - c.ofLp k) / ‖x - c‖) = ‖x - c‖ ^ j * rexp (-(a * ‖x - c‖)) * (↑j / ‖x - c‖ - a) / ‖x - c‖ * (x.ofLp k - c.ofLp k)
    ring
  --> ⊢ lap … x = ‖x - c‖ ^ j * rexp (-(a * ‖x - c‖)) * …
  · have e : deriv (fun r => r ^ j * exp (-(a * r))) =ᶠ[𝓝 ‖x - c‖] fun r => r ^ j * exp (-(a * r)) * (j / r - a) :=
      (eventually_ne_nhds n).mono fun _ k => (rad_d j a k).deriv
    rw [lap_of_distance (F := fun r => r ^ j * exp (-(a * r))) h (by fun_prop), e.deriv_eq, (rad_d j a n).deriv,
      ((rad_d j a n).fun_mul (((hasDerivAt_const _ (j : ℝ)).fun_div (hasDerivAt_id' _) n).sub_const a)).deriv]
    --> ⊢ ‖x - c‖ ^ j * rexp (-(a * ‖x - c‖)) * (↑j / ‖x - c‖ - a) * (↑j / ‖x - c‖ - a) + ‖x - c‖ ^ j * rexp (-(a * ‖x - c‖)) * ((0 * ‖x - c‖ - ↑j * 1) / ‖x - c‖ ^ 2) + 2 / ‖x - c‖ * (‖x - c‖ ^ j * rexp (-(a * ‖x - c‖)) * (↑j / ‖x - c‖ - a)) = …
    field_simp; /-> ⊢ (↑j - a * ‖x - c‖) ^ 2 + (‖x - c‖ * 0 - ↑j) + (↑j - a * ‖x - c‖) * 2 = (↑j + 1) * (↑j - a * ‖x - c‖ * 2) + a ^ 2 * ‖x - c‖ ^ 2 -/ ring
theorem nsq3 (x : Space) : ‖x‖ ^ 2 = x 0 ^ 2 + x 1 ^ 2 + x 2 ^ 2 := by simp [EuclideanSpace.norm_sq_eq, Fin.sum_univ_three]
theorem LQ.hyl {P l} (h : Harm P l) (i k : ℕ) {y : Space} (hx : x ≠ 0) (hy : x ≠ y) :
    LQ (fun x => ev P x * (‖x‖ ^ i * Ee ‖x‖ * ‖x - y‖ ^ k)) x (‖x‖ ^ i * Ee ‖x‖ * ‖x - y‖ ^ k *
      (ev P x * (i * (i + 1 + 2 * l) / ‖x‖ ^ 2 - 56 * (i + 1 + l) / ‖x‖ + 784 + k * (k + 1 + 2 * l) / ‖x - y‖ ^ 2 +
        (i / ‖x‖ - 28) / ‖x‖ * (k / ‖x - y‖ ^ 2) * (‖x‖ ^ 2 + ‖x - y‖ ^ 2 - ‖y‖ ^ 2)) - 2 * k / ‖x - y‖ ^ 2 * pd y (ev P) x)) := by
  refine (((LP.harm h x).mul ((LP.rad i 28 hx).mul (LP.rad k 0 hy))).q.mul (√(4 * π))⁻¹).eq (fun _ => by
    --> ⊢ (√(4 * π))⁻¹ * (ev P x✝ * (‖x✝ - 0‖ ^ i * rexp (-(28 * ‖x✝ - 0‖)) * (‖x✝ - y‖ ^ k * rexp (-(0 * ‖x✝ - y‖))))) = ev P x✝ * (‖x✝‖ ^ i * Ee ‖x✝‖ * ‖x✝ - y‖ ^ k)
    simp only [sub_zero, zero_mul, neg_zero, exp_zero, Ee]; ring_nf) ?_
  have e := ev_euler h.1 x
  --> e : ∑ i, x.ofLp i * ev ((MvPolynomial.pderiv i) P) x = ↑l * ev P x  ⊢ (long)
  rw [show ‖x‖ ^ 2 + ‖x - y‖ ^ 2 - ‖y‖ ^ 2 = 2 * ∑ i, x i * (x i - y i) by simp only [nsq3, Fin.sum_univ_three, PiLp.sub_apply]; /-> ⊢ x.ofLp 0 ^ 2 + x.ofLp 1 ^ 2 + x.ofLp 2 ^ 2 + ((x.ofLp 0 - y.ofLp 0) ^ 2 + (x.ofLp 1 - y.ofLp 1) ^ 2 + (x.ofLp 2 - y.ofLp 2) ^ 2) - (y.ofLp 0 ^ 2 + y.ofLp 1 ^ 2 + y.ofLp 2 ^ 2) = 2 * (x.ofLp 0 * (x.ofLp 0 - y.ofLp 0) + x.ofLp 1 * (x.ofLp 1 - y.ofLp 1) + x.ofLp 2 * (x.ofLp 2 - y.ofLp 2)) -/ ring,
    show Ee ‖x‖ = (√(4 * π))⁻¹ * exp (-(28 * ‖x‖)) by unfold Ee; /-> ⊢ rexp (-(28 * ‖x‖)) / √(4 * π) = (√(4 * π))⁻¹ * rexp (-(28 * ‖x‖)) -/ ring_nf]
  simp only [sub_zero, zero_mul, neg_zero, exp_zero, ev_pd, Fin.sum_univ_three, PiLp.zero_apply] at e ⊢
  --> e : x.ofLp 0 * ev ((MvPolynomial.pderiv 0) P) x + x.ofLp 1 * ev ((MvPolynomial.pderiv 1) P) x + x.ofLp 2 * ev ((MvPolynomial.pderiv 2) P) x = ↑l * ev P x
  --> ⊢ (long)
  linear_combination (√(4 * π))⁻¹ * ‖x‖ ^ i * exp (-(28 * ‖x‖)) * ‖x - y‖ ^ k * 2 * ((i / ‖x‖ - 28) / ‖x‖ + k / ‖x - y‖ ^ 2) * e
end
theorem lapOf0 {F : Space → Space → ℝ} {x : Config 2} (h : ContDiffAt ℝ 2 (fun x : Config 2 => F (x 0) (x 1)) x) {L} (k : LQ (fun y => F y (x 1)) (x 0) L) :
    lapOf 0 (fun x : Config 2 => F (x 0) (x 1)) x = L := by
  rw [← k.2]; simp only [lapOf, lap, pd2_line h, pd2_line k.1]; /-> ⊢ ∑ x_1, deriv (deriv fun t => F ((x + t • unitOf 0 x_1) 0) ((x + t • unitOf 0 x_1) 1)) 0 = ∑ x_1, deriv (deriv fun t => F (x 0 + t • unit x_1) (x 1)) 0 -/ simp [unitOf, unit]
theorem lapOf1 {F : Space → Space → ℝ} {x : Config 2} (h : ContDiffAt ℝ 2 (fun x : Config 2 => F (x 0) (x 1)) x) {L} (k : LQ (fun y => F (x 0) y) (x 1) L) :
    lapOf 1 (fun x : Config 2 => F (x 0) (x 1)) x = L := by
  rw [← k.2]; simp only [lapOf, lap, pd2_line h, pd2_line k.1]; /-> ⊢ ∑ x_1, deriv (deriv fun t => F ((x + t • unitOf 1 x_1) 0) ((x + t • unitOf 1 x_1) 1)) 0 = ∑ x_1, deriv (deriv fun t => F (x 0) (x 1 + t • unit x_1)) 0 -/ simp [unitOf, unit]
end GA
end
end

-- Module Dens
section
noncomputable section
namespace GA
open QM Finset Filter Topology
variable {N : ℕ}

def sys (m : Fin N → ℝ) (W : Config N → ℝ) : Particles N := ⟨m, W, fun _ => True⟩
def nr (W f : Config N → ℝ) : ℝ := √(form (sys 1 W) f f)
structure WOK (W : Config N → ℝ) : Prop where
  w : Weight W
  one : ∀ x, 1 ≤ W x
structure Below (S : Particles N) (W : Config N → ℝ) : Prop where
  w : Weight S.potential
  m : ∀ i, S.mass i = 0 ∨ S.mass i = 1
  le : ∀ x, |S.potential x| ≤ W x
variable {W f g : Config N → ℝ} {S : Particles N}

lemma form_lin (hV : Weight S.potential) (hf : Trial f) (hg : Trial g) {h} (hh : Trial h) (a b : ℝ) :
    form S (fun x => a * f x + b * g x) h = a * form S f h + b * form S g h := by
  rw [form_add hV (by fun_prop) (by fun_prop) hh, form_const_mul, form_const_mul]
lemma form_sub' (hV : Weight S.potential) (hf : Trial f) (hg : Trial g) {h} (hh : Trial h) :
    form S (fun x => f x - g x) h = form S f h - form S g h := by
  simpa [sub_eq_add_neg] using form_lin hV hf hg hh 1 (-1)
lemma form_quad (hV : Weight S.potential) (hf : Trial f) (hg : Trial g) (a b : ℝ) :
    form S (fun x => a * f x + b * g x) (fun x => a * f x + b * g x) =
      a^2 * form S f f + 2*a*b * form S f g + b^2 * form S g g := by
  rw [form_lin hV hf hg (by fun_prop), form_comm (φ := f), form_comm (φ := g), form_lin hV hf hg hf,
    form_lin hV hf hg hg, form_comm (φ := g) (ψ := f)]; /-> ⊢ a * (a * form S f f + b * form S f g) + b * (a * form S f g + b * form S g g) = … -/ ring
lemma WOK.nn (h : WOK W) (f) : 0 ≤ form (sys 1 W) f f :=
  integral_nonneg fun x => add_nonneg (sum_nonneg fun _ _ => sum_nonneg fun _ _ =>
    div_nonneg (mul_self_nonneg _) (by simp [sys])) (mul_nonneg (zero_le_one.trans (h.one x)) (mul_self_nonneg _))
lemma WOK.sq (h : WOK W) (f) : nr W f ^ 2 = form (sys 1 W) f f := Real.sq_sqrt (h.nn f)
lemma nr_nn (W f : Config N → ℝ) : 0 ≤ nr W f := Real.sqrt_nonneg _
lemma WOK.self (h : WOK W) : Below (sys 1 W) W :=
  ⟨h.w, fun _ => .inr rfl, fun x => (abs_of_nonneg (zero_le_one.trans (h.one x))).le⟩
lemma WOK.ov (h : WOK W) : Below (sys 0 fun _ => 1) W :=
  ⟨by simp only [sys]; fun_prop, fun _ => .inl rfl, fun x => by simpa [sys] using h.one x⟩
lemma form_ov (f g : Config N → ℝ) : form (sys 0 fun _ => 1) f g = ∫ x, f x * g x := by simp [form, sys]
lemma Below.diag (h : Below S W) (hW : WOK W) (hf : Trial f) : |form S f f| ≤ form (sys 1 W) f f := by
  have := hW.w
  --> this : Weight W
  refine norm_integral_le_of_norm_le (G := ℝ) (by simp only [sys]; fun_prop) (.of_forall fun x => ?_)
  --> x : Config N
  --> ⊢ ‖∑ i, ∑ k, pd (unitOf i k) f x * pd (unitOf i k) f x / (2 * S.mass i) + S.potential x * (f x * f x)‖ ≤ ∑ i, ∑ k, pd (unitOf i k) f x * pd (unitOf i k) f x / (2 * (sys 1 W).mass i) + (sys 1 W).potential x * (f x * f x)
  refine (abs_add_le _ _).trans (add_le_add ((abs_sum_le_sum_abs _ _).trans (sum_le_sum fun i _ =>
    (abs_sum_le_sum_abs _ _).trans (sum_le_sum fun k _ => ?_))) ?_)
  --> i : Fin N;  x✝¹ : i ∈ univ;  k : Fin 3;  x✝ : k ∈ univ
  --> ⊢ |pd (unitOf i k) f x * pd (unitOf i k) f x / (2 * S.mass i)| ≤ pd (unitOf i k) f x * pd (unitOf i k) f x / (2 * (sys 1 W).mass i)
  · rcases h.m i with e | e <;> simp [e, sys, abs_div]
    --> e : S.mass i = 0  ⊢ 0 ≤ pd (unitOf i k) f x * pd (unitOf i k) f x / 2
    exact div_nonneg (mul_self_nonneg _) (by simp)
  --> ⊢ |S.potential x * (f x * f x)| ≤ (sys 1 W).potential x * (f x * f x)
  · rw [abs_mul, abs_mul_self]; /-> ⊢ |S.potential x| * (f x * f x) ≤ (sys 1 W).potential x * (f x * f x) -/ exact mul_le_mul_of_nonneg_right (h.le x) (mul_self_nonneg _)
lemma Below.cs (h : Below S W) (hW : WOK W) (hf : Trial f) (hg : Trial g) : |form S f g| ≤ nr W f * nr W g := by
  have := discrim_le_zero (a := nr W f ^ 2) (b := 2 * form S f g) (c := nr W g ^ 2) fun t => by
    --> t : ℝ  ⊢ 0 ≤ nr W f ^ 2 * (t * t) + 2 * form S f g * t + nr W g ^ 2
    have a := (abs_le.1 (h.diag hW (f := fun x => t * f x + 1 * g x) (by fun_prop))).1
    --> a : (-form (sys 1 W) (fun x => t * f x + 1 * g x) fun x => t * f x + 1 * g x) ≤ form S (fun x => t * f x + 1 * g x) fun x => t * f x + 1 * g x
    have b := (abs_le.1 (h.diag hW (f := fun x => t * f x + (-1) * g x) (by fun_prop))).2
    --> b : (form S (fun x => t * f x + -1 * g x) fun x => t * f x + -1 * g x) ≤ form (sys 1 W) (fun x => t * f x + -1 * g x) fun x => t * f x + -1 * g x
    rw [form_quad h.w hf hg, form_quad (S := sys 1 W) hW.w hf hg] at a b
    --> a : -(t ^ 2 * form (sys 1 W) f f + 2 * t * 1 * form (sys 1 W) f g + 1 ^ 2 * form (sys 1 W) g g) ≤ t ^ 2 * form S f f + 2 * t * 1 * form S f g + 1 ^ 2 * form S g g
    --> b : t ^ 2 * form S f f + 2 * t * -1 * form S f g + (-1) ^ 2 * form S g g ≤ t ^ 2 * form (sys 1 W) f f + 2 * t * -1 * form (sys 1 W) f g + (-1) ^ 2 * form (sys 1 W) g g
    rw [hW.sq, hW.sq]; /-> ⊢ 0 ≤ form (sys 1 W) f f * (t * t) + 2 * form S f g * t + form (sys 1 W) g g -/ linarith
  --> this : discrim (nr W f ^ 2) (2 * form S f g) (nr W g ^ 2) ≤ 0
  unfold discrim at this
  --> this : (2 * form S f g) ^ 2 - 4 * nr W f ^ 2 * nr W g ^ 2 ≤ 0
  exact abs_le_of_sq_le_sq (by linarith) (mul_nonneg (nr_nn _ _) (nr_nn _ _))
lemma nr_add (hW : WOK W) (hf : Trial f) (hg : Trial g) : nr W (fun x => f x + g x) ≤ nr W f + nr W g := by
  have a := form_quad (S := sys 1 W) hW.w hf hg 1 1
  --> a : (form (sys 1 W) (fun x => 1 * f x + 1 * g x) fun x => 1 * f x + 1 * g x) = 1 ^ 2 * form (sys 1 W) f f + 2 * 1 * 1 * form (sys 1 W) f g + 1 ^ 2 * form (sys 1 W) g g
  simp only [one_mul, ← hW.sq] at a
  --> a : (nr W fun x => f x + g x) ^ 2 = 1 ^ 2 * nr W f ^ 2 + 2 * 1 * 1 * form (sys 1 W) f g + 1 ^ 2 * nr W g ^ 2
  have := (abs_le.1 (hW.self.cs hW hf hg)).2
  --> this : form (sys 1 W) f g ≤ nr W f * nr W g
  exact le_of_sq_le_sq (by linarith) (add_nonneg (nr_nn _ _) (nr_nn _ _))
lemma nr_mul (c : ℝ) : nr W (fun x => c * f x) = |c| * nr W f := by
  rw [nr, form_const_mul, form_comm, form_const_mul, ← mul_assoc, Real.sqrt_mul (mul_self_nonneg c), Real.sqrt_mul_self_eq_abs, nr]
lemma nr_sum {ι} (hW : WOK W) (s : Finset ι) (c : ι → ℝ) {f : ι → Config N → ℝ} (hf : ∀ i ∈ s, Trial (f i)) :
    nr W (fun x => ∑ i ∈ s, c i * f i x) ≤ ∑ i ∈ s, |c i| * nr W (f i) := by
  classical
  induction s using Finset.induction with
  --> hf : ∀ i ∈ ∅, Trial (f i)  ⊢ (nr W fun x => ∑ i ∈ ∅, c i * f i x) ≤ ∑ i ∈ ∅, |c i| * nr W (f i)
  | empty => simpa using (nr_mul (W := W) (f := 0) 0).le
  | insert a s h ih =>
    --> a : ι;  h : a ∉ s
    --> ih : (∀ i ∈ s, Trial (f i)) → (nr W fun x => ∑ i ∈ s, c i * f i x) ≤ ∑ i ∈ s, |c i| * nr W (f i)
    --> hf : ∀ i ∈ insert a s, Trial (f i)
    --> ⊢ (nr W fun x => ∑ i ∈ insert a s, c i * f i x) ≤ ∑ i ∈ insert a s, |c i| * nr W (f i)
    simp only [sum_insert h]
    --> ⊢ (nr W fun x => c a * f a x + ∑ i ∈ s, c i * f i x) ≤ |c a| * nr W (f a) + ∑ i ∈ s, |c i| * nr W (f i)
    have := hf a (by simp)
    --> this : Trial (f a)
    refine (nr_add hW (by fun_prop) (Trial.sum _ fun i hi => by have := hf i (by simp [hi]); fun_prop)).trans ?_
    --> ⊢ ((nr W fun x => c a * f a x) + nr W fun x => ∑ i ∈ s, c i * f i x) ≤ …
    rw [nr_mul]; /-> ⊢ (|c a| * nr W (f a) + nr W fun x => ∑ i ∈ s, c i * f i x) ≤ |c a| * nr W (f a) + ∑ i ∈ s, |c i| * nr W (f i) -/ linarith [ih fun i hi => hf i (by simp [hi])]

def Near (W : Config N → ℝ) (P : (Config N → ℝ) → Prop) (f : Config N → ℝ) :=
  ∀ ε > 0, ∃ g, Trial g ∧ P g ∧ nr W (fun x => f x - g x) ≤ ε
lemma Near.of_const {P} (C : ℝ) (h : ∀ ε > 0, ∃ g, Trial g ∧ P g ∧ nr W (fun x => f x - g x) ≤ C * ε) : Near W P f := by
  intro ε hε
  --> ε : ℝ;  hε : ε > 0  ⊢ ∃ g, Trial g ∧ P g ∧ (nr W fun x => f x - g x) ≤ ε
  obtain ⟨d, d0, hd⟩ := exists_pos_mul_lt hε C
  --> d : ℝ;  d0 : 0 < d;  hd : C * d < ε
  obtain ⟨g, a, b, c⟩ := h d d0
  --> g : Config N → ℝ;  a : Trial g;  b : P g;  c : (nr W fun x => f x - g x) ≤ C * d
  exact ⟨g, a, b, by linarith⟩
lemma Near.nonneg {P} (h : Near W P f) (hW : WOK W) (hS : Below S W) (hf : Trial f)
    (hP : ∀ g, P g → 0 ≤ form S g g) : 0 ≤ form S f f := by
  have t : Tendsto (fun ε : ℝ => form S f f + 2 * nr W f * ε + ε * ε) (𝓝[>] 0) (𝓝 (form S f f)) :=
    tendsto_nhdsWithin_of_tendsto_nhds (Continuous.tendsto' (by fun_prop) _ _ (by simp))
  refine ge_of_tendsto t (eventually_nhdsWithin_of_forall fun ε hε => ?_)
  --> ε : ℝ;  hε : ε ∈ Set.Ioi 0  ⊢ 0 ≤ form S f f + 2 * nr W f * ε + ε * ε
  obtain ⟨g, a, b, c⟩ := h ε hε
  --> g : Config N → ℝ;  a : Trial g;  b : P g;  c : (nr W fun x => f x - g x) ≤ ε
  have d : Trial fun x => f x - g x := by fun_prop
  have e := form_quad hS.w hf d 1 (-1)
  --> e : (form S (fun x => 1 * f x + -1 * (f x - g x)) fun x => 1 * f x + -1 * (f x - g x)) = (1 ^ 2 * form S f f + 2 * 1 * -1 * form S f fun x => f x - g x) + (-1) ^ 2 * form S (fun x => f x - g x) fun x => f x - g x
  rw [show (fun x => 1 * f x + -1 * (f x - g x)) = g by ext; ring] at e
  --> e : form S g g = …
  nlinarith [hP g b, (abs_le.1 (hS.cs hW hf d)).1, (abs_le.1 (hS.cs hW d d)).2, nr_nn W f, nr_nn W fun x => f x - g x]

def prd (φ : Fin N → (Space → ℝ)) (x : Config N) : ℝ := ∏ i, φ i (x i)
def Sp (m : (Fin N → (Space → ℝ)) → Config N → ℝ) : Submodule ℝ (Config N → ℝ) :=
  .span ℝ {g | ∃ φ, (∀ i, Trial (φ i)) ∧ m φ = g}

lemma int_closure {X F : Type*} [MeasurableSpace X] {μ : Measure X} [NormedAddCommGroup F] [NormedSpace ℝ F] [CompleteSpace F]
    (J : Submodule ℝ F) {k : X → F} (h : ∀ y, k y ∈ J) : ∫ y, k y ∂μ ∈ closure (J : Set F) := by
  have : CompleteSpace J.topologicalClosure := J.isClosed_topologicalClosure.completeSpace_coe
  have := J.topologicalClosure.subtypeₗᵢ.integral_comp_comm (μ := μ) (fun y => ⟨k y, J.le_topologicalClosure (h y)⟩)
  --> this : ∫ (x : X), J.topologicalClosure.subtypeₗᵢ ⟨k x, ⋯⟩ ∂μ = J.topologicalClosure.subtypeₗᵢ (∫ (x : X), ⟨k x, ⋯⟩ ∂μ)
  change ∫ y, k y ∂μ = _ at this
  --> this : ∫ (y : X), k y ∂μ = J.topologicalClosure.subtypeₗᵢ (∫ (x : X), ⟨k x, ⋯⟩ ∂μ)
  rw [this]; /-> ⊢ J.topologicalClosure.subtypeₗᵢ (∫ (x : X), ⟨k x, ⋯⟩ ∂μ) ∈ … -/ exact Subtype.prop _

lemma bumpN (N : ℕ) {δ : ℝ} (h : 0 < δ) : ∃ k : Config N → ℝ, Test k ∧ (∀ x, 0 ≤ k x) ∧ ∫ x, k x = 1 ∧
    Function.support k ⊆ Metric.ball 0 δ ∧ ∀ y, (fun x => k (x - y)) ∈ Sp prd := by
  let b : ContDiffBump (0 : Space) := ⟨δ/2, δ, by linarith, by linarith⟩
  have s : Function.support (fun x : Config N => ∏ i, b.normed volume (x i)) ⊆ Metric.ball 0 δ := by
    intro x hx
    --> x : Config N;  hx : x ∈ Function.support fun x => ∏ i, b.normed volume (x i)  ⊢ x ∈ Metric.ball 0 δ
    rw [mem_ball_zero_iff, pi_norm_lt_iff h]
    --> ⊢ ∀ (i : Fin N), ‖x i‖ < δ
    intro i
    --> i : Fin N
    have : x i ∈ Function.support (b.normed volume) := prod_ne_zero_iff.1 hx i (mem_univ _)
    rwa [b.support_normed_eq, mem_ball_zero_iff] at this
  refine ⟨fun x => ∏ i, b.normed volume (x i), ⟨contDiff_prod fun i _ => b.contDiff_normed.comp (by fun_prop),
    .of_support_subset_isCompact (isCompact_closedBall 0 δ) (s.trans Metric.ball_subset_closedBall)⟩,
    fun x => prod_nonneg fun _ _ => b.nonneg_normed _, ?_, s, fun y => Submodule.subset_span ⟨fun i z => b.normed volume (z - y i), fun i => ?_, rfl⟩⟩
  --> ⊢ ∫ (x : Config N), (fun x => ∏ i, b.normed volume (x i)) x = 1
  · rw [integral_fintype_prod_volume_eq_prod (fun _ => b.normed volume)]; /-> ⊢ ∏ i, ∫ (x : Space), b.normed volume x = 1 -/ simp [b.integral_normed]
  --> y : Config N;  i : Fin N  ⊢ Trial ((fun i z => b.normed volume (z - y i)) i)
  · exact Test.trial ⟨b.contDiff_normed.comp (by fun_prop), b.hasCompactSupport_normed.comp_homeomorph (.subRight (y i))⟩

instance negInv : (volume : Measure (Config N)).IsNegInvariant := Measure.pi.isNegInvariant _

open Convolution in
lemma c1_approx {ι} [Fintype ι] (v : ι → Config N) (hf : Test f) : ∃ R, ∀ ε > 0, ∃ g ∈ Sp prd, ContDiff ℝ (⊤ : ℕ∞) g ∧ (∀ x, R < ‖x‖ → f x = 0 ∧ g x = 0) ∧
    ∀ x, ‖x‖ ≤ R → |f x - g x| ≤ 2 * ε ∧ ∀ i, |pd (v i) f x - pd (v i) g x| ≤ 2 * ε := by
  obtain ⟨R, hR⟩ := hf.compact.isBounded.subset_closedBall 0
  --> R : ℝ;  hR : tsupport f ⊆ Metric.closedBall 0 R
  have z : ∀ x, R < ‖x‖ → f x = 0 := fun x h => image_eq_zero_of_notMem_tsupport fun e => by
    --> x : Config N;  h : R < ‖x‖;  e : x ∈ tsupport f  ⊢ False
    have := hR e; rw [mem_closedBall_zero_iff] at this; /-> this : ‖x‖ ≤ R -/ linarith
  refine ⟨R + 1, fun ε hε => ?_⟩
  --> ε : ℝ;  hε : ε > 0
  --> ⊢ ∃ g ∈ Sp prd, ContDiff ℝ (↑⊤) g ∧ (∀ (x : Config N), R + 1 < ‖x‖ → f x = 0 ∧ g x = 0) ∧ ∀ (x : Config N), ‖x‖ ≤ R + 1 → …
  let D : Option ι → (Config N → ℝ) → Config N → ℝ := fun o g => o.elim g fun i => pd (v i) g
  have Dc : ∀ o g, Test g → Continuous (D o g) ∧ HasCompactSupport (D o g) := by
    rintro (_ | i) g hg
    --> g : Config N → ℝ;  hg : Test g  ⊢ Continuous (D none g) ∧ HasCompactSupport (D none g)
    · exact ⟨hg.smooth.continuous, hg.compact⟩
    --> i : ι;  g : Config N → ℝ;  hg : Test g
    --> ⊢ Continuous (D (some i) g) ∧ HasCompactSupport (D (some i) g)
    · exact ⟨(hg.smooth.continuous_fderiv (by simp)).clm_apply continuous_const, hg.compact.fderiv_apply ℝ _⟩
  obtain ⟨δ, d0, hδ⟩ := Metric.uniformContinuous_iff.1 ((uniformContinuous_pi (f := fun x o => D o f x)).2 fun o =>
    (Dc o f hf).2.uniformContinuous_of_continuous (Dc o f hf).1) ε hε
  --> δ : ℝ;  d0 : δ > 0
  --> hδ : ∀ ⦃a b : Config N⦄, dist a b < δ → (dist (fun o => D o f a) fun o => D o f b) < ε
  obtain ⟨k, kt, k0, k1, ks, kp⟩ := bumpN N (lt_min d0 one_pos)
  --> k : Config N → ℝ;  kt : Test k;  k0 : ∀ (x : Config N), 0 ≤ k x;  k1 : ∫ (x : Config N), k x = 1
  --> ks : Function.support k ⊆ Metric.ball 0 (min δ 1)
  --> kp : ∀ (y : Config N), (fun x => k (x - y)) ∈ Sp prd
  let K := Metric.closedBall (0 : Config N) (R + 1)
  have : CompactSpace K := isCompact_iff_compactSpace.1 (isCompact_closedBall _ _)
  let J : Submodule ℝ C(K, Option ι → ℝ) :=
    { carrier := {j | ∃ g ∈ Sp prd, ContDiff ℝ (⊤ : ℕ∞) g ∧ (∀ x, R + 1 < ‖x‖ → g x = 0) ∧ ∀ x o, j x o = D o g x}
      zero_mem' := ⟨0, zero_mem _, contDiff_const, by simp, by rintro x (_ | i) <;> simp [D, pd]⟩
      add_mem' := by
        rintro a b ⟨g, g1, g2, g3, g4⟩ ⟨h, h1, h2, h3, h4⟩
        --> a b : C(↑K, Option ι → ℝ);  g : Config N → ℝ;  g1 : g ∈ Sp prd;  g2 : ContDiff ℝ (↑⊤) g
        --> g3 : ∀ (x : Config N), R + 1 < ‖x‖ → g x = 0;  g4 : ∀ (x : ↑K) (o : Option ι), a x o = D o g ↑x
        --> h : Config N → ℝ;  h1 : h ∈ Sp prd;  h2 : ContDiff ℝ (↑⊤) h
        --> h3 : ∀ (x : Config N), R + 1 < ‖x‖ → h x = 0;  h4 : ∀ (x : ↑K) (o : Option ι), b x o = D o h ↑x
        --> ⊢ a + b ∈ {j | ∃ g ∈ Sp prd, ContDiff ℝ (↑⊤) g ∧ (∀ (x : Config N), R + 1 < ‖x‖ → g x = 0) ∧ ∀ (x : ↑K) (o : Option ι), j x o = D o g ↑x}
        refine ⟨g + h, add_mem g1 h1, g2.add h2, fun x hx => by simp [g3 x hx, h3 x hx], ?_⟩
        --> ⊢ ∀ (x : ↑K) (o : Option ι), (a + b) x o = D o (g + h) ↑x
        rintro x (_ | i) <;> simp [g4, h4, D, pd, fderiv_add (g2.differentiable (by simp) _) (h2.differentiable (by simp) _)]
      smul_mem' := by
        --> ⊢ ∀ (c : ℝ) {x : C(↑K, Option ι → ℝ)}, x ∈ {j | ∃ g ∈ Sp prd, ContDiff ℝ (↑⊤) g ∧ (∀ (x : Config N), R + 1 < ‖x‖ → g x = 0) ∧ ∀ (x : ↑K) (o : Option ι), j x o = D o g ↑x} → c • x ∈ {j | ∃ g ∈ Sp prd, ContDiff ℝ (↑⊤) g ∧ (∀ (x : Config N), R + 1 < ‖x‖ → g x = 0) ∧ ∀ (x : ↑K) (o : Option ι), j x o = D o g ↑x}
        rintro c a ⟨g, g1, g2, g3, g4⟩
        --> c : ℝ;  a : C(↑K, Option ι → ℝ);  g : Config N → ℝ;  g1 : g ∈ Sp prd;  g2 : ContDiff ℝ (↑⊤) g
        --> g3 : ∀ (x : Config N), R + 1 < ‖x‖ → g x = 0;  g4 : ∀ (x : ↑K) (o : Option ι), a x o = D o g ↑x
        --> ⊢ c • a ∈ {j | ∃ g ∈ Sp prd, ContDiff ℝ (↑⊤) g ∧ (∀ (x : Config N), R + 1 < ‖x‖ → g x = 0) ∧ ∀ (x : ↑K) (o : Option ι), j x o = D o g ↑x}
        refine ⟨c • g, Submodule.smul_mem _ _ g1, g2.const_smul c, fun x hx => by simp [g3 x hx], ?_⟩
        --> ⊢ ∀ (x : ↑K) (o : Option ι), (c • a) x o = D o (c • g) ↑x
        rintro x (_ | i) <;> simp [g4, D, pd, fderiv_const_smul (g2.differentiable (by simp) _)] }
  let j : C(Config N, C(K, Option ι → ℝ)) := ContinuousMap.curry ⟨fun p o => D o k (p.2.1 - p.1),
    continuous_pi fun o => (Dc o k kt).1.comp (by fun_prop)⟩
  have int : Integrable fun y => f y • j y := (hf.smooth.continuous.smul j.continuous).integrable_of_hasCompactSupport hf.compact.smul_right
  have mem := int_closure (μ := volume) J (k := fun y => f y • j y) fun y => by
    --> y : Config N  ⊢ f y • j y ∈ J
    by_cases hy : R < ‖y‖
    --> hy : R < ‖y‖
    · rw [z y hy, zero_smul]; /-> ⊢ 0 ∈ J -/ exact zero_mem _
    --> hy : ¬R < ‖y‖
    refine J.smul_mem _ ⟨_, kp y, kt.smooth.comp (by fun_prop), fun x hx => ?_, ?_⟩
    --> x : Config N;  hx : R + 1 < ‖x‖  ⊢ k (x - y) = 0
    · by_contra e
      --> e : ¬k (x - y) = 0  ⊢ False
      have := (mem_ball_zero_iff.1 (ks e)).trans_le (min_le_right _ _)
      --> this : ‖x - y‖ < 1
      linarith [norm_sub_norm_le x y]
    --> ⊢ ∀ (x : ↑K) (o : Option ι), (j y) x o = D o (fun x => k (x - y)) ↑x
    · rintro x (_ | i)
      --> x : ↑K  ⊢ (j y) x none = D none (fun x => k (x - y)) ↑x
      · rfl
      --> x : ↑K;  i : ι  ⊢ (j y) x (some i) = D (some i) (fun x => k (x - y)) ↑x
      · show pd _ k (x.1 - y) = pd _ _ _
        --> ⊢ pd (v i) k (↑x - y) = pd (v i) (fun x => k (x - y)) ↑x
        simp only [pd, fderiv_comp_sub]
  --> mem : ∫ (y : Config N), f y • j y ∈ closure ↑J
  obtain ⟨a, ⟨g, g1, g2, g3, g4⟩, ha⟩ := Metric.mem_closure_iff.1 mem ε hε
  --> a : C(↑K, Option ι → ℝ);  ha : dist (∫ (y : Config N), f y • j y) a < ε;  g : Config N → ℝ
  --> g1 : g ∈ Sp prd;  g2 : ContDiff ℝ (↑⊤) g;  g3 : ∀ (x : Config N), R + 1 < ‖x‖ → g x = 0
  --> g4 : ∀ (x : ↑K) (o : Option ι), a x o = D o g ↑x
  refine ⟨g, g1, g2, fun x hx => ⟨z x (by linarith), g3 x hx⟩, fun x hx => ?_⟩
  --> x : Config N;  hx : ‖x‖ ≤ R + 1
  suffices ∀ o, |D o f x - D o g x| ≤ 2 * ε from ⟨this none, fun i => this (some i)⟩
  intro o
  --> o : Option ι
  let X : K := ⟨x, mem_closedBall_zero_iff.2 hx⟩
  have e1 := ((dist_le_pi_dist _ _ o).trans (ContinuousMap.dist_apply_le_dist X)).trans ha.le
  --> e1 : dist ((∫ (y : Config N), f y • j y) X o) (a X o) ≤ ε
  have e2 : (∫ y, f y • j y) X o = ∫ y, f y * D o k (x - y) :=
    (((ContinuousLinearMap.proj o).comp (ContinuousMap.evalCLM ℝ X)).integral_comp_comm int).symm
  have e3 : ∫ y, f y * D o k (x - y) = ∫ y, k (x - y) * D o f y := by
    rcases o with _ | i
    --> e1 : dist ((∫ (y : Config N), f y • j y) X none) (a X none) ≤ ε
    --> e2 : (∫ (y : Config N), f y • j y) X none = ∫ (y : Config N), f y * D none k (x - y)
    --> ⊢ ∫ (y : Config N), f y * D none k (x - y) = ∫ (y : Config N), k (x - y) * D none f y
    · simp [D, mul_comm]
    --> i : ι;  e1 : dist ((∫ (y : Config N), f y • j y) X (some i)) (a X (some i)) ≤ ε
    --> e2 : (∫ (y : Config N), f y • j y) X (some i) = ∫ (y : Config N), f y * D (some i) k (x - y)
    --> ⊢ ∫ (y : Config N), f y * D (some i) k (x - y) = ∫ (y : Config N), k (x - y) * D (some i) f y
    have t : Trial fun y => k (x - y) := Test.trial ⟨kt.smooth.comp (by fun_prop), kt.compact.comp_homeomorph (.subLeft x)⟩
    have tf := hf.trial
    --> tf : Trial f
    have := by_parts (f := f) (by fun_prop) t (v i)
    --> this : ∫ (x_1 : Config N), f x_1 * pd (v i) (fun y => k (x - y)) x_1 = -∫ (x_1 : Config N), pd (v i) f x_1 * k (x - x_1)
    have e : ∀ y, pd (v i) (fun y => k (x - y)) y = -pd (v i) k (x - y) := fun y => by
      --> y : Config N  ⊢ pd (v i) (fun y => k (x - y)) y = -pd (v i) k (x - y)
      have := ((kt.smooth.differentiable (by simp) (x - y)).hasFDerivAt.comp y ((hasFDerivAt_id y).const_sub x)).fderiv
      --> this : fderiv ℝ (k ∘ HSub.hSub x) y = fderiv ℝ k (x - y) ∘SL (-ContinuousLinearMap.id ℝ (Config N))
      simpa [pd, Function.comp_def] using congr($this (v i))
    simp only [e, mul_neg, integral_neg, neg_inj] at this
    --> this : ∫ (a : Config N), f a * pd (v i) k (x - a) = ∫ (x_1 : Config N), pd (v i) f x_1 * k (x - x_1)
    exact this.trans (by simp [D, mul_comm])
  have e4 := dist_convolution_le (μ := volume) (g := D o f) (x₀ := x) hε.le ks k0 k1 (Dc o f hf).1.aestronglyMeasurable
    fun y hy => (dist_le_pi_dist (fun o => D o f y) (fun o => D o f x) o).trans (hδ (lt_of_lt_of_le hy (min_le_left _ _))).le
  --> e4 : dist ((k ⋆[ContinuousLinearMap.lsmul ℝ ℝ, volume] D o f) x) (D o f x) ≤ ε
  rw [convolution_lsmul_swap] at e4
  --> e4 : dist (∫ (t : Config N), k (x - t) • D o f t) (D o f x) ≤ ε
  rw [e2, e3, g4] at e1
  --> e1 : dist (∫ (y : Config N), k (x - y) * D o f y) (D o g ↑X) ≤ ε
  simp only [smul_eq_mul, Real.dist_eq, abs_le] at e1 e4 ⊢
  --> e1 : -ε ≤ … - D o g ↑X ∧ (∫ (y : Config N), k (x - y) * D o f y) - D o g ↑X ≤ ε
  --> e4 : -ε ≤ (∫ (t : Config N), k (x - t) * D o f t) - D o f x ∧ (∫ (t : Config N), k (x - t) * D o f t) - D o f x ≤ ε
  --> ⊢ -(2 * ε) ≤ D o f x - D o g x ∧ D o f x - D o g x ≤ 2 * ε
  constructor <;> linarith [e1.1, e1.2, e4.1, e4.2]

lemma near_test (hW : WOK W) (hf : Test f) : Near W (· ∈ Sp prd) f := by
  obtain ⟨R, h⟩ := c1_approx (fun p : Fin N × Fin 3 => unitOf p.1 p.2) hf
  --> R : ℝ
  --> h : ∀ ε > 0, ∃ g ∈ Sp prd, ContDiff ℝ (↑⊤) g ∧ (∀ (x : Config N), R < ‖x‖ → f x = 0 ∧ g x = 0) ∧ ∀ (x : Config N), ‖x‖ ≤ R → |f x - g x| ≤ 2 * ε ∧ ∀ (i : Fin N × Fin 3), |pd (unitOf i.1 i.2) f x - pd (unitOf i.1 i.2) g x| ≤ 2 * ε
  let b : ContDiffBump (0 : Config N) := ⟨|R| + 1, |R| + 2, by positivity, by linarith⟩
  have bt : Trial (b : Config N → ℝ) := Test.trial ⟨b.contDiff, b.hasCompactSupport⟩
  have b1 : ∀ x, ‖x‖ ≤ R → b x = 1 := fun x hx => b.one_of_mem_closedBall (mem_closedBall_zero_iff.2 (by show _ ≤ |R| + 1; /-> x : Config N;  hx : ‖x‖ ≤ R  ⊢ ‖x‖ ≤ |R| + 1 -/ linarith [le_abs_self R]))
  generalize (b : Config N → ℝ) = B at bt b1
  --> B : Config N → ℝ;  bt : Trial B;  b1 : ∀ (x : Config N), ‖x‖ ≤ R → B x = 1
  refine .of_const (√(∫ x, (N * 3 + W x) * (B x * B x)) * 2) fun ε hε => ?_
  --> ε : ℝ;  hε : ε > 0
  --> ⊢ ∃ g, Trial g ∧ g ∈ Sp prd ∧ (nr W fun x => f x - g x) ≤ √(∫ (x : Config N), (↑N * 3 + W x) * (B x * B x)) * 2 * ε
  obtain ⟨g, g1, g2, g3, g4⟩ := h ε hε
  --> g : Config N → ℝ;  g1 : g ∈ Sp prd;  g2 : ContDiff ℝ (↑⊤) g
  --> g3 : ∀ (x : Config N), R < ‖x‖ → f x = 0 ∧ g x = 0
  --> g4 : ∀ (x : Config N), ‖x‖ ≤ R → |f x - g x| ≤ 2 * ε ∧ ∀ (i : Fin N × Fin 3), |pd (unitOf i.1 i.2) f x - pd (unitOf i.1 i.2) g x| ≤ 2 * ε
  refine ⟨g, Test.trial ⟨g2, .intro (isCompact_closedBall 0 R) fun x hx => (g3 x (by simpa using hx)).2⟩, g1, ?_⟩
  --> ⊢ (nr W fun x => f x - g x) ≤ √(∫ (x : Config N), (↑N * 3 + W x) * (B x * B x)) * 2 * ε
  rw [mul_assoc, ← Real.sqrt_sq (x := 2 * ε) (by linarith), ← Real.sqrt_mul' _ (sq_nonneg _), ← integral_mul_const]
  --> ⊢ (nr W fun x => f x - g x) ≤ √(∫ (a : Config N), (↑N * 3 + W a) * (B a * B a) * (2 * ε) ^ 2)
  have := hW.w
  --> this : Weight W
  have W0 := fun x => zero_le_one.trans (hW.one x)
  --> W0 : ∀ (x : Config N), 0 ≤ W x
  refine Real.sqrt_le_sqrt (integral_mono_of_nonneg (.of_forall fun x => add_nonneg (sum_nonneg fun _ _ => sum_nonneg fun _ _ =>
    div_nonneg (mul_self_nonneg _) (by simp [sys])) (mul_nonneg (W0 x) (mul_self_nonneg _))) (Integrable.mul_const (by fun_prop) _) (.of_forall fun x => ?_))
  --> x : Config N
  --> ⊢ (fun x => ∑ i, ∑ k, pd (unitOf i k) (fun x => f x - g x) x * pd (unitOf i k) (fun x => f x - g x) x / (2 * (sys 1 W).mass i) + (sys 1 W).potential x * ((fun x => f x - g x) x * (fun x => f x - g x) x)) x ≤ (fun a => …) x
  simp only [sys, Pi.one_apply]
  --> ⊢ ∑ i, ∑ k, … / (2 * 1) + W x * ((f x - g x) * (f x - g x)) ≤ (↑N * 3 + W x) * (B x * B x) * (2 * ε) ^ 2
  rcases le_or_gt ‖x‖ R with hx | hx
  --> hx : ‖x‖ ≤ R
  · have s : ∀ a : ℝ, |a| ≤ 2 * ε → a * a ≤ (2 * ε)^2 := fun a h => by nlinarith [abs_le.1 h]
    refine (add_le_add (sum_le_sum fun i _ => sum_le_sum fun k _ => (?_ : _ ≤ (2 * ε)^2)) (mul_le_mul_of_nonneg_left (s _ (g4 x hx).1) (W0 x))).trans (by simp [b1 x hx]; /-> ⊢ ↑N * (3 * (2 * ε) ^ 2) + W x * (2 * ε) ^ 2 ≤ (↑N * 3 + W x) * (2 * ε) ^ 2 -/ linarith)
    --> i : Fin N;  x✝¹ : i ∈ univ;  k : Fin 3;  x✝ : k ∈ univ
    --> ⊢ pd (unitOf i k) (fun x => f x - g x) x * pd (unitOf i k) (fun x => f x - g x) x / (2 * 1) ≤ (2 * ε) ^ 2
    rw [pd_sub (hf.smooth.differentiable (by simp) _) (g2.differentiable (by simp) _)]
    --> ⊢ (pd (unitOf i k) f x - pd (unitOf i k) g x) * (pd (unitOf i k) f x - pd (unitOf i k) g x) / (2 * 1) ≤ (2 * ε) ^ 2
    nlinarith [s _ ((g4 x hx).2 (i, k))]
  --> hx : R < ‖x‖
  · have e : (fun x => f x - g x) =ᶠ[𝓝 x] fun _ => 0 := ((continuous_norm.tendsto x).eventually_const_lt hx).mono fun y hy => by simp [g3 y hy]
    --> e : (fun x => f x - g x) =ᶠ[𝓝 x] fun x => 0
    simp [pd, e.fderiv_eq, g3 x hx]
    --> ⊢ 0 ≤ (↑N * 3 + W x) * (B x * B x) * (2 * ε) ^ 2
    exact mul_nonneg (mul_nonneg (by have := W0 x; positivity) (mul_self_nonneg _)) (sq_nonneg _)

lemma near_prd (hW : WOK W) (hf : Trial f) : Near W (· ∈ Sp prd) f := by
  refine .of_const 2 fun ε hε => ?_
  --> ε : ℝ;  hε : ε > 0  ⊢ ∃ g, Trial g ∧ g ∈ Sp prd ∧ (nr W fun x => f x - g x) ≤ 2 * ε
  obtain ⟨F, hF⟩ := hf.exists_approximates
  --> F : ℕ → Config N → ℝ;  hF : Approximates F f
  have cst : ∀ {F : ℕ → Config N → ℝ} {f}, Converges F f → Rapid f → Converges (fun n x => F n x * f x) (fun x => f x * f x) :=
    fun h r => h.mul ⟨fun _ => r.measurable, fun k => (r.decay k).imp fun _ h _ => h, .of_forall fun _ => tendsto_const_nhds⟩
  have t1 := hF.tendsto_form (S := sys 1 W) hF hW.w
  --> t1 : Tendsto (fun n => form (sys 1 W) (F n) (F n)) atTop (𝓝 (form (sys 1 W) f f))
  have t2 : Tendsto (fun n => form (sys 1 W) (F n) f) atTop (𝓝 (form (sys 1 W) f f)) := by
    simp only [form_eq (S := sys 1 W) hW.w (hF.test _).trial hf, form_eq (S := sys 1 W) hW.w hf hf]
    --> ⊢ Tendsto (fun n => ∑ i, ∑ k, (∫ (x : Config N), pd (unitOf i k) (F n) x * pd (unitOf i k) f x) / (2 * (sys 1 W).mass i) + ∫ (x : Fin N → Space), (sys 1 W).potential x * (F n x * f x)) atTop (𝓝 (∑ i, ∑ k, (∫ (x : Config N), pd (unitOf i k) f x * pd (unitOf i k) f x) / (2 * (sys 1 W).mass i) + ∫ (x : Fin N → Space), (sys 1 W).potential x * (f x * f x)))
    refine .add (tendsto_finset_sum _ fun i _ => tendsto_finset_sum _ fun k _ => .div_const ?_ _) ((cst hF.value (by fun_prop)).integral_mul hW.w)
    --> i : Fin N;  x✝¹ : i ∈ univ;  k : Fin 3;  x✝ : k ∈ univ
    --> ⊢ Tendsto (fun n => ∫ (x : Config N), …) atTop (𝓝 …)
    simpa using (cst (hF.slope (unitOf i k)) (by fun_prop)).integral_mul (V := fun _ => 1) (by fun_prop)
  obtain ⟨n, hn⟩ := (((t1.sub (t2.const_mul 2)).add_const (form (sys 1 W) f f)).eventually_lt_const (u := ε^2) (by nlinarith)).exists
  --> n : ℕ;  hn : form (sys 1 W) (F n) (F n) - 2 * form (sys 1 W) (F n) f + form (sys 1 W) f f < ε ^ 2
  obtain ⟨g, a, b, c⟩ := near_test hW (hF.test n) ε hε
  --> g : Config N → ℝ;  a : Trial g;  b : g ∈ Sp prd;  c : (nr W fun x => F n x - g x) ≤ ε
  have tF := (hF.test n).trial
  --> tF : Trial (F n)
  refine ⟨g, a, b, ?_⟩
  --> ⊢ (nr W fun x => f x - g x) ≤ 2 * ε
  have e := nr_add hW (f := fun x => f x - F n x) (g := fun x => F n x - g x) (by fun_prop) (by fun_prop)
  --> e : (nr W fun x => f x - F n x + (F n x - g x)) ≤ (nr W fun x => f x - F n x) + nr W fun x => F n x - g x
  simp only [sub_add_sub_cancel] at e
  --> e : (nr W fun x => f x - g x) ≤ (nr W fun x => f x - F n x) + nr W fun x => F n x - g x
  have q := form_quad (S := sys 1 W) hW.w tF hf (-1) 1
  --> q : (form (sys 1 W) (fun x => -1 * F n x + 1 * f x) fun x => -1 * F n x + 1 * f x) = (-1) ^ 2 * form (sys 1 W) (F n) (F n) + 2 * -1 * 1 * form (sys 1 W) (F n) f + 1 ^ 2 * form (sys 1 W) f f
  simp only [neg_one_mul, one_mul, neg_add_eq_sub] at q
  --> q : (form (sys 1 W) (fun x => f x - F n x) fun x => f x - F n x) = …
  have : nr W (fun x => f x - F n x) ≤ ε := Real.sqrt_le_iff.2 ⟨hε.le, by linarith⟩
  linarith

def Spans (n : ℕ) (b : ℕ → (Space → ℝ)) (f : (Space → ℝ)) := ∃ c : ℕ → ℝ, ∀ y, f y = ∑ i ∈ range n, c i * b i y
def Big : Filter (ℕ × (ℕ → (Space → ℝ))) := ⨅ f : {f : (Space → ℝ) // Trial f}, 𝓟 {p | Spans p.1 p.2 f}
lemma big_spans {f : (Space → ℝ)} (h : Trial f) : ∀ᶠ p in Big, Spans p.1 p.2 f := mem_iInf_of_mem ⟨f, h⟩ (mem_principal_self _)
structure Ext (n0 : ℕ) (b0 : ℕ → (Space → ℝ)) (n : ℕ) (b : ℕ → (Space → ℝ)) : Prop where
  o : Orbitals n b
  le : n0 ≤ n
  eq : ∀ i < n0, b i = b0 i

lemma int_comb {n} {b : ℕ → Space → ℝ} (o : Orbitals n b) (c : ℕ → ℝ) {f : (Space → ℝ)} (hf : Trial f) :
    ∫ y, (∑ i ∈ range n, c i * b i y) * f y = ∑ i ∈ range n, c i * ∫ y, b i y * f y := by
  simp only [sum_mul, mul_assoc]
  --> ⊢ ∫ (y : Space), ∑ x ∈ range n, c x * (b x y * f y) = ∑ i ∈ range n, c i * ∫ (y : Space), b i y * f y
  rw [integral_finset_sum _ fun i hi => by have := o.trial i (mem_range.1 hi); /-> i : ℕ;  hi : i ∈ range n;  this : Trial (b i)  ⊢ Integrable (fun y => c i * (b i y * f y)) volume -/ fun_prop]
  --> ⊢ ∑ i ∈ range n, ∫ (a : Space), c i * (b i a * f a) = ∑ i ∈ range n, c i * ∫ (y : Space), b i y * f y
  simp only [integral_const_mul]
lemma trial_comb {n} {b : ℕ → Space → ℝ} (o : Orbitals n b) (c : ℕ → ℝ) : Trial fun y => ∑ i ∈ range n, c i * b i y :=
  Trial.sum _ fun i hi => by have := o.trial i (mem_range.1 hi); /-> this : Trial (b i)  ⊢ Trial fun y => c i * b i y -/ fun_prop
lemma int_coef {n} {b : ℕ → Space → ℝ} (o : Orbitals n b) (c : ℕ → ℝ) {j} (hj : j < n) :
    ∫ y, (∑ i ∈ range n, c i * b i y) * b j y = c j := by
  rw [int_comb o c (o.trial j hj), sum_congr rfl fun i hi => by rw [o.overlap i (mem_range.1 hi) j hj]]; /-> ⊢ (∑ i ∈ range n, c i * if i = j then 1 else 0) = c j -/ simp [hj]

lemma ext_one {n} {b : ℕ → Space → ℝ} (o : Orbitals n b) {f : (Space → ℝ)} (hf : Trial f) : ∃ n' b', Ext n b n' b' ∧ Spans n' b' f := by
  let c := fun i => ∫ y, f y * b i y
  have tc := trial_comb o c
  --> tc : Trial fun y => ∑ i ∈ range n, c i * b i y
  obtain ⟨r, hr⟩ : ∃ r : (Space → ℝ), r = fun y => f y - ∑ i ∈ range n, c i * b i y := ⟨_, rfl⟩
  have tr : Trial r := hr ▸ hf.sub tc
  have ro : ∀ j < n, ∫ y, r y * b j y = 0 := fun j hj => by
    --> j : ℕ;  hj : j < n  ⊢ ∫ (y : Space), r y * b j y = 0
    have := o.trial j hj
    --> this : Trial (b j)
    have k : ∀ f : (Space → ℝ), Trial f → Integrable fun y => f y * b j y := fun f hf => by fun_prop
    simp only [hr, sub_mul]; /-> ⊢ ∫ (y : Space), f y * b j y - (∑ i ∈ range n, c i * b i y) * b j y = 0 -/ rw [integral_sub (k _ hf) (k _ tc), int_coef o c hj, sub_self]
  rcases (integral_nonneg (μ := volume) (f := fun y => r y * r y) fun y => mul_self_nonneg (r y)).eq_or_lt with h | h
  --> h : 0 = ∫ (x : Space), r x * r x
  · have := (Continuous.ae_eq_iff_eq volume (tr.continuous.mul tr.continuous) continuous_const).1 ((integral_eq_zero_iff_of_nonneg (fun y => mul_self_nonneg (r y)) (by fun_prop)).1 h.symm)
    --> this : r * r = fun x => Real.zero✝
    exact ⟨n, b, ⟨o, le_rfl, fun _ _ => rfl⟩, c, fun y => by simpa [hr, sub_eq_zero] using mul_self_eq_zero.1 (congrFun this y)⟩
  --> h : 0 < ∫ (x : Space), r x * r x
  obtain ⟨s, s0, hs⟩ : ∃ s : ℝ, s ≠ 0 ∧ ∫ y, r y * r y = s * s := ⟨_, (Real.sqrt_pos.2 h).ne', (Real.mul_self_sqrt h.le).symm⟩
  refine ⟨n + 1, fun i => if i < n then b i else fun y => s⁻¹ * r y, ⟨⟨fun i _ => ?_, fun i hi j hj => ?_⟩, by omega, fun i h => if_pos h⟩,
    fun i => if i < n then c i else s, fun y => ?_⟩
  --> i : ℕ;  x✝ : i < n + 1  ⊢ Trial (if i < n then b i else fun y => s⁻¹ * r y)
  · split_ifs with h; /-> h : i < n  ⊢ Trial (b i) -/ exacts [o.trial i h, by fun_prop]
  --> i : ℕ;  hi : i < n + 1;  j : ℕ;  hj : j < n + 1
  --> ⊢ ∫ (y : Space), (if i < n then b i else fun y => s⁻¹ * r y) y * (if j < n then b j else fun y => s⁻¹ * r y) y = if i = j then 1 else 0
  · by_cases a : i < n <;> by_cases d : j < n <;> simp only [a, d, if_true, if_false]
    --> a : i < n;  d : j < n  ⊢ ∫ (y : Space), b i y * b j y = if i = j then 1 else 0
    · exact o.overlap i a j d
    --> a : i < n;  d : ¬j < n  ⊢ ∫ (y : Space), b i y * (s⁻¹ * r y) = if i = j then 1 else 0
    · simp only [mul_comm (b i _), mul_assoc, integral_const_mul, ro i a]; /-> ⊢ s⁻¹ * 0 = if i = j then 1 else 0 -/ rw [if_neg (by omega), mul_zero]
    --> a : ¬i < n;  d : j < n  ⊢ ∫ (y : Space), s⁻¹ * r y * b j y = if i = j then 1 else 0
    · simp only [mul_assoc, integral_const_mul, ro j d]; rw [if_neg (by omega), mul_zero]
    --> a : ¬i < n;  d : ¬j < n  ⊢ ∫ (y : Space), s⁻¹ * r y * (s⁻¹ * r y) = if i = j then 1 else 0
    · simp only [mul_mul_mul_comm _ (r _) s⁻¹, integral_const_mul, hs]; rw [if_pos (by omega)]; /-> ⊢ s⁻¹ * s⁻¹ * (s * s) = 1 -/ field_simp
  --> y : Space
  --> ⊢ f y = ∑ i ∈ range (n + 1), (fun i => if i < n then c i else s) i * (fun i => if i < n then b i else fun y => s⁻¹ * r y) i y
  · rw [sum_range_succ, sum_congr rfl (g := fun i => c i * b i y) fun i hi => by simp [mem_range.1 hi]]
    --> ⊢ f y = ∑ i ∈ range n, c i * b i y + (fun i => if i < n then c i else s) n * … n y
    simp [s0, hr]

lemma big_exists {n0} {b0 : ℕ → Space → ℝ} (o : Orbitals n0 b0) {P : ℕ × (ℕ → (Space → ℝ)) → Prop} (h : ∀ᶠ p in Big, P p) : ∃ n b, Ext n0 b0 n b ∧ P (n, b) := by
  classical
  obtain ⟨s, hs⟩ := (mem_iInf_finite _).1 h
  --> s : Finset { f // Trial f };  hs : {x | (fun p => P p) x} ∈ ⨅ i ∈ s, 𝓟 {p | Spans p.1 p.2 ↑i}
  rw [iInf_principal_finset, mem_principal] at hs
  --> hs : ⋂ i ∈ s, {p | Spans p.1 p.2 ↑i} ⊆ {x | (fun p => P p) x}
  suffices ∃ n b, Ext n0 b0 n b ∧ ∀ f ∈ s, Spans n b f.1 by
    --> this : ∃ n b, Ext n0 b0 n b ∧ ∀ f ∈ s, Spans n b ↑f
    obtain ⟨n, b, a, c⟩ := this; /-> n : ℕ;  b : ℕ → Space → ℝ;  a : Ext n0 b0 n b;  c : ∀ f ∈ s, Spans n b ↑f -/ exact ⟨n, b, a, hs (Set.mem_iInter₂.2 c)⟩
  clear hs
  induction s using Finset.induction with
  --> ⊢ ∃ n b, Ext n0 b0 n b ∧ ∀ f ∈ ∅, Spans n b ↑f
  | empty => exact ⟨n0, b0, ⟨o, le_rfl, fun _ _ => rfl⟩, by simp⟩
  | insert f s _ ih =>
    --> f : { f // Trial f };  a✝ : f ∉ s;  ih : ∃ n b, Ext n0 b0 n b ∧ ∀ f ∈ s, Spans n b ↑f
    --> ⊢ ∃ n b, Ext n0 b0 n b ∧ ∀ f_1 ∈ insert f s, Spans n b ↑f_1
    obtain ⟨n, b, e, k⟩ := ih
    --> n : ℕ;  b : ℕ → Space → ℝ;  e : Ext n0 b0 n b;  k : ∀ f ∈ s, Spans n b ↑f
    obtain ⟨n', b', e', k'⟩ := ext_one e.o f.2
    --> n' : ℕ;  b' : ℕ → Space → ℝ;  e' : Ext n b n' b';  k' : Spans n' b' ↑f
    refine ⟨n', b', ⟨e'.o, e.le.trans e'.le, fun i hi => (e'.eq i (hi.trans_le e.le)).trans (e.eq i hi)⟩, (forall_mem_insert _ _ _).2 ⟨k', fun g hg => ?_⟩⟩
    --> g : { f // Trial f };  hg : g ∈ s  ⊢ Spans n' b' ↑g
    obtain ⟨c, hc⟩ := k g hg
    --> c : ℕ → ℝ;  hc : ∀ (y : Space), ↑g y = ∑ i ∈ range n, c i * b i y
    refine ⟨fun i => if i < n then c i else 0, fun y => (hc y).trans (sum_subset_zero_on_sdiff (range_mono e'.le) (fun i hi => ?_) fun i hi => ?_)⟩
    --> y : Space;  i : ℕ;  hi : i ∈ range n' \ range n  ⊢ (fun i => if i < n then c i else 0) i * b' i y = 0
    · simp at hi; /-> hi : i < n' ∧ n ≤ i -/ simp [hi.2.not_gt]
    --> y : Space;  i : ℕ;  hi : i ∈ range n  ⊢ c i * b i y = (fun i => if i < n then c i else 0) i * b' i y
    · simp at hi; /-> hi : i < n -/ simp [hi, e'.eq i hi]
end GA
end
end

-- Module Sect
section
noncomputable section
namespace GA
open MeasureTheory QM QM.CI Finset Filter
variable {N up down : ℕ} {f g : Config N → ℝ}

lemma sp_trial (h : g ∈ Sp (slater up)) : Trial g := by
  induction h using Submodule.span_induction with
  --> h : g ∈ {g | ∃ φ, (∀ (i : Fin N), Trial (φ i)) ∧ slater up φ = g}
  | mem g h => obtain ⟨φ, a, rfl⟩ := h; /-> φ : Fin N → Space → ℝ;  a : ∀ (i : Fin N), Trial (φ i)  ⊢ Trial (slater up φ) -/ exact trial_slater a
  --> ⊢ Trial 0
  | zero => exact Test.trial ⟨contDiff_const, .zero⟩
  --> f : Config N → ℝ
  --> hx✝ : f ∈ Submodule.span ℝ {g | ∃ φ, (∀ (i : Fin N), Trial (φ i)) ∧ slater up φ = g}
  --> hy✝ : g ∈ Submodule.span ℝ {g | ∃ φ, (∀ (i : Fin N), Trial (φ i)) ∧ slater up φ = g};  a : Trial f
  --> b : Trial g  ⊢ Trial (f + g)
  | add f g _ _ a b => exact a.add b
  --> c : ℝ;  f : Config N → ℝ
  --> hx✝ : f ∈ Submodule.span ℝ {g | ∃ φ, (∀ (i : Fin N), Trial (φ i)) ∧ slater up φ = g};  a : Trial f
  --> ⊢ Trial (c • f)
  | smul c f _ a => show Trial fun x => c * f x; fun_prop

open Slater in
lemma keeps_eq (σ : Equiv.Perm (Fin N)) : keeps up σ = if ∀ i : Fin N, (i.val < up ↔ (σ i).val < up) then 1 else 0 := by
  simp [keeps, sameSpin, prod_boole]
open Slater in
lemma pauli_perm (h : Pauli up f) (σ : Equiv.Perm (Fin N)) (k : ∀ i : Fin N, (i.val < up ↔ (σ i).val < up)) (x) : f (x ∘ σ) = sgn σ * f x := by
  induction hn : σ.support.card using Nat.strong_induction_on generalizing σ x with | _ n ih => ?_
  --> n : ℕ
  --> ih : ∀ m < n, ∀ (σ : Equiv.Perm (Fin N)), (∀ (i : Fin N), ↑i < up ↔ ↑(σ i) < up) → ∀ (x : Fin N → Space), #σ.support = m → f (x ∘ ⇑σ) = sgn σ * f x
  --> hn : #σ.support = n
  by_cases e : ∀ i, σ i = i
  --> e : ∀ (i : Fin N), σ i = i
  · obtain rfl : σ = 1 := Equiv.ext e
    --> ⊢ f (x ∘ ⇑1) = sgn 1 * f x
    simp [sgn]
  --> e : ¬∀ (i : Fin N), σ i = i
  obtain ⟨i, hi⟩ := not_forall.1 e
  --> i : Fin N;  hi : ¬σ i = i
  have := ih _ (hn ▸ Equiv.Perm.card_support_swap_mul hi) (Equiv.swap i (σ i) * σ) (fun j => by
    --> j : Fin N  ⊢ ↑j < up ↔ ↑((Equiv.swap i (σ i) * σ) j) < up
    have := k i; have := k j; simp only [Equiv.Perm.mul_apply, Equiv.swap_apply_def]; split_ifs <;> grind) (x ∘ Equiv.swap i (σ i)) rfl
  --> this : f ((x ∘ ⇑(Equiv.swap i (σ i))) ∘ ⇑(Equiv.swap i (σ i) * σ)) = sgn (Equiv.swap i (σ i) * σ) * f (x ∘ ⇑(Equiv.swap i (σ i)))
  rw [h _ _ (Ne.symm hi) (k i)] at this
  --> this : f ((x ∘ ⇑(Equiv.swap i (σ i))) ∘ ⇑(Equiv.swap i (σ i) * σ)) = sgn (Equiv.swap i (σ i) * σ) * -f x
  simpa [sgn, Function.comp_def, Ne.symm hi] using this

open Slater in
lemma near_slater {W : Config N → ℝ} (hW : WOK W) (hs : ∀ (σ : Equiv.Perm (Fin N)) x, W (x ∘ σ) = W x) (hf : Trial f) (hp : Pauli up f) :
    Near W (· ∈ Sp (slater up)) f := by
  let c : Equiv.Perm (Fin N) → ℝ := fun σ => sgn σ * keeps up σ / count N up
  have cp : 0 < count N up := count_pos
  refine .of_const (∑ σ, |c σ|) fun ε hε => ?_
  --> ε : ℝ;  hε : ε > 0
  --> ⊢ ∃ g, Trial g ∧ g ∈ Sp (slater up) ∧ (nr W fun x => f x - g x) ≤ (∑ σ, |c σ|) * ε
  obtain ⟨g, a, b, d⟩ := near_prd hW hf ε hε
  --> g : Config N → ℝ;  a : Trial g;  b : g ∈ Sp prd;  d : (nr W fun x => f x - g x) ≤ ε
  have m : (fun x => ∑ σ, c σ * g (x ∘ σ.symm)) ∈ Sp (slater up) := by
    clear a d
    induction b using Submodule.span_induction with
    | mem g h =>
      --> h : g ∈ {g | ∃ φ, (∀ (i : Fin N), Trial (φ i)) ∧ prd φ = g}
      obtain ⟨φ, a, rfl⟩ := h
      --> φ : Fin N → Space → ℝ;  a : ∀ (i : Fin N), Trial (φ i)
      --> ⊢ (fun x => ∑ σ, c σ * prd φ (x ∘ ⇑(Equiv.symm σ))) ∈ Sp (slater up)
      convert (Sp (slater up)).smul_mem (√(count N up))⁻¹ (Submodule.subset_span ⟨φ, a, rfl⟩) using 1
      --> ⊢ (fun x => ∑ σ, c σ * prd φ (x ∘ ⇑(Equiv.symm σ))) = (√(count N up))⁻¹ • slater up φ
      ext x; simp only [expand, Pi.smul_apply, smul_eq_mul, mul_sum]
      --> x : Fin N → Space
      --> ⊢ … = ∑ i, (√(count N up))⁻¹ * (sgn i * keeps up i / √(count N up) * ∏ i_1, φ (i i_1) (x i_1))
      refine sum_congr rfl fun σ _ => ?_
      --> σ : Equiv.Perm (Fin N);  x✝ : σ ∈ univ
      --> ⊢ c σ * prd φ (x ∘ ⇑(Equiv.symm σ)) = (√(count N up))⁻¹ * (sgn σ * keeps up σ / √(count N up) * ∏ i, φ (σ i) (x i))
      rw [prd, ← σ.prod_comp univ _ (by simp), ← mul_assoc, inv_mul_eq_div, div_div, Real.mul_self_sqrt cp.le]; /-> ⊢ c σ * ∏ x_1, φ (σ x_1) ((x ∘ ⇑(Equiv.symm σ)) (σ x_1)) = sgn σ * keeps up σ / count N up * ∏ i, φ (σ i) (x i) -/ simp [c]
    --> ⊢ (fun x => ∑ σ, c σ * 0 (x ∘ ⇑(Equiv.symm σ))) ∈ Sp (slater up)
    | zero => convert (Sp (slater up)).zero_mem; /-> x✝ : Fin N → Space  ⊢ ∑ σ, c σ * 0 (x✝ ∘ ⇑(Equiv.symm σ)) = 0 x✝ -/ simp
    --> hf : Trial f✝;  hp : Pauli up f✝
    --> hx✝ : f ∈ Submodule.span ℝ {g | ∃ φ, (∀ (i : Fin N), Trial (φ i)) ∧ prd φ = g}
    --> hy✝ : g ∈ Submodule.span ℝ {g | ∃ φ, (∀ (i : Fin N), Trial (φ i)) ∧ prd φ = g}
    --> a : (fun x => ∑ σ, c σ * f (x ∘ ⇑(Equiv.symm σ))) ∈ Sp (slater up)
    --> b : (fun x => ∑ σ, c σ * g (x ∘ ⇑(Equiv.symm σ))) ∈ Sp (slater up)
    --> ⊢ (fun x => ∑ σ, c σ * (f + g) (x ∘ ⇑(Equiv.symm σ))) ∈ Sp (slater up)
    | add f g _ _ a b => convert add_mem a b using 1; ext; /-> x✝ : Fin N → Space  ⊢ ∑ σ, c σ * (f + g) (x✝ ∘ ⇑(Equiv.symm σ)) = ((fun x => ∑ σ, c σ * f (x ∘ ⇑(Equiv.symm σ))) + fun x => ∑ σ, c σ * g (x ∘ ⇑(Equiv.symm σ))) x✝ -/ simp [mul_add, sum_add_distrib]
    --> hf : Trial f✝;  hp : Pauli up f✝;  t : ℝ
    --> hx✝ : f ∈ Submodule.span ℝ {g | ∃ φ, (∀ (i : Fin N), Trial (φ i)) ∧ prd φ = g}
    --> a : (fun x => ∑ σ, c σ * f (x ∘ ⇑(Equiv.symm σ))) ∈ Sp (slater up)
    --> ⊢ (fun x => ∑ σ, c σ * (t • f) (x ∘ ⇑(Equiv.symm σ))) ∈ Sp (slater up)
    | smul t f _ a => convert Submodule.smul_mem _ t a using 1; ext; /-> x✝ : Fin N → Space  ⊢ ∑ σ, c σ * (t • f) (x✝ ∘ ⇑(Equiv.symm σ)) = (t • fun x => ∑ σ, c σ * f (x ∘ ⇑(Equiv.symm σ))) x✝ -/ simp [mul_sum, mul_left_comm]
  refine ⟨_, sp_trial m, m, ?_⟩
  --> ⊢ (nr W fun x => f x - ∑ σ, c σ * g (x ∘ ⇑(Equiv.symm σ))) ≤ (∑ σ, |c σ|) * ε
  have e : ∀ x, f x = ∑ σ, c σ * f (x ∘ σ.symm) := fun x => by
    --> x : Config N  ⊢ f x = ∑ σ, c σ * f (x ∘ ⇑(Equiv.symm σ))
    rw [sum_congr rfl (g := fun σ => keeps up σ * (f x / count N up)), ← sum_mul]
    --> ⊢ f x = (∑ i, keeps up i) * (f x / count N up)
    · change _ = count N up * _; /-> ⊢ f x = count N up * (f x / count N up) -/ field_simp
    --> ⊢ ∀ x_1 ∈ univ, c x_1 * f (x ∘ ⇑(Equiv.symm x_1)) = keeps up x_1 * (f x / count N up)
    intro σ _; simp only [c, keeps_eq]; split_ifs with k
    --> σ : Equiv.Perm (Fin N);  a✝ : σ ∈ univ;  k : ∀ (i : Fin N), ↑i < up ↔ ↑(σ i) < up
    --> ⊢ sgn σ * 1 / count N up * f (x ∘ ⇑(Equiv.symm σ)) = 1 * (f x / count N up)
    · have := pauli_perm hp σ k (x ∘ σ.symm)
      --> this : f ((x ∘ ⇑(Equiv.symm σ)) ∘ ⇑σ) = sgn σ * f (x ∘ ⇑(Equiv.symm σ))
      rw [show (x ∘ σ.symm) ∘ σ = x by ext1; simp] at this
      --> this : f x = sgn σ * f (x ∘ ⇑(Equiv.symm σ))
      rw [this]; /-> ⊢ sgn σ * 1 / count N up * f (x ∘ ⇑(Equiv.symm σ)) = 1 * (sgn σ * f (x ∘ ⇑(Equiv.symm σ)) / count N up) -/ ring
    --> σ : Equiv.Perm (Fin N);  a✝ : σ ∈ univ;  k : ¬∀ (i : Fin N), ↑i < up ↔ ↑(σ i) < up
    --> ⊢ sgn σ * 0 / count N up * f (x ∘ ⇑(Equiv.symm σ)) = 0 * (f x / count N up)
    · simp
  have t : Trial fun x => f x - g x := hf.sub a
  have := nr_sum hW univ c (f := fun σ x => f (x ∘ σ.symm) - g (x ∘ σ.symm)) fun σ _ => t.comp (Proper.perm _)
  --> this : (nr W fun x => ∑ i, c i * (f (x ∘ ⇑(Equiv.symm i)) - g (x ∘ ⇑(Equiv.symm i)))) ≤ ∑ i, |c i| * nr W fun x => f (x ∘ ⇑(Equiv.symm i)) - g (x ∘ ⇑(Equiv.symm i))
  simp only [mul_sub, sum_sub_distrib, ← e] at this
  --> this : (nr W fun x => f x - ∑ x_1, c x_1 * g (x ∘ ⇑(Equiv.symm x_1))) ≤ …
  rw [sum_mul]
  --> ⊢ (nr W fun x => f x - ∑ σ, c σ * g (x ∘ ⇑(Equiv.symm σ))) ≤ ∑ i, |c i| * ε
  refine this.trans (sum_le_sum fun σ _ => mul_le_mul_of_nonneg_left (le_of_eq_of_le ?_ d) (abs_nonneg _))
  --> σ : Equiv.Perm (Fin N);  x✝ : σ ∈ univ
  --> ⊢ (nr W fun x => f (x ∘ ⇑(Equiv.symm σ)) - g (x ∘ ⇑(Equiv.symm σ))) = nr W fun x => f x - g x
  exact congrArg Real.sqrt (Antisymmetry.form_permute (S := sys 1 W) σ.symm (fun _ => rfl) (hs _) (fun x => f x - g x) (fun x => f x - g x))

def Rf (j : Fin 3) : Space ≃ₗᵢ[ℝ] Space := .piLpCongrRight 2 fun k => if k = j then .neg ℝ else .refl ℝ ℝ
lemma Rf_apply (j k : Fin 3) (y : Space) : Rf j y k = if k = j then - y k else y k := by
  simp [Rf]; split_ifs <;> rfl
def sgB (b : Bool) : ℝ := if b then -1 else 1
def Par (j : Fin 3) (s : Bool) (g : Config N → ℝ) := ∀ x, g (Rf j ∘ x) = sgB s * g x
def SE (N up : ℕ) (E : ℝ) : Particles N := sys 1 fun x => (molecule N up nuclei).potential x - E
lemma SE_w {E} : Weight (SE N up E).potential := by
  have := (regular_molecule N up nuclei).weight
  --> this : Weight (molecule N up nuclei).potential
  simp only [SE, sys]; /-> ⊢ Weight fun x => (molecule N up nuclei).potential x - E -/ fun_prop
lemma SE_form {E} (hf : Trial f) (hg : Trial g) : form (SE N up E) f g = form (molecule N up nuclei) f g - E * ∫ x, f x * g x := by
  have := (regular_molecule N up nuclei).weight
  --> this : Weight (molecule N up nuclei).potential
  rw [form_eq SE_w hf hg, form_eq this hf hg]
  --> ⊢ ∑ i, ∑ k, (∫ (x : Config N), pd (unitOf i k) f x * pd (unitOf i k) g x) / (2 * (SE N up E).mass i) + ∫ (x : Fin N → Space), (SE N up E).potential x * (f x * g x) = (∑ i, ∑ k, (∫ (x : Config N), pd (unitOf i k) f x * pd (unitOf i k) g x) / (2 * (molecule N up nuclei).mass i) + ∫ (x : Fin N → Space), (molecule N up nuclei).potential x * (f x * g x)) - E * ∫ (x : Config N), f x * g x
  simp only [SE, sys, sub_mul]
  --> ⊢ ∑ i, ∑ k, … / (2 * 1 i) + ∫ (x : Fin N → Space), … - E * (f x * g x) = (∑ i, ∑ k, (∫ (x : Config N), pd (unitOf i k) f x * pd (unitOf i k) g x) / (2 * (molecule N up nuclei).mass i) + ∫ (x : Fin N → Space), (molecule N up nuclei).potential x * (f x * g x)) - E * ∫ (x : Config N), f x * g x
  rw [integral_sub (by fun_prop) (by fun_prop), integral_const_mul, add_sub_assoc]; /-> ⊢ … + ((∫ (a : Fin N → Space), (molecule N up nuclei).potential a * (f a * g a)) - E * ∫ (a : Fin N → Space), f a * g a) = … + ((∫ (x : Fin N → Space), …) - E * ∫ (x : Config N), f x * g x) -/ rfl
lemma int_iso (Q : Space ≃ₗᵢ[ℝ] Space) (g : Config N → ℝ) : ∫ x : Config N, g (Q ∘ x) = ∫ x, g x := by
  simpa [Function.comp_def] using (similarity Q 0 one_pos g).1
lemma SE_iso {E} (Q : Space ≃ₗᵢ[ℝ] Space) (g : Config N → ℝ) :
    form (SE N up E) (fun x => g (Q ∘ x)) (fun x => g (Q ∘ x)) = form (SE N up E) g g := by
  have := (similarity Q 0 one_pos g).2.2
  --> this : ∀ (j : Fin N) (x : Config N), gradSqOf j (fun x => g fun i => 1 • Q (x i) + 0) x = 1 ^ 2 * gradSqOf j g fun i => 1 • Q (x i) + 0
  simp only [one_smul, add_zero, one_mul, gradSqOf, sq] at this
  --> this : ∀ (j : Fin N) (x : Config N), ∑ x_1, pd (unitOf j x_1) (fun x => g fun i => Q (x i)) x * pd (unitOf j x_1) (fun x => g fun i => Q (x i)) x = ∑ x_1, (pd (unitOf j x_1) g fun i => Q (x i)) * pd (unitOf j x_1) g fun i => Q (x i)
  unfold form
  --> ⊢ ∫ (x : Config N), ∑ i, ∑ k, pd (unitOf i k) (fun x => g (⇑Q ∘ x)) x * pd (unitOf i k) (fun x => g (⇑Q ∘ x)) x / (2 * (SE N up E).mass i) + (SE N up E).potential x * ((fun x => g (⇑Q ∘ x)) x * (fun x => g (⇑Q ∘ x)) x) = ∫ (x : Config N), ∑ i, ∑ k, pd (unitOf i k) g x * pd (unitOf i k) g x / (2 * (SE N up E).mass i) + (SE N up E).potential x * (g x * g x)
  conv_rhs => rw [← int_iso Q]
  --> ⊢ … = ∫ (x : Config N), ∑ i, ∑ k, pd (unitOf i k) g (⇑Q ∘ x) * pd (unitOf i k) g (⇑Q ∘ x) / (2 * (SE N up E).mass i) + (SE N up E).potential (⇑Q ∘ x) * (g (⇑Q ∘ x) * g (⇑Q ∘ x))
  congr 1; ext x
  --> x : Config N
  --> ⊢ ∑ i, ∑ k, pd (unitOf i k) (fun x => g (⇑Q ∘ x)) x * pd (unitOf i k) (fun x => g (⇑Q ∘ x)) x / (2 * (SE N up E).mass i) + (SE N up E).potential x * ((fun x => g (⇑Q ∘ x)) x * (fun x => g (⇑Q ∘ x)) x) = ∑ i, ∑ k, pd (unitOf i k) g (⇑Q ∘ x) * pd (unitOf i k) g (⇑Q ∘ x) / (2 * (SE N up E).mass i) + (SE N up E).potential (⇑Q ∘ x) * (g (⇑Q ∘ x) * g (⇑Q ∘ x))
  simp only [← sum_div, Function.comp_def, this]
  --> ⊢ ∑ x_1, (∑ x_2, (pd (unitOf x_1 x_2) g fun i => Q (x i)) * pd (unitOf x_1 x_2) g fun i => Q (x i)) / (2 * (SE N up E).mass x_1) + (SE N up E).potential x * ((g fun i => Q (x i)) * g fun i => Q (x i)) = ∑ x_1, (∑ i, (pd (unitOf x_1 i) g fun i => Q (x i)) * pd (unitOf x_1 i) g fun i => Q (x i)) / (2 * (SE N up E).mass x_1) + ((SE N up E).potential fun i => Q (x i)) * ((g fun i => Q (x i)) * g fun i => Q (x i))
  have z : (!₂[0, 0, 0] : Space) = 0 := by ext i; /-> i : Fin 3  ⊢ !₂[0, 0, 0].ofLp i = WithLp.ofLp 0 i -/ fin_cases i <;> rfl
  simp [SE, sys, molecule, coulomb, nuclei, z, ← map_sub]
lemma sp_iso (Q : Space ≃ₗᵢ[ℝ] Space) (h : g ∈ Sp (slater up)) : (fun x => g (Q ∘ x)) ∈ Sp (slater up) := by
  induction h using Submodule.span_induction with
  --> h : g ∈ {g | ∃ φ, (∀ (i : Fin N), Trial (φ i)) ∧ slater up φ = g}
  | mem g h => obtain ⟨φ, a, rfl⟩ := h; /-> φ : Fin N → Space → ℝ;  a : ∀ (i : Fin N), Trial (φ i)  ⊢ (fun x => slater up φ (⇑Q ∘ x)) ∈ Sp (slater up) -/ exact Submodule.subset_span ⟨fun i y => φ i (Q y), fun i => (a i).comp (Proper.isometry Q), rfl⟩
  --> ⊢ (fun x => 0 (⇑Q ∘ x)) ∈ Sp (slater up)
  | zero => exact zero_mem _
  --> f : Config N → ℝ
  --> hx✝ : f ∈ Submodule.span ℝ {g | ∃ φ, (∀ (i : Fin N), Trial (φ i)) ∧ slater up φ = g}
  --> hy✝ : g ∈ Submodule.span ℝ {g | ∃ φ, (∀ (i : Fin N), Trial (φ i)) ∧ slater up φ = g}
  --> a : (fun x => f (⇑Q ∘ x)) ∈ Sp (slater up);  b : (fun x => g (⇑Q ∘ x)) ∈ Sp (slater up)
  --> ⊢ (fun x => (f + g) (⇑Q ∘ x)) ∈ Sp (slater up)
  | add f g _ _ a b => exact add_mem a b
  --> c : ℝ;  f : Config N → ℝ
  --> hx✝ : f ∈ Submodule.span ℝ {g | ∃ φ, (∀ (i : Fin N), Trial (φ i)) ∧ slater up φ = g}
  --> a : (fun x => f (⇑Q ∘ x)) ∈ Sp (slater up)  ⊢ (fun x => (c • f) (⇑Q ∘ x)) ∈ Sp (slater up)
  | smul c f _ a => exact Submodule.smul_mem _ c a

lemma split_par {E} (h : ∀ s : Fin 3 → Bool, ∀ g ∈ Sp (slater up), (∀ j, Par j (s j) g) → 0 ≤ form (SE N up E) g g) :
    ∀ g ∈ Sp (slater up), 0 ≤ form (SE N up E) g g := by
  suffices ∀ J : Finset (Fin 3), ∀ g ∈ Sp (slater up), (∀ j ∉ J, ∃ s, Par j s g) → 0 ≤ form (SE N up E) g g from
    fun g hg => this univ g hg (by simp)
  intro J
  --> J : Finset (Fin 3)
  induction J using Finset.induction with
  --> ⊢ ∀ g ∈ Sp (slater up), (∀ j ∉ ∅, ∃ s, Par j s g) → 0 ≤ form (SE N up E) g g
  | empty => intro g hg k; choose s hs using fun j => k j (by simp); /-> g : Config N → ℝ;  hg : g ∈ Sp (slater up);  k : ∀ j ∉ ∅, ∃ s, Par j s g;  s : Fin 3 → Bool;  hs : ∀ (j : Fin 3), Par j (s j) g -/ exact h s g hg hs
  | insert j J _ ih =>
    --> j : Fin 3;  a✝ : j ∉ J
    --> ih : ∀ g ∈ Sp (slater up), (∀ j ∉ J, ∃ s, Par j s g) → 0 ≤ form (SE N up E) g g
    --> ⊢ ∀ g ∈ Sp (slater up), (∀ j_1 ∉ insert j J, ∃ s, Par j_1 s g) → 0 ≤ form (SE N up E) g g
    intro g hg k
    --> g : Config N → ℝ;  hg : g ∈ Sp (slater up);  k : ∀ j_1 ∉ insert j J, ∃ s, Par j_1 s g
    have m := sp_iso (Rf j) hg
    --> m : (fun x => g (⇑(Rf j) ∘ x)) ∈ Sp (slater up)
    have := fun s : Bool => ih (fun x => 1 * g x + sgB s * g (Rf j ∘ x)) (add_mem (Submodule.smul_mem _ 1 hg) (Submodule.smul_mem _ (sgB s) m)) fun i hi => by
      --> s : Bool;  i : Fin 3;  hi : i ∉ J  ⊢ ∃ s_1, Par i s_1 fun x => 1 * g x + sgB s * g (⇑(Rf j) ∘ x)
      by_cases e : i = j
      --> e : i = j
      · subst e; refine ⟨s, fun x => ?_⟩
        --> k : ∀ j ∉ insert i J, ∃ s, Par j s g;  m : (fun x => g (⇑(Rf i) ∘ x)) ∈ Sp (slater up)
        --> x : Fin N → Space
        --> ⊢ (fun x => 1 * g x + sgB s * g (⇑(Rf i) ∘ x)) (⇑(Rf i) ∘ x) = sgB s * (fun x => 1 * g x + sgB s * g (⇑(Rf i) ∘ x)) x
        have : Rf i ∘ Rf i ∘ x = x := by ext a k; simp only [Function.comp, Rf_apply]; /-> a : Fin N;  k : Fin 3  ⊢ (if k = i then -if k = i then -(x a).ofLp k else (x a).ofLp k else if k = i then -(x a).ofLp k else (x a).ofLp k) = (x a).ofLp k -/ split_ifs <;> simp
        simp only [this]; /-> ⊢ 1 * g (⇑(Rf i) ∘ x) + sgB s * g x = sgB s * (1 * g x + sgB s * g (⇑(Rf i) ∘ x)) -/ cases s <;> simp [sgB] <;> ring
      --> e : ¬i = j
      · obtain ⟨t, ht⟩ := k i (by simp [e, hi])
        --> t : Bool;  ht : Par i t g
        refine ⟨t, fun x => ?_⟩
        --> x : Fin N → Space
        --> ⊢ (fun x => 1 * g x + sgB s * g (⇑(Rf j) ∘ x)) (⇑(Rf i) ∘ x) = sgB t * (fun x => 1 * g x + sgB s * g (⇑(Rf j) ∘ x)) x
        have : Rf j ∘ Rf i ∘ x = Rf i ∘ Rf j ∘ x := by ext a k; simp only [Function.comp, Rf_apply]; /-> a : Fin N;  k : Fin 3  ⊢ (if k = j then -if k = i then -(x a).ofLp k else (x a).ofLp k else if k = i then -(x a).ofLp k else (x a).ofLp k) = if k = i then -if k = j then -(x a).ofLp k else (x a).ofLp k else if k = j then -(x a).ofLp k else (x a).ofLp k -/ split_ifs <;> simp
        simp only [this, ht _]; /-> ⊢ 1 * (sgB t * g x) + sgB s * (sgB t * g (⇑(Rf j) ∘ x)) = sgB t * (1 * g x + sgB s * g (⇑(Rf j) ∘ x)) -/ ring
    --> this : ∀ (s : Bool), 0 ≤ form (SE N up E) (fun x => 1 * g x + sgB s * g (⇑(Rf j) ∘ x)) fun x => 1 * g x + sgB s * g (⇑(Rf j) ∘ x)
    simp only [form_quad SE_w (sp_trial hg) (sp_trial m), SE_iso] at this
    --> this : ∀ (s : Bool), 0 ≤ (1 ^ 2 * form (SE N up E) g g + 2 * 1 * sgB s * form (SE N up E) g fun x => g (⇑(Rf j) ∘ x)) + sgB s ^ 2 * form (SE N up E) g g
    have a := this true; have b := this false
    --> a : 0 ≤ (1 ^ 2 * form (SE N up E) g g + 2 * 1 * sgB true * form (SE N up E) g fun x => g (⇑(Rf j) ∘ x)) + sgB true ^ 2 * form (SE N up E) g g
    --> b : 0 ≤ (1 ^ 2 * form (SE N up E) g g + 2 * 1 * sgB false * form (SE N up E) g fun x => g (⇑(Rf j) ∘ x)) + sgB false ^ 2 * form (SE N up E) g g
    norm_num [sgB] at a b; /-> a : 0 ≤ form (SE N up E) g g + -(2 * form (SE N up E) g fun x => g (⇑(Rf j) ∘ x)) + form (SE N up E) g g;  b : 0 ≤ (form (SE N up E) g g + 2 * form (SE N up E) g fun x => g (⇑(Rf j) ∘ x)) + form (SE N up E) g g -/ linarith

abbrev spn (p : ℕ) : ℕ := p % 2
abbrev sb (b : ℕ → (Space → ℝ)) (p : ℕ) : (Space → ℝ) := b (p / 2)
lemma spinO {n b} (o : Orbitals n b) : CI.SpinOrbitals (2 * n) spn (sb b) :=
  ⟨fun p h => o.trial _ (by omega), fun p hp q hq e => (o.overlap _ (by omega) _ (by omega)).trans (if_congr (by simp only [spn] at e; omega) rfl rfl)⟩

lemma wave_basis {M spin b} (A : Listed N up M spin) : ∃ t : ℝ, t * t = 1 ∧ wave N up M spin b (CI.basis A.1) = t • slater up fun i => b (A.2.choose i) := by
  obtain ⟨t, a, c⟩ := ket_eq A.2.choose_spec.2.1
  --> t : ℝ;  a : t * t = 1;  c : ket ⋯.choose = t • basis (image ⋯.choose univ)
  refine ⟨t, a, funext fun x => ?_⟩
  --> x : Config N  ⊢ wave N up M spin b (basis ↑A) x = (t • slater up fun i => b (⋯.choose i)) x
  rw [wave, sum_eq_single A (fun B _ h => by simp [CI.basis, show B.1 ≠ A.1 from fun e => h (Subtype.ext e)]) (by simp), c, A.2.choose_spec.2.2]
  --> ⊢ basis ↑A ↑A * (t • basis ↑A) ↑A * slater up (fun i => b (⋯.choose i)) x = …
  simp [CI.basis]

def waveL (N up M : ℕ) (spin : ℕ → ℕ) (b : ℕ → (Space → ℝ)) : Vec →ₗ[ℝ] (Config N → ℝ) where
  toFun := wave N up M spin b
  map_add' u v := by ext; /-> x✝ : Config N  ⊢ wave N up M spin b (u + v) x✝ = (wave N up M spin b u + wave N up M spin b v) x✝ -/ simp [wave, add_mul, sum_add_distrib]
  map_smul' c v := by ext; /-> x✝ : Config N  ⊢ wave N up M spin b (c • v) x✝ = ((RingHom.id ℝ) c • wave N up M spin b v) x✝ -/ simp [wave, mul_sum, mul_assoc]

lemma slater_mem {M spin} {b : ℕ → (Space → ℝ)} (hN : up + down = N) {a : Fin N → ℕ} (l : Lists M up spin a) :
    slater up (fun i => b (a i)) ∈ (sector M spin up down).map (waveL N up M spin b) := by
  by_cases inj : Function.Injective a
  --> inj : Function.Injective a
  · let A : Listed N up M spin := ⟨_, a, l, inj, rfl⟩
    obtain ⟨t, t1, e⟩ := wave_basis (b := b) A
    --> t : ℝ;  t1 : t * t = 1;  e : wave N up M spin b (basis ↑A) = t • slater up fun i => b (⋯.choose i)
    obtain ⟨l', inj', im⟩ := A.2.choose_spec
    --> l' : CI.Lists M up spin ⋯.choose;  inj' : Function.Injective ⋯.choose;  im : image ⋯.choose univ = ↑A
    generalize A.2.choose = a' at e l' inj' im
    --> a' : Fin N → ℕ;  e : wave N up M spin b (basis ↑A) = t • slater up fun i => b (a' i)
    --> l' : CI.Lists M up spin a';  inj' : Function.Injective a';  im : image a' univ = ↑A
    have : ∀ i, ∃ j, a' j = a i := fun i => by
      --> i : Fin N  ⊢ ∃ j, a' j = a i
      have : a i ∈ univ.image a' := by rw [im]; /-> ⊢ a i ∈ ↑A -/ exact mem_image_of_mem _ (mem_univ _)
      simpa using this
    choose s hs using this
    --> s : Fin N → Fin N;  hs : ∀ (i : Fin N), a' (s i) = a i
    let σ : Equiv.Perm (Fin N) := .ofBijective s (Finite.injective_iff_bijective.1 fun i j h => inj (by rw [← hs, h, hs]))
    have c0 : #{i : Fin N | i.val < up} = up := by rw [Fin.card_filter_val_lt]; /-> ⊢ min N up = up -/ omega
    refine ⟨(Slater.sgn σ * t) • CI.basis A.1, Submodule.smul_mem _ _ (basis_mem ⟨?_, ?_, ?_, ?_⟩), ?_⟩
    --> ⊢ ↑A ⊆ range M
    · simpa [A, image_subset_iff] using l.1
    --> ⊢ #↑A = up + down
    · simp [A, card_image_of_injective _ inj, hN]
    --> ⊢ #({p ∈ ↑A | spin p = 0}) = up
    · simpa [A, filter_image, card_image_of_injective _ inj, l.2] using c0
    --> ⊢ #({p ∈ ↑A | spin p = 1}) = down
    · have := card_filter_add_card_filter_not (s := univ) fun i : Fin N => i.val < up
      --> this : #{i | ↑i < up} + #{a | ¬↑a < up} = #univ
      simp [A, filter_image, card_image_of_injective _ inj, l.2] at this ⊢; /-> this : #{i | ↑i < up} + #{x | up ≤ ↑x} = N  ⊢ #{x | up ≤ ↑x} = down -/ omega
    --> ⊢ (waveL N up M spin b) ((Slater.sgn σ * t) • basis ↑A) = slater up fun i => b (a i)
    rw [map_smul]; change _ • wave _ _ _ _ _ _ = _
    --> ⊢ (Slater.sgn σ * t) • wave N up M spin b (basis ↑A) = slater up fun i => b (a i)
    rw [e, smul_smul, mul_assoc, t1, mul_one]; ext x
    --> x : Config N  ⊢ (Slater.sgn σ • slater up fun i => b (a' i)) x = slater up (fun i => b (a i)) x
    simp only [Pi.smul_apply, smul_eq_mul, slater, ← mul_div_assoc, Slater.sgn]
    --> ⊢ ↑↑(Equiv.Perm.sign σ) * (Matrix.of fun i k => sameSpin up i k * b (a' k) (x i)).det / √(Slater.count N up) = (Matrix.of fun i k => sameSpin up i k * b (a k) (x i)).det / √(Slater.count N up)
    rw [← Matrix.det_permute']; congr 2; ext i k
    --> i k : Fin N  ⊢ ….submatrix id (⇑σ) i k = Matrix.of (fun i k => sameSpin up i k * b (a k) (x i)) i k
    have h1 := l.2 k; rw [← hs, l'.2] at h1
    --> h1 : (if ↑(s k) < up then 0 else 1) = if ↑k < up then 0 else 1
    have : (s k).val < up ↔ k.val < up := by split_ifs at h1 <;> simp_all <;> omega
    simp [σ, hs, sameSpin, this]
  --> inj : ¬Function.Injective a
  · obtain ⟨i, j, e, ne⟩ := Function.not_injective_iff.1 inj
    --> i j : Fin N;  e : a i = a j;  ne : i ≠ j
    convert Submodule.zero_mem _
    --> ⊢ (slater up fun i => b (a i)) = 0
    ext x
    --> x : Config N  ⊢ slater up (fun i => b (a i)) x = 0 x
    have h1 := l.2 i; rw [e, l.2] at h1
    --> h1 : (if ↑j < up then 0 else 1) = if ↑i < up then 0 else 1
    have : i.val < up ↔ j.val < up := by split_ifs at h1 <;> simp_all <;> omega
    rw [slater, Matrix.det_zero_of_column_eq ne fun k => by simp [sameSpin, e, this]]; /-> ⊢ 0 / √(Slater.count N up) = 0 x -/ simp

lemma prd_expand {n b} {φ : Fin N → (Space → ℝ)} {c : Fin N → ℕ → ℝ} (h : ∀ i y, φ i y = ∑ k ∈ range n, c i k * (b : ℕ → (Space → ℝ)) k y) (x : Config N) :
    prd φ x = ∑ a ∈ Fintype.piFinset fun _ => range n, (∏ i, c i (a i)) * prd (fun i => b (a i)) x := by
  simp only [prd, h, prod_univ_sum, prod_mul_distrib]

lemma big_wave (hN : up + down = N) (h : g ∈ Sp (slater up)) :
    ∀ᶠ p in Big, g ∈ (sector (2 * p.1) spn up down).map (waveL N up (2 * p.1) spn (sb p.2)) := by
  induction h using Submodule.span_induction with
  | mem g h =>
    --> h : g ∈ {g | ∃ φ, (∀ (i : Fin N), Trial (φ i)) ∧ slater up φ = g}
    obtain ⟨φ, a, rfl⟩ := h
    --> φ : Fin N → Space → ℝ;  a : ∀ (i : Fin N), Trial (φ i)
    --> ⊢ ∀ᶠ (p : ℕ × (ℕ → Space → ℝ)) in Big, slater up φ ∈ …
    filter_upwards [eventually_all.2 fun i => big_spans (a i)] with p hp
    --> p : ℕ × (ℕ → Space → ℝ);  hp : ∀ (i : Fin N), Spans p.1 p.2 (φ i)
    choose c hc using hp
    --> c : Fin N → ℕ → ℝ;  hc : ∀ (i : Fin N) (y : Space), φ i y = ∑ i_1 ∈ range p.1, c i i_1 * p.2 i_1 y
    have k : ∀ (φ : Fin N → (Space → ℝ)) (σ : Equiv.Perm (Fin N)) (x : Config N), ∏ i, φ (σ i) (x i) = prd φ (x ∘ σ.symm) := fun φ σ x => by
      --> a : ∀ (i : Fin N), Trial (φ✝ i)
      --> hc : ∀ (i : Fin N) (y : Space), φ✝ i y = ∑ i_1 ∈ range p.1, c i i_1 * p.2 i_1 y
      --> σ : Equiv.Perm (Fin N);  x : Config N  ⊢ ∏ i, φ (σ i) (x i) = prd φ (x ∘ ⇑(Equiv.symm σ))
      rw [prd, ← σ.prod_comp univ (fun i => φ i _) (by simp)]; /-> ⊢ ∏ i, φ (σ i) (x i) = ∏ x_1, φ (σ x_1) ((x ∘ ⇑(Equiv.symm σ)) (σ x_1)) -/ simp
    have : slater up φ = ∑ a ∈ Fintype.piFinset fun _ => range p.1, (∏ i, c i (a i)) • slater up fun i => p.2 (a i) := by
      ext x; simp only [Slater.expand, Finset.sum_apply, Pi.smul_apply, smul_eq_mul, k φ, prd_expand hc, mul_sum]
      --> x : Config N
      --> ⊢ ∑ x_1, ∑ i ∈ Fintype.piFinset fun x => range p.1, Slater.sgn x_1 * Slater.keeps up x_1 / √(Slater.count N up) * ((∏ i_1, c i_1 (i i_1)) * prd (fun i_1 => p.2 (i i_1)) (x ∘ ⇑(Equiv.symm x_1))) = ∑ x_1 ∈ Fintype.piFinset fun x => range p.1, ∑ i, (∏ i, c i (x_1 i)) * (Slater.sgn i * Slater.keeps up i / √(Slater.count N up) * ∏ i_1, p.2 (x_1 (i i_1)) (x i_1))
      rw [sum_comm]; refine sum_congr rfl fun a _ => sum_congr rfl fun σ _ => ?_
      --> a : Fin N → ℕ;  x✝¹ : a ∈ Fintype.piFinset fun x => range p.1;  σ : Equiv.Perm (Fin N);  x✝ : σ ∈ univ
      --> ⊢ Slater.sgn σ * Slater.keeps up σ / √(Slater.count N up) * ((∏ i, c i (a i)) * prd (fun i => p.2 (a i)) (x ∘ ⇑(Equiv.symm σ))) = (∏ i, c i (a i)) * (Slater.sgn σ * Slater.keeps up σ / √(Slater.count N up) * ∏ i, p.2 (a (σ i)) (x i))
      rw [k fun i => p.2 (a i)]; /-> ⊢ … = (∏ i, c i (a i)) * (… * prd (fun i => p.2 (a i)) (x ∘ ⇑(Equiv.symm σ))) -/ ring
    --> this : slater up φ = ∑ a ∈ Fintype.piFinset fun x => range p.1, (∏ i, c i (a i)) • slater up fun i => p.2 (a i)
    rw [this]
    --> ⊢ (∑ a ∈ Fintype.piFinset fun x => range p.1, (∏ i, c i (a i)) • slater up fun i => p.2 (a i)) ∈ …
    refine sum_mem fun a ha => Submodule.smul_mem _ _ ?_
    --> a : Fin N → ℕ;  ha : a ∈ Fintype.piFinset fun x => range p.1  ⊢ (slater up fun i => p.2 (a i)) ∈ …
    simp only [Fintype.mem_piFinset, mem_range] at ha
    --> ha : ∀ (a_1 : Fin N), a a_1 < p.1
    have l : CI.Lists (2 * p.1) up spn fun i : Fin N => 2 * a i + if i.val < up then 0 else 1 :=
      ⟨fun i => by have := ha i; dsimp only; split_ifs <;> omega, fun i => by by_cases hi : i.val < up <;> simp [spn, hi]⟩
    have z (i : Fin N) : sb p.2 (2 * a i + if i.val < up then 0 else 1) = p.2 (a i) := by
      refine congrArg p.2 ?_; /-> ⊢ (2 * a i + if ↑i < up then 0 else 1) / 2 = a i -/ split_ifs <;> omega
    simpa only [Function.comp_def, z] using slater_mem (b := sb p.2) hN l
  --> ⊢ ∀ᶠ (p : ℕ × (ℕ → Space → ℝ)) in Big, 0 ∈ …
  | zero => exact .of_forall fun _ => zero_mem _
  --> f : Config N → ℝ
  --> hx✝ : f ∈ Submodule.span ℝ {g | ∃ φ, (∀ (i : Fin N), Trial (φ i)) ∧ slater up φ = g}
  --> hy✝ : g ∈ Submodule.span ℝ {g | ∃ φ, (∀ (i : Fin N), Trial (φ i)) ∧ slater up φ = g}
  --> a : ∀ᶠ (p : ℕ × (ℕ → Space → ℝ)) in Big, f ∈ Submodule.map (waveL N up (2 * p.1) spn (sb p.2)) (sector (2 * p.1) spn up down)
  --> b : ∀ᶠ (p : ℕ × (ℕ → Space → ℝ)) in Big, g ∈ Submodule.map (waveL N up (2 * p.1) spn (sb p.2)) (sector (2 * p.1) spn up down)
  --> ⊢ ∀ᶠ (p : ℕ × (ℕ → Space → ℝ)) in Big, f + g ∈ …
  | add f g _ _ a b => filter_upwards [a, b] with p a b using add_mem a b
  --> c : ℝ;  f : Config N → ℝ
  --> hx✝ : f ∈ Submodule.span ℝ {g | ∃ φ, (∀ (i : Fin N), Trial (φ i)) ∧ slater up φ = g}
  --> a : ∀ᶠ (p : ℕ × (ℕ → Space → ℝ)) in Big, f ∈ Submodule.map (waveL N up (2 * p.1) spn (sb p.2)) (sector (2 * p.1) spn up down)
  --> ⊢ ∀ᶠ (p : ℕ × (ℕ → Space → ℝ)) in Big, c • f ∈ …
  | smul c f _ a => filter_upwards [a] with p a using Submodule.smul_mem _ c a

def VPar (b : ℕ → (Space → ℝ)) (s : Fin 3 → Bool) (v : Vec) :=
  ∀ A j (t : ℕ → ℝ), v A ≠ 0 → (∀ p ∈ A, ∀ y, b (p / 2) (Rf j y) = t p * b (p / 2) y) → ∏ p ∈ A, t p = sgB (s j)
abbrev wv (N up n : ℕ) (b : ℕ → (Space → ℝ)) (v : Vec) := wave N up (2 * n) spn (sb b) v

theorem lower_of {n0 b0 E} (hN : up + down = N) (o : Orbitals n0 b0)
    (h : ∀ s : Fin 3 → Bool, ∃ σ : Equiv.Perm (Fin 3), ∀ n b, Ext n0 b0 n b → ∀ v ∈ sector (2 * n) spn up down, VPar b (s ∘ σ) v →
      0 ≤ form (SE N up E) (wv N up n b v) (wv N up n b v)) : AtLeast (molecule N up nuclei) E := by
  have key : ∀ g ∈ Sp (slater up), 0 ≤ form (SE N up E) g g := by
    refine split_par fun s g0 hg0 hp0 => ?_
    --> s : Fin 3 → Bool;  g0 : Config N → ℝ;  hg0 : g0 ∈ Sp (slater up);  hp0 : ∀ (j : Fin 3), Par j (s j) g0
    --> ⊢ 0 ≤ form (SE N up E) g0 g0
    obtain ⟨σ, h⟩ := h s
    --> σ : Equiv.Perm (Fin 3)
    --> h : ∀ (n : ℕ) (b : ℕ → Space → ℝ), Ext n0 b0 n b → ∀ v ∈ sector (2 * n) spn up down, VPar b (s ∘ ⇑σ) v → 0 ≤ form (SE N up E) (wv N up n b v) (wv N up n b v)
    let Q : Space ≃ₗᵢ[ℝ] Space := .piLpCongrLeft 2 ℝ ℝ σ
    have hp : ∀ j, Par j (s (σ j)) fun x => g0 (Q ∘ x) := fun j x => by
      --> j : Fin 3;  x : Fin N → Space
      --> ⊢ (fun x => g0 (⇑Q ∘ x)) (⇑(Rf j) ∘ x) = sgB (s (σ j)) * (fun x => g0 (⇑Q ∘ x)) x
      rw [← hp0 (σ j)]; dsimp only; congr 1; ext a k
      --> a : Fin N;  k : Fin 3  ⊢ ((⇑Q ∘ ⇑(Rf j) ∘ x) a).ofLp k = ((⇑(Rf (σ j)) ∘ ⇑Q ∘ x) a).ofLp k
      simp [Q, Rf_apply, Equiv.piCongrLeft', Equiv.symm_apply_eq]
    have hg := sp_iso Q hg0
    --> hg : (fun x => g0 (⇑Q ∘ x)) ∈ Sp (slater up)
    rw [← SE_iso Q]
    --> ⊢ 0 ≤ form (SE N up E) (fun x => g0 (⇑Q ∘ x)) fun x => g0 (⇑Q ∘ x)
    generalize (fun x => g0 (Q ∘ x)) = g at hp hg
    --> g : (Fin N → Space) → ℝ;  hp : ∀ (j : Fin 3), Par j (s (σ j)) g;  hg : g ∈ Sp (slater up)
    --> ⊢ 0 ≤ form (SE N up E) g g
    obtain ⟨n, b, e, v, hv, rfl⟩ := big_exists o (big_wave hN hg)
    --> n : ℕ;  b : ℕ → Space → ℝ;  e : Ext n0 b0 n b;  v : Vec
    --> hv : v ∈ ↑(sector (2 * (n, b).1) spn up down)
    --> hp : ∀ (j : Fin 3), Par j (s (σ j)) ((waveL N up (2 * (n, b).1) spn (sb (n, b).2)) v)
    --> hg : (waveL N up (2 * (n, b).1) spn (sb (n, b).2)) v ∈ Sp (slater up)
    --> ⊢ 0 ≤ form (SE N up E) ((waveL N up (2 * (n, b).1) spn (sb (n, b).2)) v) ((waveL N up (2 * (n, b).1) spn (sb (n, b).2)) v)
    refine h n b e v hv fun A j t hA ht => ?_
    --> A : Finset ℕ;  j : Fin 3;  t : ℕ → ℝ;  hA : v A ≠ 0
    --> ht : ∀ p ∈ A, ∀ (y : Space), b (p / 2) ((Rf j) y) = t p * b (p / 2) y
    --> ⊢ ∏ p ∈ A, t p = sgB ((s ∘ ⇑σ) j)
    let B : Listed N up (2 * n) spn := ⟨A, exists_list hv hN hA⟩
    obtain ⟨c, -, hc⟩ := wave_basis (b := sb b) B
    --> c : ℝ;  hc : wave N up (2 * n) spn (sb b) (basis ↑B) = c • slater up fun i => sb b (⋯.choose i)
    obtain ⟨-, inj, im⟩ := B.2.choose_spec
    --> inj : Function.Injective ⋯.choose;  im : image ⋯.choose univ = ↑B
    generalize B.2.choose = a at hc inj im
    --> a : Fin N → ℕ;  hc : wave N up (2 * n) spn (sb b) (basis ↑B) = c • slater up fun i => sb b (a i)
    --> inj : Function.Injective a;  im : image a univ = ↑B
    change _ = A at im
    --> im : image a univ = A
    have k := overlap_wave (spinO e.o) hN (basis_mem (mem_sector.1 hv A hA)) hv
    --> k : ∫ (x : Config N), wave N up (2 * n) spn (sb b) (basis A) x * wave N up (2 * n) spn (sb b) v x = ((dot (2 * n)) (basis A)) v
    rw [dot_basis (mem_sector.1 hv A hA).1] at k
    --> k : ∫ (x : Config N), wave N up (2 * n) spn (sb b) (basis A) x * wave N up (2 * n) spn (sb b) v x = v A
    have k2 := k
    --> k2 : ∫ (x : Config N), wave N up (2 * n) spn (sb b) (basis A) x * wave N up (2 * n) spn (sb b) v x = v A
    rw [← int_iso (Rf j)] at k2
    --> k2 : ∫ (x : Config N), wave N up (2 * n) spn (sb b) (basis A) (⇑(Rf j) ∘ x) * wave N up (2 * n) spn (sb b) v (⇑(Rf j) ∘ x) = v A
    have p1 : ∀ x, wv N up n b (CI.basis A) (Rf j ∘ x) = (∏ p ∈ A, t p) * wv N up n b (CI.basis A) x := fun x => by
      --> x : Fin N → Space  ⊢ wv N up n b (basis A) (⇑(Rf j) ∘ x) = (∏ p ∈ A, t p) * wv N up n b (basis A) x
      rw [wv, hc, ← im, prod_image inj.injOn]
      --> ⊢ (c • slater up fun i => sb b (a i)) (⇑(Rf j) ∘ x) = (∏ x, t (a x)) * (c • slater up fun i => sb b (a i)) x
      simp only [Pi.smul_apply, smul_eq_mul]
      --> ⊢ c * slater up (fun i => sb b (a i)) (⇑(Rf j) ∘ x) = (∏ x, t (a x)) * (c * slater up (fun i => sb b (a i)) x)
      rw [slater_comp (t := fun i => t (a i)) fun i y => ht _ (by simp [← im]) y]; /-> ⊢ c * ((∏ i, t (a i)) * slater up (fun i => b (a i / 2)) x) = … -/ ring
    have p2 : ∀ x, wv N up n b v (Rf j ∘ x) = _ * wv N up n b v x := hp j
    --> p2 : ∀ (x : Fin N → Space), wv N up n b v (⇑(Rf j) ∘ x) = sgB (s (σ j)) * wv N up n b v x
    simp only [p1, p2] at k2
    --> k2 : ∫ (x : Config N), (∏ p ∈ A, t p) * wv N up n b (basis A) x * (sgB (s (σ j)) * wv N up n b v x) = v A
    have k3 : ∀ (a c : ℝ) (f g : Config N → ℝ), ∫ x, a * f x * (c * g x) = a * c * ∫ x, f x * g x := fun a c f g => by
      --> hc : wave N up (2 * n) spn (sb b) (basis ↑B) = c✝ • slater up fun i => sb b (a✝ i)
      --> inj : Function.Injective a✝;  im : image a✝ univ = A;  a : ℝ;  f g : Config N → ℝ
      --> ⊢ ∫ (x : Config N), a * f x * (c * g x) = a * c * ∫ (x : Config N), f x * g x
      rw [← integral_const_mul]; congr 1; ext; /-> x✝ : Config N  ⊢ a * f x✝ * (c * g x✝) = a * c * (f x✝ * g x✝) -/ ring
    rw [k3, k] at k2
    --> k2 : (∏ p ∈ A, t p) * sgB (s (σ j)) * v A = v A
    have := (mul_eq_right₀ hA).1 k2
    --> this : (∏ p ∈ A, t p) * sgB (s (σ j)) = 1
    revert this; simp only [Function.comp]; /-> ⊢ (∏ p ∈ A, t p) * sgB (s (σ j)) = 1 → ∏ p ∈ A, t p = sgB (s (σ j)) -/ cases s (σ j) <;> simp [sgB] <;> intro <;> linarith
  intro ψ ht hp
  --> ψ : (Fin N → Space) → ℝ;  ht : Test ψ;  hp : (molecule N up nuclei).Allowed ψ
  --> ⊢ E * ∫ (x : Fin N → Space), ψ x ^ 2 ≤ (molecule N up nuclei).energy ψ
  have w := SE_w (N := N) (up := up) (E := E)
  --> w : Weight (SE N up E).potential
  have hW : WOK fun x => 1 + |(SE N up E).potential x| := ⟨by fun_prop, fun x => by simp⟩
  have := (near_slater hW (fun σ x => by simp only [SE, sys, molecule_potential_comp]) ht.trial hp).nonneg hW
    (S := SE N up E) ⟨w, fun _ => .inr rfl, fun x => by simp⟩ ht.trial key
  --> this : 0 ≤ form (SE N up E) ψ ψ
  rw [SE_form ht.trial ht.trial, form_self] at this
  --> this : 0 ≤ (molecule N up nuclei).energy ψ - E * ∫ (x : Config N), ψ x * ψ x
  simp only [sq]; /-> ⊢ E * ∫ (x : Fin N → Space), ψ x * ψ x ≤ (molecule N up nuclei).energy ψ -/ linarith

/-! Two particles -/
def bb (b : ℕ → (Space → ℝ)) (i j : ℕ) (x : Config 2) : ℝ := b i (x 0) * b j (x 1)
def ten (n : ℕ) (b : ℕ → (Space → ℝ)) (T : ℕ → ℕ → ℝ) (x : Config 2) : ℝ := ∑ i ∈ range n, ∑ j ∈ range n, T i j * bb b i j x
lemma trial_two {f g : (Space → ℝ)} (hf : Trial f) (hg : Trial g) : Trial fun x : Config 2 => f (x 0) * g (x 1) := by
  simpa using Trial.prod (u := ![f, g]) (by simp [hf, hg])
variable {n : ℕ} {b : ℕ → (Space → ℝ)}
lemma trial_bb (o : Orbitals n b) {i j} (hi : i ∈ range n) (hj : j ∈ range n) : Trial (bb b i j) :=
  trial_two (o.trial i (mem_range.1 hi)) (o.trial j (mem_range.1 hj))
lemma trial_ten (o : Orbitals n b) (T) : Trial (ten n b T) :=
  Trial.sum _ fun i hi => Trial.sum _ fun j hj => by have := trial_bb o hi hj; /-> this : Trial (bb b i j)  ⊢ Trial fun x => T i j * bb b i j x -/ fun_prop
lemma form_ten {S : Particles 2} (w : Weight S.potential) (o : Orbitals n b) (T) {u} (hu : Trial u) :
    form S u (ten n b T) = ∑ i ∈ range n, ∑ j ∈ range n, T i j * form S u (bb b i j) := by
  unfold ten
  --> ⊢ (form S u fun x => ∑ i ∈ range n, ∑ j ∈ range n, T i j * bb b i j x) = …
  rw [form_comm, ← sum_product']
  --> ⊢ form S (fun x => …) u = ∑ x ∈ range n ×ˢ range n, T x.1 x.2 * form S u (bb b x.1 x.2)
  have := form_sum (S := S) (u := fun p : ℕ × ℕ => bb b p.1 p.2) (ψ := u) ‹_› (range n ×ˢ range n) (fun p => T p.1 p.2)
    (fun p hp => trial_bb o (mem_product.1 hp).1 (mem_product.1 hp).2) ‹_›
  --> this : form S (fun x => ∑ i ∈ range n ×ˢ range n, T i.1 i.2 * bb b i.1 i.2 x) u = ∑ i ∈ range n ×ˢ range n, T i.1 i.2 * form S (bb b i.1 i.2) u
  refine Eq.trans ?_ (this.trans (sum_congr rfl fun p _ => by rw [form_comm]))
  --> ⊢ … = form S (fun x => ∑ i ∈ range n ×ˢ range n, T i.1 i.2 * bb b i.1 i.2 x) u
  simp only [sum_product]

lemma big_ten {g : Config 2 → ℝ} (h : g ∈ Sp prd) : ∀ᶠ p in Big, ∃ T, g = ten p.1 p.2 T := by
  induction h using Submodule.span_induction with
  | mem g h =>
    --> h : g ∈ {g | ∃ φ, (∀ (i : Fin 2), Trial (φ i)) ∧ prd φ = g}
    obtain ⟨φ, a, rfl⟩ := h
    --> φ : Fin 2 → Space → ℝ;  a : ∀ (i : Fin 2), Trial (φ i)
    --> ⊢ ∀ᶠ (p : ℕ × (ℕ → Space → ℝ)) in Big, ∃ T, prd φ = ten p.1 p.2 T
    filter_upwards [big_spans (a 0), big_spans (a 1)] with p ⟨c, hc⟩ ⟨d, hd⟩
    --> p : ℕ × (ℕ → Space → ℝ);  c : ℕ → ℝ;  hc : ∀ (y : Space), φ 0 y = ∑ i ∈ range p.1, c i * p.2 i y
    --> d : ℕ → ℝ;  hd : ∀ (y : Space), φ 1 y = ∑ i ∈ range p.1, d i * p.2 i y
    exact ⟨fun i j => c i * d j, by ext x; /-> x : Config 2  ⊢ prd φ x = ten p.1 p.2 (fun i j => c i * d j) x -/ simp only [prd, Fin.prod_univ_two, hc, hd, sum_mul_sum, ten, bb, mul_mul_mul_comm (c _) (d _)]⟩
  --> ⊢ ∀ᶠ (p : ℕ × (ℕ → Space → ℝ)) in Big, ∃ T, 0 = ten p.1 p.2 T
  | zero => exact .of_forall fun _ => ⟨0, by ext; /-> x✝¹ : ℕ × (ℕ → Space → ℝ);  x✝ : Config 2  ⊢ 0 x✝ = ten x✝¹.1 x✝¹.2 0 x✝ -/ simp [ten]⟩
  --> f : Config 2 → ℝ;  hx✝ : f ∈ Submodule.span ℝ {g | ∃ φ, (∀ (i : Fin 2), Trial (φ i)) ∧ prd φ = g}
  --> hy✝ : g ∈ Submodule.span ℝ {g | ∃ φ, (∀ (i : Fin 2), Trial (φ i)) ∧ prd φ = g}
  --> a : ∀ᶠ (p : ℕ × (ℕ → Space → ℝ)) in Big, ∃ T, f = ten p.1 p.2 T
  --> b : ∀ᶠ (p : ℕ × (ℕ → Space → ℝ)) in Big, ∃ T, g = ten p.1 p.2 T
  --> ⊢ ∀ᶠ (p : ℕ × (ℕ → Space → ℝ)) in Big, ∃ T, f + g = ten p.1 p.2 T
  | add f g _ _ a b => filter_upwards [a, b] with p ⟨c, hc⟩ ⟨d, hd⟩ using ⟨c + d, by ext; /-> p : ℕ × (ℕ → Space → ℝ);  c : ℕ → ℕ → ℝ;  hc : f = ten p.1 p.2 c;  d : ℕ → ℕ → ℝ;  hd : g = ten p.1 p.2 d;  x✝ : Config 2  ⊢ (f + g) x✝ = ten p.1 p.2 (c + d) x✝ -/ simp [hc, hd, ten, add_mul, sum_add_distrib]⟩
  --> t : ℝ;  f : Config 2 → ℝ
  --> hx✝ : f ∈ Submodule.span ℝ {g | ∃ φ, (∀ (i : Fin 2), Trial (φ i)) ∧ prd φ = g}
  --> a : ∀ᶠ (p : ℕ × (ℕ → Space → ℝ)) in Big, ∃ T, f = ten p.1 p.2 T
  --> ⊢ ∀ᶠ (p : ℕ × (ℕ → Space → ℝ)) in Big, ∃ T, t • f = ten p.1 p.2 T
  | smul t f _ a => filter_upwards [a] with p ⟨c, hc⟩ using ⟨t • c, by ext; /-> p : ℕ × (ℕ → Space → ℝ);  c : ℕ → ℕ → ℝ;  hc : f = ten p.1 p.2 c;  x✝ : Config 2  ⊢ (t • f) x✝ = ten p.1 p.2 (t • c) x✝ -/ simp [hc, ten, mul_sum, mul_assoc]⟩

lemma sum_lt {n0 n : ℕ} (h : n0 ≤ n) (f : ℕ → ℝ) : ∑ i ∈ range n, (if i < n0 then f i else 0) = ∑ i ∈ range n0, f i := by
  rw [← sum_filter]; congr 1; ext; simp; omega
lemma int_two (f g : (Space → ℝ)) : ∫ x : Config 2, f (x 0) * g (x 1) = (∫ y, f y) * ∫ y, g y := by
  simpa using integral_fintype_prod_volume_eq_prod (fun i => ![f, g] i)
lemma ov_ten (o : Orbitals n b) (T) {i j} (hi : i < n) (hj : j < n) : form (sys 0 fun _ => 1) (ten n b T) (bb b i j) = T i j := by
  rw [form_comm, form_ten (by simp only [sys]; fun_prop) o T (trial_bb o (mem_range.2 hi) (mem_range.2 hj))]
  --> ⊢ ∑ i_1 ∈ range n, ∑ j_1 ∈ range n, T i_1 j_1 * form (sys 0 fun x => 1) (bb b i j) (bb b i_1 j_1) = T i j
  simp only [form_ov, bb, mul_mul_mul_comm (b i _) (b j _)]
  --> ⊢ ∑ x ∈ range n, ∑ x_1 ∈ range n, T x x_1 * ∫ (x_2 : Config 2), b i (x_2 0) * b x (x_2 0) * (b j (x_2 1) * b x_1 (x_2 1)) = T i j
  rw [sum_congr rfl fun k hk => sum_congr rfl fun l hl => by
    --> k : ℕ;  hk : k ∈ range n;  l : ℕ;  hl : l ∈ range n
    --> ⊢ T k l * ∫ (x : Config 2), b i (x 0) * b k (x 0) * (b j (x 1) * b l (x 1)) = ?m.80 k l
    rw [int_two (fun y => b i y * b k y) (fun y => b j y * b l y), o.overlap i hi k (mem_range.1 hk), o.overlap j hj l (mem_range.1 hl)]]
  --> ⊢ ∑ k ∈ range n, ∑ l ∈ range n, T k l * ((if i = k then 1 else 0) * if j = l then 1 else 0) = T i j
  simp [hi, hj]

theorem galerkin {n0 b0} (o : Orbitals n0 b0) {W u : Config 2 → ℝ} (hW : WOK W) (hu : Trial u) {ε} (hε : 0 < ε) :
    ∀ᶠ p in Big, Ext n0 b0 p.1 p.2 → ∃ T, (∀ i < n0, ∀ j < n0, T i j = ∫ x, u x * bb b0 i j x) ∧ nr W (fun x => u x - ten p.1 p.2 T x) ≤ ε := by
  obtain ⟨d, d0, hd⟩ := exists_pos_mul_lt hε (1 + ∑ p ∈ range n0 ×ˢ range n0, nr W (bb b0 p.1 p.2) ^ 2)
  --> d : ℝ;  d0 : 0 < d;  hd : (1 + ∑ p ∈ range n0 ×ˢ range n0, nr W (bb b0 p.1 p.2) ^ 2) * d < ε
  obtain ⟨g, tg, sg, ng⟩ := near_prd hW hu d d0
  --> g : Config 2 → ℝ;  tg : Trial g;  sg : g ∈ Sp prd;  ng : (nr W fun x => u x - g x) ≤ d
  filter_upwards [big_ten sg] with ⟨n, b⟩ ⟨T, hT⟩ e
  --> n : ℕ;  b : ℕ → Space → ℝ;  T : ℕ → ℕ → ℝ;  hT : g = ten (n, b).1 (n, b).2 T
  --> e : Ext n0 b0 (n, b).1 (n, b).2  ⊢ ∃ T, … ∧ (nr W fun x => u x - ten (n, b).1 (n, b).2 T x) ≤ ε
  dsimp only at *
  --> hT : g = ten n b T;  e : Ext n0 b0 n b
  --> ⊢ ∃ T, (∀ i < n0, ∀ j < n0, T i j = ∫ (x : Config 2), u x * bb b0 i j x) ∧ (nr W fun x => u x - ten n b T x) ≤ ε
  let c := fun i j => form (sys 0 fun _ => 1) (fun x => u x - g x) (bb b0 i j)
  have be : ∀ i < n0, ∀ j < n0, bb b i j = bb b0 i j := fun i hi j hj => by unfold bb; /-> i : ℕ;  hi : i < n0;  j : ℕ;  hj : j < n0  ⊢ (fun x => b i (x 0) * b j (x 1)) = fun x => b0 i (x 0) * b0 j (x 1) -/ rw [e.eq i hi, e.eq j hj]
  refine ⟨fun i j => T i j + if i < n0 then if j < n0 then c i j else 0 else 0, fun i hi j hj => ?_, ?_⟩
  --> i : ℕ;  hi : i < n0;  j : ℕ;  hj : j < n0
  --> ⊢ (fun i j => T i j + if i < n0 then if j < n0 then c i j else 0 else 0) i j = ∫ (x : Config 2), u x * bb b0 i j x
  · simp only [hi, hj, if_true, c]
    --> ⊢ T i j + form (sys 0 fun x => 1) (fun x => u x - g x) (bb b0 i j) = ∫ (x : Config 2), u x * bb b0 i j x
    rw [form_sub' hW.ov.w hu tg (trial_bb o (mem_range.2 hi) (mem_range.2 hj)), ← be i hi j hj, hT, ov_ten e.o T (hi.trans_le e.le) (hj.trans_le e.le), form_ov]; /-> ⊢ T i j + ((∫ (x : Config 2), u x * bb b i j x) - T i j) = ∫ (x : Config 2), u x * bb b i j x -/ ring
  --> ⊢ (nr W fun x => u x - ten n b (fun i j => T i j + if i < n0 then if j < n0 then c i j else 0 else 0) x) ≤ ε
  have tb : ∀ p ∈ range n0 ×ˢ range n0, Trial (bb b0 p.1 p.2) := fun p hp => trial_bb o (mem_product.1 hp).1 (mem_product.1 hp).2
  have k1 := nr_sum hW _ (fun p => - c p.1 p.2) tb
  --> k1 : (nr W fun x => ∑ i ∈ range n0 ×ˢ range n0, -c i.1 i.2 * bb b0 i.1 i.2 x) ≤ ∑ i ∈ range n0 ×ˢ range n0, |(-c i.1 i.2)| * nr W (bb b0 i.1 i.2)
  have k2 := nr_add hW (hu.sub tg) (Trial.sum (range n0 ×ˢ range n0) (u := fun p x => - c p.1 p.2 * bb b0 p.1 p.2 x) fun p hp => by have := tb p hp; /-> p : ℕ × ℕ;  hp : p ∈ range n0 ×ˢ range n0;  this : Trial (bb b0 p.1 p.2)  ⊢ Trial fun x => -c p.1 p.2 * bb b0 p.1 p.2 x -/ fun_prop)
  --> k2 : (nr W fun x => u x - g x + ∑ i ∈ range n0 ×ˢ range n0, -c i.1 i.2 * bb b0 i.1 i.2 x) ≤ (nr W fun x => u x - g x) + nr W fun x => ∑ i ∈ range n0 ×ˢ range n0, -c i.1 i.2 * bb b0 i.1 i.2 x
  have k3 := k1.trans (sum_le_sum (g := fun p => nr W (bb b0 p.1 p.2) ^ 2 * d) fun p hp => by
    --> p : ℕ × ℕ;  hp : p ∈ range n0 ×ˢ range n0
    --> ⊢ |(-c p.1 p.2)| * nr W (bb b0 p.1 p.2) ≤ nr W (bb b0 p.1 p.2) ^ 2 * d
    have := (hW.ov.cs hW (hu.sub tg) (tb p hp)).trans (mul_le_mul_of_nonneg_right ng (nr_nn _ _))
    --> this : |form (sys 0 fun x => 1) (fun x => u x - g x) (bb b0 p.1 p.2)| ≤ d * nr W (bb b0 p.1 p.2)
    rw [abs_neg]; /-> ⊢ |c p.1 p.2| * nr W (bb b0 p.1 p.2) ≤ nr W (bb b0 p.1 p.2) ^ 2 * d -/ nlinarith [nr_nn W (bb b0 p.1 p.2)])
  --> k3 : (nr W fun x => ∑ i ∈ range n0 ×ˢ range n0, -c i.1 i.2 * bb b0 i.1 i.2 x) ≤ ∑ i ∈ range n0 ×ˢ range n0, nr W (bb b0 i.1 i.2) ^ 2 * d
  rw [← sum_mul] at k3
  --> k3 : … ≤ (∑ i ∈ range n0 ×ˢ range n0, nr W (bb b0 i.1 i.2) ^ 2) * d
  refine le_of_eq_of_le (congrArg _ (funext fun x => ?_)) (k2.trans (by linarith))
  --> x : Config 2  ⊢ … = u x - g x + ∑ i ∈ range n0 ×ˢ range n0, -c i.1 i.2 * bb b0 i.1 i.2 x
  simp only [hT, ten, add_mul, sum_add_distrib, ite_mul, zero_mul, sum_ite_irrel, sum_const_zero, sum_lt e.le, sum_product, neg_mul, sum_neg_distrib]
  --> ⊢ u x - (∑ x_1 ∈ range n, ∑ x_2 ∈ range n, T x_1 x_2 * bb b x_1 x_2 x + ∑ i ∈ range n0, ∑ i_1 ∈ range n0, c i i_1 * bb b i i_1 x) = u x - ∑ x_1 ∈ range n, ∑ x_2 ∈ range n, T x_1 x_2 * bb b x_1 x_2 x + -∑ x_1 ∈ range n0, ∑ x_2 ∈ range n0, c x_1 x_2 * bb b0 x_1 x_2 x
  rw [sum_congr (s₁ := range n0) rfl fun i hi => sum_congr rfl fun j hj => by rw [be i (mem_range.1 hi) j (mem_range.1 hj)]]; /-> ⊢ u x - (… + ∑ i ∈ range n0, ∑ j ∈ range n0, c i j * bb b0 i j x) = … -/ ring
end GA
end
end

-- Module Orb
section
noncomputable section
namespace GA
open QM Finset Real MeasureTheory Filter Topology Numerics
set_option maxHeartbeats 200000
variable [FOrb] {z A B n m : ℕ}
theorem rg {i n : ℕ} (h : i ∈ range n) : i < n := mem_range.1 h
theorem HI.ss {α ι κ} [MeasurableSpace α] {μ : Measure α} {s : Finset ι} {t : Finset κ} {f : ι → α → ℝ} {g : κ → α → ℝ} {v : ι → κ → ℝ} (c : ι → ℝ) (d : κ → ℝ)
    (h : ∀ i ∈ s, ∀ j ∈ t, HI μ (fun x => f i x * g j x) (v i j)) :
    HI μ (fun x => (∑ i ∈ s, c i * f i x) * ∑ j ∈ t, d j * g j x) (∑ i ∈ s, ∑ j ∈ t, c i * d j * v i j) := …  -- left out, as it's much like another proof
def bf (A k : ℕ) (x : Space) : ℝ := Yh A x * (‖x‖ ^ k / ‖x‖ * Ee ‖x‖)
def mon (A j : ℕ) (x : Space) : ℝ := ev (YP A) x * (‖x‖ ^ j * Ee ‖x‖)
def orb (z A n : ℕ) (x : Space) : ℝ := ∑ j ∈ range 22, oc z (lA A) n j * mon A j x
def horb (y z A n : ℕ) (x : Space) : ℝ := ∑ j ∈ range 23, hco y z (lA A) n j * (1 / ‖x‖ * mon A j x)
def vn (y : ℕ) (x : Space) : ℝ := -(31 * y) / ‖x‖
theorem ev_ind {p : (Space → ℝ) → Prop} (c : ∀ c, p fun _ => c) (a : ∀ f g, p f → p g → p fun x => f x + g x) (m : ∀ f i, p f → p fun x => f x * x i) (P : Po) : p (ev P) := by
  induction P using MvPolynomial.induction_on with
  --> r : ℝ  ⊢ p (ev (MvPolynomial.C r))
  | C r => unfold ev; /-> ⊢ p fun x => (MvPolynomial.eval fun i => x.ofLp i) (MvPolynomial.C r) -/ simpa using c r
  --> P Q : MvPolynomial (Fin 3) ℝ;  h : p (ev P);  k : p (ev Q)  ⊢ p (ev (P + Q))
  | add P Q h k => have := a _ _ h k; unfold ev at *; /-> h : p fun x => (MvPolynomial.eval fun i => x.ofLp i) P;  k : p fun x => (MvPolynomial.eval fun i => x.ofLp i) Q;  this : p fun x => (MvPolynomial.eval fun i => x.ofLp i) P + (MvPolynomial.eval fun i => x.ofLp i) Q  ⊢ p fun x => (MvPolynomial.eval fun i => x.ofLp i) (P + Q) -/ simpa using this
  --> P : MvPolynomial (Fin 3) ℝ;  i : Fin 3;  h : p (ev P)  ⊢ p (ev (P * MvPolynomial.X i))
  | mul_X P i h => have := m _ i h; unfold ev at *; /-> h : p fun x => (MvPolynomial.eval fun i => x.ofLp i) P;  this : p fun x => (MvPolynomial.eval fun i => x.ofLp i) P * x.ofLp i  ⊢ p fun x => (MvPolynomial.eval fun i => x.ofLp i) (P * MvPolynomial.X i) -/ simpa using this
theorem ev_temp (P : Po) : Tempered (ev P) := ev_ind (p := Tempered) (fun _ => by fun_prop) (fun _ _ _ _ => by fun_prop) (fun _ _ _ => by fun_prop) P
theorem Ee_trial : Trial fun x : Space => Ee ‖x‖ := by
  have : Trial fun x : Space => exp (-28 * ‖x‖) := Trial.exponential Proper.id (by norm_num)
  simpa only [Ee, neg_mul] using this.div_const (√(4 * π))
@[fun_prop] theorem mon_trial (A j) : Trial (mon A j) :=
  Trial.tempered_mul (Trial.tempered_mul Ee_trial (by fun_prop)) (ev_temp _)
@[fun_prop] theorem orb_trial (z A n) : Trial (orb z A n) := by unfold orb; /-> ⊢ Trial fun x => ∑ j ∈ range 22, oc z (lA A) n j * mon A j x -/ fun_prop
theorem horb_L2 (y z A n) : MemLp (horb y z A n) 2 := Decays₂.memLp (by unfold horb; /-> ⊢ Decays₂ fun x => ∑ j ∈ range 23, hco y z (lA A) n j * (1 / ‖x‖ * mon A j x) -/ fun_prop)
@[fun_prop] theorem vn_w (y) : Weight (vn y) := by unfold vn; /-> ⊢ Weight fun x => -(31 * ↑y) / ‖x‖ -/ fun_prop
theorem mon_bf (a : A < 121) (j) {x : Space} (h : x ≠ 0) : mon A j x = bf A (lA A + j + 1) x := by
  have := norm_ne_zero_iff.2 h
  --> this : ‖x‖ ≠ 0
  rw [mon, bf, YP_Yh a h]; field_simp; /-> ⊢ Yh A x * ‖x‖ ^ lA A * ‖x‖ ^ j * Ee ‖x‖ * ‖x‖ = Yh A x * Ee ‖x‖ * ‖x‖ ^ (lA A + j + 1) -/ ring
theorem mon_bf' (a : A < 121) (j) {x : Space} (h : x ≠ 0) : 1 / ‖x‖ * mon A j x = bf A (lA A + j) x := by
  rw [mon, bf, YP_Yh a h]; /-> ⊢ 1 / ‖x‖ * (Yh A x * ‖x‖ ^ lA A * (‖x‖ ^ j * Ee ‖x‖)) = Yh A x * (‖x‖ ^ (lA A + j) / ‖x‖ * Ee ‖x‖) -/ ring
theorem orb_Yh (a : A < 121) {x : Space} (h : x ≠ 0) : orb z A n x = Yh A x * Ee ‖x‖ * ‖x‖ ^ lA A * ∑ j ∈ range 22, oc z (lA A) n j * ‖x‖ ^ j := by
  rw [orb, mul_sum]; sc j _h; rw [mon, YP_Yh a h]; /-> j : ℕ;  _h : j ∈ range 22  ⊢ oc z (lA A) n j * (Yh A x * ‖x‖ ^ lA A * (‖x‖ ^ j * Ee ‖x‖)) = Yh A x * Ee ‖x‖ * ‖x‖ ^ lA A * (oc z (lA A) n j * ‖x‖ ^ j) -/ ring
theorem bf_hi (a : A < 121) (b : B < 121) (i j) : HI volume (fun x => bf A i x * bf B j x) (if A = B then mom (i + j) else 0) :=
  (HI.rad (F := fun r => r ^ (i + j) / r ^ 2 * Ee r ^ 2) (by have := Ee_cont; fun_prop) ((mom_hi (i + j)).on measurableSet_Ioi (fun r (h : 0 < r) => by
    --> ⊢ r ^ (i + j) * rexp (-(56 * r)) = 4 * π * r ^ 2 * (r ^ (i + j) / r ^ 2 * Ee r ^ 2)
    simp only [Ee_sq]; field_simp) rfl) a b).eq (fun x => by unfold bf; ring) rfl
theorem hhq_on (k l) (hn : n < 22) (hm : m < 22) : ∑ j ∈ range 22, hhq k z l n j * hhq k z l m j = if n = m then 1 else 0 := by
  induction k with
  | zero =>
    --> ⊢ ∑ j ∈ range 22, hhq 0 z l n j * hhq 0 z l m j = if n = m then 1 else 0
    have this (n j) : hhq 0 z l n j = if n = j then (-1) ^ hhs z l n else 0 := by rw [hhq]; /-> ⊢ (if 0 = 0 then if n = j then (-1.0) ^ hhs z l n else 0 else hhq (0 - 1) z l n j - 2 * (∑ a ∈ range 3, ∑ i ∈ range 7, hhv z l (0 - 1) (7 * a + i) * hhq (0 - 1) z l n (7 * a + i) + hhv z l (0 - 1) 21 * hhq (0 - 1) z l n 21) / hhSS z l (0 - 1) * hhv z l (0 - 1) j) = … -/ simp
    simp only [this, ite_mul, zero_mul, sum_ite_eq, mem_range, hn, if_true]
    --> ⊢ ((-1) ^ hhs z l n * if m = n then (-1) ^ hhs z l m else 0) = if n = m then 1 else 0
    by_cases e : n = m
    --> e : n = m
    · simp [e, ← mul_pow]
    --> e : ¬n = m
    · simp [e, Ne.symm e]
  | succ k ih =>
    --> ih : ∑ j ∈ range 22, hhq k z l n j * hhq k z l m j = if n = m then 1 else 0
    --> ⊢ ∑ j ∈ range 22, hhq (k + 1) z l n j * hhq (k + 1) z l m j = if n = m then 1 else 0
    obtain ⟨S, hS⟩ : ∃ S, S = ∑ i ∈ range 22, hhv z l k i * hhv z l k i := ⟨_, rfl⟩
    obtain ⟨T, hT⟩ : ∃ T : ℕ → ℝ, ∀ n, T n = ∑ i ∈ range 22, hhv z l k i * hhq k z l n i := ⟨_, fun _ => rfl⟩
    have this (n j) : hhq (k + 1) z l n j = hhq k z l n j - 2 * T n / S * hhv z l k j := by
      have s22 (f : ℕ → ℝ) : ∑ i ∈ range 22, f i = ∑ a ∈ range 3, ∑ i ∈ range 7, f (7 * a + i) + f 21 := by
        simp only [sum_range_succ, sum_range_zero, Nat.reduceMul, Nat.reduceAdd]; /-> ⊢ 0 + f 0 + f 1 + f 2 + f 3 + f 4 + f 5 + f 6 + f 7 + f 8 + f 9 + f 10 + f 11 + f 12 + f 13 + f 14 + f 15 + f 16 + f 17 + f 18 + f 19 + f 20 + f 21 = 0 + (0 + f 0 + f 1 + f 2 + f 3 + f 4 + f 5 + f 6) + (0 + f 7 + f 8 + f 9 + f 10 + f 11 + f 12 + f 13) + (0 + f 14 + f 15 + f 16 + f 17 + f 18 + f 19 + f 20) + f 21 -/ ring
      rw [hhq, hT, s22]; simp [hS, hhSS]
    trans ∑ j ∈ range 22, (hhq k z l n j * hhq k z l m j - 2 * T m / S * (hhv z l k j * hhq k z l n j) - 2 * T n / S * (hhv z l k j * hhq k z l m j) + 4 * T n * T m / S ^ 2 * (hhv z l k j * hhv z l k j))
    --> ⊢ … = ∑ j ∈ range 22, (hhq k z l n j * hhq k z l m j - 2 * T m / S * (hhv z l k j * hhq k z l n j) - 2 * T n / S * (hhv z l k j * hhq k z l m j) + 4 * T n * T m / S ^ 2 * (hhv z l k j * hhv z l k j))
    · sc j _h; rw [this, this]; /-> j : ℕ;  _h : j ∈ range 22  ⊢ (hhq k z l n j - 2 * T n / S * hhv z l k j) * (hhq k z l m j - 2 * T m / S * hhv z l k j) = … + … -/ ring
    --> ⊢ ∑ j ∈ range 22, (hhq k z l n j * hhq k z l m j - 2 * T m / S * (hhv z l k j * hhq k z l n j) - 2 * T n / S * (hhv z l k j * hhq k z l m j) + 4 * T n * T m / S ^ 2 * (hhv z l k j * hhv z l k j)) = if n = m then 1 else 0
    simp only [sum_add_distrib, sum_sub_distrib, ← mul_sum, ← hS, ← hT, ih]
    --> ⊢ (if n = m then 1 else 0) - 2 * T m / S * T n - 2 * T n / S * T m + 4 * T n * T m / S ^ 2 * S = if n = m then 1 else 0
    by_cases s : S = 0
    --> s : S = 0
    · simp [s]
    --> s : ¬S = 0
    · field_simp; /-> ⊢ (if n = m then 1 else 0) * S - 2 * T m * T n - 2 * T m * T n + T m * T n * 4 = (if n = m then 1 else 0) * S -/ ring
theorem sum_44 {s t u v : Finset ℕ} (f : ℕ → ℕ → ℕ → ℕ → ℝ) : ∑ a ∈ s, ∑ b ∈ t, ∑ c ∈ u, ∑ d ∈ v, f a b c d = ∑ c ∈ u, ∑ d ∈ v, ∑ a ∈ s, ∑ b ∈ t, f a b c d := by
  rw [← sum_product', sum_comm]; sc c _h; rw [sum_comm]; sc d _h; /-> c : ℕ;  _h✝ : c ∈ u;  d : ℕ;  _h : d ∈ v  ⊢ ∑ x ∈ s ×ˢ t, f x.1 x.2 c d = ∑ a ∈ s, ∑ b ∈ t, f a b c d -/ rw [sum_product]
theorem oc_on {l} (hl : l < 9) (hn : n < 22) (hm : m < 22) : ∑ i ∈ range 22, ∑ j ∈ range 22, oc z l n i * oc z l m j * mom (l + i + 1 + (l + j + 1)) = if n = m then 1 else 0 := by
  trans ∑ a ∈ range 22, ∑ b ∈ range 22, hhq 22 z l n a * hhq 22 z l m b * (√(56 ^ (2 * l + 3) / lgg l a a) * √(56 ^ (2 * l + 3) / lgg l b b)) / 56 ^ (2 * l + 3) * lgg l a b
  --> ⊢ … = ∑ a ∈ range 22, ∑ b ∈ range 22, hhq 22 z l n a * hhq 22 z l m b * (√(56 ^ (2 * l + 3) / lgg l a a) * √(56 ^ (2 * l + 3) / lgg l b b)) / 56 ^ (2 * l + 3) * lgg l a b
  · simp only [oc, sum_mul_sum]; simp only [sum_mul]; rw [sum_44]; sc a _h; sc b _h
    --> a : ℕ;  _h✝ : a ∈ range 22;  b : ℕ;  _h : b ∈ range 22
    --> ⊢ ∑ a_1 ∈ range 22, ∑ b_1 ∈ range 22, hhq 22 z l n a * (√(56.0 ^ (2 * l + 3) / lgg l a a) * lag l a a_1 * 56.0 ^ a_1) * (hhq 22 z l m b * (√(56.0 ^ (2 * l + 3) / lgg l b b) * lag l b b_1 * 56.0 ^ b_1)) * mom (l + a_1 + 1 + (l + b_1 + 1)) = …
    conv_rhs => rhs; rw [lgg]
    --> ⊢ … = … * ∑ i ∈ range 22, ∑ j ∈ range 22, lag l a i * lag l b j * ↑(2 * l + i + j + 2).factorial
    simp only [mul_sum, dc56]; sc i _h; sc j _h
    --> i : ℕ;  _h✝ : i ∈ range 22;  j : ℕ;  _h : j ∈ range 22
    --> ⊢ hhq 22 z l n a * (√(56 ^ (2 * l + 3) / lgg l a a) * lag l a i * 56 ^ i) * (hhq 22 z l m b * (√(56 ^ (2 * l + 3) / lgg l b b) * lag l b j * 56 ^ j)) * mom (l + i + 1 + (l + j + 1)) = … * (lag l a i * lag l b j * ↑(2 * l + i + j + 2).factorial)
    rw [mom, show l + i + 1 + (l + j + 1) = 2 * l + i + j + 2 by ring, dc56]
    --> ⊢ … * (↑(2 * l + i + j + 2).factorial / 56 ^ (2 * l + i + j + 2 + 1)) = …
    generalize √(56 ^ (2 * l + 3) / lgg l a a) = p; generalize √(56 ^ (2 * l + 3) / lgg l b b) = q
    --> p q : ℝ
    --> ⊢ hhq 22 z l n a * (p * lag l a i * 56 ^ i) * (hhq 22 z l m b * (q * lag l b j * 56 ^ j)) * … = hhq 22 z l n a * hhq 22 z l m b * (p * q) / 56 ^ (2 * l + 3) * …
    field_simp; /-> ⊢ hhq 22 z l n a * p * lag l a i * 56 ^ i * hhq 22 z l m b * q * lag l b j * 56 ^ j * 56 ^ (2 * l + 3) = hhq 22 z l n a * p * lag l a i * hhq 22 z l m b * q * lag l b j * 56 ^ (2 * l + i + j + 2 + 1) -/ ring
  --> ⊢ ∑ a ∈ range 22, ∑ b ∈ range 22, hhq 22 z l n a * hhq 22 z l m b * (√(56 ^ (2 * l + 3) / lgg l a a) * √(56 ^ (2 * l + 3) / lgg l b b)) / 56 ^ (2 * l + 3) * lgg l a b = if n = m then 1 else 0
  rw [← hhq_on (z := z) 22 l hn hm]; sc a ha
  --> a : ℕ;  ha : a ∈ range 22  ⊢ … = hhq 22 z l n a * hhq 22 z l m a
  have p := (F_lag l hl a (rg ha) a (rg ha)).1
  --> p : 0 < lgg l a a
  rw [sum_eq_single_of_mem a ha fun b hb e => by rw [(F_lag l hl a (rg ha) b (rg hb)).2.resolve_left e.symm, mul_zero], mul_self_sqrt (by positivity)]
  --> ⊢ hhq 22 z l n a * hhq 22 z l m a * (56 ^ (2 * l + 3) / lgg l a a) / 56 ^ (2 * l + 3) * lgg l a a = hhq 22 z l n a * hhq 22 z l m a
  field_simp
theorem orb_on (a : A < 81) (b : B < 81) (hn : n < 22) (hm : m < 22) : ∫ x, orb z A n x * orb z B m x = if A = B ∧ n = m then 1 else 0 := by
  have a' : A < 121 := by omega
  have b' : B < 121 := by omega
  refine ((HI.ss (s := range 22) (t := range 22) (oc z (lA A) n) (oc z (lA B) m) fun i _ j _ => bf_hi a' b' (lA A + i + 1) (lA B + j + 1)).ae ?_ ?_).2
  --> ⊢ ∀ᵐ (x : Space), (∑ i ∈ range 22, oc z (lA A) n i * bf A (lA A + i + 1) x) * ∑ j ∈ range 22, oc z (lA B) m j * bf B (lA B + j + 1) x = orb z A n x * orb z B m x
  · filter_upwards [ae_nz] with x h; /-> x : Space;  h : x ≠ 0 -/ simp only [orb, mon_bf a' _ h, mon_bf b' _ h]
  --> ⊢ (∑ i ∈ range 22, ∑ j ∈ range 22, oc z (lA A) n i * oc z (lA B) m j * if A = B then mom (lA A + i + 1 + (lA B + j + 1)) else 0) = if A = B ∧ n = m then 1 else 0
  by_cases e : A = B
  --> e : A = B
  · subst e; simp only [if_true, true_and]; /-> b : A < 81;  b' : A < 121  ⊢ ∑ x ∈ range 22, ∑ x_1 ∈ range 22, oc z (lA A) n x * oc z (lA A) m x_1 * mom (lA A + x + 1 + (lA A + x_1 + 1)) = if n = m then 1 else 0 -/ exact oc_on (by have := lA8 a; omega) hn hm
  --> e : ¬A = B
  · simp [e]
theorem orb_green (a : A < 121) (y) {g} (hg : Trial g) : form₁ (vn y) (orb z A n) g = ∫ x, horb y z A n x * g x := by
  have k (x : Space) (h : x ≠ 0) : LQ (orb z A n) x (2 * (vn y x * orb z A n x - horb y z A n x)) := by
    have r := norm_ne_zero_iff.2 h
    --> r : ‖x‖ ≠ 0
    refine (LQ.sum (range 22) fun j _ => (LQ.hyl (YP_harm a) j 0 h h).mul (oc z (lA A) n j)).eq (fun _ => by simp [orb, mon]) ?_
    --> ⊢ ∑ i ∈ range 22, oc z (lA A) n i * (‖x‖ ^ i * Ee ‖x‖ * ‖x - 0‖ ^ 0 * (ev (YP A) x * (↑i * (↑i + 1 + 2 * ↑(lA A)) / ‖x‖ ^ 2 - 56 * (↑i + 1 + ↑(lA A)) / ‖x‖ + 784 + ↑0 * (↑0 + 1 + 2 * ↑(lA A)) / ‖x - 0‖ ^ 2 + (↑i / ‖x‖ - 28) / ‖x‖ * (↑0 / ‖x - 0‖ ^ 2) * (‖x‖ ^ 2 + ‖x - 0‖ ^ 2 - ‖0‖ ^ 2)) - 2 * ↑0 / ‖x - 0‖ ^ 2 * pd 0 (ev (YP A)) x)) = 2 * …
    simp only [orb, horb, hco, sum_mul]; rw [sum_comm, mul_sum, ← sum_sub_distrib, mul_sum]; sc j hj
    --> j : ℕ;  hj : j ∈ range 22  ⊢ (long)
    have := rg hj
    --> this : j < 22  ⊢ (long)
    simp only [mul_assoc (oc _ _ _ _), ← mul_sum]
    simp only [add_mul, sum_add_distrib, ite_mul, zero_mul, sum_ite_eq', mem_range, show j - 1 < 23 by omega, show j < 23 by omega, show j + 1 < 23 by omega, if_true, mon, vn, Nat.cast_zero, sub_zero]
    cases j with
    --> hj : 0 ∈ range 22;  this : 0 < 22  ⊢ (long)
    | zero => norm_num; field_simp; /-> ⊢ oc z (lA A) n 0 * Ee ‖x‖ * ev (YP A) x * (-(56 * (1 + ↑(lA A))) + ‖x‖ * 784) = oc z (lA A) n 0 * Ee ‖x‖ * ev (YP A) x * 2 * (-(31 * ↑y) - (28 * (↑(lA A) + 1) - 31 * ↑y + -(‖x‖ * 392))) -/ ring
    --> hj : j + 1 ∈ range 22;  this : j + 1 < 22  ⊢ (long)
    | succ j => norm_num; field_simp; /-> ⊢ oc z (lA A) n (j + 1) * ‖x‖ ^ (j + 1) * Ee ‖x‖ * ev (YP A) x * ((↑j + 1) * (↑j + 1 + 1 + 2 * ↑(lA A)) - ‖x‖ * 56 * (↑j + 1 + 1 + ↑(lA A)) + ‖x‖ ^ 2 * 784) = oc z (lA A) n (j + 1) * Ee ‖x‖ * ev (YP A) x * ‖x‖ * (-(‖x‖ ^ (j + 1) * 2 * 31 * ↑y) - (-((↑j + 1) * (↑j + 1 + 2 * ↑(lA A) + 1) * ‖x‖ ^ j) + ‖x‖ ^ (j + 1) * 2 * (28 * (↑(lA A) + (↑j + 1) + 1) - 31 * ↑y) + -(2 * 392 * ‖x‖ ^ (j + 1 + 1)))) -/ ring
  exact green₁ [0] (vn_w y) (orb_trial ..) hg (by unfold horb; fun_prop) (fun x h => (k x (by simpa using h)).1) fun x h => by rw [(k x (by simpa using h)).2]; /-> x : Space;  h : x ∉ [0]  ⊢ -(2 * (vn y x * orb z A n x - horb y z A n x)) / 2 + vn y x * orb z A n x = horb y z A n x -/ ring
theorem horb_orb (a : A < 121) (b : B < 121) (y) : ∫ x, horb y z A m x * orb z B n x = if A = B then hrad y z (lA A) n m else 0 := by
  refine ((HI.ss (s := range 23) (t := range 22) (hco y z (lA A) m) (oc z (lA B) n) fun i _ j _ => bf_hi a b (lA A + i) (lA B + j + 1)).ae ?_ ?_).2
  --> ⊢ ∀ᵐ (x : Space), (∑ i ∈ range 23, hco y z (lA A) m i * bf A (lA A + i) x) * ∑ j ∈ range 22, oc z (lA B) n j * bf B (lA B + j + 1) x = horb y z A m x * orb z B n x
  · filter_upwards [ae_nz] with x h; simp only [horb, mon_bf' a _ h]; /-> x : Space;  h : x ≠ 0  ⊢ … = (∑ i ∈ range 23, hco y z (lA A) m i * bf A (lA A + i) x) * orb z B n x -/ simp only [orb, mon_bf b _ h]
  --> ⊢ (∑ i ∈ range 23, ∑ j ∈ range 22, hco y z (lA A) m i * oc z (lA B) n j * if A = B then mom (lA A + i + (lA B + j + 1)) else 0) = …
  by_cases e : A = B
  --> e : A = B
  · subst e; simp only [if_true, hrad]; sc i _h; sc j _h; congr 2; /-> b : A < 121;  i : ℕ;  _h✝ : i ∈ range 23;  j : ℕ;  _h : j ∈ range 22  ⊢ lA A + i + (lA A + j + 1) = 2 * lA A + i + j + 1 -/ ring
  --> e : ¬A = B
  · simp [e]
theorem horb_horb (a : A < 121) (b : B < 121) : ∫ x, horb 1 z A n x * horb 1 z B m x = if A = B then hgam z (lA A) n m + ∑ i ∈ range 22, hrad 1 z (lA A) i n * hrad 1 z (lA A) i m else 0 := by
  refine ((HI.ss (s := range 23) (t := range 23) (hco 1 z (lA A) n) (hco 1 z (lA B) m) fun i _ j _ => bf_hi a b (lA A + i) (lA B + j)).ae ?_ ?_).2
  --> ⊢ ∀ᵐ (x : Space), (∑ i ∈ range 23, hco 1 z (lA A) n i * bf A (lA A + i) x) * ∑ j ∈ range 23, hco 1 z (lA B) m j * bf B (lA B + j) x = horb 1 z A n x * horb 1 z B m x
  · filter_upwards [ae_nz] with x h; simp only [horb, mon_bf' a _ h, mon_bf' b _ h]
  --> ⊢ (∑ i ∈ range 23, ∑ j ∈ range 23, hco 1 z (lA A) n i * hco 1 z (lA B) m j * if A = B then mom (lA A + i + (lA B + j)) else 0) = …
  by_cases e : A = B
  --> e : A = B
  · subst e; simp only [if_true, hgam, sub_add_cancel]; sc i _h; sc j _h; congr 2; /-> b : A < 121;  i : ℕ;  _h✝ : i ∈ range 23;  j : ℕ;  _h : j ∈ range 23  ⊢ lA A + i + (lA A + j) = 2 * lA A + i + j -/ ring
  --> e : ¬A = B
  · simp [e]
def ob (z i : ℕ) : Space → ℝ := orb z (i / 22) (i % 22)
theorem ob_on (z) : Orbitals 1782 (ob z) := ⟨fun _ _ => orb_trial .., fun i a j b => by
  --> ⊢ ∫ (y : Space), ob z i y * ob z j y = if i = j then 1 else 0
  unfold ob; rw [orb_on (by omega) (by omega) (by omega) (by omega)]; /-> ⊢ (if i / 22 = j / 22 ∧ i % 22 = j % 22 then 1 else 0) = if i = j then 1 else 0 -/ exact if_congr (by omega) rfl rfl⟩
theorem Ext.orb {N b} (e : Ext 1782 (ob z) N b) (a : A < 81) (h : n < 22) : b (22 * A + n) = orb z A n := by
  rw [e.eq _ (by omega), ob]; /-> ⊢ GA.orb z ((22 * A + n) / 22) ((22 * A + n) % 22) = GA.orb z A n -/ congr 1 <;> omega
theorem sum_blk (a b : ℕ) (f : ℕ → ℝ) : ∑ i ∈ range (b * a), f i = ∑ A ∈ range a, ∑ n ∈ range b, f (b * A + n) := by
  induction a with
  --> ⊢ ∑ i ∈ range (b * 0), f i = ∑ A ∈ range 0, ∑ n ∈ range b, f (b * A + n)
  | zero => simp
  --> ih : ∑ i ∈ range (b * a), f i = ∑ A ∈ range a, ∑ n ∈ range b, f (b * A + n)
  --> ⊢ ∑ i ∈ range (b * (a + 1)), f i = ∑ A ∈ range (a + 1), ∑ n ∈ range b, f (b * A + n)
  | succ a ih => rw [Nat.mul_succ, sum_range_add, ih, sum_range_succ]
theorem PP_eq (z l n k m) (r : ℝ) : ∑ e ∈ range 43, PP z l n k m e * r ^ e = (∑ j ∈ range 22, oc z l n j * r ^ j) * ∑ j ∈ range 22, oc z k m j * r ^ j := by
  simp only [PP, sum_mul]; rw [sum_comm]; sc i hi
  --> i : ℕ;  hi : i ∈ range 22
  --> ⊢ ∑ x ∈ range 43, (if i ≤ x ∧ x - i < 22 then oc z l n i * oc z k m (x - i) else 0) * r ^ x = oc z l n i * r ^ i * ∑ j ∈ range 22, oc z k m j * r ^ j
  have := rg hi
  --> this : i < 22
  simp only [ite_mul, zero_mul]; rw [← sum_filter, mul_sum]; symm
  --> ⊢ ∑ i_1 ∈ range 22, oc z l n i * r ^ i * (oc z k m i_1 * r ^ i_1) = ∑ a ∈ range 43 with i ≤ a ∧ a - i < 22, oc z l n i * oc z k m (a - i) * r ^ a
  refine sum_nbij' (· + i) (· - i) ?_ ?_ ?_ ?_ ?_ <;> simp only [mem_filter, mem_range, Nat.add_sub_cancel] <;> intros <;> first | omega | trivial | ring
theorem ae_two : ∀ᵐ x : Config 2, x 0 ≠ 0 ∧ x 1 ≠ 0 ∧ x 0 ≠ x 1 := by
  filter_upwards [ae_particle ae_nz (0 : Fin 2), ae_particle ae_nz (1 : Fin 2), ae_distinct (N := 2)] with x a b c using ⟨a, b, c 0 1 (by decide)⟩
def kc (c : ℕ) (x : Config 2) : ℝ := ‖x 0 - x 1‖ ^ c / ‖x 0 - x 1‖ ^ 2
theorem orb4 {a b r} (hA : A < 81) (hB : B < 81) (ha : a < 81) (hb : b < 9) (hr : r / 2 = lA b) (c k) :
    ∫ x : Config 2, kc c x * (orb z A n (x 0) * orb z B m (x 1) * (orb z a k (x 0) * orb z b (r % 2) (x 1))) =
    ∑ j ∈ range (r / 2 + 1), an0 A B a b j * R4 z c j (lA A) (lA B) (lA a) r n m k := by
  refine ((HI.sum (range 43) fun e _ => HI.sum (range 43) fun f _ => (TB (A := A) (B := B) (a := a) (b := b) (α := lA A + lA a + e + 2) (β := lA B + lA b + f + 2) (γ := c)
    (by omega) hB (by omega) hb (by omega) (by omega) (by omega)).mul (PP z (lA A) n (lA a) k e * PP z (lA B) m (lA b) (r % 2) f)).ae ?_ ?_).2
  --> ⊢ ∀ᵐ (x : Config 2), ∑ i ∈ range 43, ∑ i_1 ∈ range 43, PP z (lA A) n (lA a) k i * PP z (lA B) m (lA b) (r % 2) i_1 * (Yh A (x 0) * Yh B (x 1) * (Yh a (x 0) * Yh b (x 1)) * Kn (lA A + lA a + i + 2) (lA B + lA b + i_1 + 2) c x) = …
  · filter_upwards [ae_two] with x ⟨p, q, _⟩
    --> x : Config 2;  p : x 0 ≠ 0;  q : x 1 ≠ 0;  right✝ : x 0 ≠ x 1
    have := norm_ne_zero_iff.2 p; have := norm_ne_zero_iff.2 q
    --> this✝ : ‖x 0‖ ≠ 0;  this : ‖x 1‖ ≠ 0
    trans (∑ e ∈ range 43, PP z (lA A) n (lA a) k e * ‖x 0‖ ^ e) * (∑ e ∈ range 43, PP z (lA B) m (lA b) (r % 2) e * ‖x 1‖ ^ e) *
      (Yh A (x 0) * Yh B (x 1) * (Yh a (x 0) * Yh b (x 1)) * Kn (lA A + lA a + 2) (lA B + lA b + 2) c x)
    --> ⊢ … = ((∑ e ∈ range 43, PP z (lA A) n (lA a) k e * ‖x 0‖ ^ e) * ∑ e ∈ range 43, PP z (lA B) m (lA b) (r % 2) e * ‖x 1‖ ^ e) * (Yh A (x 0) * Yh B (x 1) * (Yh a (x 0) * Yh b (x 1)) * Kn (lA A + lA a + 2) (lA B + lA b + 2) c x)
    · rw [sum_mul_sum]; simp only [sum_mul]; sc e _h; sc f _h; unfold Kn K1; /-> e : ℕ;  _h✝ : e ∈ range 43;  f : ℕ;  _h : f ∈ range 43  ⊢ (long) -/ ring
    --> ⊢ ((∑ e ∈ range 43, PP z (lA A) n (lA a) k e * ‖x 0‖ ^ e) * ∑ e ∈ range 43, PP z (lA B) m (lA b) (r % 2) e * ‖x 1‖ ^ e) * (… * Kn (lA A + lA a + 2) (lA B + lA b + 2) c x) = …
    rw [PP_eq, PP_eq, orb_Yh (by omega) p, orb_Yh (by omega) p, orb_Yh (by omega) q, orb_Yh (by omega) q]; unfold Kn K1 kc
    have dv {r : ℝ} (h : r ≠ 0) (n : ℕ) : r ^ (n + 2) / r ^ 2 = r ^ n := by rw [pow_add, mul_div_cancel_right₀ _ (pow_ne_zero 2 h)]
    simp only [dv ‹‖x 0‖ ≠ 0›, dv ‹‖x 1‖ ≠ 0›]; ring
  --> ⊢ ∑ i ∈ range 43, ∑ i_1 ∈ range 43, PP z (lA A) n (lA a) k i * PP z (lA B) m (lA b) (r % 2) i_1 * ∑ k ∈ range (lA b + 1), an0 A B a b k * JJ (lA B + lA b - 2 * k) (lA A + lA a + i + 2) (lA B + lA b + i_1 + 2) c = …
  simp only [R4, PJ, hr, mul_sum]; symm; rw [sum_comm]; sc e _h; rw [sum_comm]; sc f _h; sc j _h; /-> e : ℕ;  _h✝¹ : e ∈ range 43;  f : ℕ;  _h✝ : f ∈ range 43;  j : ℕ;  _h : j ∈ range (lA b + 1)  ⊢ an0 A B a b j * (PP z (lA A) n (lA a) k e * (PP z (lA B) m (lA b) (r % 2) f * JJ (lA B + lA b - 2 * j) (lA A + lA a + e + 2) (lA B + lA b + f + 2) c)) = PP z (lA A) n (lA a) k e * PP z (lA B) m (lA b) (r % 2) f * (an0 A B a b j * JJ (lA B + lA b - 2 * j) (lA A + lA a + e + 2) (lA B + lA b + f + 2) c) -/ ring
end GA
end
end

-- Module Hyd
section
noncomputable section
namespace GA
open QM Finset Real MeasureTheory Filter Topology Numerics
set_option maxHeartbeats 200000
variable [FOrb] {z A B n m : ℕ}
theorem YR_ev (A) (x : Space) : ev (YR A) x = ∑ t ∈ range (nt A), yc A t * (x 0 ^ ye A t 0 * x 1 ^ ye A t 1 * x 2 ^ ye A t 2) := by
  simp [ev, YR, mo, Fin.prod_univ_three]
theorem YP_ev (A) (x : Space) : ev (YP A) x = ny A * ev (YR A) x := by simp [ev, YP]
def shK (l k : ℕ) : ℝ := if l < 2 then 1 else if k = 0 then 6 else if k = 2 then 1 / 2 else 3
theorem sh_eq {l k : ℕ} (hl : l < 3) (hk : k < 2 * l + 1) : ∃ c : ℝ, ∀ x : Space, solidHarmonic l (k - l) x = c * (shK l k * ev (YR (l * l + k)) x) := by
  unfold solidHarmonic
  --> ⊢ ∃ c, ∀ (x : Space), √((2 * ↑l + 1) * ↑(l - (↑k - ↑l).natAbs).factorial / ((if ↑k - ↑l = 0 then 4 else 2) * π * ↑(l + (↑k - ↑l).natAbs).factorial)) * (legendreFactor (↑k - ↑l).natAbs (x.ofLp 2) (‖x‖ ^ 2) (l - (↑k - ↑l).natAbs) * ((if 0 ≤ ↑k - ↑l then 1 else -Complex.I) * (↑(x.ofLp 0) + ↑(x.ofLp 1) * Complex.I) ^ (↑k - ↑l).natAbs).re) = …
  refine ⟨_, fun x => congrArg (HMul.hMul _) ?_⟩
  --> x : Space  ⊢ … * … = shK l k * ev (YR (l * l + k)) x
  rw [YR_ev, nsq3]
  --> ⊢ legendreFactor (↑k - ↑l).natAbs (x.ofLp 2) (x.ofLp 0 ^ 2 + x.ofLp 1 ^ 2 + x.ofLp 2 ^ 2) (l - (↑k - ↑l).natAbs) * … = shK l k * ∑ t ∈ range (nt (l * l + k)), yc (l * l + k) t * (x.ofLp 0 ^ ye (l * l + k) t 0 * x.ofLp 1 ^ ye (l * l + k) t 1 * x.ofLp 2 ^ ye (l * l + k) t 2)
  interval_cases l <;> interval_cases k <;> norm_num [legendreFactor, shK, nt, yc, ye, sum_range_succ, prod_range_succ, pow_two] <;> ring
theorem lg_eq {l j : ℕ} (hl : l < 3) (hj : j < 3 - l) (r : ℝ) : laguerre j (2 * l + 1) (2 * (31 / (j + l + 1)) * r) = (j + 2 * l + 1).choose j * ∑ k ∈ range 3, hyc l j k * r ^ k := by
  interval_cases l <;> interval_cases j <;> norm_num [laguerre, hyc, sum_range_succ, Nat.choose] <;> ring
def ebf (A : ℕ) (a : ℝ) (k : ℕ) (x : Space) : ℝ := Yh A x * (‖x‖ ^ k * exp (-(a * ‖x‖))) / √(4 * π)
def hyf (A j : ℕ) (x : Space) : ℝ := ∑ k ∈ range 3, hyc (lA A) j k * ebf A (31 / (lA A + j + 1)) (lA A + k) x
theorem ebf_hi (hA : A < 121) (hB : B < 121) {a b : ℝ} (h : 0 < a + b) (i j) : HI volume (fun x => ebf A a i x * ebf B b j x) (if A = B then (i + j + 2).factorial / (a + b) ^ (i + j + 2 + 1) else 0) :=
  (HI.rad (F := fun r => r ^ (i + j) * exp (-((a + b) * r)) / √(4 * π) ^ 2) (by fun_prop) ((mom_hi' (i + j + 2) h).eq (fun r => by
    --> ⊢ r ^ (i + j + 2) * rexp (-((a + b) * r)) = 4 * π * r ^ 2 * (r ^ (i + j) * rexp (-((a + b) * r)) / √(4 * π) ^ 2)
    rw [sq_sqrt (by positivity)]; field_simp; ring) rfl) hA hB).eq (fun x => by simp only [ebf, add_mul, neg_add, exp_add]; ring) rfl
theorem hyf_sq (a : A < 121) (j) : ∫ x, hyf A j x * hyf A j x = hyn (lA A) j := by
  refine (HI.ss _ _ fun i _ k _ => ebf_hi a a (by positivity) _ _).2.trans ?_
  --> ⊢ (∑ i ∈ range 3, ∑ j_1 ∈ range 3, hyc (lA A) j i * hyc (lA A) j j_1 * if A = A then ↑(lA A + i + (lA A + j_1) + 2).factorial / (31 / (↑(lA A) + ↑j + 1) + 31 / (↑(lA A) + ↑j + 1)) ^ (lA A + i + (lA A + j_1) + 2 + 1) else 0) = hyn (lA A) j
  rw [hyn]; sc i _h; sc k _h
  --> i : ℕ;  _h✝ : i ∈ range 3;  k : ℕ;  _h : k ∈ range 3
  --> ⊢ (hyc (lA A) j i * hyc (lA A) j k * if A = A then ↑(lA A + i + (lA A + k) + 2).factorial / … ^ (lA A + i + (lA A + k) + 2 + 1) else 0) = hyc (lA A) j i * hyc (lA A) j k * (↑(2 * lA A + i + k + 2).factorial / (62 / (↑(lA A) + ↑j + 1)) ^ (2 * lA A + i + k + 3))
  rw [if_pos rfl, show lA A + i + (lA A + k) = 2 * lA A + i + k by ring, ← add_div]; /-> ⊢ hyc (lA A) j i * hyc (lA A) j k * (↑(2 * lA A + i + k + 2).factorial / ((31 + 31) / (↑(lA A) + ↑j + 1)) ^ (2 * lA A + i + k + 2 + 1)) = … -/ norm_num
theorem hyf_orb (a : A < 121) (b : B < 121) (j) : ∫ x, hyf A j x * orb z B n x = if A = B then hyo z (lA A) j n else 0 := by
  refine ((HI.ss (s := range 3) (t := range 22) (hyc (lA A) j) (oc z (lA B) n) fun i _ k _ => ebf_hi a b (a := 31 / (lA A + j + 1)) (b := 28) (by positivity) (lA A + i) (lA B + k)).ae ?_ ?_).2
  --> ⊢ ∀ᵐ (x : Space), (∑ i ∈ range 3, hyc (lA A) j i * ebf A (31 / (↑(lA A) + ↑j + 1)) (lA A + i) x) * ∑ j ∈ range 22, oc z (lA B) n j * ebf B 28 (lA B + j) x = hyf A j x * orb z B n x
  · filter_upwards [ae_nz] with x h
    --> x : Space;  h : x ≠ 0
    refine congrArg (HMul.hMul _) ?_; rw [orb]; sc k _h; simp only [ebf, mon, YP_Yh b h, Ee, neg_mul]; /-> k : ℕ;  _h : k ∈ range 22  ⊢ oc z (lA B) n k * (Yh B x * (‖x‖ ^ (lA B + k) * rexp (-(28 * ‖x‖))) / √(4 * π)) = oc z (lA B) n k * (Yh B x * ‖x‖ ^ lA B * (‖x‖ ^ k * (rexp (-(28 * ‖x‖)) / √(4 * π)))) -/ ring
  --> ⊢ (∑ i ∈ range 3, ∑ j_1 ∈ range 22, hyc (lA A) j i * oc z (lA B) n j_1 * if A = B then ↑(lA A + i + (lA B + j_1) + 2).factorial / (31 / (↑(lA A) + ↑j + 1) + 28) ^ (lA A + i + (lA B + j_1) + 2 + 1) else 0) = …
  by_cases e : A = B
  --> e : A = B
  · subst e; simp only [if_true, hyo]; sc i _h; sc k _h
    --> b : A < 121;  i : ℕ;  _h✝ : i ∈ range 3;  k : ℕ;  _h : k ∈ range 22
    --> ⊢ hyc (lA A) j i * oc z (lA A) n k * (↑(lA A + i + (lA A + k) + 2).factorial / (31 / (↑(lA A) + ↑j + 1) + 28) ^ (lA A + i + (lA A + k) + 2 + 1)) = hyc (lA A) j i * oc z (lA A) n k * (↑(2 * lA A + i + k + 2).factorial / (31 / (↑(lA A) + ↑j + 1) + 28) ^ (2 * lA A + i + k + 3))
    rw [show lA A + i + (lA A + k) = 2 * lA A + i + k by ring]
  --> e : ¬A = B
  · simp [e]
theorem lA_sq : ∀ l < 3, ∀ k < 2 * l + 1, lA (l * l + k) = l ∧ l * l + k < 9 := by decide +kernel
theorem hy_eq {l k j : ℕ} (hl : l < 3) (hk : k < 2 * l + 1) (hj : j < 3 - l) : ∃ c : ℝ, (∀ᵐ x, hydrogenState 31 (l, k - l, j) x = c * hyf (l * l + k) j x) ∧ c ^ 2 * hyn l j = 1 ∧ Trial (hydrogenState 31 (l, k - l, j)) := by
  obtain ⟨c, h⟩ := sh_eq hl hk
  --> c : ℝ;  h : ∀ (x : Space), solidHarmonic l (↑k - ↑l) x = c * (shK l k * ev (YR (l * l + k)) x)
  obtain ⟨e, a⟩ := lA_sq l hl k hk
  --> e : lA (l * l + k) = l;  a : l * l + k < 9
  have p := ny_pos (A := l * l + k) (by omega)
  --> p : 0 < ny (l * l + k)
  obtain ⟨d, hd⟩ : ∃ d : ℝ, ∀ r, radialSturmian (31 / (j + l + 1)) l j r = d * (r ^ l * laguerre j (2 * l + 1) (2 * (31 / (j + l + 1)) * r) * exp (-(31 / (j + l + 1)) * r)) := ⟨_, fun _ => rfl⟩
  obtain ⟨C, hC⟩ : ∃ c : ℝ, ∀ x, hydrogenState 31 (l, k - l, j) x = c * hyf (l * l + k) j x := by
    refine ⟨√31 / (j + l + 1) * d * c * shK l k * (j + 2 * l + 1).choose j * √(4 * π) / ny (l * l + k), fun x => ?_⟩
    --> x : Space
    --> ⊢ hydrogenState 31 (l, ↑k - ↑l, j) x = √31 / (↑j + ↑l + 1) * d * c * shK l k * ↑((j + 2 * l + 1).choose j) * √(4 * π) / ny (l * l + k) * hyf (l * l + k) j x
    simp only [hydrogenState, sturmian, timesHarmonic, hd, h, lg_eq hl hj, hyf, e, ebf, Yh, YP_ev, dir, mul_sum, sum_mul, neg_mul, add_comm (l : ℝ) j]
    --> ⊢ ∑ i ∈ range 3, √31 / (↑j + ↑l + 1) * (d * (‖x‖ ^ l * (↑((j + 2 * l + 1).choose j) * (hyc l j i * ‖x‖ ^ i)) * rexp (-(31 / (↑j + ↑l + 1) * ‖x‖))) * (c * (shK l k * ev (YR (l * l + k)) (‖x‖⁻¹ • x)))) = ∑ i ∈ range 3, … * (hyc l j i * (ny (l * l + k) * ev (YR (l * l + k)) (‖x‖⁻¹ • x) * (‖x‖ ^ (l + i) * rexp (-(31 / (↑j + ↑l + 1) * ‖x‖))) / √(4 * π)))
    sc i _h
    --> i : ℕ;  _h : i ∈ range 3
    --> ⊢ √31 / (↑j + ↑l + 1) * (d * (‖x‖ ^ l * (↑((j + 2 * l + 1).choose j) * (hyc l j i * ‖x‖ ^ i)) * rexp (-(31 / (↑j + ↑l + 1) * ‖x‖))) * (c * (shK l k * ev (YR (l * l + k)) (‖x‖⁻¹ • x)))) = √31 / (↑j + ↑l + 1) * d * c * shK l k * ↑((j + 2 * l + 1).choose j) * √(4 * π) / ny (l * l + k) * (hyc l j i * (ny (l * l + k) * ev (YR (l * l + k)) (‖x‖⁻¹ • x) * (‖x‖ ^ (l + i) * rexp (-(31 / (↑j + ↑l + 1) * ‖x‖))) / √(4 * π)))
    generalize exp _ = E; field_simp; /-> E : ℝ  ⊢ d * ‖x‖ ^ l * ↑((j + 2 * l + 1).choose j) * hyc l j i * ‖x‖ ^ i * E * c * shK l k * ev (YR (l * l + k)) ((1 / ‖x‖) • x) = d * ↑((j + 2 * l + 1).choose j) * hyc l j i * E * c * shK l k * ev (YR (l * l + k)) ((1 / ‖x‖) • x) * ‖x‖ ^ (l + i) -/ ring
  have M : ((l, k - l, j) : ℕ × ℤ × ℕ) ∈ hydrogenShells 3 := by simp [hydrogenShells]; /-> ⊢ (l < 3 ∧ (↑l ≤ ↑k + 3 ∧ ↑k ≤ 3 + ↑l) ∧ j < 3) ∧ (↑k - ↑l).natAbs ≤ l ∧ j + l < 3 -/ omega
  refine ⟨C, ae_of_all _ hC, ?_, trial_hydrogenState (by norm_num) M⟩
  --> ⊢ C ^ 2 * hyn l j = 1
  have := hydrogenState_orthonormal (Z := 31) (by norm_num) M M
  --> this : ∫ (x : Space), hydrogenState 31 (l, ↑k - ↑l, j) x * hydrogenState 31 (l, ↑k - ↑l, j) x = if (l, ↑k - ↑l, j) = (l, ↑k - ↑l, j) then 1 else 0
  have s := hyf_sq (A := l * l + k) (by omega) j
  --> s : ∫ (x : Space), hyf (l * l + k) j x * hyf (l * l + k) j x = hyn (lA (l * l + k)) j
  rw [e] at s; rw [if_pos rfl] at this
  --> this : ∫ (x : Space), hydrogenState 31 (l, ↑k - ↑l, j) x * hydrogenState 31 (l, ↑k - ↑l, j) x = 1
  --> s : ∫ (x : Space), hyf (l * l + k) j x * hyf (l * l + k) j x = hyn l j
  rw [← this, ← s, ← integral_const_mul]; congr 1; ext x; rw [hC]; /-> x : Space  ⊢ C ^ 2 * (hyf (l * l + k) j x * hyf (l * l + k) j x) = C * hyf (l * l + k) j x * (C * hyf (l * l + k) j x) -/ ring
theorem hyf_L2 (a : A < 81) {j} (h : j < 3 - lA A) : MemLp (hyf A j) 2 := by
  obtain ⟨l, hl, k, hk, rfl⟩ := (by decide +kernel : ∀ A < 81, lA A < 3 → ∃ l < 3, ∃ k < 2 * l + 1, A = l * l + k) A a (by omega)
  --> l : ℕ;  hl : l < 3;  k : ℕ;  hk : k < 2 * l + 1;  a : l * l + k < 81;  h : j < 3 - lA (l * l + k)
  --> ⊢ MemLp (hyf (l * l + k) j) 2 volume
  rw [(lA_sq l hl k hk).1] at h
  --> h : j < 3 - l
  obtain ⟨c, e, o, t⟩ := hy_eq hl hk h
  --> c : ℝ;  e : ∀ᵐ (x : Space), hydrogenState 31 (l, ↑k - ↑l, j) x = c * hyf (l * l + k) j x
  --> o : c ^ 2 * hyn l j = 1;  t : Trial (hydrogenState 31 (l, ↑k - ↑l, j))
  have : c ≠ 0 := by rintro rfl; /-> e : ∀ᵐ (x : Space), hydrogenState 31 (l, ↑k - ↑l, j) x = 0 * hyf (l * l + k) j x;  o : 0 ^ 2 * hyn l j = 1  ⊢ False -/ simp at o
  exact (t.memLp.const_mul c⁻¹).ae_eq (e.mono fun x e => by simp [e, this])
theorem hy_low {f : Space → ℝ} (hf : Trial f) : -(961 / 32) * (∫ x, f x ^ 2) - ∑ A ∈ range 81, ∑ j ∈ range (3 - lA A), hyl (lA A) j * (∫ x, hyf A j x * f x) ^ 2 ≤ form₁ (vn 1) f f := by
  have := hf.le_form₁ (vn_w 1) (s := hydrogenShells 3) (u := hydrogenState 31) (e := bohrLevel 31 3) (c := fun q => bohrLevel 31 3 - bohrLevel 31 (q.2.2 + q.1))
    (fun q h => by have := trial_hydrogenState (Z := 31) (by norm_num) h; fun_prop) fun g hg => by
      --> g : Space → ℝ;  hg : Test g
      --> ⊢ (bohrLevel 31 3 * ∫ (x : Space), g x ^ 2) - ∑ a ∈ hydrogenShells 3, (bohrLevel 31 3 - bohrLevel 31 (a.2.2 + a.1)) * (∫ (x : Space), hydrogenState 31 a x * g x) ^ 2 ≤ form₁ (vn 1) g g
      unfold vn; /-> ⊢ … ≤ form₁ (fun x => -(31 * ↑1) / ‖x‖) g g -/ simpa using hydrogen_shells (Z := 31) (by norm_num) 0 3 hg
  --> this : (bohrLevel 31 3 * ∫ (x : Space), f x ^ 2) - ∑ a ∈ hydrogenShells 3, (bohrLevel 31 3 - bohrLevel 31 (a.2.2 + a.1)) * (∫ (x : Space), hydrogenState 31 a x * f x) ^ 2 ≤ form₁ (vn 1) f f
  refine le_trans (le_of_eq ?_) this
  --> ⊢ … = (bohrLevel 31 3 * ∫ (x : Space), f x ^ 2) - ∑ a ∈ hydrogenShells 3, (bohrLevel 31 3 - bohrLevel 31 (a.2.2 + a.1)) * (∫ (x : Space), hydrogenState 31 a x * f x) ^ 2
  rw [sum_hydrogenShells, show bohrLevel 31 3 = -(961 / 32) by norm_num [bohrLevel], sub_right_inj]
  --> ⊢ … = ∑ l ∈ range 3, ∑ k ∈ range (2 * l + 1), ∑ j ∈ range (3 - l), (-(961 / 32) - bohrLevel 31 ((l, ↑k - ↑l, j).2.2 + (l, ↑k - ↑l, j).1)) * (∫ (x : Space), hydrogenState 31 (l, ↑k - ↑l, j) x * f x) ^ 2
  rw [← sum_subset (range_subset_range.2 (by omega : 9 ≤ 81)) fun A a b => by
    --> A : ℕ;  a : A ∈ range 81;  b : A ∉ range 9
    --> ⊢ ∑ j ∈ range (3 - lA A), hyl (lA A) j * (∫ (x : Space), hyf A j x * f x) ^ 2 = 0
    rw [show 3 - lA A = 0 by have := lA_le A (by have := rg a; omega) 2 (by omega); simp at b; omega]; /-> ⊢ ∑ j ∈ range 0, hyl (lA A) j * (∫ (x : Space), hyf A j x * f x) ^ 2 = 0 -/ simp]
  --> ⊢ ∑ x ∈ range 9, ∑ j ∈ range (3 - lA x), hyl (lA x) j * (∫ (x_1 : Space), hyf x j x_1 * f x_1) ^ 2 = …
  have s (F : ℕ → ℝ) : ∑ A ∈ range 9, F A = ∑ l ∈ range 3, ∑ k ∈ range (2 * l + 1), F (l * l + k) := by simp [sum_range_succ]; /-> ⊢ F 0 + F 1 + F 2 + F 3 + F 4 + F 5 + F 6 + F 7 + F 8 = F 0 + (F 1 + F 2 + F 3) + (F 4 + F 5 + F 6 + F 7 + F 8) -/ ring
  rw [s]; sc l hl; sc k hk; rw [(lA_sq l (rg hl) k (rg hk)).1]; sc j hj
  --> l : ℕ;  hl : l ∈ range 3;  k : ℕ;  hk : k ∈ range (2 * l + 1);  j : ℕ;  hj : j ∈ range (3 - l)
  --> ⊢ hyl l j * (∫ (x : Space), hyf (l * l + k) j x * f x) ^ 2 = …
  obtain ⟨c, e, o, _⟩ := hy_eq (rg hl) (rg hk) (rg hj)
  --> c : ℝ;  e : ∀ᵐ (x : Space), hydrogenState 31 (l, ↑k - ↑l, j) x = c * hyf (l * l + k) j x
  --> o : c ^ 2 * hyn l j = 1;  right✝ : Trial (hydrogenState 31 (l, ↑k - ↑l, j))
  have : ∫ x, hydrogenState 31 (l, k - l, j) x * f x = c * ∫ x, hyf (l * l + k) j x * f x := by
    rw [← integral_const_mul]; /-> ⊢ ∫ (x : Space), hydrogenState 31 (l, ↑k - ↑l, j) x * f x = ∫ (a : Space), c * (hyf (l * l + k) j a * f a) -/ exact integral_congr_ae (e.mono fun x e => by simp only [e]; /-> x : Space;  e : hydrogenState 31 (l, ↑k - ↑l, j) x = c * hyf (l * l + k) j x  ⊢ c * hyf (l * l + k) j x * f x = c * (hyf (l * l + k) j x * f x) -/ ring)
  rw [this, hyl, div_eq_mul_inv _ (hyn l j), ← eq_inv_of_mul_eq_one_left o, bohrLevel]; push_cast; field_simp; /-> ⊢ 961 * (32 - 2 * (↑l + ↑j + 1) ^ 2) * c ^ 2 * … * (↑j + ↑l + 1) ^ 2 = (↑l + ↑j + 1) ^ 2 * c ^ 2 * (∫ (x : Space), hyf (l * l + k) j x * f x) ^ 2 * (-(961 * 2 * (↑j + ↑l + 1) ^ 2) - -(32 * 31 ^ 2)) -/ ring
def SP : Finset (ℕ × ℕ) := range 81 ×ˢ range 22
theorem SPm {p : ℕ × ℕ} (h : p ∈ SP) : p.1 < 81 ∧ p.2 < 22 := by simpa [SP] using h
def I2 (f g : Space → ℝ) : ℝ := ∫ x, f x * g x
theorem I2c (f g) : I2 f g = I2 g f := by simp only [I2, mul_comm]
theorem I2n (f) : 0 ≤ I2 f f := integral_nonneg fun _ => mul_self_nonneg _
theorem I2s {f g h : Space → ℝ} (a : MemLp f 2) (b : MemLp g 2) (c : MemLp h 2) : I2 h (fun x => f x - g x) = I2 h f - I2 h g := by
  simp only [I2, mul_sub]; /-> ⊢ ∫ (x : Space), h x * f x - h x * g x = (∫ (x : Space), h x * f x) - ∫ (x : Space), h x * g x -/ exact integral_sub (c.integrable_mul a) (c.integrable_mul b)
def cb (u : ℕ → ℕ → Space → ℝ) (c : ℕ → ℕ → ℝ) (x : Space) : ℝ := ∑ A ∈ range 81, ∑ n ∈ range 22, c A n * u A n x
theorem cb_L2 {u} (h : ∀ A n, MemLp (u A n) 2) (c) : MemLp (cb u c) 2 := memLp_finset_sum _ fun _ _ => memLp_finset_sum _ fun _ _ => (h _ _).const_mul _
theorem cb_I2 {u} (h : ∀ A n, MemLp (u A n) 2) (c) {f : Space → ℝ} (a : MemLp f 2) : I2 f (cb u c) = ∑ A ∈ range 81, ∑ n ∈ range 22, c A n * I2 f (u A n) :=
  ((HI.sum (range 81) fun A _ => HI.sum (range 22) fun n _ => HI.mul (f := fun x => f x * u A n x) ⟨a.integrable_mul (h A n), rfl⟩ (c A n)).eq
    (fun x => by simp only [cb, mul_sum]; sc A _h; sc n _h; ring) rfl).2
theorem cb_one {u} (h : ∀ A n, MemLp (u A n) 2) (c) {f : Space → ℝ} (a : MemLp f 2) (hA : A < 81) {v : ℕ → ℝ} (e : ∀ B < 81, ∀ n < 22, I2 f (u B n) = if A = B then v n else 0) :
    I2 f (cb u c) = ∑ n ∈ range 22, c A n * v n := by
  rw [cb_I2 h c a, sum_comm]; sc n hn
  --> n : ℕ;  hn : n ∈ range 22  ⊢ ∑ x ∈ range 81, c x n * I2 f (u x n) = c A n * v n
  rw [sum_congr rfl fun B b => by rw [e B (rg b) n (rg hn)]]; /-> ⊢ (∑ B ∈ range 81, c B n * if A = B then v n else 0) = c A n * v n -/ simp [hA]
theorem orb_L2 (z A n) : MemLp (orb z A n) 2 := (orb_trial ..).memLp
theorem cb_trial (z c) : Trial (cb (orb z) c) := by unfold cb; /-> ⊢ Trial fun x => ∑ A ∈ range 81, ∑ n ∈ range 22, c A n * orb z A n x -/ fun_prop
theorem cb_coef (c) (a : A < 81) (h : n < 22) : I2 (orb z A n) (cb (orb z) c) = c A n := by
  rw [cb_one (orb_L2 z) c (orb_L2 ..) a (v := fun m => if n = m then 1 else 0) fun B b m k => by rw [I2, orb_on a b h k, ite_and]]; /-> ⊢ (∑ n_1 ∈ range 22, c A n_1 * if n = n_1 then 1 else 0) = c A n -/ simp [h]
theorem cb_green (c) {g} (hg : Trial g) : form₁ (vn 1) (cb (orb z) c) g = I2 g (cb (horb 1 z) c) := by
  rw [cb_I2 (horb_L2 1 z) c hg.memLp]; unfold cb; simp only [← sum_product']
  --> ⊢ form₁ (vn 1) (fun x => ∑ x_1 ∈ range 81 ×ˢ range 22, c x_1.1 x_1.2 * orb z x_1.1 x_1.2 x) g = ∑ x ∈ range 81 ×ˢ range 22, c x.1 x.2 * I2 g (horb 1 z x.1 x.2)
  rw [form₁_sum (vn_w 1) _ _ (fun _ _ => orb_trial ..) hg]; sc p hp
  --> p : ℕ × ℕ;  hp : p ∈ range 81 ×ˢ range 22
  --> ⊢ c p.1 p.2 * form₁ (vn 1) (orb z p.1 p.2) g = c p.1 p.2 * I2 g (horb 1 z p.1 p.2)
  rw [orb_green (by have := SPm hp; omega) 1 hg, I2c, I2]
theorem leakq {q f : Space → ℝ} (hq : MemLp q 2) (o : ∀ c, I2 q (cb (orb z) c) = 0) (hf : MemLp f 2) :
    I2 q f ^ 2 ≤ I2 q q * (I2 f f - ∑ A ∈ range 81, ∑ n ∈ range 22, I2 f (orb z A n) ^ 2) := by
  have p := cb_L2 (orb_L2 z) fun A n => I2 f (orb z A n)
  --> p : MemLp (cb (orb z) fun A n => I2 f (orb z A n)) 2 volume
  set g := cb (orb z) fun A n => I2 f (orb z A n) with hg
  have d : MemLp (fun x => f x - g x) 2 := hf.sub p
  have : I2 q (fun x => f x - g x) ^ 2 ≤ I2 q q * I2 (fun x => f x - g x) (fun x => f x - g x) := by simpa only [I2, pow_two] using cauchy_schwarz hq d
  have e : I2 g g = I2 f g := by
    rw [cb_I2 (orb_L2 z) _ p, cb_I2 (orb_L2 z) _ hf]; sc A a; sc n h; /-> A : ℕ;  a : A ∈ range 81;  n : ℕ;  h : n ∈ range 22  ⊢ I2 f (orb z A n) * I2 g (orb z A n) = I2 f (orb z A n) * I2 f (orb z A n) -/ rw [I2c g, hg, cb_coef _ (rg a) (rg h)]
  rw [I2s hf p hq, I2s hf p d, I2c (fun x => f x - g x), I2c (fun x => f x - g x), I2s hf p hf, I2s hf p p, e, I2c g f, sub_self, hg, o, cb_I2 (orb_L2 z) _ hf] at this
  --> this : (I2 q f - 0) ^ 2 ≤ I2 q q * (I2 f f - ∑ A ∈ range 81, ∑ n ∈ range 22, I2 f (orb z A n) * I2 f (orb z A n) - 0)
  simpa only [sub_zero, pow_two] using this
set_option maxHeartbeats 800000 in
theorem h_low {y} (hz : z < 3) (hy : y < 2) {f : Space → ℝ} (hf : Trial f) :
    -30.1 * I2 f f + ∑ A ∈ range 81, ∑ n ∈ range 22, (30.1 + eps y z (lA A) n) * I2 f (orb z A n) ^ 2 ≤ form₁ (vn 1) f f := by
  obtain ⟨c, hc⟩ : ∃ c : ℕ → ℕ → ℝ, ∀ A n, I2 f (orb z A n) = c A n := ⟨_, fun _ _ => rfl⟩
  obtain ⟨d, hd⟩ : ∃ d : ℕ → ℕ → ℝ, ∀ A n, d A n = ∑ m ∈ range 22, Zm z (lA A) n m * c A m := ⟨_, fun _ _ => rfl⟩
  have O := orb_L2 z; have Hh := horb_L2 1 z; have F := hf.memLp
  --> O : ∀ (A n : ℕ), MemLp (orb z A n) 2 volume;  Hh : ∀ (A n : ℕ), MemLp (horb 1 z A n) 2 volume
  --> F : MemLp f 2 volume
  have P := cb_L2 O c; have G := cb_L2 O d; have K := cb_L2 Hh d
  --> P : MemLp (cb (orb z) c) 2 volume;  G : MemLp (cb (orb z) d) 2 volume
  --> K : MemLp (cb (horb 1 z) d) 2 volume
  obtain ⟨q, Q, hq⟩ : ∃ q : Space → ℝ, MemLp q 2 ∧ ∀ {u}, MemLp u 2 → I2 q u = I2 u f - I2 u (cb (orb z) c) :=
    ⟨fun x => f x - cb (orb z) c x, F.sub P, fun h => by rw [I2c, I2s F P h]⟩
  have o (e) : I2 q (cb (orb z) e) = 0 := by
    rw [cb_I2 O e Q]; /-> ⊢ ∑ A ∈ range 81, ∑ n ∈ range 22, e A n * I2 q (orb z A n) = 0 -/ exact sum_eq_zero fun A a => sum_eq_zero fun n h => by rw [hq (O _ _), cb_coef _ (rg a) (rg h), I2c, hc]; /-> A : ℕ;  a : A ∈ range 81;  n : ℕ;  h : n ∈ range 22  ⊢ e A n * (c A n - c A n) = 0 -/ ring
  have qq : I2 q q = I2 f f - ∑ A ∈ range 81, ∑ n ∈ range 22, c A n * c A n := by
    rw [hq Q, o, hq F, cb_I2 O c F]; /-> ⊢ I2 f f - ∑ A ∈ range 81, ∑ n ∈ range 22, c A n * I2 f (orb z A n) - 0 = … -/ simp only [hc, sub_zero]
  have lt {A} (a : A ∈ range 81) : A < 121 := by have := rg a; /-> this : A < 81 -/ omega
  have Ko {A} (a : A ∈ range 81) (n) : I2 (cb (horb 1 z) d) (orb z A n) = ∑ m ∈ range 22, d A m * hrad 1 z (lA A) n m := by
    rw [I2c]; refine cb_one Hh d (O _ _) (rg a) fun B b m _ => ?_
    --> B : ℕ;  b : B < 81;  m : ℕ;  x✝ : m < 22
    --> ⊢ I2 (orb z A n) (horb 1 z B m) = if A = B then hrad 1 z (lA A) n m else 0
    rw [I2c, I2, horb_orb (by omega) (lt a)]; /-> ⊢ (if B = A then hrad 1 z (lA B) n m else 0) = if A = B then hrad 1 z (lA A) n m else 0 -/ by_cases e : A = B <;> simp [e, eq_comm]
  have l1 : I2 q (cb (horb 1 z) d) ^ 2 ≤ I2 q q * ∑ A ∈ range 81, ∑ n ∈ range 22, ∑ m ∈ range 22, d A n * d A m * hgam z (lA A) n m ∧ 0 ≤ ∑ A ∈ range 81, ∑ n ∈ range 22, ∑ m ∈ range 22, d A n * d A m * hgam z (lA A) n m := by
    have e : ∑ A ∈ range 81, ∑ n ∈ range 22, ∑ m ∈ range 22, d A n * d A m * hgam z (lA A) n m = I2 (cb (horb 1 z) d) (cb (horb 1 z) d) - ∑ A ∈ range 81, ∑ n ∈ range 22, I2 (cb (horb 1 z) d) (orb z A n) ^ 2 := by
      rw [cb_I2 Hh d K, ← sum_sub_distrib]; sc A a
      --> A : ℕ;  a : A ∈ range 81  ⊢ … = ∑ n ∈ range 22, d A n * I2 (cb (horb 1 z) d) (horb 1 z A n) - …
      have this (n) := cb_one Hh d (Hh A n) (rg a) fun B b m _ => horb_horb (m := m) (lt a) (by omega : B < 121)
      --> this : ∀ (n : ℕ), I2 (horb 1 z A n) (cb (horb 1 z) d) = ∑ n_1 ∈ range 22, d A n_1 * (hgam z (lA A) n n_1 + ∑ i ∈ range 22, hrad 1 z (lA A) i n * hrad 1 z (lA A) i n_1)
      simp only [Ko a]; simp only [I2c (cb _ _), this, pow_two, sum_mul_sum]
      --> ⊢ … = ∑ x ∈ range 22, d A x * ∑ n ∈ range 22, d A n * (hgam z (lA A) x n + ∑ i ∈ range 22, hrad 1 z (lA A) i x * hrad 1 z (lA A) i n) - ∑ x ∈ range 22, ∑ i ∈ range 22, ∑ j ∈ range 22, d A i * hrad 1 z (lA A) x i * (d A j * hrad 1 z (lA A) x j)
      conv_rhs => rhs; rw [sum_comm]
      --> ⊢ … = … - ∑ y ∈ range 22, ∑ x ∈ range 22, ∑ j ∈ range 22, d A y * hrad 1 z (lA A) x y * (d A j * hrad 1 z (lA A) x j)
      rw [← sum_sub_distrib]; sc n _h; rw [sum_comm, mul_sum, ← sum_sub_distrib]; sc m _h
      --> n : ℕ;  _h✝ : n ∈ range 22;  m : ℕ;  _h : m ∈ range 22
      --> ⊢ d A n * d A m * hgam z (lA A) n m = d A n * (d A m * (hgam z (lA A) n m + ∑ i ∈ range 22, hrad 1 z (lA A) i n * hrad 1 z (lA A) i m)) - ∑ x ∈ range 22, d A n * hrad 1 z (lA A) x n * (d A m * hrad 1 z (lA A) x m)
      rw [eq_sub_iff_add_eq]; simp only [mul_add, mul_sum]; congr 1; ring; sc i _h; /-> i : ℕ;  _h : i ∈ range 22  ⊢ d A n * hrad 1 z (lA A) i n * (d A m * hrad 1 z (lA A) i m) = d A n * (d A m * (hrad 1 z (lA A) i n * hrad 1 z (lA A) i m)) -/ ring
    rw [e]; refine ⟨leakq Q o K, sub_nonneg.2 ?_⟩
    --> ⊢ ∑ A ∈ range 81, ∑ n ∈ range 22, I2 (cb (horb 1 z) d) (orb z A n) ^ 2 ≤ I2 (cb (horb 1 z) d) (cb (horb 1 z) d)
    have := QM.bessel (u := fun p : ℕ × ℕ => orb z p.1 p.2) SP (fun _ _ => O _ _) (fun p a q b => by
      --> Q : MemLp q✝ 2 volume
      --> hq : ∀ {u : Space → ℝ}, MemLp u 2 volume → I2 q✝ u = I2 u f - I2 u (cb (orb z) c)
      --> o : ∀ (e : ℕ → ℕ → ℝ), I2 q✝ (cb (orb z) e) = 0
      --> qq : I2 q✝ q✝ = I2 f f - ∑ A ∈ range 81, ∑ n ∈ range 22, c A n * c A n;  p : ℕ × ℕ;  a : p ∈ SP
      --> q : ℕ × ℕ;  b : q ∈ SP
      --> ⊢ ∫ (x : Space), orb z p.1 p.2 x * orb z q.1 q.2 x ∂volume = if p = q then 1 else 0
      rw [orb_on (SPm a).1 (SPm b).1 (SPm a).2 (SPm b).2]; simp only [Prod.ext_iff]) K
    --> this : ∑ i ∈ SP, (∫ (x : Space), orb z i.1 i.2 x * cb (horb 1 z) d x ∂volume) ^ 2 ≤ ∫ (x : Space), cb (horb 1 z) d x ^ 2 ∂volume
    simpa only [SP, sum_product, I2, pow_two, mul_comm] using this
  have l2 : ∑ A ∈ range 81, ∑ j ∈ range (3 - lA A), hyl (lA A) j * I2 (hyf A j) (fun x => f x - cb (orb z) d x) ^ 2 ≤
      ∑ A ∈ range 81, ∑ j ∈ range (3 - lA A), (1.0002 * (hyl (lA A) j * (∑ n ∈ range 22, c A n * hyd z (lA A) j n) ^ 2) + 0.0041 * I2 q q) := by
    sl A a; sl j hj
    --> A : ℕ;  a : A ∈ range 81;  j : ℕ;  hj : j ∈ range (3 - lA A)  ⊢ … ≤ … + 41e-4 * I2 q q
    have U := hyf_L2 (rg a) (rg hj)
    --> U : MemLp (hyf A j) 2 volume
    have uo (B) (b : B < 81) (n) : I2 (hyf A j) (orb z B n) = _ := hyf_orb (lt a) (by omega) j
    --> uo : ∀ B < 81, ∀ (n : ℕ), I2 (hyf A j) (orb z B n) = if A = B then hyo z (lA A) j n else 0
    have uc (e) := cb_one O e U (rg a) fun B b n _ => uo B b n
    --> uc : ∀ (e : ℕ → ℕ → ℝ), I2 (hyf A j) (cb (orb z) e) = ∑ n ∈ range 22, e A n * hyo z (lA A) j n
    have e : I2 (hyf A j) (fun x => f x - cb (orb z) d x) = ∑ n ∈ range 22, c A n * hyd z (lA A) j n + I2 q (hyf A j) := by
      rw [I2s F G U, hq U, uc, uc]; simp only [hyd, mul_sub, sum_sub_distrib]
      --> ⊢ I2 (hyf A j) f - ∑ n ∈ range 22, d A n * hyo z (lA A) j n = ∑ x ∈ range 22, c A x * hyo z (lA A) j x - ∑ x ∈ range 22, c A x * ∑ j_1 ∈ range 22, hyo z (lA A) j j_1 * Zm z (lA A) j_1 x + (I2 (hyf A j) f - ∑ n ∈ range 22, c A n * hyo z (lA A) j n)
      rw [show ∑ n ∈ range 22, d A n * hyo z (lA A) j n = ∑ n ∈ range 22, c A n * ∑ i ∈ range 22, hyo z (lA A) j i * Zm z (lA A) i n by
        simp only [hd, sum_mul, mul_sum]; rw [sum_comm]; sc n _h; sc m _h; /-> n : ℕ;  _h✝ : n ∈ range 22;  m : ℕ;  _h : m ∈ range 22  ⊢ Zm z (lA A) m n * c A n * hyo z (lA A) j m = c A n * (hyo z (lA A) j m * Zm z (lA A) m n) -/ ring]
      --> ⊢ I2 (hyf A j) f - ∑ n ∈ range 22, c A n * ∑ i ∈ range 22, hyo z (lA A) j i * Zm z (lA A) i n = …
      ring
    have k := leakq Q o U
    --> k : I2 q (hyf A j) ^ 2 ≤ I2 q q * (I2 (hyf A j) (hyf A j) - ∑ A_1 ∈ range 81, ∑ n ∈ range 22, I2 (hyf A j) (orb z A_1 n) ^ 2)
    rw [sum_eq_single_of_mem A a fun B b e => by simp [uo B (rg b), e.symm], show I2 (hyf A j) (hyf A j) = _ from hyf_sq (lt a) j] at k
    --> k : I2 q (hyf A j) ^ 2 ≤ I2 q q * (hyn (lA A) j - ∑ n ∈ range 22, I2 (hyf A j) (orb z A n) ^ 2)
    simp only [uo A (rg a), if_true] at k
    --> k : I2 q (hyf A j) ^ 2 ≤ I2 q q * (hyn (lA A) j - ∑ x ∈ range 22, hyo z (lA A) j x ^ 2)
    obtain ⟨p, r⟩ := F_hleak z hz (lA A) (by have := rg hj; omega) j (rg hj)
    --> p : 0 ≤ hyl (lA A) j;  r : hyl (lA A) j * (hyn (lA A) j - ∑ n ∈ range 22, hyo z (lA A) j n ^ 2) ≤ 8e-7
    rw [e]
    --> ⊢ hyl (lA A) j * (∑ n ∈ range 22, c A n * hyd z (lA A) j n + I2 q (hyf A j)) ^ 2 ≤ …
    nlinarith only [mul_le_mul_of_nonneg_left k p, mul_le_mul_of_nonneg_left r (I2n q), I2n q, mul_nonneg p (sq_nonneg (∑ n ∈ range 22, c A n * hyd z (lA A) j n - 5000 * I2 q (hyf A j)))]
  have T := cb_trial z d
  --> T : Trial (cb (orb z) d)
  have l3 := hy_low (f := fun x => f x - cb (orb z) d x) (by fun_prop)
  --> l3 : (-(961 / 32) * ∫ (x : Space), (f x - cb (orb z) d x) ^ 2) - ∑ A ∈ range 81, ∑ j ∈ range (3 - lA A), hyl (lA A) j * (∫ (x : Space), hyf A j x * (f x - cb (orb z) d x)) ^ 2 ≤ form₁ (vn 1) (fun x => f x - cb (orb z) d x) fun x => f x - cb (orb z) d x
  have e3 : form₁ (vn 1) (fun x => f x - cb (orb z) d x) (fun x => f x - cb (orb z) d x) = form₁ (vn 1) f f - 2 * I2 f (cb (horb 1 z) d) + I2 (cb (orb z) d) (cb (horb 1 z) d) := by
    have t : ∀ i ∈ (univ : Finset (Fin 2)), Trial (![f, cb (orb z) d] i) := by simp [Fin.forall_fin_two, hf, T]
    have := form₁_sum_sum (vn_w 1) univ univ ![1, -1] ![1, -1] t t
    --> this : (form₁ (vn 1) (fun x => ∑ i, ![1, -1] i * ![f, cb (orb z) d] i x) fun x => ∑ j, ![1, -1] j * ![f, cb (orb z) d] j x) = ∑ i, ∑ j, ![1, -1] i * form₁ (vn 1) (![f, cb (orb z) d] i) (![f, cb (orb z) d] j) * ![1, -1] j
    simp [← sub_eq_add_neg] at this
    --> this : (form₁ (vn 1) (fun x => f x - cb (orb z) d x) fun x => f x - cb (orb z) d x) = form₁ (vn 1) f f - form₁ (vn 1) (cb (orb z) d) f - (form₁ (vn 1) f (cb (orb z) d) - form₁ (vn 1) (cb (orb z) d) (cb (orb z) d))
    rw [this, show form₁ (vn 1) f (cb (orb z) d) = form₁ (vn 1) (cb (orb z) d) f by simp only [form₁, mul_comm], cb_green d hf, cb_green d T]; /-> ⊢ form₁ (vn 1) f f - I2 f (cb (horb 1 z) d) - (I2 f (cb (horb 1 z) d) - I2 (cb (orb z) d) (cb (horb 1 z) d)) = … -/ ring
  have e4 : ∫ x, (f x - cb (orb z) d x) ^ 2 = I2 f f - 2 * I2 f (cb (orb z) d) + I2 (cb (orb z) d) (cb (orb z) d) := by
    have := I2s F G (h := fun x => f x - cb (orb z) d x) (F.sub G)
    --> this : (I2 (fun x => f x - cb (orb z) d x) fun x => f x - cb (orb z) d x) = I2 (fun x => f x - cb (orb z) d x) f - I2 (fun x => f x - cb (orb z) d x) (cb (orb z) d)
    rw [I2c _ f, I2c _ (cb _ _), I2s F G F, I2s F G G, I2c (cb _ _) f] at this
    --> this : … = I2 f f - I2 f (cb (orb z) d) - (I2 f (cb (orb z) d) - I2 (cb (orb z) d) (cb (orb z) d))
    simp only [pow_two]; /-> ⊢ ∫ (x : Space), (f x - cb (orb z) d x) * (f x - cb (orb z) d x) = … -/ exact this.trans (by ring)
  have l4 : ∑ A ∈ range 81, ∑ n ∈ range 22, (961 / 32 + eps y z (lA A) n) * (c A n * c A n) ≤ 2 * (I2 (cb (horb 1 z) d) (cb (orb z) c) + 961 / 32 * I2 f (cb (orb z) d))
      - (I2 (cb (horb 1 z) d) (cb (orb z) d) + 961 / 32 * I2 (cb (orb z) d) (cb (orb z) d) + 100 * ∑ A ∈ range 81, ∑ n ∈ range 22, ∑ m ∈ range 22, d A n * d A m * hgam z (lA A) n m)
      - 1.0002 * ∑ A ∈ range 81, ∑ j ∈ range (3 - lA A), hyl (lA A) j * (∑ n ∈ range 22, c A n * hyd z (lA A) j n) ^ 2 := by
    rw [cb_I2 O c K, cb_I2 O d K, cb_I2 O d F, cb_I2 O d G]
    --> ⊢ … ≤ 2 * (∑ A ∈ range 81, ∑ n ∈ range 22, c A n * I2 (cb (horb 1 z) d) (orb z A n) + 961 / 32 * ∑ A ∈ range 81, ∑ n ∈ range 22, d A n * I2 f (orb z A n)) - (∑ A ∈ range 81, ∑ n ∈ range 22, d A n * I2 (cb (horb 1 z) d) (orb z A n) + 961 / 32 * ∑ A ∈ range 81, ∑ n ∈ range 22, d A n * I2 (cb (orb z) d) (orb z A n) + …) - …
    simp only [mul_sum (range 81), ← sum_add_distrib (s := range 81), ← sum_sub_distrib (s := range 81)]; sl A a
    --> A : ℕ;  a : A ∈ range 81  ⊢ … ≤ 2 * (… + 961 / 32 * …) - (… + 961 / 32 * … + 100 * …) - 1.0002 * …
    have p := F_hlow (lA A) (by have := lA8 (rg a); omega) y hy z hz (c A)
    simp only [hlow, mul_sub, sub_mul, sum_sub_distrib] at p
    refine le_trans (le_of_eq ?_) ((sub_nonneg.1 p).trans (le_of_eq ?_))
    --> ⊢ … = ∑ x ∈ range 22, ∑ x_1 ∈ range 22, (c A x * if x = x_1 then 961 / 32 + eps y z (lA A) x else 0) * c A x_1
    · sc n h; simp [rg h]; /-> n : ℕ;  h : n ∈ range 22  ⊢ (961 / 32 + eps y z (lA A) n) * (c A n * c A n) = c A n * (961 / 32 + eps y z (lA A) n) * c A n -/ ring
    refine congrArg₂ _ (congrArg₂ _ ?_ ?_) ?_
    --> ⊢ ∑ x ∈ range 22, ∑ x_1 ∈ range 22, c A x * (2 * ∑ i ∈ range 22, hsh z (lA A) x i * Zm z (lA A) i x_1) * c A x_1 = …
    · trans ∑ n ∈ range 22, 2 * c A n * ∑ i ∈ range 22, d A i * hsh z (lA A) n i
      --> ⊢ … = ∑ n ∈ range 22, 2 * c A n * ∑ i ∈ range 22, d A i * hsh z (lA A) n i
      · sc n _h; simp only [hd, mul_sum, sum_mul]; rw [sum_comm]; sc i _h; sc m _h; /-> n : ℕ;  _h✝¹ : n ∈ range 22;  i : ℕ;  _h✝ : i ∈ range 22;  m : ℕ;  _h : m ∈ range 22  ⊢ c A n * (2 * (hsh z (lA A) n i * Zm z (lA A) i m)) * c A m = 2 * c A n * (Zm z (lA A) i m * c A m * hsh z (lA A) n i) -/ ring
      --> ⊢ ∑ n ∈ range 22, 2 * c A n * ∑ i ∈ range 22, d A i * hsh z (lA A) n i = …
      rw [mul_sum, ← sum_add_distrib, mul_sum]; sc n h
      --> n : ℕ;  h : n ∈ range 22  ⊢ … = 2 * (… + 961 / 32 * (d A n * I2 f (orb z A n)))
      simp only [Ko a, hc, hsh, mul_add, sum_add_distrib, mul_ite, mul_zero, sum_ite_eq, h, if_true]; /-> ⊢ 2 * c A n * ∑ x ∈ range 22, d A x * hrad 1 z (lA A) n x + 2 * c A n * (d A n * (961 / 32)) = 2 * (c A n * ∑ x ∈ range 22, d A x * hrad 1 z (lA A) n x) + 2 * (961 / 32 * (d A n * c A n)) -/ ring
    --> ⊢ ∑ x ∈ range 22, ∑ x_1 ∈ range 22, (c A x * ∑ i ∈ range 22, ∑ j ∈ range 22, Zm z (lA A) i x * Zm z (lA A) j x_1 * (hsh z (lA A) i j + 100 * hgam z (lA A) i j)) * c A x_1 = … + …
    · trans ∑ i ∈ range 22, ∑ j ∈ range 22, d A i * d A j * (hsh z (lA A) i j + 100 * hgam z (lA A) i j)
      --> ⊢ … = ∑ i ∈ range 22, ∑ j ∈ range 22, d A i * d A j * (hsh z (lA A) i j + 100 * hgam z (lA A) i j)
      · simp only [hd, sum_mul_sum]; simp only [mul_sum, sum_mul]; rw [sum_44]; sc i _h; sc j _h; sc n _h; sc m _h; /-> i : ℕ;  _h✝² : i ∈ range 22;  j : ℕ;  _h✝¹ : j ∈ range 22;  n : ℕ;  _h✝ : n ∈ range 22;  m : ℕ;  _h : m ∈ range 22  ⊢ c A n * (Zm z (lA A) i n * Zm z (lA A) j m * …) * c A m = Zm z (lA A) i n * c A n * (Zm z (lA A) j m * c A m) * … -/ ring
      --> ⊢ ∑ i ∈ range 22, ∑ j ∈ range 22, d A i * d A j * … = …
      rw [mul_sum, mul_sum, ← sum_add_distrib, ← sum_add_distrib]; sc n h
      --> n : ℕ;  h : n ∈ range 22
      --> ⊢ ∑ j ∈ range 22, d A n * d A j * (hsh z (lA A) n j + 100 * hgam z (lA A) n j) = … + 961 / 32 * (d A n * I2 (cb (orb z) d) (orb z A n)) + 100 * …
      rw [Ko a, I2c, cb_coef _ (rg a) (rg h)]
      --> ⊢ … = d A n * ∑ m ∈ range 22, d A m * hrad 1 z (lA A) n m + 961 / 32 * (d A n * d A n) + …
      simp only [hsh, mul_add, sum_add_distrib, mul_ite, mul_zero, sum_ite_eq, h, if_true, mul_sum]
      --> ⊢ ∑ x ∈ range 22, d A n * d A x * hrad 1 z (lA A) n x + d A n * d A n * (961 / 32) + ∑ x ∈ range 22, d A n * d A x * (100 * hgam z (lA A) n x) = ∑ i ∈ range 22, d A n * (d A i * hrad 1 z (lA A) n i) + 961 / 32 * (d A n * d A n) + ∑ i ∈ range 22, 100 * (d A n * d A i * hgam z (lA A) n i)
      refine congrArg₂ _ (congrArg₂ _ ?_ (by ring)) ?_ <;> (sc m _h; ring)
    --> ⊢ ∑ x ∈ range 22, ∑ x_1 ∈ range 22, c A x * (1.0002 * ∑ i ∈ range (3 - lA A), hyl (lA A) i * (hyd z (lA A) i x * hyd z (lA A) i x_1)) * c A x_1 = …
    · simp only [pow_two, sum_mul_sum]; simp only [mul_sum, sum_mul]; symm; rw [sum_comm]; sc n _h; rw [sum_comm]; sc m _h; sc j _h; /-> n : ℕ;  _h✝¹ : n ∈ range 22;  m : ℕ;  _h✝ : m ∈ range 22;  j : ℕ;  _h : j ∈ range (3 - lA A)  ⊢ 1.0002 * (hyl (lA A) j * (c A n * hyd z (lA A) j n * (c A m * hyd z (lA A) j m))) = c A n * (1.0002 * (hyl (lA A) j * (hyd z (lA A) j n * hyd z (lA A) j m))) * c A m -/ ring
  rw [e3, e4] at l3
  --> l3 : -(961 / 32) * (I2 f f - 2 * I2 f (cb (orb z) d) + I2 (cb (orb z) d) (cb (orb z) d)) - … ≤ form₁ (vn 1) f f - 2 * I2 f (cb (horb 1 z) d) + I2 (cb (orb z) d) (cb (horb 1 z) d)
  simp only [sum_add_distrib, ← mul_sum, sum_const, card_range, ← sum_smul, (by decide +kernel : ∑ A ∈ range 81, (3 - lA A) = 14)] at l2
  --> l2 : … ≤ 1.0002 * ∑ i ∈ range 81, ∑ i_1 ∈ range (3 - lA i), hyl (lA i) i_1 * (∑ n ∈ range 22, c i n * hyd z (lA i) i_1 n) ^ 2 + 41e-4 * 14 • I2 q q
  simp only [hc, add_mul, sum_add_distrib, ← mul_sum, pow_two (c _ _)] at l4 ⊢
  --> l4 : 961 / 32 * ∑ i ∈ range 81, ∑ i_1 ∈ range 22, c i i_1 * c i i_1 + ∑ x ∈ range 81, ∑ x_1 ∈ range 22, eps y z (lA x) x_1 * (c x x_1 * c x x_1) ≤ …
  --> ⊢ -30.1 * I2 f f + (30.1 * ∑ i ∈ range 81, ∑ i_1 ∈ range 22, c i i_1 * c i i_1 + ∑ x ∈ range 81, ∑ x_1 ∈ range 22, eps y z (lA x) x_1 * (c x x_1 * c x x_1)) ≤ form₁ (vn 1) f f
  have := hq K
  --> this : I2 q (cb (horb 1 z) d) = I2 (cb (horb 1 z) d) f - I2 (cb (horb 1 z) d) (cb (orb z) c)
  rw [I2c _ f] at this; rw [I2c (cb (orb z) d) (cb (horb 1 z) d)] at l3
  --> l3 : … ≤ … + I2 (cb (horb 1 z) d) (cb (orb z) d)
  --> this : I2 q (cb (horb 1 z) d) = I2 f (cb (horb 1 z) d) - I2 (cb (horb 1 z) d) (cb (orb z) c)
  generalize ∑ A ∈ range 81, ∑ n ∈ range 22, ∑ m ∈ range 22, d A n * d A m * hgam z (lA A) n m = S at l1 l4
  --> S : ℝ;  l1 : I2 q (cb (horb 1 z) d) ^ 2 ≤ I2 q q * S ∧ 0 ≤ S;  l4 : … ≤ … - (… + 100 * S) - …
  have l5 : -(0.01 * I2 q q + 100 * S) ≤ 2 * I2 q (cb (horb 1 z) d) :=
    (abs_le_of_sq_le_sq' (by nlinarith only [l1.1, sq_nonneg (0.01 * I2 q q - 100 * S)]) (by linarith only [I2n q, l1.2])).1
  change _ - ∑ A ∈ range 81, ∑ j ∈ range (3 - lA A), hyl (lA A) j * I2 (hyf A j) (fun x => f x - cb (orb z) d x) ^ 2 ≤ _ at l3
  --> l3 : … - ∑ A ∈ range 81, ∑ j ∈ range (3 - lA A), hyl (lA A) j * (I2 (hyf A j) fun x => f x - cb (orb z) d x) ^ 2 ≤ …
  simp only [nsmul_eq_mul, Nat.cast_ofNat] at l2
  --> l2 : … ≤ … + 41e-4 * (14 * I2 q q)
  linarith only [l2, l3, l4, l5, this, qq, I2n q]
end GA
end
end

-- Module Fock
section
noncomputable section
namespace GA
open QM.CI Finset
variable {p q r : ℕ} {u v : Vec} {S K : Finset ℕ}
def pr (v : Vec) (K : Finset ℕ) : Mat := fun p q => ann q (ann p v) K
lemma pr_anti (v K) : Anti (pr v K) := fun p q => by simp only [pr]; rw [ann_ann]; /-> ⊢ (-(ann q) ((ann p) v)) K = -(ann q) ((ann p) v) K -/ rfl
lemma ann3 (p q r) (v : Vec) : ann r (ann q (ann p v)) = ann q (ann p (ann r v)) := by
  rw [ann_ann r q, ann_ann r p]; /-> ⊢ -(ann q) (-(ann p) ((ann r) v)) = (ann q) ((ann p) ((ann r) v)) -/ simp
namespace Ham
variable (H : Ham)
def hA (p : ℕ) : Module.End ℝ Vec := ∑ s ∈ H.R, H.h p s • ann s
def G (p q : ℕ) : Module.End ℝ Vec := ∑ s ∈ H.R, ∑ t ∈ H.R, H.V p q s t • (ann t * ann s)
def F (p : ℕ) : Module.End ℝ Vec := H.hA p + ∑ b ∈ H.R, cre b * H.G p b
def cc (x : ℕ → ℕ → Vec) : Vec := (1/2 : ℝ) • ∑ p ∈ H.R, ∑ q ∈ H.R, cre p (cre q (x p q))
def op : Module.End ℝ Vec := ∑ p ∈ H.R, cre p * H.hA p + (1/2 : ℝ) • ∑ p ∈ H.R, ∑ q ∈ H.R, cre p * cre q * H.G p q
lemma op_eq (v) : H.op v = ∑ p ∈ H.R, cre p (H.hA p v) + H.cc fun p q => H.G p q v := by simp [op, cc]
lemma F_eq (v) : H.F p v = H.hA p v + ∑ b ∈ H.R, cre b (H.G p b v) := by simp [F]
lemma hA_apply (v K) : H.hA p v K = ∑ s ∈ H.R, H.h p s * ann s v K := by simp [hA]
lemma G_apply (v K) : H.G p q v K = H.v2 (pr v K) p q := by simp [G, v2, pr]
lemma G_anti (p q v) : H.G q p v = - H.G p q v := by ext K; /-> K : Finset ℕ  ⊢ (H.G q p) v K = (-(H.G p q) v) K -/ simp [G_apply, H.v2_anti (pr_anti v K) p q]
lemma ann_hA (v) : ann q (H.hA p v) = - H.hA p (ann q v) := by simp [hA, ann_ann q _ v]
lemma ann_G (v) : ann r (H.G p q v) = H.G p q (ann r v) := by simp [G, ann3 _ _ r v]
lemma ann_cc {x : ℕ → ℕ → Vec} (hx : ∀ p q, x q p = - x p q) (hr : r ∈ H.R) :
    ann r (H.cc x) = ∑ b ∈ H.R, cre b (x r b) + H.cc fun p q => ann r (x p q) := by
  simp only [cc, map_smul, map_sum, ann_cre, map_sub, apply_ite (cre _), map_zero, sum_sub_distrib, sum_ite_irrel, sum_const_zero, sum_ite_eq, hr, if_true]
  --> ⊢ (1 / 2) • (∑ x_1 ∈ H.R, (cre x_1) (x r x_1) - (∑ x_1 ∈ H.R, (cre x_1) (x x_1 r) - ∑ x_1 ∈ H.R, ∑ x_2 ∈ H.R, (cre x_1) ((cre x_2) ((ann r) (x x_1 x_2))))) = ∑ x_1 ∈ H.R, (cre x_1) (x r x_1) + (1 / 2) • ∑ x_1 ∈ H.R, ∑ x_2 ∈ H.R, (cre x_1) ((cre x_2) ((ann r) (x x_1 x_2)))
  rw [sum_congr rfl fun p _ => congrArg (cre p) (hx r p)]
  --> ⊢ (1 / 2) • (∑ x_1 ∈ H.R, (cre x_1) (x r x_1) - (∑ p ∈ H.R, (cre p) (-x r p) - …)) = …
  simp only [map_neg, sum_neg_distrib]; /-> ⊢ (1 / 2) • (∑ x_1 ∈ H.R, (cre x_1) (x r x_1) - (-∑ x_1 ∈ H.R, (cre x_1) (x r x_1) - …)) = … -/ module
lemma ann_op (hp : p ∈ H.R) (v) : ann p (H.op v) = H.op (ann p v) + H.F p v := by
  simp only [op_eq, F_eq, map_add, H.ann_cc (fun p q => H.G_anti p q v) hp, map_sum, ann_cre, ann_G, ann_hA, map_neg, sub_neg_eq_add, sum_add_distrib, sum_ite_eq, hp, if_true]; /-> ⊢ (H.hA p) v + ∑ x ∈ H.R, (cre x) ((H.hA x) ((ann p) v)) + (∑ b ∈ H.R, (cre b) ((H.G p b) v) + H.cc fun p_1 q => (H.G p_1 q) ((ann p) v)) = (∑ x ∈ H.R, (cre x) ((H.hA x) ((ann p) v)) + H.cc fun p_1 q => (H.G p_1 q) ((ann p) v)) + ((H.hA p) v + ∑ b ∈ H.R, (cre b) ((H.G p b) v)) -/ abel
lemma ann_F (hq : q ∈ H.R) (v) : ann q (H.F p v) = H.G p q v - H.F p (ann q v) := by
  simp only [F_eq, map_add, map_sum, ann_cre, ann_G, ann_hA, sum_sub_distrib, sum_ite_eq, hq, if_true]; /-> ⊢ -(H.hA p) ((ann q) v) + ((H.G p q) v - ∑ x ∈ H.R, (cre x) ((H.G p x) ((ann q) v))) = (H.G p q) v - ((H.hA p) ((ann q) v) + ∑ x ∈ H.R, (cre x) ((H.G p x) ((ann q) v))) -/ abel
lemma dot_cc (x v) : dot H.M (H.cc x) v = (∑ K ∈ H.R.powerset, H.ip (fun p q => x p q K) (pr v K)) / 2 := by
  simp only [cc, map_smul, map_sum, LinearMap.smul_apply, LinearMap.sum_apply, smul_eq_mul, ip, one_div, inv_mul_eq_div]
  --> ⊢ (∑ x_1 ∈ H.R, ∑ d ∈ H.R, ((dot H.M) ((cre x_1) ((cre d) (x x_1 d)))) v) / 2 = (∑ K ∈ H.R.powerset, ∑ x_1 ∈ H.R, ∑ x_2 ∈ H.R, x x_1 x_2 K * pr v K x_1 x_2) / 2
  rw [sum_rot H.R.powerset]; congr 1; sc p hp; sc q hq
  --> p : ℕ;  hp : p ∈ H.R;  q : ℕ;  hq : q ∈ H.R
  --> ⊢ ((dot H.M) ((cre p) ((cre q) (x p q)))) v = ∑ a ∈ H.R.powerset, x p q a * pr v a p q
  rw [dot_cre (mem_range.1 hp), dot_cre (mem_range.1 hq), dot_apply]; /-> ⊢ ∑ A ∈ (range H.M).powerset, x p q A * (ann q) ((ann p) v) A = ∑ a ∈ H.R.powerset, x p q a * pr v a p q -/ rfl
def hf (a b : ℕ → ℝ) : ℝ := ∑ p ∈ H.R, (∑ s ∈ H.R, H.h p s * a s) * b p
lemma hf_symm (a b) : H.hf a b = H.hf b a := by simp only [hf, sum_mul]; rw [sum_comm]; sc _ _; sc _ _; rw [H.hs]; /-> x✝³ : ℕ;  x✝² : x✝³ ∈ H.R;  x✝¹ : ℕ;  x✝ : x✝¹ ∈ H.R  ⊢ H.h x✝³ x✝¹ * a x✝³ * b x✝¹ = H.h x✝³ x✝¹ * b x✝¹ * a x✝³ -/ ring
lemma dot_op (u v) : dot H.M (H.op u) v = ∑ K ∈ H.R.powerset, (H.hf (ann · u K) (ann · v K) + H.ip (H.v2 (pr u K)) (pr v K) / 2) := by
  simp only [op_eq, map_add, LinearMap.add_apply, dot_cc, G_apply, sum_add_distrib, sum_div, map_sum, LinearMap.sum_apply, hf]
  --> ⊢ ∑ d ∈ H.R, ((dot H.M) ((cre d) ((H.hA d) u))) v + ∑ i ∈ H.R.powerset, H.ip (fun p q => H.v2 (pr u i) p q) (pr v i) / 2 = ∑ x ∈ H.R.powerset, ∑ x_1 ∈ H.R, (∑ x_2 ∈ H.R, H.h x_1 x_2 * (ann x_2) u x) * (ann x_1) v x + ∑ x ∈ H.R.powerset, H.ip (H.v2 (pr u x)) (pr v x) / 2
  congr 1; rw [sum_comm]; sc p hp; rw [dot_cre (mem_range.1 hp), dot_apply]; /-> p : ℕ;  hp : p ∈ H.R  ⊢ ∑ A ∈ (range H.M).powerset, (H.hA p) u A * (ann p) v A = ∑ x ∈ H.R.powerset, (∑ x_1 ∈ H.R, H.h p x_1 * (ann x_1) u x) * (ann p) v x -/ simp only [hA_apply]
lemma op_symm (u v) : dot H.M (H.op u) v = dot H.M (H.op v) u := by
  rw [dot_op, dot_op]; sc _ _; /-> x✝¹ : Finset ℕ;  x✝ : x✝¹ ∈ H.R.powerset  ⊢ (H.hf (fun x => (ann x) u x✝¹) fun x => (ann x) v x✝¹) + H.ip (H.v2 (pr u x✝¹)) (pr v x✝¹) / 2 = (H.hf (fun x => (ann x) v x✝¹) fun x => (ann x) u x✝¹) + H.ip (H.v2 (pr v x✝¹)) (pr u x✝¹) / 2 -/ rw [hf_symm, v2_symm]
end Ham

lemma ann_sum {M : ℕ} (hp : p ∈ range M) (g : Finset ℕ → ℝ) (u v : Vec) :
    ∑ K ∈ (range M).powerset, g K * (ann p u K * ann p v K) = ∑ S ∈ (range M).powerset, (if p ∈ S then g (S.erase p) else 0) * (u S * v S) := by
  rw [← insert_erase hp, sum_powerset_insert (by simp), sum_powerset_insert (by simp), ← sum_add_distrib, ← sum_add_distrib]
  --> ⊢ ∑ x ∈ ((range M).erase p).powerset, (g x * ((ann p) u x * (ann p) v x) + g (insert p x) * ((ann p) u (insert p x) * (ann p) v (insert p x))) = ∑ x ∈ ((range M).erase p).powerset, ((if p ∈ x then g (x.erase p) else 0) * (u x * v x) + (if p ∈ insert p x then g ((insert p x).erase p) else 0) * (u (insert p x) * v (insert p x)))
  sc K hK
  --> K : Finset ℕ;  hK : K ∈ ((range M).erase p).powerset
  --> ⊢ g K * ((ann p) u K * (ann p) v K) + g (insert p K) * ((ann p) u (insert p K) * (ann p) v (insert p K)) = (if p ∈ K then g (K.erase p) else 0) * (u K * v K) + (if p ∈ insert p K then g ((insert p K).erase p) else 0) * (u (insert p K) * v (insert p K))
  have : p ∉ K := fun h => by simpa using mem_powerset.1 hK h
  simp [ann_apply, this]; left; /-> ⊢ phase p K * u (insert p K) * (phase p K * v (insert p K)) = u (insert p K) * v (insert p K) -/ linear_combination (u (insert p K) * v (insert p K)) * phase_mul_self p K

structure Fk extends Ham where
  I : Finset ℕ
  hI : I ⊆ range M
  e0 : ℕ → ℝ
  e1 : ℕ → ℝ
  w : Mat
  E : ℝ
  h0 : ∀ a : ℕ → ℝ, ∑ p ∈ range M, e0 p * (a p * a p) ≤ toHam.hf a a
  h1' : ∀ a : ℕ → ℝ, ∑ p ∈ range M, e1 p * (a p * a p) ≤ toHam.hf a a
  hw : ∀ a : Mat, ∑ p ∈ I, ∑ q ∈ I, w p q * (a p q * a p q) ≤ toHam.ip (toHam.v2 a) a
namespace Fk
variable (H : Fk)
def X := H.R \ H.I
def ex (S : Finset ℕ) := #(S \ H.I)
def ww (m : Finset ℕ) : ℝ := (∑ q ∈ m, ∑ p ∈ m.erase q, H.w q p) / 2 - H.E
def Lam (m : Finset ℕ) : ℝ := ∑ p ∈ m, H.e1 p + H.ww m
def ee (K : Finset ℕ) (p : ℕ) := if H.ex K = 0 then H.e0 p else H.e1 p
def D (S : Finset ℕ) : ℝ := ∑ p ∈ S, H.ee (S.erase p) p + H.ww (S ∩ H.I)
def Q (u v : Vec) : ℝ := dot H.M (H.op u) v - H.E * dot H.M u v
def b1 (K : Finset ℕ) (u v : Vec) := H.hf (ann · u K) (ann · v K) - ∑ p ∈ H.R, H.ee K p * (ann p u K * ann p v K)
def b2 (K : Finset ℕ) (u v : Vec) := H.ip (H.v2 (pr u K)) (pr v K) - ∑ p ∈ H.I, ∑ q ∈ H.I, H.w p q * (pr u K p q * pr v K p q)
def Br (u v : Vec) := ∑ K ∈ H.R.powerset, ((if 2 ≤ H.ex K then H.b1 K u v else 0) + (if 1 ≤ H.ex K then H.b2 K u v else 0) / 2)
def Lv (P : ℕ → Prop) (v : Vec) := ∀ S, ¬ P (H.ex S) → v S = 0
lemma mem_X : p ∈ H.X ↔ p ∈ H.R ∧ p ∉ H.I := mem_sdiff
lemma sum_R (f : ℕ → ℝ) : ∑ p ∈ H.R, f p = ∑ p ∈ H.X, f p + ∑ p ∈ H.I, f p := (sum_sdiff H.hI).symm
lemma ex_zero : H.ex S = 0 ↔ S ⊆ H.I := by simp [ex]
lemma ex_insert (h : p ∉ S) : H.ex (insert p S) = H.ex S + if p ∈ H.I then 0 else 1 := by
  split_ifs with k
  --> k : p ∈ H.I  ⊢ H.ex (insert p S) = H.ex S + 0
  · simp [ex, insert_sdiff_of_mem _ k]
  --> k : p ∉ H.I  ⊢ H.ex (insert p S) = H.ex S + 1
  · simp [ex, insert_sdiff_of_notMem _ k, h]
variable {H}
lemma Lv.mono {P P' : ℕ → Prop} (h : H.Lv P v) (k : ∀ n, P n → P' n) : H.Lv P' v := fun S a => h S fun b => a (k _ b)
lemma Lv.an {P} (h : H.Lv P v) (p) : H.Lv (fun n => P (n + if p ∈ H.I then 0 else 1)) (ann p v) := fun S a => by
  --> ⊢ (ann p) v S = 0
  rw [ann_apply]; split_ifs with k; rfl; /-> k : p ∉ S  ⊢ phase p S * v (insert p S) = 0 -/ rw [h _ (by rwa [H.ex_insert k]), mul_zero]
lemma Lv.anI {P} (h : H.Lv P v) (hp : p ∈ H.I) : H.Lv P (ann p v) := by simpa [hp] using h.an p
lemma Lv.anX {P} (h : H.Lv P v) (hp : p ∈ H.X) : H.Lv (fun n => P (n + 1)) (ann p v) := by simpa [(H.mem_X.1 hp).2] using h.an p
lemma Lv.zero {P} (h : H.Lv P v) (k : ∀ n, ¬ P n) : v = 0 := funext fun S => h S (k _)
variable (H)
lemma Q_symm (u v) : H.Q u v = H.Q v u := by rw [Q, Q, H.op_symm, dot_comm u]
lemma Q_quad (c : ℝ) (u v) : H.Q (c • u + v) (c • u + v) = c^2 * H.Q u u + 2 * c * H.Q u v + H.Q v v := by
  have := H.Q_symm u v
  --> this : H.Q u v = H.Q v u
  simp [Q] at this ⊢; linear_combination -c * this
lemma Q_split (u v) : H.Q u v = ∑ S ∈ H.R.powerset, H.D S * (u S * v S) + ∑ K ∈ H.R.powerset, (H.b1 K u v + H.b2 K u v / 2) := by
  have a : ∑ K ∈ H.R.powerset, ∑ p ∈ H.R, H.ee K p * (ann p u K * ann p v K) = ∑ S ∈ H.R.powerset, (∑ p ∈ S, H.ee (S.erase p) p) * (u S * v S) := by
    rw [sum_comm, sum_congr rfl fun p hp => ann_sum hp _ u v, sum_comm]; sc S hS
    --> S : Finset ℕ;  hS : S ∈ H.R.powerset
    --> ⊢ ∑ x ∈ range H.M, (if x ∈ S then H.ee (S.erase x) x else 0) * (u S * v S) = …
    rw [← sum_mul, sum_ite_mem, inter_eq_right.2 (mem_powerset.1 hS)]
  have b : ∑ K ∈ H.R.powerset, ∑ p ∈ H.I, ∑ q ∈ H.I, H.w p q * (pr u K p q * pr v K p q) = ∑ S ∈ H.R.powerset, (∑ q ∈ S ∩ H.I, ∑ p ∈ (S ∩ H.I).erase q, H.w q p) * (u S * v S) := by
    simp only [pr]
    --> ⊢ ∑ K ∈ H.R.powerset, ∑ p ∈ H.I, ∑ q ∈ H.I, H.w p q * ((ann q) ((ann p) u) K * (ann q) ((ann p) v) K) = …
    rw [sum_rot, sum_congr rfl fun p hp => sum_congr rfl fun q hq => (ann_sum (H.hI hq) _ _ _).trans (ann_sum (H.hI hp) _ u v), ← sum_rot]; sc S hS
    --> S : Finset ℕ;  hS : S ∈ H.R.powerset
    --> ⊢ ∑ b ∈ H.I, ∑ c ∈ H.I, (if b ∈ S then if c ∈ S.erase b then H.w b c else 0 else 0) * (u S * v S) = …
    simp only [← sum_mul, sum_ite_irrel, sum_const_zero, sum_ite_mem, inter_comm H.I, erase_inter]
  rw [Q, H.dot_op]
  --> ⊢ ∑ K ∈ H.R.powerset, ((H.hf (fun x => (ann x) u K) fun x => (ann x) v K) + H.ip (H.v2 (pr u K)) (pr v K) / 2) - H.E * ((dot H.M) u) v = …
  simp only [dot_apply, D, ww, b1, b2, add_mul, sub_mul, div_mul_eq_mul_div, sum_add_distrib, sum_sub_distrib, ← sum_div, a, b, ← mul_sum]; ring
lemma b1_nn (K v) : 0 ≤ H.b1 K v v := by
  simp only [b1, ee, sub_nonneg]; split_ifs; /-> h✝ : H.ex K = 0  ⊢ ∑ x ∈ H.R, H.e0 x * ((ann x) v K * (ann x) v K) ≤ H.hf (fun x => (ann x) v K) fun x => (ann x) v K -/ exacts [H.h0 _, H.h1' _]
lemma b2_nn (K v) : 0 ≤ H.b2 K v v := sub_nonneg.2 (H.hw _)
lemma Q_ge (v) : ∑ S ∈ H.R.powerset, H.D S * (v S * v S) + H.Br v v ≤ H.Q v v := by
  rw [Q_split, Br]; /-> ⊢ … + ∑ K ∈ H.R.powerset, ((if 2 ≤ H.ex K then H.b1 K v v else 0) + (if 1 ≤ H.ex K then H.b2 K v v else 0) / 2) ≤ ∑ S ∈ H.R.powerset, H.D S * (v S * v S) + ∑ K ∈ H.R.powerset, (H.b1 K v v + H.b2 K v v / 2) -/ gcongr with K <;> split_ifs <;> simp [b1_nn, b2_nn]
lemma Br_nn (v) : 0 ≤ H.Br v v := sum_nonneg fun K _ => by have := H.b1_nn K v; have := H.b2_nn K v; /-> this✝ : 0 ≤ H.b1 K v v;  this : 0 ≤ H.b2 K v v  ⊢ 0 ≤ (if 2 ≤ H.ex K then H.b1 K v v else 0) + (if 1 ≤ H.ex K then H.b2 K v v else 0) / 2 -/ positivity
lemma Br_quad (c : ℝ) (u v) : H.Br (c • u + v) (c • u + v) = c^2 * H.Br u u + 2 * c * H.Br u v + H.Br v v := by
  simp only [Br, mul_sum, ← sum_add_distrib]; sc K _
  --> K : Finset ℕ;  x✝ : K ∈ H.R.powerset
  --> ⊢ (if 2 ≤ H.ex K then H.b1 K (c • u + v) (c • u + v) else 0) + (if 1 ≤ H.ex K then H.b2 K (c • u + v) (c • u + v) else 0) / 2 = c ^ 2 * ((if 2 ≤ H.ex K then H.b1 K u u else 0) + (if 1 ≤ H.ex K then H.b2 K u u else 0) / 2) + 2 * c * ((if 2 ≤ H.ex K then H.b1 K u v else 0) + (if 1 ≤ H.ex K then H.b2 K u v else 0) / 2) + ((if 2 ≤ H.ex K then H.b1 K v v else 0) + (if 1 ≤ H.ex K then H.b2 K v v else 0) / 2)
  have a : H.b1 K (c • u + v) (c • u + v) = c^2 * H.b1 K u u + c * (H.b1 K u v + H.b1 K v u) + H.b1 K v v := by
    simp only [b1, Ham.hf, map_add, map_smul, Pi.add_apply, Pi.smul_apply, smul_eq_mul, mul_add (H.h _ _), sum_add_distrib, mul_left_comm (H.h _ _) c, ← mul_sum, ← H.hA_apply]
    simp only [mul_sum, ← sum_add_distrib, ← sum_sub_distrib]; sc _ _; simp only [add_mul, sum_add_distrib]; /-> x✝¹ : ℕ;  x✝ : x✝¹ ∈ H.R  ⊢ (long) -/ ring
  have e : pr (c • u + v) K = c • pr u K + pr v K := by ext; /-> x✝¹ x✝ : ℕ  ⊢ pr (c • u + v) K x✝¹ x✝ = (c • pr u K + pr v K) x✝¹ x✝ -/ simp [pr]
  have b : H.b2 K (c • u + v) (c • u + v) = c^2 * H.b2 K u u + 2 * c * H.b2 K u v + H.b2 K v v := by
    have : ∀ w x y : ℝ, w * ((c * x + y) * (c * x + y)) = c^2 * (w * (x * x)) + 2 * c * (w * (x * y)) + w * (y * y) := by intros; /-> ⊢ w✝ * ((c * x✝ + y✝) * (c * x✝ + y✝)) = c ^ 2 * (w✝ * (x✝ * x✝)) + 2 * c * (w✝ * (x✝ * y✝)) + w✝ * (y✝ * y✝) -/ ring
    simp [b2, e, this, sum_add_distrib, ← mul_sum, H.v2_symm (pr v K) (pr u K)]; ring
  have s : H.b1 K v u = H.b1 K u v := by rw [b1, b1, H.hf_symm]; /-> ⊢ (H.hf (fun x => (ann x) u K) fun x => (ann x) v K) - ∑ p ∈ H.R, H.ee K p * ((ann p) v K * (ann p) u K) = (H.hf (fun x => (ann x) u K) fun x => (ann x) v K) - ∑ p ∈ H.R, H.ee K p * ((ann p) u K * (ann p) v K) -/ simp only [mul_comm]
  rw [a, b, s]; /-> ⊢ (if 2 ≤ H.ex K then c ^ 2 * H.b1 K u u + c * (H.b1 K u v + H.b1 K u v) + H.b1 K v v else 0) + (if 1 ≤ H.ex K then c ^ 2 * H.b2 K u u + 2 * c * H.b2 K u v + H.b2 K v v else 0) / 2 = … -/ split_ifs <;> ring

def LS (k : ℕ) (f : Finset ℕ → ℝ) := ∑ S ∈ H.R.powerset, if H.ex S = k then f S else 0
lemma LS_zero (f) : H.LS 0 f = ∑ m ∈ H.I.powerset, f m := by
  rw [LS, ← sum_filter]; congr 1; ext S; simp only [mem_filter, mem_powerset, ex_zero, and_iff_right_iff_imp]; /-> S : Finset ℕ  ⊢ S ⊆ H.I → S ⊆ H.R -/ exact fun h => h.trans H.hI
lemma LS_congr {k f g} (h : ∀ S ⊆ H.R, H.ex S = k → f S = g S) : H.LS k f = H.LS k g :=
  sum_congr rfl fun S hS => ite_congr rfl (h S (mem_powerset.1 hS)) fun _ => rfl
lemma LS_ann (hp : p ∈ H.R) (k) (g : Finset ℕ → ℝ) (u v : Vec) : H.LS k (fun K => g (insert p K) * (ann p u K * ann p v K)) =
    ∑ S ∈ H.R.powerset, if p ∈ S then (if H.ex S = k + (if p ∈ H.I then 0 else 1) then g S * (u S * v S) else 0) else 0 := by
  have := ann_sum hp (fun K => if H.ex K = k then g (insert p K) else 0) u v
  --> this : ∑ K ∈ (range H.M).powerset, (if H.ex K = k then g (insert p K) else 0) * ((ann p) u K * (ann p) v K) = ∑ S ∈ (range H.M).powerset, (if p ∈ S then if H.ex (S.erase p) = k then g (insert p (S.erase p)) else 0 else 0) * (u S * v S)
  simp only [ite_mul, zero_mul] at this
  --> this : (∑ x ∈ (range H.M).powerset, if H.ex x = k then g (insert p x) * ((ann p) u x * (ann p) v x) else 0) = ∑ x ∈ (range H.M).powerset, if p ∈ x then if H.ex (x.erase p) = k then g (insert p (x.erase p)) * (u x * v x) else 0 else 0
  rw [LS, this]; sc S _; refine ite_congr rfl (fun h => ?_) fun _ => rfl
  --> S : Finset ℕ;  x✝ : S ∈ H.R.powerset;  h : p ∈ S
  --> ⊢ (if H.ex (S.erase p) = k then g (insert p (S.erase p)) * (u S * v S) else 0) = …
  have := H.ex_insert (notMem_erase p S)
  --> this : H.ex (insert p (S.erase p)) = H.ex (S.erase p) + if p ∈ H.I then 0 else 1
  rw [insert_erase h] at this ⊢; /-> this : H.ex S = H.ex (S.erase p) + if p ∈ H.I then 0 else 1  ⊢ (if H.ex (S.erase p) = k then g S * (u S * v S) else 0) = … -/ simp only [this, Nat.add_right_cancel_iff]
lemma LS_succ (k) (g : Finset ℕ → ℝ) (u v : Vec) :
    ∑ p ∈ H.X, H.LS k (fun K => g (insert p K) * (ann p u K * ann p v K)) = (k + 1) * H.LS (k + 1) fun S => g S * (u S * v S) := by
  rw [sum_congr rfl fun p hp => by rw [H.LS_ann (H.mem_X.1 hp).1, if_neg (H.mem_X.1 hp).2], sum_comm, LS, mul_sum]; sc S hS
  --> S : Finset ℕ;  hS : S ∈ H.R.powerset
  --> ⊢ (∑ x ∈ H.X, if x ∈ S then if H.ex S = k + 1 then g S * (u S * v S) else 0 else 0) = (↑k + 1) * if H.ex S = k + 1 then g S * (u S * v S) else 0
  have : H.X ∩ S = S \ H.I := by have := mem_powerset.1 hS; unfold X; /-> this : S ⊆ H.R  ⊢ H.R \ H.I ∩ S = S \ H.I -/ grind
  rw [sum_ite_mem, this, sum_const, ← ex]; /-> ⊢ (H.ex S • …) = … -/ split_ifs with h <;> simp [h]
lemma LS_int {N} (hu : ∀ S, u S ≠ 0 → #S = N) (k) : ∑ p ∈ H.I, H.LS k (fun K => ann p u K * ann p u K) = (N - k) * H.LS k fun S => u S * u S := by
  have := fun p (hp : p ∈ H.I) => H.LS_ann (H.hI hp) k (fun _ => 1) u u
  --> this : ∀ p ∈ H.I, (H.LS k fun K => 1 * ((ann p) u K * (ann p) u K)) = ∑ S ∈ H.R.powerset, if p ∈ S then if H.ex S = k + if p ∈ H.I then 0 else 1 then 1 * (u S * u S) else 0 else 0
  simp only [one_mul] at this
  --> this : ∀ p ∈ H.I, (H.LS k fun K => (ann p) u K * (ann p) u K) = ∑ x ∈ H.R.powerset, if p ∈ x then if H.ex x = k + if p ∈ H.I then 0 else 1 then u x * u x else 0 else 0
  rw [sum_congr rfl fun p hp => by rw [this p hp, if_pos hp], sum_comm, LS, mul_sum]; sc S hS
  --> S : Finset ℕ;  hS : S ∈ H.R.powerset
  --> ⊢ (∑ x ∈ H.I, if x ∈ S then if H.ex S = k + 0 then u S * u S else 0 else 0) = (↑N - ↑k) * if H.ex S = k then u S * u S else 0
  by_cases z : u S = 0; /-> z : u S = 0 -/ simp [z]
  --> z : ¬u S = 0
  rw [sum_ite_mem, sum_const, ← hu S z, ← card_inter_add_card_sdiff S H.I, ← ex, inter_comm, add_zero]; /-> ⊢ (#(S ∩ H.I) • if H.ex S = k then u S * u S else 0) = (↑(#(S ∩ H.I) + H.ex S) - ↑k) * if H.ex S = k then u S * u S else 0 -/ split_ifs with h <;> simp [h]
def LW (e : ℕ → ℝ) (k : ℕ) (γ : Finset ℕ → ℝ → ℝ) (u v : Vec) := H.LS k fun S => γ (S ∩ H.I) (∑ p ∈ S \ H.I, e p) * (u S * v S)
lemma LW_zero (e γ u v) : H.LW e 0 γ u v = ∑ m ∈ H.I.powerset, γ m 0 * (u m * v m) := by
  rw [LW, LS_zero]; sc m h; rw [mem_powerset] at h; /-> m : Finset ℕ;  h : m ⊆ H.I  ⊢ γ (m ∩ H.I) (∑ p ∈ m \ H.I, e p) * (u m * v m) = γ m 0 * (u m * v m) -/ rw [inter_eq_left.2 h, sdiff_eq_empty_iff_subset.2 h, sum_empty]
lemma LW_succ (e k γ u v) : H.LW e (k + 1) γ u v = (∑ p ∈ H.X, H.LW e k (fun m x => γ m (x + e p)) (ann p u) (ann p v)) / (k + 1) := by
  rw [eq_div_iff (by positivity), mul_comm, LW, ← LS_succ]; sc p hp
  --> p : ℕ;  hp : p ∈ H.X
  --> ⊢ (H.LS k fun K => γ (insert p K ∩ H.I) (∑ p ∈ insert p K \ H.I, e p) * ((ann p) u K * (ann p) v K)) = …
  refine H.LS_congr fun S _ _ => ?_
  --> S : Finset ℕ;  x✝¹ : S ⊆ H.R;  x✝ : H.ex S = k
  --> ⊢ γ (insert p S ∩ H.I) (∑ p ∈ insert p S \ H.I, e p) * ((ann p) u S * (ann p) v S) = (fun m x => γ m (x + e p)) (S ∩ H.I) (∑ p ∈ S \ H.I, e p) * ((ann p) u S * (ann p) v S)
  have k := (H.mem_X.1 hp).2
  --> x✝ : H.ex S = k✝;  k : p ∉ H.I
  by_cases h : p ∈ S; /-> h : p ∈ S -/ simp [ann_apply, h]
  --> h : p ∉ S
  rw [insert_inter_of_notMem k, insert_sdiff_of_notMem _ k, sum_insert (by simp [h]), add_comm]
lemma ex_erase (h : p ∈ S) : H.ex S = H.ex (S.erase p) + if p ∈ H.I then 0 else 1 := by
  rw [← H.ex_insert (notMem_erase p S), insert_erase h]
lemma D_zero (h : S ⊆ H.I) : H.D S = ∑ p ∈ S, H.e0 p + H.ww S := by
  simp [D, ee, ex_zero, (erase_subset _ S).trans h, inter_eq_left.2 h]
lemma D_pos (h : 1 ≤ H.ex S) : H.D S = H.Lam (S ∩ H.I) + ∑ p ∈ S \ H.I, (if H.ex S = 1 then H.e0 else H.e1) p := by
  rw [D, Lam, ← sum_inter_add_sum_sdiff S H.I, add_right_comm]; congr 1; congr 1
  --> ⊢ ∑ x ∈ S ∩ H.I, H.ee (S.erase x) x = ∑ p ∈ S ∩ H.I, H.e1 p
  · sc p hp; rw [mem_inter] at hp; have := H.ex_erase hp.1; rw [if_pos hp.2] at this; /-> p : ℕ;  hp : p ∈ S ∧ p ∈ H.I;  this : H.ex S = H.ex (S.erase p) + 0  ⊢ H.ee (S.erase p) p = H.e1 p -/ exact if_neg (by omega)
  --> ⊢ ∑ x ∈ S \ H.I, H.ee (S.erase x) x = ∑ p ∈ S \ H.I, (if H.ex S = 1 then H.e0 else H.e1) p
  · sc p hp; rw [mem_sdiff] at hp; have := H.ex_erase hp.1; rw [if_neg hp.2] at this; /-> p : ℕ;  hp : p ∈ S ∧ p ∉ H.I;  this : H.ex S = H.ex (S.erase p) + 1  ⊢ H.ee (S.erase p) p = (if H.ex S = 1 then H.e0 else H.e1) p -/ simp [ee, this, ite_apply]
lemma Lv.sum {H : Fk} {k} (h : H.Lv (· = k) u) (g v : Vec) : ∑ S ∈ H.R.powerset, g S * (u S * v S) = H.LS k fun S => g S * (u S * v S) := by
  sc S _; split_ifs with e; rfl; /-> S : Finset ℕ;  x✝ : S ∈ H.R.powerset;  e : ¬H.ex S = k  ⊢ g S * (u S * v S) = 0 -/ simp [h S e]

section
variable {H} {τ : Vec} (hτ : H.Lv (· = 2) τ)
include hτ
lemma tau_pr (hK : K ⊆ H.I) (h : p ∈ H.I ∨ q ∈ H.I) : pr τ K p q = 0 :=
  ((hτ.an p).an q) K (by simp only [H.ex_zero.2 hK]; /-> ⊢ ¬((0 + if q ∈ H.I then 0 else 1) + if p ∈ H.I then 0 else 1) = 2 -/ split_ifs <;> simp_all)
lemma tau_sum (hK : K ⊆ H.I) (f : Mat) : ∑ p ∈ H.R, ∑ q ∈ H.R, pr τ K p q * f p q = ∑ p ∈ H.X, ∑ q ∈ H.X, pr τ K p q * f p q := by
  simp +contextual only [H.sum_R, tau_pr hτ hK, true_or, or_true, zero_mul, sum_const_zero, add_zero]
lemma tau_dot (v) : dot H.M τ v = (∑ K ∈ H.I.powerset, ∑ p ∈ H.X, ∑ q ∈ H.X, pr τ K p q * pr v K p q) / 2 := by
  have : _ = H.LW 0 2 (fun _ _ => 1) τ v := hτ.sum (fun _ => 1) v
  --> this : ∑ S ∈ H.R.powerset, 1 * (τ S * v S) = H.LW 0 2 (fun x x_1 => 1) τ v
  rw [sum_rot, dot_apply]; simp only [LW_succ, LW_zero] at this; norm_num at this; /-> this : ∑ x ∈ H.R.powerset, τ x * v x = (∑ x ∈ H.X, ∑ x_1 ∈ H.X, ∑ x_2 ∈ H.I.powerset, (ann x_1) ((ann x) τ) x_2 * (ann x_1) ((ann x) v) x_2) / 2  ⊢ ∑ A ∈ (range H.M).powerset, τ A * v A = (∑ b ∈ H.X, ∑ c ∈ H.X, ∑ a ∈ H.I.powerset, pr τ a b c * pr v a b c) / 2 -/ exact this
lemma Q_tau (v) : H.Q τ v = (∑ K ∈ H.I.powerset, (H.ip (H.h12 (pr τ K)) (pr v K) + H.Lam K * H.ip (pr τ K) (pr v K))) / 2 + H.Br τ v := by
  have a : ∑ S ∈ H.R.powerset, H.D S * (τ S * v S) = H.LW H.e1 2 (fun m x => H.Lam m + x) τ v :=
    (hτ.sum _ _).trans (H.LS_congr fun S _ h => by rw [H.D_pos (by omega), if_neg (by omega)])
  have b : ∑ K ∈ H.R.powerset, (H.b1 K τ v + H.b2 K τ v / 2) = H.LS 1 (H.b1 · τ v) + H.LS 0 (H.b2 · τ v / 2) + H.Br τ v := by
    simp only [LS, Br, ← sum_add_distrib]; sc K _
    --> K : Finset ℕ;  x✝ : K ∈ H.R.powerset
    --> ⊢ H.b1 K τ v + H.b2 K τ v / 2 = ((if H.ex K = 1 then H.b1 K τ v else 0) + if H.ex K = 0 then H.b2 K τ v / 2 else 0) + ((if 2 ≤ H.ex K then H.b1 K τ v else 0) + (if 1 ≤ H.ex K then H.b2 K τ v else 0) / 2)
    rcases h : H.ex K with _ | _ | n <;> simp
    --> h : H.ex K = 0  ⊢ H.b1 K τ v = 0
    have : ∀ p, ann p τ K = 0 := fun p => hτ.an p K (by simp only [h]; /-> p : ℕ  ⊢ ¬(0 + if p ∈ H.I then 0 else 1) = 2 -/ split_ifs <;> simp)
    simp [b1, Ham.hf, this]
  have c : H.LS 1 (H.b1 · τ v) = ∑ p ∈ H.R, H.LW 0 1 (fun _ _ => 1) (H.hA p τ - H.e1 p • ann p τ) (ann p v) := by
    simp only [LW, LS]; rw [sum_comm]; sc K _; /-> K : Finset ℕ;  x✝ : K ∈ H.R.powerset  ⊢ (if H.ex K = 1 then H.b1 K τ v else 0) = ∑ x ∈ H.R, if H.ex K = 1 then 1 * (((H.hA x) τ - H.e1 x • (ann x) τ) K * (ann x) v K) else 0 -/ split_ifs with h <;> simp [b1, Ham.hf, ee, h, sub_mul, Ham.hA_apply, mul_assoc]
  --> c : (H.LS 1 fun x => H.b1 x τ v) = ∑ p ∈ H.R, H.LW 0 1 (fun x x_1 => 1) ((H.hA p) τ - H.e1 p • (ann p) τ) ((ann p) v)
  have d : ∀ p q K, ann q (H.hA p τ - H.e1 p • ann p τ) K = H.h1 (pr τ K) p q - H.e1 p * pr τ K p q := by simp [Ham.hA, Ham.h1, pr]
  have e : ∀ v p q K, ann q (ann p v) K = pr v K p q := fun _ _ _ _ => rfl
  rw [Q_split, a, b, c, ← add_assoc]; congr 1
  --> ⊢ H.LW H.e1 2 (fun m x => H.Lam m + x) τ v + (∑ p ∈ H.R, H.LW 0 1 (fun x x_1 => 1) ((H.hA p) τ - H.e1 p • (ann p) τ) ((ann p) v) + H.LS 0 fun x => H.b2 x τ v / 2) = …
  simp only [LW_succ, LW_zero, LS_zero, d, e, Nat.cast_zero, Nat.cast_one, zero_add, div_one, one_mul]
  --> ⊢ (∑ x ∈ H.X, ∑ x_1 ∈ H.X, ∑ x_2 ∈ H.I.powerset, (H.Lam x_2 + (H.e1 x_1 + H.e1 x)) * (pr τ x_2 x x_1 * pr v x_2 x x_1)) / (1 + 1) + (∑ x ∈ H.R, ∑ x_1 ∈ H.X, ∑ x_2 ∈ H.I.powerset, (H.h1 (pr τ x_2) x x_1 - H.e1 x * pr τ x_2 x x_1) * pr v x_2 x x_1 + ∑ x ∈ H.I.powerset, H.b2 x τ v / 2) = …
  rw [← sum_rot H.I.powerset, ← sum_rot H.I.powerset, sum_div, sum_div, ← sum_add_distrib, ← sum_add_distrib]; sc K hK
  --> K : Finset ℕ;  hK : K ∈ H.I.powerset
  --> ⊢ (∑ b ∈ H.X, ∑ c ∈ H.X, (H.Lam K + (H.e1 c + H.e1 b)) * (pr τ K b c * pr v K b c)) / (1 + 1) + (∑ b ∈ H.R, ∑ c ∈ H.X, (H.h1 (pr τ K) b c - H.e1 b * pr τ K b c) * pr v K b c + H.b2 K τ v / 2) = … / 2
  rw [mem_powerset] at hK
  --> hK : K ⊆ H.I
  let Z := ∑ p ∈ H.R, ∑ q ∈ H.R, pr τ K p q * (H.e1 p * pr v K p q)
  have z : ∑ p ∈ H.R, ∑ q ∈ H.R, pr τ K p q * (H.e1 q * pr v K p q) = Z := by
    rw [sum_comm]; sc p _; sc q _; rw [pr_anti _ _ p q, pr_anti v _ p q]; /-> p : ℕ;  x✝¹ : p ∈ H.R;  q : ℕ;  x✝ : q ∈ H.R  ⊢ -pr τ K p q * (H.e1 p * -pr v K p q) = pr τ K p q * (H.e1 p * pr v K p q) -/ ring
  have f1 : ∑ p ∈ H.X, ∑ q ∈ H.X, (H.Lam K + (H.e1 q + H.e1 p)) * (pr τ K p q * pr v K p q) = H.Lam K * H.ip (pr τ K) (pr v K) + Z + Z := by
    nth_rw 1 [← z]; simp only [Z, Ham.ip, tau_sum hτ hK]; simp only [mul_sum, ← sum_add_distrib]; /-> ⊢ … = ∑ x ∈ H.X, ∑ x_1 ∈ H.X, (H.Lam K * (pr τ K x x_1 * pr v K x x_1) + pr τ K x x_1 * (H.e1 x_1 * pr v K x x_1) + pr τ K x x_1 * (H.e1 x * pr v K x x_1)) -/ sring
  have f2 : ∑ p ∈ H.R, ∑ q ∈ H.X, (H.h1 (pr τ K) p q - H.e1 p * pr τ K p q) * pr v K p q = H.ip (H.h1 (pr τ K)) (pr v K) - Z := by
    simp only [Z, Ham.ip, ← sum_sub_distrib]; sc p _
    --> p : ℕ;  x✝ : p ∈ H.R
    --> ⊢ … = ∑ x ∈ H.R, (H.h1 (pr τ K) p x * pr v K p x - pr τ K p x * (H.e1 p * pr v K p x))
    rw [H.sum_R, sum_eq_zero (s := H.I) fun q hq => by simp [Ham.h1, tau_pr hτ hK (.inr hq)], add_zero]; /-> ⊢ … = ∑ p_1 ∈ H.X, (H.h1 (pr τ K) p p_1 * pr v K p p_1 - pr τ K p p_1 * (H.e1 p * pr v K p p_1)) -/ sring
  rw [f1, f2, H.ip_h12 _ (pr_anti _ _), b2, sum_eq_zero (s := H.I) fun p hp => by simp [tau_pr hτ hK (.inl hp)]]; /-> ⊢ (H.Lam K * H.ip (pr τ K) (pr v K) + Z + Z) / (1 + 1) + (H.ip (H.h1 (pr τ K)) (pr v K) - Z + (H.ip (H.v2 (pr τ K)) (pr v K) - 0) / 2) = (2 * H.ip (H.h1 (pr τ K)) (pr v K) + H.ip (H.v2 (pr τ K)) (pr v K) + H.Lam K * H.ip (pr τ K) (pr v K)) / 2 -/ ring
end

def Co (d : ℝ) (k : ℕ) (r : Vec) := H.LS k fun S => (H.D S - d)⁻¹ * (r S * r S)
lemma Co_eq (d r) {k} (h : 1 ≤ k) : H.Co d k r = H.LW (if k = 1 then H.e0 else H.e1) k (fun m x => (H.Lam m - d + x)⁻¹) r r :=
  H.LS_congr fun S _ e => by rw [H.D_pos (by omega), e, add_sub_right_comm]
lemma amgm {a : ℝ} (h : 0 < a) (x y : ℝ) : 0 ≤ x^2 / a + 2 * x * y + a * y^2 := by
  rw [show x^2 / a + 2 * x * y + a * y^2 = (x + a * y)^2 / a by field_simp; ring]; positivity
lemma lv_of_ann {k} (h : ∀ p ∈ H.X, ∀ S ⊆ H.R, k ≤ H.ex S → ann p v S = 0) : ∀ S ⊆ H.R, k + 1 ≤ H.ex S → v S = 0 := fun S hS e => by
  --> ⊢ v S = 0
  obtain ⟨p, hp⟩ := card_pos.1 (show 0 < H.ex S by omega)
  --> p : ℕ;  hp : p ∈ S \ H.I
  rw [mem_sdiff] at hp
  --> hp : p ∈ S ∧ p ∉ H.I
  have a := H.ex_erase hp.1; rw [if_neg hp.2] at a
  --> a : H.ex S = H.ex (S.erase p) + 1
  have := h p (H.mem_X.2 ⟨hS hp.1, hp.2⟩) (S.erase p) ((erase_subset _ _).trans hS) (by omega)
  --> this : (ann p) v (S.erase p) = 0
  rw [ann_apply, if_neg (by simp), insert_erase hp.1] at this
  --> this : phase p (S.erase p) * v S = 0
  exact (mul_eq_zero.1 this).resolve_left fun h => by simpa [h] using phase_mul_self p (S.erase p)
lemma XR (h : p ∈ H.X) : p ∈ H.R := (H.mem_X.1 h).1
lemma Lv.kill {H : Fk} (h : H.Lv (· = 0) v) (hp : p ∈ H.X) : ann p v = 0 := (h.anX hp).zero (by simp)
lemma op_int (h : H.Lv (· = 0) v) : ∀ S ⊆ H.R, 3 ≤ H.ex S → H.op v S = 0 :=
  H.lv_of_ann fun p hp => H.lv_of_ann fun q hq => H.lv_of_ann fun r hr S _ _ => by
    --> ⊢ (ann r) ((ann q) ((ann p) (H.op v))) S = 0
    simp [H.ann_op (H.XR hp), H.ann_F (H.XR hq), Ham.ann_G, h.kill hp, h.kill hq, h.kill hr]

/-- The main inequality. -/
theorem core {Ψ τ r Φ η : Vec} {Mo : Finset (Finset ℕ)} {c θ d e γ D0 μ1 μ2 : ℝ}
    (hθ : 0 < θ) (hγ : 0 < γ) (hD0 : 0 < D0) (h1 : 0 < μ1 ∧ μ1 < 1) (h2 : 0 < μ2 ∧ μ2 < 1)
    (hM : ∀ S ∈ Mo, S ⊆ H.I) (hΦ : ∀ S ∉ Mo, Φ S = 0) (hη : ∀ S ∈ Mo, η S = 0)
    (hD : ∀ S ⊆ H.R, 1 ≤ H.ex S → d < H.D S ∨ (η S = 0 ∧ r S = 0 ∧ H.op Φ S = 0))
    (hZ : ∀ S ⊆ H.I, η S ≠ 0 → d + γ + D0 ≤ H.D S) (hr : ∀ S ⊆ H.R, 5 ≤ H.ex S → r S = 0)
    (err : 0 ≤ 2 * c * (H.Q Ψ (Φ + η) - dot H.M r (Φ + η) - H.Br τ (Φ + η)) + c^2 * e + (1 - θ) * H.Q (Φ + η) (Φ + η) + θ * d * dot H.M (Φ + η) (Φ + η))
    (gap : (d + γ) * dot H.M Φ Φ + H.LS 0 (fun S => if S ∈ Mo then 0 else H.op Φ S ^ 2) / D0 + H.Co d 1 (H.op Φ) / μ1 + H.Co d 2 (H.op Φ) / μ2 ≤ H.Q Φ Φ) :
    c^2 * (H.Q Ψ Ψ - e - (H.Br τ τ + H.LS 0 (r · ^ 2) / γ + H.Co d 1 r / (1 - μ1) + H.Co d 2 r / (1 - μ2) + H.Co d 3 r + H.Co d 4 r) / θ) ≤
      H.Q (c • Ψ + (Φ + η)) (c • Ψ + (Φ + η)) := by
  obtain ⟨t, rfl⟩ : ∃ t, c = θ * t := ⟨c / θ, by field_simp⟩
  --> ⊢ (θ * t) ^ 2 * … ≤ H.Q ((θ * t) • Ψ + (Φ + η)) ((θ * t) • Ψ + (Φ + η))
  have l : H.Lv (· = 0) Φ := fun S h => hΦ S fun k => h (H.ex_zero.2 (hM S k))
  have b0 : H.Br τ (Φ + η) = H.Br τ η := by
    sc K _; by_cases h : H.ex K = 0; /-> K : Finset ℕ;  x✝ : K ∈ H.R.powerset;  h : H.ex K = 0  ⊢ (if 2 ≤ H.ex K then H.b1 K τ (Φ + η) else 0) + (if 1 ≤ H.ex K then H.b2 K τ (Φ + η) else 0) / 2 = (if 2 ≤ H.ex K then H.b1 K τ η else 0) + (if 1 ≤ H.ex K then H.b2 K τ η else 0) / 2 -/ simp [h]
    --> K : Finset ℕ;  x✝ : K ∈ H.R.powerset;  h : ¬H.ex K = 0
    --> ⊢ (if 2 ≤ H.ex K then H.b1 K τ (Φ + η) else 0) + (if 1 ≤ H.ex K then H.b2 K τ (Φ + η) else 0) / 2 = (if 2 ≤ H.ex K then H.b1 K τ η else 0) + (if 1 ≤ H.ex K then H.b2 K τ η else 0) / 2
    have a : ∀ p, ann p Φ K = 0 := fun p => l.an p K (by simp [h])
    have b : pr (Φ + η) K = pr η K := by ext p q; /-> p q : ℕ  ⊢ pr (Φ + η) K p q = pr η K p q -/ simp [pr, (l.an p).an q K (by simp [h])]
    simp [b1, b2, a, b]
  have b1 := H.Br_nn (t • τ + η); rw [Br_quad] at b1
  --> b1 : 0 ≤ t ^ 2 * H.Br τ τ + 2 * t * H.Br τ η + H.Br η η
  have q := H.Q_quad 1 Φ η; rw [one_smul] at q
  --> q : H.Q (Φ + η) (Φ + η) = 1 ^ 2 * H.Q Φ Φ + 2 * 1 * H.Q Φ η + H.Q η η
  have q2 := H.Q_ge η
  --> q2 : ∑ S ∈ H.R.powerset, H.D S * (η S * η S) + H.Br η η ≤ H.Q η η
  have o : dot H.M Φ η = 0 := by rw [dot_apply]; /-> ⊢ ∑ A ∈ (range H.M).powerset, Φ A * η A = 0 -/ exact sum_eq_zero fun S _ => by by_cases h : S ∈ Mo <;> simp [hΦ, hη, h]
  have key : 0 ≤ t^2 * (H.LS 0 (r · ^ 2) / γ + H.Co d 1 r / (1 - μ1) + H.Co d 2 r / (1 - μ2) + H.Co d 3 r + H.Co d 4 r) + 2 * t * dot H.M r (Φ + η) +
      ((d + γ) * dot H.M Φ Φ + H.LS 0 (fun S => if S ∈ Mo then 0 else H.op Φ S ^ 2) / D0 + H.Co d 1 (H.op Φ) / μ1 + H.Co d 2 (H.op Φ) / μ2) +
      2 * dot H.M (H.op Φ) η + ∑ S ∈ H.R.powerset, H.D S * (η S * η S) - d * dot H.M (Φ + η) (Φ + η) := by
    simp only [Co, LS, dot_apply, sum_div, mul_sum, ← sum_add_distrib, ← sum_sub_distrib, Pi.add_apply]
    refine sum_nonneg fun S hS => ?_
    --> S : Finset ℕ;  hS : S ∈ H.R.powerset  ⊢ (long)
    rw [mem_powerset] at hS
    --> hS : S ⊆ H.R  ⊢ (long)
    clear err gap q q2 b1 b0
    by_cases z : H.ex S = 0
    --> z : H.ex S = 0  ⊢ (long)
    · by_cases m : S ∈ Mo
      --> m : S ∈ Mo  ⊢ (long)
      · simp [z, m, hη S m]; /-> ⊢ d * (Φ S * Φ S) ≤ t ^ 2 * (r S ^ 2 / γ) + 2 * t * (r S * Φ S) + (d + γ) * (Φ S * Φ S) -/ linear_combination amgm hγ (t * r S) (Φ S)
      --> m : S ∉ Mo  ⊢ (long)
      have : (d + γ + D0) * η S ^ 2 ≤ H.D S * η S ^ 2 := by
        by_cases k : η S = 0; simp [k]; gcongr; /-> k : ¬η S = 0  ⊢ d + γ + D0 ≤ H.D S -/ exact hZ S (H.ex_zero.1 z) k
      simp [z, m, hΦ S m]; /-> ⊢ d * (η S * η S) ≤ t ^ 2 * (r S ^ 2 / γ) + 2 * t * (r S * η S) + H.op Φ S ^ 2 / D0 + 2 * (H.op Φ S * η S) + H.D S * (η S * η S) -/ linear_combination amgm hγ (t * r S) (η S) + amgm hD0 (H.op Φ S) (η S) + this
    --> z : ¬H.ex S = 0  ⊢ (long)
    rw [l S z]
    rcases (hD S hS (by omega)).symm with k | k
    --> k : η S = 0 ∧ r S = 0 ∧ H.op Φ S = 0  ⊢ (long)
    · simp [k]
    --> k : d < H.D S  ⊢ (long)
    rw [← sub_pos] at k
    --> k : 0 < H.D S - d  ⊢ (long)
    have two : ∀ μ : ℝ, 0 < μ ∧ μ < 1 → _ := fun μ h => add_nonneg (amgm (mul_pos k (sub_pos.2 h.2)) (t * r S) (η S)) (amgm (mul_pos k h.1) (H.op Φ S) (η S))
    --> two : ∀ (μ : ℝ), 0 < μ ∧ μ < 1 → 0 ≤ (t * r S) ^ 2 / ((H.D S - d) * (1 - μ)) + 2 * (t * r S) * η S + (H.D S - d) * (1 - μ) * η S ^ 2 + (H.op Φ S ^ 2 / ((H.D S - d) * μ) + 2 * H.op Φ S * η S + (H.D S - d) * μ * η S ^ 2)
    --> ⊢ (long)
    simp only [← div_div] at two
    --> two : ∀ (μ : ℝ), 0 < μ ∧ μ < 1 → 0 ≤ (t * r S) ^ 2 / (H.D S - d) / (1 - μ) + 2 * (t * r S) * η S + (H.D S - d) * (1 - μ) * η S ^ 2 + (H.op Φ S ^ 2 / (H.D S - d) / μ + 2 * H.op Φ S * η S + (H.D S - d) * μ * η S ^ 2)
    --> ⊢ (long)
    obtain h | h | h | h | ⟨n, h⟩ : H.ex S = 1 ∨ H.ex S = 2 ∨ H.ex S = 3 ∨ H.ex S = 4 ∨ ∃ n, H.ex S = n + 5 := by
      by_cases H.ex S < 5; omega; /-> h✝ : ¬H.ex S < 5 -/ exact .inr (.inr (.inr (.inr ⟨H.ex S - 5, by omega⟩)))
    · simp [h]; /-> ⊢ d * (η S * η S) ≤ t ^ 2 * ((H.D S - d)⁻¹ * (r S * r S) / (1 - μ1)) + 2 * t * (r S * η S) + (H.D S - d)⁻¹ * (H.op Φ S * H.op Φ S) / μ1 + 2 * (H.op Φ S * η S) + H.D S * (η S * η S) -/ linear_combination two _ h1
    · simp [h]; /-> ⊢ d * (η S * η S) ≤ t ^ 2 * ((H.D S - d)⁻¹ * (r S * r S) / (1 - μ2)) + 2 * t * (r S * η S) + (H.D S - d)⁻¹ * (H.op Φ S * H.op Φ S) / μ2 + 2 * (H.op Φ S * η S) + H.D S * (η S * η S) -/ linear_combination two _ h2
    · simp [h, H.op_int l S hS (by omega)]; /-> ⊢ d * (η S * η S) ≤ t ^ 2 * ((H.D S - d)⁻¹ * (r S * r S)) + 2 * t * (r S * η S) + H.D S * (η S * η S) -/ linear_combination amgm k (t * r S) (η S)
    · simp [h, H.op_int l S hS (by omega)]; linear_combination amgm k (t * r S) (η S)
    · simp [h, H.op_int l S hS (by omega), hr S hS (by omega)]; /-> ⊢ d * (η S * η S) ≤ H.D S * (η S * η S) -/ linear_combination amgm k 0 (η S)
  have q3 : H.Q Φ η = dot H.M (H.op Φ) η := by simp [Q, o]
  rw [b0] at err
  --> err : 0 ≤ 2 * (θ * t) * (… - H.Br τ η) + (θ * t) ^ 2 * e + (1 - θ) * H.Q (Φ + η) (Φ + η) + θ * d * ((dot H.M) (Φ + η)) (Φ + η)
  rw [H.Q_quad, mul_sub, show ∀ x : ℝ, (θ * t)^2 * (x / θ) = θ * t^2 * x from fun x => by field_simp]
  --> ⊢ (θ * t) ^ 2 * (H.Q Ψ Ψ - e) - θ * t ^ 2 * … ≤ (θ * t) ^ 2 * H.Q Ψ Ψ + 2 * (θ * t) * H.Q Ψ (Φ + η) + H.Q (Φ + η) (Φ + η)
  rw [q3] at q
  --> q : H.Q (Φ + η) (Φ + η) = 1 ^ 2 * H.Q Φ Φ + 2 * 1 * ((dot H.M) (H.op Φ)) η + H.Q η η
  linear_combination err + θ * (key + b1 + q2 + q.ge + gap)
end Fk
end GA
end
end

-- Module Model
section
noncomputable section
namespace GA
open QM Finset Real MeasureTheory Filter Topology Numerics
set_option maxHeartbeats 200000
variable [FOrb] {z : ℕ}
structure Bs (z : ℕ) where
  N : ℕ
  b : ℕ → Space → ℝ
  hz : z < 3
  e : Ext 1782 (ob z) N b
def od (p n : ℕ) : ℕ := 2 * (22 * (p / 2) + n) + p % 2
def io (a : ℕ) : ℕ := od (ia a) (ib a)
def ef (y z i : ℕ) : ℝ := if i < 3564 then eps y z (lA (i / 44)) (i / 2 % 22) else -30.1
theorem od_lt {p n} (a : p < 162) (b : n < 22) : od p n < 3564 := by unfold od; /-> ⊢ 2 * (22 * (p / 2) + n) + p % 2 < 3564 -/ omega
theorem od_div (p n) : od p n / 2 = 22 * (p / 2) + n := by unfold od; /-> ⊢ (2 * (22 * (p / 2) + n) + p % 2) / 2 = 22 * (p / 2) + n -/ omega
theorem od_mod (p n) : od p n % 2 = p % 2 := by unfold od; /-> ⊢ (2 * (22 * (p / 2) + n) + p % 2) % 2 = p % 2 -/ omega
theorem od_inj {p n q m} (a : n < 22) (b : m < 22) : od p n = od q m ↔ p = q ∧ n = m := by unfold od; /-> ⊢ 2 * (22 * (p / 2) + n) + p % 2 = 2 * (22 * (q / 2) + m) + q % 2 ↔ p = q ∧ n = m -/ omega
theorem ia_lt {a} (h : a < 10) : ia a < 162 := by unfold ia; /-> ⊢ 2 * (a / 2 - 1) + a % 2 < 162 -/ omega
theorem ib_lt (a) : ib a < 22 := by unfold ib; /-> ⊢ (if a / 2 = 1 then 1 else 0) < 22 -/ split_ifs <;> omega
theorem io_lt {a} (h : a < 10) : io a < 3564 := od_lt (ia_lt h) (ib_lt a)
theorem io_inj : ∀ a < 10, ∀ b < 10, (io a = io b ↔ a = b) := by decide
theorem io_mono : ∀ a < 10, ∀ b < 10, (io a < io b ↔ a < b) := by decide
theorem ef_od {p n} (y) (a : p < 162) (b : n < 22) : ef y z (od p n) = eps y z (lB p) n := by
  rw [ef, if_pos (od_lt a b), show od p n / 44 = p / 2 by unfold od; omega, show od p n / 2 % 22 = n by unfold od; omega, lB]
theorem sum_P (f : ℕ → ℝ) : ∑ i ∈ range 3564, f i = ∑ p ∈ range 162, ∑ n ∈ range 22, f (od p n) := by
  rw [sum_blk 1782 2, sum_blk 81 22, sum_blk 81 2]; sc A _h; rw [sum_comm]; sc s hs; sc n _h
  --> A : ℕ;  _h✝ : A ∈ range 81;  s : ℕ;  hs : s ∈ range 2;  n : ℕ;  _h : n ∈ range 22
  --> ⊢ f (2 * (22 * A + n) + s) = f (od (2 * A + s) n)
  have := rg hs
  --> this : s < 2
  exact congrArg f (by unfold od; /-> ⊢ 2 * (22 * A + n) + s = 2 * (22 * ((2 * A + s) / 2) + n) + (2 * A + s) % 2 -/ omega)
@[fun_prop] theorem kc_w (c) : Weight (kc c) := by
  have a : Weight₂ fun x : Config 2 => 1 / ‖x 0 - x 1‖ := by fun_prop
  have b := a.sq
  --> b : Weight fun x => (1 / ‖x 0 - x 1‖) ^ 2
  have : kc c = fun x : Config 2 => ‖x 0 - x 1‖ ^ c * (1 / ‖x 0 - x 1‖) ^ 2 := by ext; unfold kc; /-> x✝ : Config 2  ⊢ ‖x✝ 0 - x✝ 1‖ ^ c / ‖x✝ 0 - x✝ 1‖ ^ 2 = ‖x✝ 0 - x✝ 1‖ ^ c * (1 / ‖x✝ 0 - x✝ 1‖) ^ 2 -/ ring
  have k (f : Config 2 → ℝ) (h : Weight f) : Weight fun x : Config 2 => ‖x 0 - x 1‖ ^ c * f x := by fun_prop
  rw [this]; /-> ⊢ Weight fun x => ‖x 0 - x 1‖ ^ c * (1 / ‖x 0 - x 1‖) ^ 2 -/ exact k _ b
theorem kc1 (x) : kc 1 x = 1 / ‖x 0 - x 1‖ := by
  unfold kc; by_cases h : ‖x 0 - x 1‖ = 0; simp [h]; /-> h : ¬‖x 0 - x 1‖ = 0  ⊢ ‖x 0 - x 1‖ ^ 1 / ‖x 0 - x 1‖ ^ 2 = 1 / ‖x 0 - x 1‖ -/ field_simp
theorem int_swap (f : Config 2 → ℝ) : ∫ x : Config 2, f ![x 1, x 0] = ∫ x, f x := by
  rw [← (volume_preserving_finTwoArrow Space).symm.integral_comp', ← (volume_preserving_finTwoArrow Space).symm.integral_comp' f, Measure.volume_eq_prod, ← integral_prod_swap]; /-> ⊢ ∫ (z : Space × Space), f ![MeasurableEquiv.finTwoArrow.symm z.swap 1, MeasurableEquiv.finTwoArrow.symm z.swap 0] ∂volume.prod volume = ∫ (x : Space × Space), f (MeasurableEquiv.finTwoArrow.symm x) ∂volume.prod volume -/ rfl
theorem int_iter {f : Config 2 → ℝ} (h : Integrable f) : ∫ x, f x = ∫ y, ∫ w, f ![y, w] := by
  rw [← (volume_preserving_finTwoArrow Space).symm.integral_comp']
  --> ⊢ ∫ (x : Space × Space), f (MeasurableEquiv.finTwoArrow.symm x) = ∫ (y : Space) (w : Space), f ![y, w]
  exact integral_prod _ (((volume_preserving_finTwoArrow Space).symm.integrable_comp_emb (MeasurableEquiv.measurableEmbedding _)).2 h)
theorem kc_int (c) {f g : Config 2 → ℝ} (a : Trial f) (b : Trial g) : Integrable fun x => kc c x * (f x * g x) := by fun_prop
namespace Bs
variable (B : Bs z)
def W (c i j k l : ℕ) : ℝ := ∫ x, kc c x * (bb B.b i j x * bb B.b k l x)
def Vk (c p q r s : ℕ) : ℝ := if p % 2 = r % 2 ∧ q % 2 = s % 2 then B.W c (p / 2) (q / 2) (r / 2) (s / 2) else 0
theorem Vk_s (c p q r s) : B.Vk c p q r s = B.Vk c r s p q := if_congr (by omega) (by simp only [W, mul_comm]) rfl
theorem Vk_x (c p q r s) : B.Vk c p q r s = B.Vk c q p s r := if_congr (by omega) (by
  --> ⊢ B.W c (p / 2) (q / 2) (r / 2) (s / 2) = B.W c (q / 2) (p / 2) (s / 2) (r / 2)
  rw [W, ← int_swap]; simp [W, kc, bb, mul_comm, norm_sub_rev]) rfl
def hk (y p q : ℕ) : ℝ := if p % 2 = q % 2 then form₁ (vn y) (B.b (p / 2)) (B.b (q / 2)) else 0
def Ha : Ham := ⟨2 * B.N, B.hk 1, B.Vk 1, fun _ _ => if_congr eq_comm (form₁_comm ..) rfl, B.Vk_s 1, B.Vk_x 1⟩
theorem Vk2 {p q r s} (hp : p < 2 * B.N) (hq : q < 2 * B.N) (hr : r < 2 * B.N) (hs : s < 2 * B.N) : B.Vk 2 p q r s = if p = r ∧ q = s then 1 else 0 := by
  have : B.W 2 (p / 2) (q / 2) (r / 2) (s / 2) = (∫ y, B.b (p / 2) y * B.b (r / 2) y) * ∫ y, B.b (q / 2) y * B.b (s / 2) y := by
    rw [← int_two]; refine integral_congr_ae (ae_two.mono fun x h => ?_)
    --> x : Config 2;  h : x 0 ≠ 0 ∧ x 1 ≠ 0 ∧ x 0 ≠ x 1
    --> ⊢ (fun x => kc 2 x * (bb B.b (p / 2) (q / 2) x * bb B.b (r / 2) (s / 2) x)) x = (fun x => B.b (p / 2) (x 0) * B.b (r / 2) (x 0) * (B.b (q / 2) (x 1) * B.b (s / 2) (x 1))) x
    simp only [kc, bb]; rw [div_self (by simpa [sub_eq_zero] using h.2.2)]; /-> ⊢ 1 * (B.b (p / 2) (x 0) * B.b (q / 2) (x 1) * (B.b (r / 2) (x 0) * B.b (s / 2) (x 1))) = … -/ ring
  rw [Vk, this, B.e.o.overlap _ (by omega) _ (by omega), B.e.o.overlap _ (by omega) _ (by omega)]
  --> ⊢ (if p % 2 = r % 2 ∧ q % 2 = s % 2 then (if p / 2 = r / 2 then 1 else 0) * if q / 2 = s / 2 then 1 else 0 else 0) = if p = r ∧ q = s then 1 else 0
  split_ifs <;> first | omega | simp
section
variable {ι κ : Type} {S : Finset ι} {T : Finset κ} {P Q : ι → ℕ} {P' Q' : κ → ℕ}
def VF (c : ℕ) (S : Finset ι) (P Q : ι → ℕ) (t : ι → ℝ) (T : Finset κ) (P' Q' : κ → ℕ) (u : κ → ℝ) : ℝ := ∑ i ∈ S, ∑ j ∈ T, t i * u j * B.Vk c (P i) (Q i) (P' j) (Q' j)
def TF (σ : ℕ) (S : Finset ι) (P Q : ι → ℕ) (t : ι → ℝ) (x : Config 2) : ℝ := ∑ i ∈ S, (if 2 * (P i % 2) + Q i % 2 = σ then t i else 0) * bb B.b (P i / 2) (Q i / 2) x
theorem VF_int (c t u) (h : ∀ i ∈ S, P i < 2 * B.N ∧ Q i < 2 * B.N) (k : ∀ i ∈ T, P' i < 2 * B.N ∧ Q' i < 2 * B.N) :
    HI volume (fun x => ∑ σ ∈ range 4, kc c x * B.TF σ S P Q t x * B.TF σ T P' Q' u x) (B.VF c S P Q t T P' Q' u) := by
  have a (σ) := HI.ss (μ := volume) (s := S) (t := T) (f := fun i x => kc c x * bb B.b (P i / 2) (Q i / 2) x) (g := fun j => bb B.b (P' j / 2) (Q' j / 2))
    (v := fun i j => B.W c (P i / 2) (Q i / 2) (P' j / 2) (Q' j / 2)) (fun i => if 2 * (P i % 2) + Q i % 2 = σ then t i else 0) (fun i => if 2 * (P' i % 2) + Q' i % 2 = σ then u i else 0) fun i hi j hj => by
      --> σ : ℕ;  i : ι;  hi : i ∈ S;  j : κ;  hj : j ∈ T
      --> ⊢ HI volume (fun x => kc c x * bb B.b (P i / 2) (Q i / 2) x * bb B.b (P' j / 2) (Q' j / 2) x) (B.W c (P i / 2) (Q i / 2) (P' j / 2) (Q' j / 2))
      have := h i hi; have := k j hj
      --> this✝ : P i < 2 * B.N ∧ Q i < 2 * B.N;  this : P' j < 2 * B.N ∧ Q' j < 2 * B.N
      simp only [mul_assoc]
      --> ⊢ HI volume (fun x => kc c x * (bb B.b (P i / 2) (Q i / 2) x * bb B.b (P' j / 2) (Q' j / 2) x)) …
      exact ⟨kc_int c (trial_bb B.e.o (mem_range.2 (by omega)) (mem_range.2 (by omega))) (trial_bb B.e.o (mem_range.2 (by omega)) (mem_range.2 (by omega))), rfl⟩
  --> a : ∀ (σ : ℕ), HI volume (fun x => (∑ i ∈ S, (if 2 * (P i % 2) + Q i % 2 = σ then t i else 0) * (kc c x * bb B.b (P i / 2) (Q i / 2) x)) * ∑ j ∈ T, (if 2 * (P' j % 2) + Q' j % 2 = σ then u j else 0) * bb B.b (P' j / 2) (Q' j / 2) x) (∑ i ∈ S, ∑ j ∈ T, ((if 2 * (P i % 2) + Q i % 2 = σ then t i else 0) * if 2 * (P' j % 2) + Q' j % 2 = σ then u j else 0) * B.W c (P i / 2) (Q i / 2) (P' j / 2) (Q' j / 2))
  simp only [mul_left_comm _ (kc c _), ← mul_sum _ _ (kc c _)] at a
  --> a : ∀ (σ : ℕ), HI volume (fun x => (kc c x * ∑ i ∈ S, … * bb B.b (P i / 2) (Q i / 2) x) * …) …
  refine ⟨integrable_finset_sum _ fun σ _ => (a σ).1, (integral_finset_sum _ fun σ _ => (a σ).1).trans ?_⟩
  --> ⊢ ∑ i ∈ range 4, ∫ (a : Config 2), (kc c a * ∑ i_1 ∈ S, (if 2 * (P i_1 % 2) + Q i_1 % 2 = i then t i_1 else 0) * bb B.b (P i_1 / 2) (Q i_1 / 2) a) * ∑ j ∈ T, (if 2 * (P' j % 2) + Q' j % 2 = i then u j else 0) * bb B.b (P' j / 2) (Q' j / 2) a = B.VF c S P Q t T P' Q' u
  rw [sum_congr rfl fun σ _ => (a σ).2, sum_rot, VF]; sc i _h; sc j _h
  --> i : ι;  _h✝ : i ∈ S;  j : κ;  _h : j ∈ T
  --> ⊢ ∑ a ∈ range 4, ((if 2 * (P i % 2) + Q i % 2 = a then t i else 0) * if 2 * (P' j % 2) + Q' j % 2 = a then u j else 0) * B.W c (P i / 2) (Q i / 2) (P' j / 2) (Q' j / 2) = t i * u j * B.Vk c (P i) (Q i) (P' j) (Q' j)
  simp only [ite_mul, zero_mul, sum_ite_eq, mem_range, Vk]
  --> ⊢ (if 2 * (P i % 2) + Q i % 2 < 4 then (t i * if 2 * (P' j % 2) + Q' j % 2 = 2 * (P i % 2) + Q i % 2 then u j else 0) * … else 0) = t i * u j * if P i % 2 = P' j % 2 ∧ Q i % 2 = Q' j % 2 then B.W c (P i / 2) (Q i / 2) (P' j / 2) (Q' j / 2) else 0
  split_ifs <;> first | omega | simp
theorem VF_nn (c t u) (h : ∀ i ∈ S, P i < 2 * B.N ∧ Q i < 2 * B.N) (k : ∀ i ∈ T, P' i < 2 * B.N ∧ Q' i < 2 * B.N) :
    2 * B.VF (c + 1) S P Q t T P' Q' u ≤ B.VF c S P Q t S P Q t + B.VF (c + 2) T P' Q' u T P' Q' u := by
  have a := B.VF_int (c + 1) t u h k; have b := B.VF_int c t t h h; have d := B.VF_int (c + 2) u u k k
  --> a : HI volume (fun x => ∑ σ ∈ range 4, kc (c + 1) x * B.TF σ S P Q t x * B.TF σ T P' Q' u x) (B.VF (c + 1) S P Q t T P' Q' u)
  --> b : HI volume (fun x => ∑ σ ∈ range 4, kc c x * B.TF σ S P Q t x * B.TF σ S P Q t x) (B.VF c S P Q t S P Q t)
  --> d : HI volume (fun x => ∑ σ ∈ range 4, kc (c + 2) x * B.TF σ T P' Q' u x * B.TF σ T P' Q' u x) (B.VF (c + 2) T P' Q' u T P' Q' u)
  rw [← a.2, ← b.2, ← d.2, ← integral_add b.1 d.1, ← integral_const_mul]
  --> ⊢ ∫ (a : Config 2), 2 * ∑ σ ∈ range 4, kc (c + 1) a * B.TF σ S P Q t a * B.TF σ T P' Q' u a ≤ ∫ (a : Config 2), ∑ σ ∈ range 4, kc c a * B.TF σ S P Q t a * B.TF σ S P Q t a + ∑ σ ∈ range 4, kc (c + 2) a * B.TF σ T P' Q' u a * B.TF σ T P' Q' u a
  refine integral_mono (a.1.const_mul 2) (b.1.add d.1) fun x => ?_
  --> x : Config 2
  --> ⊢ 2 * ∑ σ ∈ range 4, kc (c + 1) x * B.TF σ S P Q t x * B.TF σ T P' Q' u x ≤ ∑ σ ∈ range 4, kc c x * B.TF σ S P Q t x * B.TF σ S P Q t x + ∑ σ ∈ range 4, kc (c + 2) x * B.TF σ T P' Q' u x * B.TF σ T P' Q' u x
  simp only; rw [mul_sum, ← sum_add_distrib]; sl σ _h
  --> σ : ℕ;  _h : σ ∈ range 4  ⊢ 2 * (kc (c + 1) x * B.TF σ S P Q t x * B.TF σ T P' Q' u x) ≤ … + …
  have : 0 ≤ kc c x * (B.TF σ S P Q t x - ‖x 0 - x 1‖ * B.TF σ T P' Q' u x) ^ 2 := by unfold kc; /-> ⊢ 0 ≤ ‖x 0 - x 1‖ ^ c / ‖x 0 - x 1‖ ^ 2 * (B.TF σ S P Q t x - ‖x 0 - x 1‖ * B.TF σ T P' Q' u x) ^ 2 -/ positivity
  unfold kc at *; linear_combination this
theorem VF2 (a : Mat) (u) (k : ∀ i ∈ T, P' i < 2 * B.N ∧ Q' i < 2 * B.N) :
    B.VF 2 (range (2 * B.N) ×ˢ range (2 * B.N)) Prod.fst Prod.snd (fun i => a i.1 i.2) T P' Q' u = ∑ j ∈ T, a (P' j) (Q' j) * u j := by
  rw [VF, sum_comm]; sc j hj
  --> j : κ;  hj : j ∈ T
  --> ⊢ ∑ x ∈ range (2 * B.N) ×ˢ range (2 * B.N), a x.1 x.2 * u j * B.Vk 2 x.1 x.2 (P' j) (Q' j) = a (P' j) (Q' j) * u j
  have := k j hj
  --> this : P' j < 2 * B.N ∧ Q' j < 2 * B.N
  rw [sum_eq_single_of_mem (P' j, Q' j) (by simpa using this)]
  --> ⊢ a (P' j, Q' j).1 (P' j, Q' j).2 * u j * B.Vk 2 (P' j, Q' j).1 (P' j, Q' j).2 (P' j) (Q' j) = a (P' j) (Q' j) * u j
  · simp [B.Vk2 this.1 this.2 this.1 this.2]
  --> ⊢ ∀ b ∈ range (2 * B.N) ×ˢ range (2 * B.N), b ≠ (P' j, Q' j) → a b.1 b.2 * u j * B.Vk 2 b.1 b.2 (P' j) (Q' j) = 0
  · intro i hi n; simp at hi; /-> i : ℕ × ℕ;  n : i ≠ (P' j, Q' j);  hi : i.1 < 2 * B.N ∧ i.2 < 2 * B.N  ⊢ a i.1 i.2 * u j * B.Vk 2 i.1 i.2 (P' j) (Q' j) = 0 -/ rw [B.Vk2 hi.1 hi.2 this.1 this.2, if_neg (by simpa [Prod.ext_iff] using n), mul_zero]
end
theorem PM {i} (h : i < 3564) : i < 2 * B.N := by have := B.e.le; /-> this : 1782 ≤ B.N -/ omega
theorem b_od {p n} (a : p < 162) (b : n < 22) : B.b (od p n / 2) = orb z (p / 2) n := by rw [od_div, B.e.orb (by omega) b]
theorem _root_.GA.R4w_eq (z c k l1 l2 l r n1 n2 n) : R4w z c k l1 l2 l r n1 n2 n = R4 z c k l1 l2 l r n1 n2 n := by
  rw [R4w]; split_ifs with h; swap; /-> h : ¬r4k c k l1 l2 l r = 1  ⊢ R4 z c k l1 l2 l r n1 n2 n = R4 z c k l1 l2 l r n1 n2 n -/ rfl
  --> h : r4k c k l1 l2 l r = 1  ⊢ R4t (r4i c k l1 l2 l r) z n1 n2 n = R4 z c k l1 l2 l r n1 n2 n
  simp only [r4k] at h; split_ifs at h with g
  --> g : r4d (r4i c k l1 l2 l r) 0 = c ∧ r4d (r4i c k l1 l2 l r) 1 = k ∧ r4d (r4i c k l1 l2 l r) 2 = l1 ∧ r4d (r4i c k l1 l2 l r) 3 = l2 ∧ r4d (r4i c k l1 l2 l r) 4 = l ∧ r4d (r4i c k l1 l2 l r) 5 = r
  --> h : 1 = 1
  obtain ⟨a, b, c, d, e, f⟩ := g
  --> a : r4d (r4i c✝ k l1 l2 l r) 0 = c✝;  b : r4d (r4i c✝ k l1 l2 l r) 1 = k
  --> c : r4d (r4i c✝ k l1 l2 l r) 2 = l1;  d : r4d (r4i c✝ k l1 l2 l r) 3 = l2
  --> e : r4d (r4i c✝ k l1 l2 l r) 4 = l;  f : r4d (r4i c✝ k l1 l2 l r) 5 = r
  --> ⊢ R4t (r4i c✝ k l1 l2 l r) z n1 n2 n = R4 z c✝ k l1 l2 l r n1 n2 n
  rw [R4t, a, b, c, d, e, f]
theorem _root_.GA.anw_eq (A C a b k) : anw A C a b k = an0 A C a b k := by rw [anw, ant]; /-> ⊢ (if anc A C a b k = 1 then if anc A C a b k = 1 then an0 A C a b k else 0 else an0 A C a b k) = an0 A C a b k -/ split_ifs <;> rfl
theorem _root_.GA.irf : ∀ a < 10, ir a / 2 = lA (a / 2 - 1) ∧ ib a = ir a % 2 ∧ ia a / 2 = a / 2 - 1 ∧ ia a % 2 = a % 2 ∧ ir a < 3 := by decide +kernel
theorem Vk_od {p n q m s k a} (c) (hp : p < 162) (hn : n < 22) (hq : q < 162) (hm : m < 22) (hs : s < 162) (hk : k < 22) (ha : a < 10) :
    B.Vk c (od p n) (od q m) (od s k) (io a) = Vsp z c p n q m s k a := by
  obtain ⟨i1, i2, i3, i4, i5⟩ := irf a ha
  --> i1 : ir a / 2 = lA (a / 2 - 1);  i2 : ib a = ir a % 2;  i3 : ia a / 2 = a / 2 - 1
  --> i4 : ia a % 2 = a % 2;  i5 : ir a < 3
  simp only [Vk, W, bb, io, od_mod]
  --> ⊢ (if p % 2 = s % 2 ∧ q % 2 = ia a % 2 then ∫ (x : Config 2), kc c x * (B.b (od p n / 2) (x 0) * B.b (od q m / 2) (x 1) * (B.b (od s k / 2) (x 0) * B.b (od (ia a) (ib a) / 2) (x 1))) else 0) = Vsp z c p n q m s k a
  rw [B.b_od hp hn, B.b_od hq hm, B.b_od hs hk, B.b_od (ia_lt ha) (ib_lt a), i2, i3, i4, orb4 (by omega) (by omega) (by omega) (by omega) i1, Vsp]
  --> ⊢ (if p % 2 = s % 2 ∧ q % 2 = a % 2 then ∑ j ∈ range (ir a / 2 + 1), an0 (p / 2) (q / 2) (s / 2) (a / 2 - 1) j * R4 z c j (lA (p / 2)) (lA (q / 2)) (lA (s / 2)) (ir a) n m k else 0) = ∑ k_1 ∈ range (ir a / 2 + 1), if af p q s a k_1 = 0 then 0 else ag p q s a k_1 * R4w z c k_1 (lB p) (lB q) (lB s) (ir a) n m k
  unfold af; by_cases h : p % 2 = s % 2 ∧ q % 2 = a % 2
  --> h : p % 2 = s % 2 ∧ q % 2 = a % 2
  --> ⊢ … = ∑ k_1 ∈ range (ir a / 2 + 1), if (if p % 2 = s % 2 ∧ q % 2 = a % 2 then anf (p / 2) (q / 2) (s / 2) (a / 2 - 1) k_1 else 0) = 0 then 0 else …
  · simp only [if_pos h]; sc j hj; have := rg hj
    --> j : ℕ;  hj : j ∈ range (ir a / 2 + 1);  this : j < ir a / 2 + 1
    --> ⊢ … = if anf (p / 2) (q / 2) (s / 2) (a / 2 - 1) j = 0 then 0 else ag p q s a j * R4w z c j (lB p) (lB q) (lB s) (ir a) n m k
    rw [ag, R4w_eq, ← anw_eq]; split_ifs with g; swap; /-> g : ¬anf (p / 2) (q / 2) (s / 2) (a / 2 - 1) j = 0  ⊢ anw (p / 2) (q / 2) (s / 2) (a / 2 - 1) j * … = anw (p / 2) (q / 2) (s / 2) (a / 2 - 1) j * R4 z c j (lB p) (lB q) (lB s) (ir a) n m k -/ rfl
    --> g : anf (p / 2) (q / 2) (s / 2) (a / 2 - 1) j = 0
    --> ⊢ anw (p / 2) (q / 2) (s / 2) (a / 2 - 1) j * R4 z c j (lA (p / 2)) (lA (q / 2)) (lA (s / 2)) (ir a) n m k = 0
    rw [(F_anf (p / 2) (by omega) (q / 2) (by omega) (s / 2) (by omega) (a / 2 - 1) (by omega) j (by omega)).resolve_left (not_not.2 g), zero_mul]
  --> h : ¬(p % 2 = s % 2 ∧ q % 2 = a % 2)
  --> ⊢ … = ∑ k_1 ∈ range (ir a / 2 + 1), if (if p % 2 = s % 2 ∧ q % 2 = a % 2 then anf (p / 2) (q / 2) (s / 2) (a / 2 - 1) k_1 else 0) = 0 then 0 else …
  · simp only [if_neg h]; /-> ⊢ 0 = ∑ x ∈ range (ir a / 2 + 1), if True then 0 else ag p q s a x * R4w z c x (lB p) (lB q) (lB s) (ir a) n m k -/ simp
theorem hk_od {p n q m} (y) (hp : p < 162) (hn : n < 22) (hq : q < 162) (hm : m < 22) : B.hk y (od p n) (od q m) = if p = q then hrad y z (lB p) n m else 0 := by
  rw [hk, B.b_od hp hn, B.b_od hq hm, form₁_comm, orb_green (by omega) y (orb_trial ..), horb_orb (by omega) (by omega), od_mod, od_mod]
  --> ⊢ (if p % 2 = q % 2 then if q / 2 = p / 2 then hrad y z (lA (q / 2)) n m else 0 else 0) = …
  by_cases h : p = q
  --> h : p = q
  · simp [h, lB]
  --> h : ¬p = q
  · rw [if_neg h]; /-> ⊢ (if p % 2 = q % 2 then if q / 2 = p / 2 then hrad y z (lA (q / 2)) n m else 0 else 0) = 0 -/ split_ifs <;> first | omega | rfl
theorem sp_low {y} (hy : y < 2) (c : ℕ → ℝ) : ∑ i ∈ range B.N, ef y z (2 * i) * (c i * c i) ≤ ∑ i ∈ range B.N, ∑ j ∈ range B.N, c i * form₁ (vn 1) (B.b i) (B.b j) * c j := by
  have t (i) (h : i ∈ range B.N) := B.e.o.trial i (rg h)
  --> t : ∀ i ∈ range B.N, Trial (B.b i)
  have it (i) (hi : i ∈ range B.N) (j) (hj : j ∈ range B.N) : Integrable fun x => B.b i x * B.b j x := by have := t i hi; have := t j hj; /-> this✝ : Trial (B.b i);  this : Trial (B.b j) -/ fun_prop
  rw [← form₁_sum_sum (vn_w 1) _ _ c c t t]
  --> ⊢ … ≤ form₁ (vn 1) (fun x => ∑ i ∈ range B.N, c i * B.b i x) fun x => ∑ j ∈ range B.N, c j * B.b j x
  refine le_trans (le_of_eq ?_) (h_low B.hz hy (Trial.sum _ fun i hi => by have := t i hi; /-> i : ℕ;  hi : i ∈ range B.N;  this : Trial (B.b i)  ⊢ Trial fun x => c i * B.b i x -/ fun_prop))
  --> ⊢ … = (-30.1 * I2 … fun x => ∑ i ∈ range B.N, c i * B.b i x) + ∑ A ∈ range 81, ∑ n ∈ range 22, (30.1 + eps y z (lA A) n) * I2 (fun x => ∑ i ∈ range B.N, c i * B.b i x) (orb z A n) ^ 2
  have a (j) (hj : j < B.N) : I2 (fun x => ∑ i ∈ range B.N, c i * B.b i x) (B.b j) = c j := by
    simp only [I2, sum_mul, mul_assoc]; rw [integral_finset_sum _ fun i hi => (it i hi j (mem_range.2 hj)).const_mul _, sum_congr rfl fun i hi => by rw [integral_const_mul, B.e.o.overlap i (rg hi) j hj]]; /-> ⊢ (∑ i ∈ range B.N, c i * if i = j then 1 else 0) = c j -/ simp [hj]
  have b : I2 (fun x => ∑ i ∈ range B.N, c i * B.b i x) (fun x => ∑ i ∈ range B.N, c i * B.b i x) = ∑ i ∈ range B.N, c i * c i := by
    rw [I2, integral_sum_mul_sum _ _ c c it]; sc i hi; rw [sum_congr rfl fun j hj => by rw [B.e.o.overlap i (rg hi) j (rg hj)]]; /-> i : ℕ;  hi : i ∈ range B.N  ⊢ ∑ j ∈ range B.N, (c i * if i = j then 1 else 0) * c j = c i * c i -/ simp [rg hi]
  have d := sum_lt B.e.le fun i => (30.1 + eps y z (lA (i / 22)) (i % 22)) * c i ^ 2
  --> d : (∑ i ∈ range B.N, if i < 1782 then (30.1 + eps y z (lA (i / 22)) (i % 22)) * c i ^ 2 else 0) = ∑ i ∈ range 1782, (30.1 + eps y z (lA (i / 22)) (i % 22)) * c i ^ 2
  rw [sum_blk 81 22] at d
  --> d : … = ∑ A ∈ range 81, ∑ n ∈ range 22, (30.1 + eps y z (lA ((22 * A + n) / 22)) ((22 * A + n) % 22)) * c (22 * A + n) ^ 2
  have e : ∑ A ∈ range 81, ∑ n ∈ range 22, (30.1 + eps y z (lA A) n) * I2 (fun x => ∑ i ∈ range B.N, c i * B.b i x) (orb z A n) ^ 2 = _ := Eq.trans (by
    --> ⊢ … = ∑ A ∈ range 81, ∑ n ∈ range 22, (30.1 + eps y z (lA ((22 * A + n) / 22)) ((22 * A + n) % 22)) * c (22 * A + n) ^ 2
    sc A hA; sc n hn; have := rg hA; have := rg hn; have := B.e.le
    --> A : ℕ;  hA : A ∈ range 81;  n : ℕ;  hn : n ∈ range 22;  this✝¹ : A < 81;  this✝ : n < 22
    --> this : 1782 ≤ B.N
    --> ⊢ (30.1 + eps y z (lA A) n) * I2 (fun x => ∑ i ∈ range B.N, c i * B.b i x) (orb z A n) ^ 2 = (30.1 + eps y z (lA ((22 * A + n) / 22)) ((22 * A + n) % 22)) * c (22 * A + n) ^ 2
    rw [← B.e.orb (rg hA) (rg hn), a _ (by omega), show (22 * A + n) / 22 = A by omega, show (22 * A + n) % 22 = n by omega]) d.symm
  --> e : ∑ A ∈ range 81, ∑ n ∈ range 22, (30.1 + eps y z (lA A) n) * I2 (fun x => ∑ i ∈ range B.N, c i * B.b i x) (orb z A n) ^ 2 = ∑ i ∈ range B.N, if i < 1782 then (30.1 + eps y z (lA (i / 22)) (i % 22)) * c i ^ 2 else 0
  rw [b, e, mul_sum, ← sum_add_distrib]; sc i _h
  --> i : ℕ;  _h : i ∈ range B.N
  --> ⊢ ef y z (2 * i) * (c i * c i) = -30.1 * (c i * c i) + if i < 1782 then (30.1 + eps y z (lA (i / 22)) (i % 22)) * c i ^ 2 else 0
  rw [ef, show 2 * i / 44 = i / 22 by omega, show 2 * i / 2 = i by omega]; /-> ⊢ (if 2 * i < 3564 then eps y z (lA (i / 22)) (i % 22) else -30.1) * (c i * c i) = … -/ split_ifs <;> first | omega | ring
theorem hf_low {y} (hy : y < 2) (a : ℕ → ℝ) : ∑ p ∈ range (2 * B.N), ef y z p * (a p * a p) ≤ B.Ha.hf a a := by
  simp only [Ham.hf, Ham.R, Ha, sum_blk B.N 2]; rw [sum_comm, sum_comm (s := range B.N) (t := range 2)]; sl s hs
  --> s : ℕ;  hs : s ∈ range 2
  --> ⊢ ∑ x ∈ range B.N, ef y z (2 * x + s) * (a (2 * x + s) * a (2 * x + s)) ≤ ∑ x ∈ range B.N, (∑ A ∈ range B.N, ∑ n ∈ range 2, B.hk 1 (2 * x + s) (2 * A + n) * a (2 * A + n)) * a (2 * x + s)
  have hs := rg hs
  --> hs : s < 2
  refine le_trans (le_of_eq ?_) ((B.sp_low hy fun i => a (2 * i + s)).trans_eq ?_)
  --> ⊢ … = ∑ i ∈ range B.N, ef y z (2 * i) * (a (2 * i + s) * a (2 * i + s))
  · sc i _h; rw [ef, ef, show (2 * i + s) / 44 = 2 * i / 44 by omega, show (2 * i + s) / 2 = 2 * i / 2 by omega]; /-> i : ℕ;  _h : i ∈ range B.N  ⊢ (if 2 * i + s < 3564 then eps y z (lA (2 * i / 44)) (2 * i / 2 % 22) else -30.1) * (a (2 * i + s) * a (2 * i + s)) = (if 2 * i < 3564 then eps y z (lA (2 * i / 44)) (2 * i / 2 % 22) else -30.1) * (a (2 * i + s) * a (2 * i + s)) -/ split_ifs <;> first | omega | rfl
  --> ⊢ ∑ i ∈ range B.N, ∑ j ∈ range B.N, a (2 * i + s) * form₁ (vn 1) (B.b i) (B.b j) * a (2 * j + s) = …
  · sc i _h; rw [sum_mul]; sc j _h
    --> i : ℕ;  _h✝ : i ∈ range B.N;  j : ℕ;  _h : j ∈ range B.N
    --> ⊢ … = (∑ n ∈ range 2, B.hk 1 (2 * i + s) (2 * j + n) * a (2 * j + n)) * a (2 * i + s)
    have e (i) : (2 * i + 1) / 2 = i := by omega
    interval_cases s <;> simp [sum_range_succ, hk, e] <;> ring
theorem Vk_io {a b s t} (c) (ha : a < 10) (hb : b < 10) (hs : s < 10) (ht : t < 10) : B.Vk c (io a) (io b) (io s) (io t) = Vin z c a b s t :=
  B.Vk_od c (ia_lt ha) (ib_lt _) (ia_lt hb) (ib_lt _) (ia_lt hs) (ib_lt _) ht
def _root_.GA.II : Finset ℕ := (range 10).image io
def _root_.GA.oi (i : ℕ) : ℕ := if i < 4 then i else 2 * (i / 44) + 2 + i % 2
theorem _root_.GA.oi_io : ∀ a < 10, oi (io a) = a := by decide
theorem _root_.GA.sum_II {M : Type} [AddCommMonoid M] (f : ℕ → M) : ∑ p ∈ II, f p = ∑ a ∈ range 10, f (io a) :=
  sum_image fun a ha b hb => (io_inj a (rg ha) b (rg hb)).1
theorem w_low (a : Mat) : ∑ p ∈ II, ∑ q ∈ II, wI z (oi p) (oi q) * (a p q * a p q) ≤ B.Ha.ip (B.Ha.v2 a) a := by
  have k (i) (h : i ∈ range 100) : io (i / 10) < 2 * B.N ∧ io (i % 10) < 2 * B.N := ⟨B.PM (io_lt (by have := rg h; omega)), B.PM (io_lt (by omega))⟩
  set u := fun i => wI z (i / 10) (i % 10) * a (io (i / 10)) (io (i % 10)) with hu
  have h := B.VF_nn (S := range (2 * B.N) ×ˢ range (2 * B.N)) (P := Prod.fst) (Q := Prod.snd) 1 (fun i => a i.1 i.2) u (by simp) k
  rw [B.VF2 a u k] at h
  --> h : 2 * ∑ j ∈ range 100, a (io (j / 10)) (io (j % 10)) * u j ≤ (B.VF 1 (range (2 * B.N) ×ˢ range (2 * B.N)) Prod.fst Prod.snd (fun i => a i.1 i.2) (range (2 * B.N) ×ˢ range (2 * B.N)) Prod.fst Prod.snd fun i => a i.1 i.2) + B.VF (1 + 2) (range 100) (fun i => io (i / 10)) (fun i => io (i % 10)) u (range 100) (fun i => io (i / 10)) (fun i => io (i % 10)) u
  have e1 : ∑ p ∈ II, ∑ q ∈ II, wI z (oi p) (oi q) * (a p q * a p q) = ∑ j ∈ range 100, a (io (j / 10)) (io (j % 10)) * u j := by
    simp only [sum_II, hu]; rw [sum_blk 10 10]; sc p hp; sc q hq; have := rg hq
    --> p : ℕ;  hp : p ∈ range 10;  q : ℕ;  hq : q ∈ range 10;  this : q < 10
    --> ⊢ wI z (oi (io p)) (oi (io q)) * (a (io p) (io q) * a (io p) (io q)) = a (io ((10 * p + q) / 10)) (io ((10 * p + q) % 10)) * (wI z ((10 * p + q) / 10) ((10 * p + q) % 10) * a (io ((10 * p + q) / 10)) (io ((10 * p + q) % 10)))
    rw [oi_io p (rg hp), oi_io q this, show (10 * p + q) / 10 = p by omega, show (10 * p + q) % 10 = q by omega]; /-> ⊢ wI z p q * (a (io p) (io q) * a (io p) (io q)) = a (io p) (io q) * (wI z p q * a (io p) (io q)) -/ ring
  have e2 : B.VF (1 + 2) (range 100) (fun i => io (i / 10)) (fun i => io (i % 10)) u (range 100) (fun i => io (i / 10)) (fun i => io (i % 10)) u ≤ ∑ j ∈ range 100, a (io (j / 10)) (io (j % 10)) * u j := by
    rw [← sub_nonneg, VF, ← sum_sub_distrib]; refine (F_wpsd z B.hz u).trans_eq ?_; sc i hi; have := rg hi
    --> i : ℕ;  hi : i ∈ range 100;  this : i < 100
    --> ⊢ ∑ j ∈ range 100, u i * (fun i j => (if i = j then 1 / wI z (i / 10) (i % 10) else 0) - Vin z 3 (i / 10) (i % 10) (j / 10) (j % 10)) i j * u j = a (io (i / 10)) (io (i % 10)) * u i - ∑ j ∈ range 100, u i * u j * B.Vk (1 + 2) (io (i / 10)) (io (i % 10)) (io (j / 10)) (io (j % 10))
    simp only [mul_sub, sub_mul, sum_sub_distrib, mul_ite, ite_mul, mul_zero, zero_mul, sum_ite_eq, hi, if_true]
    --> ⊢ u i * (1 / wI z (i / 10) (i % 10)) * u i - ∑ x ∈ range 100, u i * Vin z 3 (i / 10) (i % 10) (x / 10) (x % 10) * u x = …
    refine congrArg₂ _ ?_ ?_
    --> ⊢ u i * (1 / wI z (i / 10) (i % 10)) * u i = a (io (i / 10)) (io (i % 10)) * u i
    · have := (F_wpos z B.hz (i / 10) (by omega) (i % 10) (by omega)).1; simp only [hu]; /-> this : 0 < wI z (i / 10) (i % 10)  ⊢ wI z (i / 10) (i % 10) * a (io (i / 10)) (io (i % 10)) * (1 / wI z (i / 10) (i % 10)) * (wI z (i / 10) (i % 10) * a (io (i / 10)) (io (i % 10))) = a (io (i / 10)) (io (i % 10)) * (wI z (i / 10) (i % 10) * a (io (i / 10)) (io (i % 10))) -/ field_simp
    --> ⊢ ∑ x ∈ range 100, u i * Vin z 3 (i / 10) (i % 10) (x / 10) (x % 10) * u x = ∑ j ∈ range 100, u i * u j * B.Vk (1 + 2) (io (i / 10)) (io (i % 10)) (io (j / 10)) (io (j % 10))
    · sc j hj; have := rg hj; rw [B.Vk_io _ (by omega) (by omega) (by omega) (by omega)]; /-> j : ℕ;  hj : j ∈ range 100;  this : j < 100  ⊢ u i * Vin z 3 (i / 10) (i % 10) (j / 10) (j % 10) * u j = u i * u j * Vin z (1 + 2) (i / 10) (i % 10) (j / 10) (j % 10) -/ ring
  have e3 : B.VF 1 (range (2 * B.N) ×ˢ range (2 * B.N)) Prod.fst Prod.snd (fun i => a i.1 i.2) (range (2 * B.N) ×ˢ range (2 * B.N)) Prod.fst Prod.snd (fun i => a i.1 i.2) = B.Ha.ip (B.Ha.v2 a) a := by
    simp only [VF, sum_product, Ham.ip, Ham.v2, Ham.R, Ha, sum_mul]; /-> ⊢ ∑ x ∈ range (2 * B.N), ∑ x_1 ∈ range (2 * B.N), ∑ x_2 ∈ range (2 * B.N), ∑ x_3 ∈ range (2 * B.N), a x x_1 * a x_2 x_3 * B.Vk 1 x x_1 x_2 x_3 = ∑ p ∈ range (2 * B.N), ∑ q ∈ range (2 * B.N), ∑ x ∈ range (2 * B.N), ∑ i ∈ range (2 * B.N), B.Vk 1 p q x i * a x i * a p q -/ sring
  linarith
@[irreducible] def H : Fk where
  toHam := B.Ha
  I := II
  hI := image_subset_iff.2 fun a h => mem_range.2 (B.PM (io_lt (rg h)))
  e0 := ef 0 z
  e1 := ef 1 z
  w p q := wI z (oi p) (oi q)
  E := En z
  h0 := B.hf_low (by omega)
  h1' := B.hf_low (by omega)
  hw := B.w_low
end Bs
end GA
end
end

-- Module Mask
section
noncomputable section
namespace GA
open QM QM.CI Finset Real MeasureTheory Filter Topology Numerics
set_option maxHeartbeats 200000
variable [FMask] {z : ℕ}
namespace Bs
variable (B : Bs z)
theorem HM : B.H.M = 2 * B.N := by unfold H; /-> ⊢ (let __Ham := B.Ha; { toHam := __Ham, I := II, hI := ⋯, e0 := ef 0 z, e1 := ef 1 z, w := fun p q => wI z (oi p) (oi q), E := En z, h0 := ⋯, h1' := ⋯, hw := ⋯ }).M = 2 * B.N -/ rfl
theorem HR : B.H.R = range (2 * B.N) := by unfold H; /-> ⊢ (let __Ham := B.Ha; { toHam := __Ham, I := II, hI := ⋯, e0 := ef 0 z, e1 := ef 1 z, w := fun p q => wI z (oi p) (oi q), E := En z, h0 := ⋯, h1' := ⋯, hw := ⋯ }).R = range (2 * B.N) -/ rfl
theorem HI : B.H.I = II := by unfold H; /-> ⊢ (let __Ham := B.Ha; { toHam := __Ham, I := II, hI := ⋯, e0 := ef 0 z, e1 := ef 1 z, w := fun p q => wI z (oi p) (oi q), E := En z, h0 := ⋯, h1' := ⋯, hw := ⋯ }).I = II -/ rfl
theorem HE : B.H.E = En z := by unfold H; /-> ⊢ (let __Ham := B.Ha; { toHam := __Ham, I := II, hI := ⋯, e0 := ef 0 z, e1 := ef 1 z, w := fun p q => wI z (oi p) (oi q), E := En z, h0 := ⋯, h1' := ⋯, hw := ⋯ }).E = En z -/ rfl
theorem He0 : B.H.e0 = ef 0 z := by unfold H; /-> ⊢ (let __Ham := B.Ha; { toHam := __Ham, I := II, hI := ⋯, e0 := ef 0 z, e1 := ef 1 z, w := fun p q => wI z (oi p) (oi q), E := En z, h0 := ⋯, h1' := ⋯, hw := ⋯ }).e0 = ef 0 z -/ rfl
theorem He1 : B.H.e1 = ef 1 z := by unfold H; rfl
theorem Hw (p q) : B.H.w p q = wI z (oi p) (oi q) := by unfold H; /-> ⊢ (let __Ham := B.Ha; { toHam := __Ham, I := II, hI := ⋯, e0 := ef 0 z, e1 := ef 1 z, w := fun p q => wI z (oi p) (oi q), E := En z, h0 := ⋯, h1' := ⋯, hw := ⋯ }).w p q = wI z (oi p) (oi q) -/ rfl
theorem HV : B.H.V = B.Vk 1 := by unfold H; /-> ⊢ (let __Ham := B.Ha; { toHam := __Ham, I := II, hI := ⋯, e0 := ef 0 z, e1 := ef 1 z, w := fun p q => wI z (oi p) (oi q), E := En z, h0 := ⋯, h1' := ⋯, hw := ⋯ }).V = B.Vk 1 -/ rfl
theorem Hh : B.H.h = B.hk 1 := by unfold H; /-> ⊢ (let __Ham := B.Ha; { toHam := __Ham, I := II, hI := ⋯, e0 := ef 0 z, e1 := ef 1 z, w := fun p q => wI z (oi p) (oi q), E := En z, h0 := ⋯, h1' := ⋯, hw := ⋯ }).h = B.hk 1 -/ rfl
theorem PR {i} (h : i < 3564) : i ∈ B.H.R := by rw [HR]; /-> ⊢ i ∈ range (2 * B.N) -/ exact mem_range.2 (B.PM h)
theorem V_sq {ι : Type} {S : Finset ι} {P Q : ι → ℕ} (t : ι → ℝ) (h : ∀ i ∈ S, P i < 3564 ∧ Q i < 3564) :
    ∑ p ∈ B.H.R, ∑ q ∈ B.H.R, (∑ i ∈ S, t i * B.H.V p q (P i) (Q i)) ^ 2 ≤ ∑ i ∈ S, ∑ j ∈ S, t i * t j * B.Vk 0 (P i) (Q i) (P j) (Q j) := by
  rw [HR, HV]
  --> ⊢ ∑ p ∈ range (2 * B.N), ∑ q ∈ range (2 * B.N), (∑ i ∈ S, t i * B.Vk 1 p q (P i) (Q i)) ^ 2 ≤ …
  obtain ⟨a, ha⟩ : ∃ a : Mat, ∀ p q, ∑ i ∈ S, t i * B.Vk 1 p q (P i) (Q i) = a p q := ⟨_, fun _ _ => rfl⟩
  have k := B.VF_nn (S := S) (P := P) (Q := Q) (T := range (2 * B.N) ×ˢ range (2 * B.N)) (P' := Prod.fst) (Q' := Prod.snd) 0 t (fun i => a i.1 i.2) (fun i hi => (h i hi).imp B.PM B.PM) (by simp)
  --> k : (2 * B.VF (0 + 1) S P Q t (range (2 * B.N) ×ˢ range (2 * B.N)) Prod.fst Prod.snd fun i => a i.1 i.2) ≤ B.VF 0 S P Q t S P Q t + B.VF (0 + 2) (range (2 * B.N) ×ˢ range (2 * B.N)) Prod.fst Prod.snd (fun i => a i.1 i.2) (range (2 * B.N) ×ˢ range (2 * B.N)) Prod.fst Prod.snd fun i => a i.1 i.2
  rw [B.VF2 a _ (by simp), VF, sum_comm, sum_congr rfl (g := fun j : ℕ × ℕ => a j.1 j.2 * a j.1 j.2) fun j _ => by
    --> k : 2 * ∑ y ∈ range (2 * B.N) ×ˢ range (2 * B.N), ∑ x ∈ S, t x * a y.1 y.2 * B.Vk (0 + 1) (P x) (Q x) y.1 y.2 ≤ B.VF 0 S P Q t S P Q t + ∑ j ∈ range (2 * B.N) ×ˢ range (2 * B.N), a j.1 j.2 * a j.1 j.2
    --> j : ℕ × ℕ;  x✝ : j ∈ range (2 * B.N) ×ˢ range (2 * B.N)
    --> ⊢ ∑ x ∈ S, t x * a j.1 j.2 * B.Vk (0 + 1) (P x) (Q x) j.1 j.2 = a j.1 j.2 * a j.1 j.2
    conv_rhs => arg 1; rw [← ha]
    --> ⊢ … = (∑ i ∈ S, t i * B.Vk 1 j.1 j.2 (P i) (Q i)) * a j.1 j.2
    rw [sum_mul]; sc i _h; rw [Vk_s]; ring, sum_product, VF] at k
  --> k : 2 * ∑ x ∈ range (2 * B.N), ∑ y ∈ range (2 * B.N), a (x, y).1 (x, y).2 * a (x, y).1 (x, y).2 ≤ ∑ i ∈ S, ∑ j ∈ S, t i * t j * B.Vk 0 (P i) (Q i) (P j) (Q j) + ∑ x ∈ range (2 * B.N), ∑ y ∈ range (2 * B.N), a (x, y).1 (x, y).2 * a (x, y).1 (x, y).2
  simp only [ha, sq]; /-> ⊢ ∑ x ∈ range (2 * B.N), ∑ x_1 ∈ range (2 * B.N), a x x_1 * a x x_1 ≤ … -/ linarith
theorem form_Q {N up down v} (hN : up + down = N) (hv : v ∈ sector (2 * B.N) spn up down) :
    form (SE N up (En z)) (wv N up B.N B.b v) (wv N up B.N B.b v) = B.H.Q v v := by
  have tb : TwoBody (SE N up (En z)).potential (-En z) (vn 1) fun y w => 1 / ‖y - w‖ :=
    { eq := fun x => by
        --> x : Config N
        --> ⊢ (SE N up (En z)).potential x = -En z + ∑ i, vn 1 (x i) + ∑ i, ∑ j < i, 1 / ‖x i - x j‖
        have : (!₂[0, 0, 0] : Space) = 0 := by ext i; fin_cases i <;> rfl
        simp [SE, sys, molecule, coulomb, nuclei, nuclearRepulsion, vn, this, neg_div]; /-> ⊢ ∑ x_1, ∑ x_2 < x_1, ‖x x_1 - x x_2‖⁻¹ - ∑ x_1, 31 / ‖x x_1‖ - En z = -En z + -∑ x_1, 31 / ‖x x_1‖ + ∑ x_1, ∑ x_2 < x_1, ‖x x_1 - x x_2‖⁻¹ -/ ring
      symm := fun y w => by rw [norm_sub_rev] }
  rw [element_wave (elements_form (fun _ => rfl) tb) (spinO B.e.o) hN hv hv, Fk.Q, Ham.dot_op, CI.element, sum_add_distrib, ← sum_div, HE, HM]
  have k (a b c d e : ℝ) (h : b = d) (k : c = e) : -En z * a + b + c / 2 = d + e / 2 - En z * a := by rw [h, k]; /-> ⊢ -En z * a + d + e / 2 = d + e / 2 - En z * a -/ ring
  refine k _ _ _ _ _ ?_ ?_
  --> ⊢ ∑ p ∈ range (2 * B.N), ∑ q ∈ range (2 * B.N), (if spn p = spn q then form₁ (vn 1) (sb B.b p) (sb B.b q) else 0) * ((dot (2 * B.N)) ((ann p) v)) ((ann q) v) = ∑ x ∈ B.H.R.powerset, B.H.hf (fun x_1 => (ann x_1) v x) fun x_1 => (ann x_1) v x
  · simp only [Ham.hf, sum_mul, HR, Hh, dot_apply, mul_sum]; symm; rw [sum_rot]; sc p _h; sc q _h; sc K _h; simp only [hk, spn, sb]; /-> p : ℕ;  _h✝¹ : p ∈ range (2 * B.N);  q : ℕ;  _h✝ : q ∈ range (2 * B.N);  K : Finset ℕ;  _h : K ∈ (range (2 * B.N)).powerset  ⊢ (if p % 2 = q % 2 then form₁ (vn 1) (B.b (p / 2)) (B.b (q / 2)) else 0) * (ann q) v K * (ann p) v K = (if p % 2 = q % 2 then form₁ (vn 1) (B.b (p / 2)) (B.b (q / 2)) else 0) * ((ann p) v K * (ann q) v K) -/ ring
  --> ⊢ ∑ p ∈ range (2 * B.N), ∑ q ∈ range (2 * B.N), ∑ r ∈ range (2 * B.N), ∑ s ∈ range (2 * B.N), (if spn p = spn q ∧ spn r = spn s then ∫ (y : Space) (z_1 : Space), (sb B.b p * sb B.b q) y * (sb B.b r * sb B.b s) z_1 * (1 / ‖y - z_1‖) else 0) * ((dot (2 * B.N)) ((ann r) ((ann p) v))) ((ann s) ((ann q) v)) = ∑ i ∈ B.H.R.powerset, B.H.ip (B.H.v2 (pr v i)) (pr v i)
  · simp only [Ham.ip, Ham.v2, sum_mul, HR, HV, dot_apply, mul_sum]; symm; rw [sum_rot]; sc p hp
    --> p : ℕ;  hp : p ∈ range (2 * B.N)  ⊢ (long)
    conv_rhs => rw [sum_comm]
    sc r hr; rw [sum_rot]; sc q hq; sc s hs; sc K _h
    --> r : ℕ;  hr : r ∈ range (2 * B.N);  q : ℕ;  hq : q ∈ range (2 * B.N);  s : ℕ;  hs : s ∈ range (2 * B.N)
    --> K : Finset ℕ;  _h : K ∈ (range (2 * B.N)).powerset
    --> ⊢ B.Vk 1 p r q s * pr v K q s * pr v K p r = … * ((ann r) ((ann p) v) K * (ann s) ((ann q) v) K)
    have t {p} (h : p ∈ range (2 * B.N)) : p / 2 ∈ range B.N := by simp at h ⊢; /-> h : p < 2 * B.N  ⊢ p / 2 < B.N -/ omega
    have : B.W 1 (p / 2) (r / 2) (q / 2) (s / 2) = ∫ y, ∫ w, (sb B.b p * sb B.b q) y * (sb B.b r * sb B.b s) w * (1 / ‖y - w‖) := by
      rw [W, int_iter (kc_int 1 (trial_bb B.e.o (t hp) (t hr)) (trial_bb B.e.o (t hq) (t hs)))]
      --> ⊢ ∫ (y : Space) (w : Space), kc 1 ![y, w] * (bb B.b (p / 2) (r / 2) ![y, w] * bb B.b (q / 2) (s / 2) ![y, w]) = …
      refine congrArg _ (funext fun y => congrArg _ (funext fun w => ?_)); simp [kc1, bb]; /-> y w : Space  ⊢ ‖y - w‖⁻¹ * (B.b (p / 2) y * B.b (r / 2) w * (B.b (q / 2) y * B.b (s / 2) w)) = sb B.b p y * sb B.b q y * (sb B.b r w * sb B.b s w) * ‖y - w‖⁻¹ -/ ring
    simp only [Vk, this, pr, spn]; /-> ⊢ (if p % 2 = q % 2 ∧ r % 2 = s % 2 then ∫ (y : Space) (w : Space), (sb B.b p * sb B.b q) y * (sb B.b r * sb B.b s) w * (1 / ‖y - w‖) else 0) * (ann s) ((ann q) v) K * (ann r) ((ann p) v) K = (if p % 2 = q % 2 ∧ r % 2 = s % 2 then … else 0) * … -/ ring
end Bs
def ms (m : ℕ) : Finset ℕ := ((range 10).filter fun a => bit m a = 1).image io
variable {m a : ℕ}
theorem bit_01 (m a) : bit m a = 0 ∨ bit m a = 1 := Nat.mod_two_eq_zero_or_one _
theorem flp_lt (h : m < 1024) (k : a < 10) : flp m a < 1024 := by
  unfold flp bit; /-> ⊢ (if m / 2 ^ a % 2 = 1 then m - 2 ^ a else m + 2 ^ a) < 1024 -/ interval_cases a <;> split_ifs <;> omega
theorem bit_flp (k : a < 10) {c} (hc : c < 10) : bit (flp m a) c = if c = a then 1 - bit m a else bit m c := by
  unfold flp bit; /-> ⊢ (if m / 2 ^ a % 2 = 1 then m - 2 ^ a else m + 2 ^ a) / 2 ^ c % 2 = if c = a then 1 - m / 2 ^ a % 2 else m / 2 ^ c % 2 -/ by_cases h : m / 2 ^ a % 2 = 1 <;> simp only [h, if_true, if_false] <;> interval_cases a <;> interval_cases c <;> simp only [Nat.reduceEqDiff, if_true, if_false] <;> omega
theorem bit_sum : ∀ m < 1024, ∑ a ∈ range 10, bit m a * 2 ^ a = m := by decide +kernel
theorem ms_sub (m) : ms m ⊆ II := image_subset_image (filter_subset _ _)
theorem io_II (h : a < 10) : io a ∈ II := mem_image_of_mem _ (mem_range.2 h)
theorem II_ex {p} (h : p ∈ II) : ∃ a < 10, io a = p := by simpa [II] using h
theorem mem_ms (h : a < 10) : io a ∈ ms m ↔ bit m a = 1 := by
  simp only [ms, mem_image, mem_filter, mem_range]
  --> ⊢ (∃ a_1, (a_1 < 10 ∧ bit m a_1 = 1) ∧ io a_1 = io a) ↔ bit m a = 1
  exact ⟨fun ⟨c, k, e⟩ => (io_inj c k.1 a h).1 e ▸ k.2, fun k => ⟨a, ⟨h, k⟩, rfl⟩⟩
theorem ms_inj {n} (h : m < 1024) (k : n < 1024) : ms m = ms n ↔ m = n := by
  refine ⟨fun e => ?_, congrArg _⟩; rw [← bit_sum m h, ← bit_sum n k]; sc a ha
  --> e : ms m = ms n;  a : ℕ;  ha : a ∈ range 10  ⊢ bit m a * 2 ^ a = bit n a * 2 ^ a
  have := mem_ms (m := m) (rg ha); rw [e, mem_ms (rg ha)] at this
  --> this : bit n a = 1 ↔ bit m a = 1
  rw [show bit m a = bit n a by have := bit_01 m a; have := bit_01 n a; /-> this✝ : bit m a = 0 ∨ bit m a = 1;  this : bit n a = 0 ∨ bit n a = 1 -/ omega]
theorem pow_II : II.powerset = (range 1024).image ms := by
  refine (eq_of_subset_of_card_le (image_subset_iff.2 fun m _ => mem_powerset.2 (ms_sub m)) ?_).symm
  --> ⊢ #II.powerset ≤ #(image ms (range 1024))
  rw [card_image_of_injOn (f := ms) fun a ha b hb => (ms_inj (rg ha) (rg hb)).1, card_powerset, show #II = 10 by decide, card_range]; /-> ⊢ 2 ^ 10 ≤ 1024 -/ norm_num
theorem ms_ex {S} (h : S ⊆ II) : ∃ m < 1024, ms m = S := by
  have := mem_powerset.2 h; rw [pow_II] at this; /-> this : S ∈ image ms (range 1024) -/ simpa using this
theorem sum_ms (f : Finset ℕ → ℝ) : ∑ S ∈ II.powerset, f S = ∑ m ∈ range 1024, f (ms m) := by
  rw [pow_II, sum_image fun a ha b hb => (ms_inj (rg ha) (rg hb)).1]
theorem Bs.LS0 (B : Bs z) (f) : B.H.LS 0 f = ∑ m ∈ range 1024, f (ms m) := by rw [Fk.LS_zero, B.HI, sum_ms]
theorem sum_in {M : Type} [AddCommMonoid M] (m) (f : ℕ → M) : ∑ p ∈ ms m, f p = ∑ a ∈ range 10, if bit m a = 1 then f (io a) else 0 := by
  rw [ms, sum_image fun a ha b hb => (io_inj a (rg (mem_filter.1 ha).1) b (rg (mem_filter.1 hb).1)).1, sum_filter]
theorem prod_in (m) (f : ℕ → ℝ) : ∏ p ∈ ms m, f p = ∏ a ∈ range 10, f (io a) ^ bit m a := by
  rw [ms, prod_image fun a ha b hb => (io_inj a (rg (mem_filter.1 ha).1) b (rg (mem_filter.1 hb).1)).1, prod_filter]
  --> ⊢ (∏ a ∈ range 10, if bit m a = 1 then f (io a) else 1) = ∏ a ∈ range 10, f (io a) ^ bit m a
  exact prod_congr rfl fun a _ => by rcases bit_01 m a with h | h <;> simp [h]
theorem card_ms (m) : #(ms m) = pc m := by
  rw [card_eq_sum_ones, sum_in, pc]; sc a _h; /-> a : ℕ;  _h : a ∈ range 10  ⊢ (if bit m a = 1 then 1 else 0) = bit m a -/ rcases bit_01 m a with h | h <;> simp [h]
theorem phase_ms (h : a < 10) : phase (io a) (ms m) = (-1) ^ ∑ b ∈ range a, bit m b := by
  rw [phase, prod_in, ← prod_pow_eq_pow_sum, show range a = (range 10).filter (· < a) by ext; simp; omega, prod_filter]
  --> ⊢ ∏ a_1 ∈ range 10, (if io a_1 < io a then -1 else 1) ^ bit m a_1 = ∏ a_1 ∈ range 10, if a_1 < a then (-1) ^ bit m a_1 else 1
  refine prod_congr rfl fun c hc => ?_; simp only [io_mono c (rg hc) a h]; /-> c : ℕ;  hc : c ∈ range 10  ⊢ (if c < a then -1 else 1) ^ bit m c = if c < a then (-1) ^ bit m c else 1 -/ split_ifs <;> simp
theorem ms_flp (h : a < 10) : ms (flp m a) = if bit m a = 1 then (ms m).erase (io a) else insert (io a) (ms m) := by
  ext p; by_cases k : p ∈ II
  --> p : ℕ;  k : p ∈ II
  --> ⊢ p ∈ ms (flp m a) ↔ p ∈ if bit m a = 1 then (ms m).erase (io a) else insert (io a) (ms m)
  · obtain ⟨c, hc, rfl⟩ := II_ex k
    --> c : ℕ;  hc : c < 10;  k : io c ∈ II
    --> ⊢ io c ∈ ms (flp m a) ↔ io c ∈ if bit m a = 1 then (ms m).erase (io a) else insert (io a) (ms m)
    have := bit_01 m a
    --> this : bit m a = 0 ∨ bit m a = 1
    rw [mem_ms hc, bit_flp h hc]; /-> ⊢ (if c = a then 1 - bit m a else bit m c) = 1 ↔ … -/ split_ifs <;> simp only [mem_erase, mem_insert, mem_ms hc, Ne, io_inj c hc a h] <;> omega
  --> p : ℕ;  k : p ∉ II
  --> ⊢ p ∈ ms (flp m a) ↔ p ∈ if bit m a = 1 then (ms m).erase (io a) else insert (io a) (ms m)
  · have n (m) : p ∉ ms m := fun h => k (ms_sub _ h)
    have : p ≠ io a := fun e => k (e ▸ io_II h)
    split_ifs <;> simp [n, this]
theorem ann_ms (h : a < 10) (v : Vec) (m) : ann (io a) v (ms m) = sgA m a * v (ms (flp m a)) := by
  rw [ann_apply, phase_ms h, ms_flp h, sgA]; simp only [mem_ms h]; /-> ⊢ (if bit m a = 1 then 0 else ((-1) ^ ∑ b ∈ range a, bit m b) * v (insert (io a) (ms m))) = (if bit m a = 1 then 0 else (-1.0) ^ ∑ b ∈ range a, bit m b) * v (if bit m a = 1 then (ms m).erase (io a) else insert (io a) (ms m)) -/ split_ifs <;> simp
theorem cre_ms (h : a < 10) (v : Vec) (m) : cre (io a) v (ms m) = sgC m a * v (ms (flp m a)) := by
  rw [cre_apply, phase_ms h, ms_flp h, sgC]; simp only [mem_ms h]; /-> ⊢ (if bit m a = 1 then ((-1) ^ ∑ b ∈ range a, bit m b) * v ((ms m).erase (io a)) else 0) = (if bit m a = 1 then (-1.0) ^ ∑ b ∈ range a, bit m b else 0) * v (if bit m a = 1 then (ms m).erase (io a) else insert (io a) (ms m)) -/ split_ifs <;> simp
theorem sum_list {n N : ℕ} {L : ℕ → ℕ} (f : ℕ → ℝ) (h : ∀ j < n, L j < N) (k : ∀ t < N, (∑ j ∈ range n, if L j = t then 1 else 0) = 1 ∨ f t = 0) :
    ∑ j ∈ range n, f (L j) = ∑ t ∈ range N, f t := by
  rw [← sum_fiberwise_of_maps_to' (t := range N) (g := L) fun j hj => mem_range.2 (h j (rg hj))]; sc t ht
  --> t : ℕ;  ht : t ∈ range N  ⊢ ∑ i ∈ range n with L i = t, f t = f t
  rcases k t (rg ht) with k | k
  --> k : (∑ j ∈ range n, if L j = t then 1 else 0) = 1
  · rw [sum_const, card_filter, k, one_smul]
  --> k : f t = 0
  · simp [k]
theorem fK_lt (h : m < 1024) (t) : fK m t < 1024 := by
  unfold fK; /-> ⊢ (if t < 1000 then flp (flp (flp m (t / 100)) (t % 10)) (t / 10 % 10) else flp m (t % 10)) < 1024 -/ split_ifs <;> repeat' first | omega | apply flp_lt
theorem Fm_sum {p n} (hz : z < 3) (hp : p < 162) (hn : n < 22) (h : m < 1024) (x c : ℕ → ℝ) :
    ∑ K ∈ range 1024, (∑ j ∈ range (fN p), if fK m (fL p j) = K then c (fL p j) * fVt z p n j * fS m (fL p j) else 0) * x K = ∑ t ∈ range 1010, c t * fV z p n t * fS m t * x (fK m t) := by
  rw [← sum_list (fun t => c t * fV z p n t * fS m t * x (fK m t)) (F_fL p hp).1 fun t ht => ((F_fL p hp).2 t ht).imp_right fun k => by simp [k z hz n hn]]
  --> ⊢ … = ∑ j ∈ range (fN p), c (fL p j) * fV z p n (fL p j) * fS m (fL p j) * x (fK m (fL p j))
  simp only [sum_mul, ite_mul, zero_mul]; rw [sum_comm]; sc j _h; /-> j : ℕ;  _h : j ∈ range (fN p)  ⊢ (∑ x_1 ∈ range 1024, if fK m (fL p j) = x_1 then … * x x_1 else 0) = … -/ rw [sum_ite_eq, if_pos (mem_range.2 (fK_lt h _)), fVt]
theorem fq_zero {p K} (h : fq p K m = 0) (n) : Fm z p n K m = 0 := by
  rw [fq, sum_eq_zero_iff] at h; refine sum_eq_zero fun j hj => ?_
  --> h : ∀ i ∈ range (fN p), (if fK m (fL p i) = K then fO m (fL p i) else 0) = 0;  j : ℕ
  --> hj : j ∈ range (fN p)  ⊢ (if fK m (fL p j) = K then fVt z p n j * fS m (fL p j) else 0) = 0
  have := h j hj; unfold fO at this; /-> this : (if fK m (fL p j) = K then if fS m (fL p j) = 0 then 0 else 1 else 0) = 0 -/ split_ifs at this ⊢ with a b <;> simp [*]
namespace Bs
variable (B : Bs z) {v : Vec}
theorem ms_I (m) : ms m ⊆ B.H.I := B.HI ▸ ms_sub m
theorem ex_ms (m) : B.H.ex (ms m) = 0 := B.H.ex_zero.2 (B.ms_I m)
theorem sum_RI {f : ℕ → ℝ} (h : ∀ p ∈ B.H.X, f p = 0) : ∑ p ∈ B.H.R, f p = ∑ a ∈ range 10, f (io a) := by
  rw [B.H.sum_R, sum_eq_zero h, zero_add, HI, sum_II]
theorem sum_cre (x : ℕ → Vec) (m) : (∑ p ∈ B.H.R, cre p (x p)) (ms m) = ∑ a ∈ range 10, sgC m a * x (io a) (ms (flp m a)) := by
  rw [Finset.sum_apply, B.sum_RI fun p hp => by rw [cre_apply, if_neg fun h => (B.H.mem_X.1 hp).2 (B.ms_I m h)]]; sc a ha; /-> a : ℕ;  ha : a ∈ range 10  ⊢ (cre (io a)) (x (io a)) (ms m) = sgC m a * x (io a) (ms (flp m a)) -/ exact cre_ms (rg ha) ..
theorem G_ms (h : B.H.Lv (· = 0) v) (p q K) : B.H.G p q v K = ∑ s ∈ range 10, ∑ t ∈ range 10, B.H.V p q (io s) (io t) * pr v K (io s) (io t) := by
  rw [Ham.G_apply, Ham.v2, B.sum_RI fun p hp => by simp [pr, h.kill hp]]; sc s _h
  --> s : ℕ;  _h : s ∈ range 10  ⊢ ∑ s_1 ∈ B.H.R, B.H.V p q (io s) s_1 * pr v K (io s) s_1 = …
  exact B.sum_RI fun p hp => by rw [pr_anti]; /-> hp : p ∈ B.H.X  ⊢ B.H.V p✝ q (io s) p * -pr v K p (io s) = 0 -/ simp [pr, h.kill hp]
def gV (p t : ℕ) : ℝ := if t < 1000 then B.H.V p (io (t / 100)) (io (t / 10 % 10)) (io (t % 10)) else B.H.h p (io (t % 10))
theorem Fc_ms (h : B.H.Lv (· = 0) v) (c : ℝ) (p m) : B.H.hA p v (ms m) + c * (∑ b ∈ B.H.R, cre b (B.H.G p b v)) (ms m) =
    ∑ t ∈ range 1010, (if t < 1000 then c else 1) * B.gV p t * fS m t * v (ms (fK m t)) := by
  rw [sum_range_add _ 1000 10, add_comm]; refine congrArg₂ _ ?_ ?_
  --> ⊢ … = ∑ x ∈ range 1000, (if x < 1000 then c else 1) * B.gV p x * fS m x * v (ms (fK m x))
  · rw [sum_blk 100 10, sum_blk 10 10, sum_cre, mul_sum]; sc b hb; rw [B.G_ms h]; simp only [mul_sum]; sc s hs; sc t ht
    --> b : ℕ;  hb : b ∈ range 10;  s : ℕ;  hs : s ∈ range 10;  t : ℕ;  ht : t ∈ range 10
    --> ⊢ c * (sgC m b * (B.H.V p (io b) (io s) (io t) * pr v (ms (flp m b)) (io s) (io t))) = (if 10 * (10 * b + s) + t < 1000 then c else 1) * B.gV p (10 * (10 * b + s) + t) * fS m (10 * (10 * b + s) + t) * v (ms (fK m (10 * (10 * b + s) + t)))
    have := rg hb; have := rg hs; have := rg ht
    --> this✝¹ : b < 10;  this✝ : s < 10;  this : t < 10
    have l : 10 * (10 * b + s) + t < 1000 := by omega
    simp only [gV, fS, fK, if_pos l]
    rw [show (10 * (10 * b + s) + t) / 100 = b by omega, show (10 * (10 * b + s) + t) / 10 % 10 = s by omega, show (10 * (10 * b + s) + t) % 10 = t by omega, pr, ann_ms (rg ht), ann_ms (rg hs)]; /-> ⊢ c * (sgC m b * (B.H.V p (io b) (io s) (io t) * (sgA (flp m b) t * (sgA (flp (flp m b) t) s * v (ms (flp (flp (flp m b) t) s)))))) = c * B.H.V p (io b) (io s) (io t) * (sgC m b * sgA (flp m b) t * sgA (flp (flp m b) t) s) * v (ms (flp (flp (flp m b) t) s)) -/ ring
  --> ⊢ (B.H.hA p) v (ms m) = ∑ x ∈ range 10, (if 1000 + x < 1000 then c else 1) * B.gV p (1000 + x) * fS m (1000 + x) * v (ms (fK m (1000 + x)))
  · rw [Ham.hA_apply, B.sum_RI fun p hp => by simp [h.kill hp]]; sc a ha; have := rg ha
    --> a : ℕ;  ha : a ∈ range 10;  this : a < 10
    --> ⊢ B.H.h p (io a) * (ann (io a)) v (ms m) = (if 1000 + a < 1000 then c else 1) * B.gV p (1000 + a) * fS m (1000 + a) * v (ms (fK m (1000 + a)))
    have l : ¬ 1000 + a < 1000 := by omega
    simp only [gV, fS, fK, if_neg l]; rw [show (1000 + a) % 10 = a by omega, ann_ms this]; /-> ⊢ B.H.h p (io a) * (sgA m a * v (ms (flp m a))) = 1 * B.H.h p (io a) * sgA m a * v (ms (flp m a)) -/ ring
theorem F_ms (h : B.H.Lv (· = 0) v) (p m) : B.H.F p v (ms m) = ∑ t ∈ range 1010, B.gV p t * fS m t * v (ms (fK m t)) := by
  have := B.Fc_ms h 1 p m
  --> this : (B.H.hA p) v (ms m) + 1 * (∑ b ∈ B.H.R, (cre b) ((B.H.G p b) v)) (ms m) = ∑ t ∈ range 1010, (if t < 1000 then 1 else 1) * B.gV p t * fS m t * v (ms (fK m t))
  simp only [ite_self, one_mul] at this; rw [← this, Ham.F_eq]; /-> this : (B.H.hA p) v (ms m) + … = ∑ x ∈ range 1010, B.gV p x * fS m x * v (ms (fK m x))  ⊢ ((B.H.hA p) v + ∑ b ∈ B.H.R, (cre b) ((B.H.G p b) v)) (ms m) = (B.H.hA p) v (ms m) + (∑ b ∈ B.H.R, (cre b) ((B.H.G p b) v)) (ms m) -/ rfl
theorem gV_od {p n} (hp : p < 162) (hn : n < 22) (t) : B.gV (od p n) t = fV z p n t := by
  rw [gV, fV]; split_ifs
  --> h✝ : t < 1000
  --> ⊢ B.H.V (od p n) (io (t / 100)) (io (t / 10 % 10)) (io (t % 10)) = Vsp z 1 p n (ia (t / 100)) (ib (t / 100)) (ia (t / 10 % 10)) (ib (t / 10 % 10)) (t % 10)
  · rw [HV]; /-> ⊢ B.Vk 1 (od p n) (io (t / 100)) (io (t / 10 % 10)) (io (t % 10)) = … -/ exact B.Vk_od 1 hp hn (ia_lt (by omega)) (ib_lt _) (ia_lt (by omega)) (ib_lt _) (by omega)
  --> h✝ : ¬t < 1000  ⊢ B.H.h (od p n) (io (t % 10)) = hin 1 z p n (t % 10)
  · rw [Hh, hin]; /-> ⊢ B.hk 1 (od p n) (io (t % 10)) = if p = ia (t % 10) then hrad 1 z (lB p) n (ib (t % 10)) else 0 -/ exact B.hk_od 1 hp hn (ia_lt (by omega)) (ib_lt _)
theorem F_od (h : B.H.Lv (· = 0) v) {p n} (hp : p < 162) (hn : n < 22) (hm : m < 1024) : B.H.F (od p n) v (ms m) = ∑ K ∈ range 1024, Fm z p n K m * v (ms K) := by
  have := Fm_sum B.hz hp hn hm (fun K => v (ms K)) fun _ => 1
  --> this : ∑ K ∈ range 1024, (∑ j ∈ range (fN p), if fK m (fL p j) = K then 1 * fVt z p n j * fS m (fL p j) else 0) * v (ms K) = ∑ t ∈ range 1010, 1 * fV z p n t * fS m t * v (ms (fK m t))
  simp only [one_mul] at this; /-> this : ∑ x ∈ range 1024, (∑ x_1 ∈ range (fN p), if fK m (fL p x_1) = x then fVt z p n x_1 * fS m (fL p x_1) else 0) * v (ms x) = ∑ x ∈ range 1010, fV z p n x * fS m x * v (ms (fK m x)) -/ simp only [B.F_ms h, B.gV_od hp hn, Fm, this]
theorem op_ms (h : B.H.Lv (· = 0) v) (hm : m < 1024) : B.H.op v (ms m) = ∑ K ∈ range 1024, Hm z K m * v (ms K) := by
  rw [Ham.op_eq, Ham.cc, Pi.add_apply, Pi.smul_apply]; simp only [← map_sum, Hm, sum_mul (range 10)]
  --> ⊢ (∑ p ∈ B.H.R, (cre p) ((B.H.hA p) v)) (ms m) + (1 / 2) • (∑ x ∈ B.H.R, (cre x) (∑ x_1 ∈ B.H.R, (cre x_1) ((B.H.G x x_1) v))) (ms m) = ∑ K ∈ range 1024, ∑ i ∈ range 10, (sgC m i * ∑ j ∈ range (fN (ia i)), if fK (flp m i) (fL (ia i) j) = K then (if fL (ia i) j < 1000 then 0.5 else 1.0) * fVt z (ia i) (ib i) j * fS (flp m i) (fL (ia i) j) else 0) * v (ms K)
  rw [sum_cre, sum_cre, sum_comm, smul_eq_mul, mul_sum, ← sum_add_distrib]; sc a ha
  --> a : ℕ;  ha : a ∈ range 10
  --> ⊢ sgC m a * (B.H.hA (io a)) v (ms (flp m a)) + 1 / 2 * (sgC m a * (∑ x ∈ B.H.R, (cre x) ((B.H.G (io a) x) v)) (ms (flp m a))) = ∑ x ∈ range 1024, (sgC m a * ∑ j ∈ range (fN (ia a)), if fK (flp m a) (fL (ia a) j) = x then (if fL (ia a) j < 1000 then 0.5 else 1.0) * fVt z (ia a) (ib a) j * fS (flp m a) (fL (ia a) j) else 0) * v (ms x)
  have ha := rg ha
  --> ha : a < 10
  have := B.Fc_ms h (1 / 2) (io a) (flp m a)
  --> this : (B.H.hA (io a)) v (ms (flp m a)) + 1 / 2 * (∑ b ∈ B.H.R, (cre b) ((B.H.G (io a) b) v)) (ms (flp m a)) = ∑ t ∈ range 1010, (if t < 1000 then 1 / 2 else 1) * B.gV (io a) t * fS (flp m a) t * v (ms (fK (flp m a) t))
  have k := Fm_sum B.hz (ia_lt ha) (ib_lt a) (flp_lt hm ha) (fun K => v (ms K)) fun t => if t < 1000 then 1 / 2 else 1
  --> k : ∑ K ∈ range 1024, (∑ j ∈ range (fN (ia a)), if fK (flp m a) (fL (ia a) j) = K then (if fL (ia a) j < 1000 then 1 / 2 else 1) * fVt z (ia a) (ib a) j * fS (flp m a) (fL (ia a) j) else 0) * v (ms K) = ∑ t ∈ range 1010, (if t < 1000 then 1 / 2 else 1) * fV z (ia a) (ib a) t * fS (flp m a) t * v (ms (fK (flp m a) t))
  simp only [show ∀ t, B.gV (io a) t = _ from B.gV_od (ia_lt ha) (ib_lt a)] at this
  --> this : … = ∑ x ∈ range 1010, (if x < 1000 then 1 / 2 else 1) * fV z (ia a) (ib a) x * fS (flp m a) x * v (ms (fK (flp m a) x))
  rw [show (0.5 : ℝ) = 1 / 2 by norm_num, dc1]; simp only [mul_assoc (sgC m a), ← mul_sum]; rw [k, ← this]; /-> ⊢ … = sgC m a * ((B.H.hA (io a)) v (ms (flp m a)) + 1 / 2 * (∑ b ∈ B.H.R, (cre b) ((B.H.G (io a) b) v)) (ms (flp m a))) -/ ring
theorem Lam_ms (y m) : ∑ p ∈ ms m, ef y z p + B.H.ww (ms m) = LAM y z m := by
  simp only [Fk.ww, ← filter_ne', sum_filter, sum_in, LAM, HE, Hw]; rw [← add_sub_assoc, sub_left_inj, sum_div, ← sum_add_distrib]; sc a ha
  --> a : ℕ;  ha : a ∈ range 10
  --> ⊢ (if bit m a = 1 then ef y z (io a) else 0) + (if bit m a = 1 then ∑ a_1 ∈ range 10, if bit m a_1 = 1 then if io a_1 ≠ io a then wI z (oi (io a)) (oi (io a_1)) else 0 else 0 else 0) / 2 = if bit m a = 1 then eps y z (lB (ia a)) (ib a) + (∑ b ∈ range 10, if bit m b = 1 ∧ b ≠ a then wI z a b else 0) / 2 else 0
  split_ifs; swap; /-> h✝ : ¬bit m a = 1  ⊢ 0 + 0 / 2 = 0 -/ simp
  --> h✝ : bit m a = 1  ⊢ ef y z (io a) + (∑ a_1 ∈ range 10, …) / 2 = …
  rw [show ef y z (io a) = _ from ef_od y (ia_lt (rg ha)) (ib_lt a), add_right_inj]; refine congrArg (· / 2) ?_; sc b hb
  --> b : ℕ;  hb : b ∈ range 10
  --> ⊢ (if bit m b = 1 then if io b ≠ io a then wI z (oi (io a)) (oi (io b)) else 0 else 0) = …
  simp only [oi_io a (rg ha), oi_io b (rg hb), Ne, io_inj b (rg hb) a (rg ha), ite_and]
theorem _root_.GA.od_II {p n} (hn : n < 22) : od p n ∈ II ↔ n < ni p := by
  constructor
  --> ⊢ od p n ∈ II → n < ni p
  · intro h; obtain ⟨a, ha, e⟩ := II_ex h; obtain ⟨rfl, rfl⟩ := (od_inj (ib_lt a) hn).1 e
    --> a : ℕ;  ha : a < 10;  hn : ib a < 22;  h : od (ia a) (ib a) ∈ II;  e : io a = od (ia a) (ib a)
    --> ⊢ ib a < ni (ia a)
    exact (by decide : ∀ a < 10, ib a < ni (ia a)) a ha
  --> ⊢ n < ni p → od p n ∈ II
  · intro h; /-> h : n < ni p -/ exact (by decide : ∀ p < 8, ∀ n < ni p, od p n ∈ II) p (by unfold ni at h; split_ifs at h <;> omega) n h
def Qs : Finset ℕ := Ico 3564 (2 * B.N)
theorem Qs_X {p} (h : p ∈ B.Qs) : p ∈ B.H.X := by
  rw [Qs, mem_Ico] at h; rw [Fk.mem_X, HR, HI]; /-> h : 3564 ≤ p ∧ p < 2 * B.N  ⊢ p ∈ range (2 * B.N) ∧ p ∉ II -/ exact ⟨mem_range.2 h.2, fun k => by obtain ⟨a, ha, rfl⟩ := II_ex k; have := io_lt ha; /-> a : ℕ;  ha : a < 10;  h : 3564 ≤ io a ∧ io a < 2 * B.N;  k : io a ∈ II;  this : io a < 3564  ⊢ False -/ omega⟩
theorem Qs_ef {p} (h : p ∈ B.Qs) (y) : ef y z p = -30.1 := if_neg (not_lt.2 (mem_Ico.1 h).1)
theorem sum_RP (f : ℕ → ℝ) : ∑ p ∈ B.H.R, f p = ∑ p ∈ range 162, ∑ n ∈ range 22, f (od p n) + ∑ p ∈ B.Qs, f p := by
  rw [← sum_P, HR, Qs, sum_range_add_sum_Ico]; have := B.e.le; /-> this : 1782 ≤ B.N  ⊢ 3564 ≤ 2 * B.N -/ omega
theorem sum_XR (f : ℕ → ℝ) : ∑ p ∈ B.H.X, f p = ∑ p ∈ B.H.R, if p ∈ II then 0 else f p := by
  rw [Fk.X, sdiff_eq_filter, sum_filter, HI]; /-> ⊢ (∑ a ∈ B.H.R, if a ∉ II then f a else 0) = ∑ p ∈ B.H.R, if p ∈ II then 0 else f p -/ simp only [ite_not]
theorem sum_XP (f : ℕ → ℝ) : ∑ p ∈ B.H.X, f p = ∑ p ∈ range 162, ∑ n ∈ range 22, (if n < ni p then 0 else f (od p n)) + ∑ p ∈ B.Qs, f p := by
  rw [sum_XR, sum_RP]; refine congrArg₂ _ ?_ ?_
  --> ⊢ (∑ p ∈ range 162, ∑ n ∈ range 22, if od p n ∈ II then 0 else f (od p n)) = ∑ p ∈ range 162, …
  · sc p _h; sc n hn; /-> p : ℕ;  _h : p ∈ range 162;  n : ℕ;  hn : n ∈ range 22  ⊢ (if od p n ∈ II then 0 else f (od p n)) = if n < ni p then 0 else f (od p n) -/ simp only [od_II (rg hn)]
  --> ⊢ (∑ p ∈ B.Qs, if p ∈ II then 0 else f p) = ∑ p ∈ B.Qs, f p
  · sc p hp; /-> p : ℕ;  hp : p ∈ B.Qs  ⊢ (if p ∈ II then 0 else f p) = f p -/ exact if_neg (B.HI ▸ (B.H.mem_X.1 (B.Qs_X hp)).2)
theorem _root_.GA.od_ex {i} (h : i < 3564) : ∃ p < 162, ∃ n < 22, od p n = i := ⟨2 * (i / 44) + i % 2, by omega, i / 2 % 22, by omega, by unfold od; /-> ⊢ 2 * (22 * ((2 * (i / 44) + i % 2) / 2) + i / 2 % 22) + (2 * (i / 44) + i % 2) % 2 = i -/ omega⟩
theorem X_cases {i} (h : i ∈ B.H.X) : (∃ p < 162, ∃ n < 22, ¬ n < ni p ∧ od p n = i) ∨ i ∈ B.Qs := by
  rw [Fk.mem_X, HR, HI] at h; by_cases k : i < 3564
  --> h : i ∈ range (2 * B.N) ∧ i ∉ II;  k : i < 3564
  · obtain ⟨p, hp, n, hn, rfl⟩ := od_ex k; /-> p : ℕ;  hp : p < 162;  n : ℕ;  hn : n < 22;  h : od p n ∈ range (2 * B.N) ∧ od p n ∉ II;  k : od p n < 3564  ⊢ (∃ p_1 < 162, ∃ n_1 < 22, ¬n_1 < ni p_1 ∧ od p_1 n_1 = od p n) ∨ od p n ∈ B.Qs -/ exact .inl ⟨p, hp, n, hn, (od_II hn).not.1 h.2, rfl⟩
  --> h : i ∈ range (2 * B.N) ∧ i ∉ II;  k : ¬i < 3564
  · exact .inr (mem_Ico.2 ⟨by omega, rg h.1⟩)
theorem eX_le {i} (h : i ∈ B.H.X) : eX z ≤ ef 1 z i := by
  rcases B.X_cases h with ⟨p, hp, n, hn, k, rfl⟩ | h
  --> p : ℕ;  hp : p < 162;  n : ℕ;  hn : n < 22;  k : ¬n < ni p;  h : od p n ∈ B.H.X
  --> ⊢ eX z ≤ ef 1 z (od p n)
  · rw [ef_od 1 hp hn]; /-> ⊢ eX z ≤ eps 1 z (lB p) n -/ exact (F_eX z B.hz p hp n hn).2.2.1.resolve_left k
  --> h : i ∈ B.Qs
  · rw [B.Qs_ef h]; /-> ⊢ eX z ≤ -30.1 -/ exact (F_eX z B.hz 0 (by omega) 0 (by omega)).1
theorem sum_Qs (f : ℕ → ℝ) {s} (hs : s < 2) : ∑ p ∈ B.Qs, (if p % 2 = s then f (p / 2) else 0) = ∑ i ∈ Ico 1782 B.N, f i := by
  rw [← sum_filter]; /-> ⊢ ∑ a ∈ B.Qs with a % 2 = s, f (a / 2) = ∑ i ∈ Ico 1782 B.N, f i -/ refine sum_nbij' (· / 2) (2 * · + s) ?_ ?_ ?_ ?_ ?_ <;> simp [Qs] <;> omega
end Bs
end GA
end
end

-- Module NHyl
def NHyl.Facts : Prop :=
  (∀ «h» : ℕ, «h» < (Numerics.«nch») → (∀ «u» : ℕ, «u» < (Numerics.«tnn» «h») → (((Numerics.«cdg» «h») ≤ (22 : ℕ)) ∧ (((Numerics.«sch» ((Numerics.«cso» «h») + «u»)) = «h») ∧ ((Numerics.«slt» ((Numerics.«cso» «h») + «u»)) = ((Numerics.«t0» «h») + «u»)))))) ∧
  (∀ «h» : ℕ, … (the rest restates the numerics in Lean)
section
class FHyl : Prop extends FOrb where
  hHyl : NHyl.Facts
theorem F_slot [FHyl] : type_of% ((id FHyl.hHyl : NHyl.Facts).1) := (id FHyl.hHyl : NHyl.Facts).1
theorem F_Fzero [FHyl] : type_of% ((id FHyl.hHyl : NHyl.Facts).2.1) := (id FHyl.hHyl : NHyl.Facts).2.1
theorem F_ahf [FHyl] : type_of% ((id FHyl.hHyl : NHyl.Facts).2.2.1) := (id FHyl.hHyl : NHyl.Facts).2.2.1
theorem F_agf [FHyl] : type_of% ((id FHyl.hHyl : NHyl.Facts).2.2.2.1) := (id FHyl.hHyl : NHyl.Facts).2.2.2.1
end

-- Module Hyl
section
noncomputable section
namespace GA
open QM Finset Real MeasureTheory Filter Topology Numerics
set_option maxHeartbeats 200000
variable [FHyl] {z A B n m t M h v w : ℕ}
theorem YR_e (A) (x : Space) : ev (YR A) x = ∑ t ∈ range (nt A), yc A t * (x 0 ^ ye A t 0 * x 1 ^ ye A t 1 * x 2 ^ ye A t 2) := by
  simp [ev, YR, mo, Fin.prod_univ_three]
theorem YR_d (A k) (x : Space) : ev (MvPolynomial.pderiv k (YR A)) x = ∑ t ∈ range (nt A), yc A t * (ye A t k * ∏ j : Fin 3, x j ^ (ye A t j - if k = j then 1 else 0)) := by
  simp only [YR, map_sum, Derivation.map_smul, mo_pd]; /-> ⊢ ev (∑ x ∈ range (nt A), yc A x • ↑(ye A x ↑k) • mo fun j => ye A x ↑j - if k = j then 1 else 0) x = ∑ x_1 ∈ range (nt A), yc A x_1 * (↑(ye A x_1 ↑k) * ∏ x_2, x.ofLp x_2 ^ (ye A x_1 ↑x_2 - if k = x_2 then 1 else 0)) -/ simp [ev, mo]
theorem tAB : ∀ t < 7, ∀ M < 5, ∀ e < 3, tA t M e < 9 ∧ tB t M e < 9 ∧ lA (tA t M e) = tla t ∧ lA (tB t M e) = tlb t := by decide +kernel
def An (t M : ℕ) (x y : Space) : ℝ := ∑ e ∈ range 3, tN t M e * (ev (YP (tA t M e)) x * ev (YP (tB t M e)) y)
def Ad (t M : ℕ) (x y : Space) : ℝ := ∑ e ∈ range 3, tN t M e * (pd y (ev (YP (tA t M e))) x * ev (YP (tB t M e)) y)
theorem An_eq (a : t < 7) (b : M < 5) (x y) : An t M x y = ∑ e ∈ range 3, tC t M e * (ev (YR (tA t M e)) x * ev (YR (tB t M e)) y) := by
  rw [An]; sc e he; have := tAB t a M b e (rg he)
  --> e : ℕ;  he : e ∈ range 3
  --> this : tA t M e < 9 ∧ tB t M e < 9 ∧ lA (tA t M e) = tla t ∧ lA (tB t M e) = tlb t
  --> ⊢ tN t M e * (ev (YP (tA t M e)) x * ev (YP (tB t M e)) y) = …
  have p := ny_pos (A := tA t M e) (by omega); have q := ny_pos (A := tB t M e) (by omega)
  --> p : 0 < ny (tA t M e);  q : 0 < ny (tB t M e)
  simp only [tN, YP, ev, MvPolynomial.smul_eval]; /-> ⊢ tC t M e / (ny (tA t M e) * ny (tB t M e)) * (ny (tA t M e) * (MvPolynomial.eval fun i => x.ofLp i) (YR (tA t M e)) * (ny (tB t M e) * (MvPolynomial.eval fun i => y.ofLp i) (YR (tB t M e)))) = tC t M e * ((MvPolynomial.eval fun i => x.ofLp i) (YR (tA t M e)) * (MvPolynomial.eval fun i => y.ofLp i) (YR (tB t M e))) -/ field_simp
theorem Ad_eq (a : t < 7) (b : M < 5) (x y) : Ad t M x y = ∑ e ∈ range 3, tC t M e * (pd y (ev (YR (tA t M e))) x * ev (YR (tB t M e)) y) := by
  rw [Ad]; sc e he; have := tAB t a M b e (rg he)
  --> e : ℕ;  he : e ∈ range 3
  --> this : tA t M e < 9 ∧ tB t M e < 9 ∧ lA (tA t M e) = tla t ∧ lA (tB t M e) = tlb t
  --> ⊢ tN t M e * (pd y (ev (YP (tA t M e))) x * ev (YP (tB t M e)) y) = …
  have p := ny_pos (A := tA t M e) (by omega); have q := ny_pos (A := tB t M e) (by omega)
  --> p : 0 < ny (tA t M e);  q : 0 < ny (tB t M e)
  simp only [ev_pd, Fin.sum_univ_three]; simp only [tN, YP, ev, Derivation.map_smul, MvPolynomial.smul_eval]; field_simp
theorem YR_tab (x : Space) : ev (YR 0) x = 1 ∧ ev (YR 1) x = x 1 ∧ ev (YR 2) x = x 2 ∧ ev (YR 3) x = x 0 ∧ ev (YR 4) x = x 0 * x 1 ∧ ev (YR 5) x = x 1 * x 2 ∧
    ev (YR 6) x = 2 * x 2 ^ 2 - x 0 ^ 2 - x 1 ^ 2 ∧ ev (YR 7) x = x 0 * x 2 ∧ ev (YR 8) x = x 0 ^ 2 - x 1 ^ 2 := by
  simp [YR_e, nt, yc, ye, sum_range_succ, sub_eq_add_neg]
theorem YR_dtab (x y : Space) : pd y (ev (YR 0)) x = 0 ∧ pd y (ev (YR 1)) x = y 1 ∧ pd y (ev (YR 2)) x = y 2 ∧ pd y (ev (YR 3)) x = y 0 ∧ pd y (ev (YR 4)) x = y 0 * x 1 + y 1 * x 0 ∧ pd y (ev (YR 5)) x = y 1 * x 2 + y 2 * x 1 ∧
    pd y (ev (YR 6)) x = -(y 0 * (2 * x 0)) - y 1 * (2 * x 1) + y 2 * (2 * (2 * x 2)) ∧ pd y (ev (YR 7)) x = y 0 * x 2 + y 2 * x 0 ∧ pd y (ev (YR 8)) x = y 0 * (2 * x 0) - y 1 * (2 * x 1) := by
  simp [ev_pd, YR_d, nt, yc, ye, sum_range_succ, sub_eq_add_neg, Fin.sum_univ_three, Fin.prod_univ_three]
@[simp] theorem dc4 : (4.0 : ℝ) = 4 := by norm_num
@[simp] theorem dc784 : (784.0 : ℝ) = 784 := by norm_num
set_option maxHeartbeats 1000000 in
theorem An_sw (a : t < 7) (b : M < 5) (x y) : An (tsw t) M y x = (if t = 3 then -1 else 1) * An t M x y := by
  rw [An_eq a b, An_eq (by revert t; decide) b]; simp only [sum_range_succ, sum_range_zero]
  interval_cases t <;> interval_cases M <;> simp [tsw, tC, tA, tB, t6a, YR_tab] <;> ring
set_option maxHeartbeats 1000000 in
theorem Ad_An (a : t < 7) (b : M < 5) (x y) : Ad t M x y = if t = 1 then An 2 M x y else if t = 4 then An 6 M x y else if t = 6 then 2 * An 5 M x y else 0 := by
  rw [Ad_eq a b]
  --> ⊢ ∑ e ∈ range 3, tC t M e * (pd y (ev (YR (tA t M e))) x * ev (YR (tB t M e)) y) = …
  interval_cases t <;> simp [An_eq, b, sum_range_succ] <;> interval_cases M <;> simp [tC, tA, tB, t6a, YR_tab, YR_dtab] <;> ring
def P1 (f : ℕ → ℝ) (r : ℝ) : ℝ := ∑ i ∈ range 22, f i * r ^ i
def P3 (F : ℕ → ℕ → ℕ → ℝ) (r s u : ℝ) : ℝ := ∑ i ∈ range 22, ∑ j ∈ range 22, ∑ k ∈ range 22, F i j k * (r ^ i * s ^ j * u ^ k)
theorem shift3 {F : ℕ → ℕ → ℕ → ℝ} {a b c : ℕ} (h : ∀ i j k, F i j k ≠ 0 → i + j + k < 19 ∧ 0 < i + a ∧ 0 < j + b ∧ 0 < k + c) (l : a ≤ 4 ∧ b ≤ 4 ∧ c ≤ 4) (r s u) :
    P3 (fun i j k => if a ≤ i + 1 ∧ b ≤ j + 1 ∧ c ≤ k + 1 then F (i + 1 - a) (j + 1 - b) (k + 1 - c) else 0) r s u * (r * s * u) = P3 F r s u * (r ^ a * s ^ b * u ^ c) := by
  simp only [P3, ← sum_product', sum_mul]; symm
  --> ⊢ ∑ i ∈ range 22 ×ˢ range 22 ×ˢ range 22, F i.1 i.2.1 i.2.2 * (r ^ i.1 * s ^ i.2.1 * u ^ i.2.2) * (r ^ a * s ^ b * u ^ c) = ∑ i ∈ range 22 ×ˢ range 22 ×ˢ range 22, (if a ≤ i.1 + 1 ∧ b ≤ i.2.1 + 1 ∧ c ≤ i.2.2 + 1 then F (i.1 + 1 - a) (i.2.1 + 1 - b) (i.2.2 + 1 - c) else 0) * (r ^ i.1 * s ^ i.2.1 * u ^ i.2.2) * (r * s * u)
  rw [← sum_filter_of_ne (p := fun p : ℕ × ℕ × ℕ => F p.1 p.2.1 p.2.2 ≠ 0) fun p _ k e => k (by simp [e])]
  --> ⊢ ∑ x ∈ range 22 ×ˢ range 22 ×ˢ range 22 with F x.1 x.2.1 x.2.2 ≠ 0, F x.1 x.2.1 x.2.2 * (r ^ x.1 * s ^ x.2.1 * u ^ x.2.2) * (r ^ a * s ^ b * u ^ c) = …
  symm
  --> ⊢ … = ∑ x ∈ range 22 ×ˢ range 22 ×ˢ range 22 with F x.1 x.2.1 x.2.2 ≠ 0, F x.1 x.2.1 x.2.2 * (r ^ x.1 * s ^ x.2.1 * u ^ x.2.2) * (r ^ a * s ^ b * u ^ c)
  rw [← sum_filter_of_ne (p := fun p : ℕ × ℕ × ℕ => (a ≤ p.1 + 1 ∧ b ≤ p.2.1 + 1 ∧ c ≤ p.2.2 + 1) ∧ F (p.1 + 1 - a) (p.2.1 + 1 - b) (p.2.2 + 1 - c) ≠ 0) fun p _ k =>
    ite_ne_right_iff.1 (left_ne_zero_of_mul (left_ne_zero_of_mul k))]
  --> ⊢ ∑ x ∈ range 22 ×ˢ range 22 ×ˢ range 22 with (a ≤ x.1 + 1 ∧ b ≤ x.2.1 + 1 ∧ c ≤ x.2.2 + 1) ∧ F (x.1 + 1 - a) (x.2.1 + 1 - b) (x.2.2 + 1 - c) ≠ 0, (if a ≤ x.1 + 1 ∧ b ≤ x.2.1 + 1 ∧ c ≤ x.2.2 + 1 then F (x.1 + 1 - a) (x.2.1 + 1 - b) (x.2.2 + 1 - c) else 0) * (r ^ x.1 * s ^ x.2.1 * u ^ x.2.2) * (r * s * u) = …
  refine sum_nbij' (fun p => (p.1 + 1 - a, p.2.1 + 1 - b, p.2.2 + 1 - c)) (fun p => (p.1 + a - 1, p.2.1 + b - 1, p.2.2 + c - 1)) ?_ ?_ ?_ ?_ ?_ <;>
    simp only [mem_filter, mem_product, mem_range, Prod.forall, Prod.mk.injEq] <;> intro i j k p
  --> i j k : ℕ
  --> p : (i < 22 ∧ j < 22 ∧ k < 22) ∧ (a ≤ i + 1 ∧ b ≤ j + 1 ∧ c ≤ k + 1) ∧ F (i + 1 - a) (j + 1 - b) (k + 1 - c) ≠ 0
  --> ⊢ (i + 1 - a < 22 ∧ j + 1 - b < 22 ∧ k + 1 - c < 22) ∧ F (i + 1 - a) (j + 1 - b) (k + 1 - c) ≠ 0
  · have := h _ _ _ p.2.2; /-> this : i + 1 - a + (j + 1 - b) + (k + 1 - c) < 19 ∧ 0 < i + 1 - a + a ∧ 0 < j + 1 - b + b ∧ 0 < k + 1 - c + c -/ exact ⟨by omega, p.2.2⟩
  --> i j k : ℕ;  p : (i < 22 ∧ j < 22 ∧ k < 22) ∧ F i j k ≠ 0
  --> ⊢ (i + a - 1 < 22 ∧ j + b - 1 < 22 ∧ k + c - 1 < 22) ∧ (a ≤ i + a - 1 + 1 ∧ b ≤ j + b - 1 + 1 ∧ c ≤ k + c - 1 + 1) ∧ F (i + a - 1 + 1 - a) (j + b - 1 + 1 - b) (k + c - 1 + 1 - c) ≠ 0
  · have := h _ _ _ p.2; refine ⟨by omega, by omega, ?_⟩; /-> this : i + j + k < 19 ∧ 0 < i + a ∧ 0 < j + b ∧ 0 < k + c  ⊢ F (i + a - 1 + 1 - a) (j + b - 1 + 1 - b) (k + c - 1 + 1 - c) ≠ 0 -/ convert p.2 using 2 <;> omega
  --> i j k : ℕ
  --> p : (i < 22 ∧ j < 22 ∧ k < 22) ∧ (a ≤ i + 1 ∧ b ≤ j + 1 ∧ c ≤ k + 1) ∧ F (i + 1 - a) (j + 1 - b) (k + 1 - c) ≠ 0
  --> ⊢ i + 1 - a + a - 1 = i ∧ j + 1 - b + b - 1 = j ∧ k + 1 - c + c - 1 = k
  · omega
  --> i j k : ℕ;  p : (i < 22 ∧ j < 22 ∧ k < 22) ∧ F i j k ≠ 0
  --> ⊢ i + a - 1 + 1 - a = i ∧ j + b - 1 + 1 - b = j ∧ k + c - 1 + 1 - c = k
  · have := h _ _ _ p.2; /-> this : i + j + k < 19 ∧ 0 < i + a ∧ 0 < j + b ∧ 0 < k + c -/ omega
  --> i j k : ℕ
  --> p : (i < 22 ∧ j < 22 ∧ k < 22) ∧ (a ≤ i + 1 ∧ b ≤ j + 1 ∧ c ≤ k + 1) ∧ F (i + 1 - a) (j + 1 - b) (k + 1 - c) ≠ 0
  --> ⊢ (if a ≤ i + 1 ∧ b ≤ j + 1 ∧ c ≤ k + 1 then F (i + 1 - a) (j + 1 - b) (k + 1 - c) else 0) * (r ^ i * s ^ j * u ^ k) * (r * s * u) = F (i + 1 - a) (j + 1 - b) (k + 1 - c) * (r ^ (i + 1 - a) * s ^ (j + 1 - b) * u ^ (k + 1 - c)) * (r ^ a * s ^ b * u ^ c)
  · rw [if_pos p.2.1]
    --> ⊢ … * (r ^ i * s ^ j * u ^ k) * (r * s * u) = …
    have e (r : ℝ) {i a} (h : a ≤ i + 1) : r ^ i * r = r ^ (i + 1 - a) * r ^ a := by rw [← pow_add, Nat.sub_add_cancel h, pow_succ]
    trans F (i + 1 - a) (j + 1 - b) (k + 1 - c) * ((r ^ i * r) * (s ^ j * s) * (u ^ k * u)); /-> ⊢ … = … * (r ^ i * r * (s ^ j * s) * (u ^ k * u)) -/ ring
    --> ⊢ … * (r ^ i * r * (s ^ j * s) * (u ^ k * u)) = …
    rw [e r p.2.1.1, e s p.2.1.2.1, e u p.2.1.2.2]; /-> ⊢ … * (r ^ (i + 1 - a) * r ^ a * (s ^ (j + 1 - b) * s ^ b) * (u ^ (k + 1 - c) * u ^ c)) = … -/ ring
def HF (M : ℕ) (F : ℕ → ℕ → ℕ → ℕ → ℝ) (x y : Space) : ℝ := (∑ t ∈ range 7, An t M x y * P3 (F t) ‖x‖ ‖y‖ ‖x - y‖) * (Ee ‖x‖ * Ee ‖y‖)
def HW (M : ℕ) (F : ℕ → ℕ → ℕ → ℕ → ℝ) (x y : Space) : ℝ := HF M F x y / (‖x‖ * ‖y‖ * ‖x - y‖)
theorem HF_sw (b : M < 5) (F x y) : HF M (fun t i j k => tsg h t * F (tsw t) j i k) x y = (-1) ^ csg h * HF M F y x := by
  have s (f : ℕ → ℝ) : ∑ t ∈ range 7, f t = ∑ t ∈ range 7, f (tsw t) := by simp [sum_range_succ, tsw]; /-> ⊢ f 0 + f 1 + f 2 + f 3 + f 4 + f 5 = f 0 + f 2 + f 1 + f 3 + f 5 + f 4 -/ ring
  unfold HF; conv_rhs => rw [s]
  --> ⊢ (∑ t ∈ range 7, An t M x y * P3 (… t) ‖x‖ ‖y‖ ‖x - y‖) * (Ee ‖x‖ * Ee ‖y‖) = (-1) ^ csg h * ((∑ t ∈ range 7, An (tsw t) M y x * P3 (F (tsw t)) ‖y‖ ‖x‖ ‖y - x‖) * (Ee ‖y‖ * Ee ‖x‖))
  simp only [sum_mul, mul_sum]; sc t ht
  --> t : ℕ;  ht : t ∈ range 7
  --> ⊢ An t M x y * P3 (fun i j k => tsg h t * F (tsw t) j i k) ‖x‖ ‖y‖ ‖x - y‖ * (Ee ‖x‖ * Ee ‖y‖) = (-1) ^ csg h * (… * (Ee ‖y‖ * Ee ‖x‖))
  rw [An_sw (rg ht) b, norm_sub_rev y x]; simp only [P3, sum_mul, mul_sum, tsg, dc1]; rw [sum_comm]; sc i _h; sc j _h; sc k _h; /-> i : ℕ;  _h✝¹ : i ∈ range 22;  j : ℕ;  _h✝ : j ∈ range 22;  k : ℕ;  _h : k ∈ range 22  ⊢ An t M x y * (((-1) ^ csg h * if t = 3 then -1 else 1) * F (tsw t) i j k * (‖x‖ ^ j * ‖y‖ ^ i * ‖x - y‖ ^ k)) * (Ee ‖x‖ * Ee ‖y‖) = (-1) ^ csg h * ((if t = 3 then -1 else 1) * An t M x y * (F (tsw t) i j k * (‖y‖ ^ i * ‖x‖ ^ j * ‖x - y‖ ^ k)) * (Ee ‖y‖ * Ee ‖x‖)) -/ ring
theorem Fz_sw : (fun t i j k => tsg h t * Fz h (tsw t) j i k) = Fz h := by
  ext t i j k
  --> t i j k : ℕ  ⊢ tsg h t * Fz h (tsw t) j i k = Fz h t i j k
  have a : tsw (tsw t) = t := by unfold tsw; grind
  have b : tsg h (tsw t) = tsg h t := by simp only [tsg, show tsw t = 3 ↔ t = 3 by unfold tsw; /-> ⊢ (if t = 1 then 2 else if t = 2 then 1 else if t = 4 then 5 else if t = 5 then 4 else t) = 3 ↔ t = 3 -/ grind]
  have c : tsg h t * tsg h t = 1 := by unfold tsg; /-> ⊢ ((-1.0) ^ csg h * if t = 3 then -1.0 else 1.0) * ((-1.0) ^ csg h * if t = 3 then -1.0 else 1.0) = 1 -/ split_ifs <;> simp [← mul_pow]
  simp only [Fz, a, b, add_comm j i]; split_ifs
  --> h✝ : i + j + k < 19
  --> ⊢ tsg h t * (hraw h (tsw t) j i k + tsg h t * hraw h t i j k) = hraw h t i j k + tsg h t * hraw h (tsw t) j i k
  · linear_combination hraw h t i j k * c
  --> h✝ : ¬i + j + k < 19  ⊢ tsg h t * 0 = 0
  · simp
theorem Fz_lt {i j k} (p : Fz h t i j k ≠ 0) : i + j + k < 19 := by unfold Fz at p; /-> p : (if i + j + k < 19 then hraw h t i j k + tsg h t * hraw h (tsw t) j i k else 0) ≠ 0 -/ exact (ite_ne_right_iff.1 p).1
theorem U_sw (b : M < 5) (x y) : HF M (Fz h) x y = (-1) ^ csg h * HF M (Fz h) y x := by rw [← HF_sw b, Fz_sw]
section
variable {x y : Space} (hx : x ≠ 0) (hy : y ≠ 0) (hu : x ≠ y)
include hx hy hu
theorem HW0 : HW M (Fv 0 h) x y = HF M (Fz h) x y := by
  have a := norm_ne_zero_iff.2 hx; have b := norm_ne_zero_iff.2 hy; have c := norm_ne_zero_iff.2 (sub_ne_zero.2 hu)
  --> a : ‖x‖ ≠ 0;  b : ‖y‖ ≠ 0;  c : ‖x - y‖ ≠ 0
  simp only [HW, HF, sum_mul, sum_div]; sc t _h
  --> t : ℕ;  _h : t ∈ range 7
  --> ⊢ An t M x y * P3 (Fv 0 h t) ‖x‖ ‖y‖ ‖x - y‖ * (Ee ‖x‖ * Ee ‖y‖) / (‖x‖ * ‖y‖ * ‖x - y‖) = An t M x y * P3 (Fz h t) ‖x‖ ‖y‖ ‖x - y‖ * (Ee ‖x‖ * Ee ‖y‖)
  have := shift3 (F := Fz h t) (a := 2) (b := 2) (c := 2) (fun _ _ _ p => ⟨Fz_lt p, by omega⟩) (by omega) ‖x‖ ‖y‖ ‖x - y‖
  --> this : P3 (fun i j k => if 2 ≤ i + 1 ∧ 2 ≤ j + 1 ∧ 2 ≤ k + 1 then Fz h t (i + 1 - 2) (j + 1 - 2) (k + 1 - 2) else 0) ‖x‖ ‖y‖ ‖x - y‖ * (‖x‖ * ‖y‖ * ‖x - y‖) = P3 (Fz h t) ‖x‖ ‖y‖ ‖x - y‖ * (‖x‖ ^ 2 * ‖y‖ ^ 2 * ‖x - y‖ ^ 2)
  rw [show (fun i j k => if 2 ≤ i + 1 ∧ 2 ≤ j + 1 ∧ 2 ≤ k + 1 then Fz h t (i + 1 - 2) (j + 1 - 2) (k + 1 - 2) else 0) = Fv 0 h t by ext i j k; simp [Fv]] at this
  --> this : P3 (Fv 0 h t) ‖x‖ ‖y‖ ‖x - y‖ * (‖x‖ * ‖y‖ * ‖x - y‖) = …
  rw [eq_div_of_mul_eq (by positivity) this]; /-> ⊢ An t M x y * (P3 (Fz h t) ‖x‖ ‖y‖ ‖x - y‖ * (‖x‖ ^ 2 * ‖y‖ ^ 2 * ‖x - y‖ ^ 2) / (‖x‖ * ‖y‖ * ‖x - y‖)) * (Ee ‖x‖ * Ee ‖y‖) / (‖x‖ * ‖y‖ * ‖x - y‖) = … -/ field_simp
theorem HW1 (m : M < 5) : HW M (Fv 1 h) x y = HW M (Fv 2 h) x y + (-1) ^ csg h * HW M (Fv 2 h) y x + HF M (Fz h) x y / ‖x - y‖ := by
  have a := norm_ne_zero_iff.2 hx; have b := norm_ne_zero_iff.2 hy; have c := norm_ne_zero_iff.2 (sub_ne_zero.2 hu)
  --> a : ‖x‖ ≠ 0;  b : ‖y‖ ≠ 0;  c : ‖x - y‖ ≠ 0
  simp only [HW]; rw [← mul_div_assoc, ← HF_sw m, norm_sub_rev y x]
  --> ⊢ HF M (Fv 1 h) x y / (‖x‖ * ‖y‖ * ‖x - y‖) = HF M (Fv 2 h) x y / (‖x‖ * ‖y‖ * ‖x - y‖) + HF M (fun t i j k => tsg h t * Fv 2 h (tsw t) j i k) x y / (‖y‖ * ‖x‖ * ‖x - y‖) + HF M (Fz h) x y / ‖x - y‖
  simp only [HF, sum_mul, sum_div, ← sum_add_distrib]; sc t _h
  --> t : ℕ;  _h : t ∈ range 7
  --> ⊢ An t M x y * P3 (Fv 1 h t) ‖x‖ ‖y‖ ‖x - y‖ * (Ee ‖x‖ * Ee ‖y‖) / (‖x‖ * ‖y‖ * ‖x - y‖) = An t M x y * P3 (Fv 2 h t) ‖x‖ ‖y‖ ‖x - y‖ * (Ee ‖x‖ * Ee ‖y‖) / (‖x‖ * ‖y‖ * ‖x - y‖) + An t M x y * P3 (fun i j k => tsg h t * Fv 2 h (tsw t) j i k) ‖x‖ ‖y‖ ‖x - y‖ * (Ee ‖x‖ * Ee ‖y‖) / (‖y‖ * ‖x‖ * ‖x - y‖) + An t M x y * P3 (Fz h t) ‖x‖ ‖y‖ ‖x - y‖ * (Ee ‖x‖ * Ee ‖y‖) / ‖x - y‖
  have := shift3 (F := Fz h t) (a := 2) (b := 2) (c := 1) (fun _ _ _ p => ⟨Fz_lt p, by omega⟩) (by omega) ‖x‖ ‖y‖ ‖x - y‖
  --> this : P3 (fun i j k => if 2 ≤ i + 1 ∧ 2 ≤ j + 1 ∧ 1 ≤ k + 1 then Fz h t (i + 1 - 2) (j + 1 - 2) (k + 1 - 1) else 0) ‖x‖ ‖y‖ ‖x - y‖ * (‖x‖ * ‖y‖ * ‖x - y‖) = P3 (Fz h t) ‖x‖ ‖y‖ ‖x - y‖ * (‖x‖ ^ 2 * ‖y‖ ^ 2 * ‖x - y‖ ^ 1)
  have e : P3 (Fv 1 h t) ‖x‖ ‖y‖ ‖x - y‖ = P3 (Fv 2 h t) ‖x‖ ‖y‖ ‖x - y‖ + P3 (fun i j k => tsg h t * Fv 2 h (tsw t) j i k) ‖x‖ ‖y‖ ‖x - y‖ + P3 (Fz h t) ‖x‖ ‖y‖ ‖x - y‖ * (‖x‖ ^ 2 * ‖y‖ ^ 2 * ‖x - y‖ ^ 1) / (‖x‖ * ‖y‖ * ‖x - y‖) := by
    rw [← eq_div_of_mul_eq (by positivity) this]; simp only [P3, ← sum_add_distrib, ← add_mul]; /-> ⊢ ∑ i ∈ range 22, ∑ j ∈ range 22, ∑ k ∈ range 22, Fv 1 h t i j k * (‖x‖ ^ i * ‖y‖ ^ j * ‖x - y‖ ^ k) = ∑ x_1 ∈ range 22, ∑ x_2 ∈ range 22, ∑ x_3 ∈ range 22, (Fv 2 h t x_1 x_2 x_3 + tsg h t * Fv 2 h (tsw t) x_2 x_1 x_3 + if 2 ≤ x_1 + 1 ∧ 2 ≤ x_2 + 1 ∧ 1 ≤ x_3 + 1 then Fz h t (x_1 + 1 - 2) (x_2 + 1 - 2) (x_3 + 1 - 1) else 0) * (‖x‖ ^ x_1 * ‖y‖ ^ x_2 * ‖x - y‖ ^ x_3) -/ simp [Fv]
  rw [e]; /-> ⊢ An t M x y * (P3 (Fv 2 h t) ‖x‖ ‖y‖ ‖x - y‖ + … + P3 (Fz h t) ‖x‖ ‖y‖ ‖x - y‖ * (‖x‖ ^ 2 * ‖y‖ ^ 2 * ‖x - y‖ ^ 1) / (‖x‖ * ‖y‖ * ‖x - y‖)) * (Ee ‖x‖ * Ee ‖y‖) / (‖x‖ * ‖y‖ * ‖x - y‖) = An t M x y * P3 (Fv 2 h t) ‖x‖ ‖y‖ ‖x - y‖ * (Ee ‖x‖ * Ee ‖y‖) / (‖x‖ * ‖y‖ * ‖x - y‖) + An t M x y * P3 (fun i j k => tsg h t * Fv 2 h (tsw t) j i k) ‖x‖ ‖y‖ ‖x - y‖ * (Ee ‖x‖ * Ee ‖y‖) / (‖y‖ * ‖x‖ * ‖x - y‖) + … -/ field_simp
set_option maxHeartbeats 1000000 in
theorem HW2 (m : M < 5) : LQ (fun x => HF M (Fz h) x y) x (-2 * HW M (Fv 2 h) x y - 62 / ‖x‖ * HF M (Fz h) x y) := by
  have a := norm_ne_zero_iff.2 hx; have b := norm_ne_zero_iff.2 hy; have c := norm_ne_zero_iff.2 (sub_ne_zero.2 hu)
  --> a : ‖x‖ ≠ 0;  b : ‖y‖ ≠ 0;  c : ‖x - y‖ ≠ 0
  have k1 (t) (ht : t < 7) (i k : ℕ) : LQ (fun x => An t M x y * (‖x‖ ^ i * Ee ‖x‖ * ‖x - y‖ ^ k)) x (‖x‖ ^ i * Ee ‖x‖ * ‖x - y‖ ^ k *
      (An t M x y * (i * (i + 1 + 2 * tla t) / ‖x‖ ^ 2 - 56 * (i + 1 + tla t) / ‖x‖ + 784 + k * (k + 1 + 2 * tla t) / ‖x - y‖ ^ 2 +
        (i / ‖x‖ - 28) / ‖x‖ * (k / ‖x - y‖ ^ 2) * (‖x‖ ^ 2 + ‖x - y‖ ^ 2 - ‖y‖ ^ 2)) - 2 * k / ‖x - y‖ ^ 2 * Ad t M x y)) := by
    refine (LQ.sum (range 3) fun e he => (LQ.hyl (YP_harm (A := tA t M e) (by have := tAB t ht M m e (rg he); omega)) i k hx hu).mul (tN t M e * ev (YP (tB t M e)) y)).eq (fun _ => ?_) ?_
    --> ⊢ ∑ i_1 ∈ range 3, tN t M i_1 * ev (YP (tB t M i_1)) y * (ev (YP (tA t M i_1)) x✝ * (‖x✝‖ ^ i * Ee ‖x✝‖ * ‖x✝ - y‖ ^ k)) = An t M x✝ y * (‖x✝‖ ^ i * Ee ‖x✝‖ * ‖x✝ - y‖ ^ k)
    · rw [An, sum_mul]; sc e _h; /-> e : ℕ;  _h : e ∈ range 3  ⊢ tN t M e * ev (YP (tB t M e)) y * (ev (YP (tA t M e)) x✝ * (‖x✝‖ ^ i * Ee ‖x✝‖ * ‖x✝ - y‖ ^ k)) = tN t M e * (ev (YP (tA t M e)) x✝ * ev (YP (tB t M e)) y) * (‖x✝‖ ^ i * Ee ‖x✝‖ * ‖x✝ - y‖ ^ k) -/ ring
    · simp only [An, Ad, sum_mul, mul_sum, ← sum_sub_distrib]; sc e he; rw [(tAB t ht M m e (rg he)).2.2.1]; /-> e : ℕ;  he : e ∈ range 3  ⊢ (long) -/ ring
  have k2 (t) : P3 (Fv 2 h t) ‖x‖ ‖y‖ ‖x - y‖ = ∑ s ∈ range 8, -(1 / 2) * (P3 (shc s h t) ‖x‖ ‖y‖ ‖x - y‖ * (‖x‖ ^ shi s * ‖y‖ ^ shj s * ‖x - y‖ ^ shk s) / (‖x‖ * ‖y‖ * ‖x - y‖)) := by
    rw [sum_congr rfl fun s hs => by
      --> s : ℕ;  hs : s ∈ range 8  ⊢ … = ?m.605 s
      rw [← eq_div_of_mul_eq (by positivity) (shift3 (F := shc s h t) (a := shi s) (b := shj s) (c := shk s) (fun i j k p => ⟨by
        --> i j k : ℕ;  p : shc s h t i j k ≠ 0  ⊢ i + j + k < 19
        by_contra q; apply p; simp [shc, Fz, q], by
        --> i j k : ℕ;  p : shc s h t i j k ≠ 0  ⊢ 0 < i + shi s ∧ 0 < j + shj s ∧ 0 < k + shk s
        have := rg hs
        --> this : s < 8
        refine ⟨?_, ?_, ?_⟩ <;> refine Nat.pos_of_ne_zero fun q => p ?_ <;> clear p <;> interval_cases s <;> simp [shi, shj, shk] at q <;> simp [shc, q]⟩) (by revert s; decide) _ _ _)]]
    --> ⊢ P3 (Fv 2 h t) ‖x‖ ‖y‖ ‖x - y‖ = ∑ s ∈ range 8, -(1 / 2) * P3 (fun i j k => if shi s ≤ i + 1 ∧ shj s ≤ j + 1 ∧ shk s ≤ k + 1 then shc s h t (i + 1 - shi s) (j + 1 - shj s) (k + 1 - shk s) else 0) ‖x‖ ‖y‖ ‖x - y‖
    simp only [P3, mul_sum]; symm; rw [sum_comm]; sc i _h; rw [sum_comm]; sc j _h; rw [sum_comm]; sc k _h
    --> i : ℕ;  _h✝¹ : i ∈ range 22;  j : ℕ;  _h✝ : j ∈ range 22;  k : ℕ;  _h : k ∈ range 22
    --> ⊢ ∑ x_1 ∈ range 8, -(1 / 2) * ((if shi x_1 ≤ i + 1 ∧ shj x_1 ≤ j + 1 ∧ shk x_1 ≤ k + 1 then shc x_1 h t (i + 1 - shi x_1) (j + 1 - shj x_1) (k + 1 - shk x_1) else 0) * (‖x‖ ^ i * ‖y‖ ^ j * ‖x - y‖ ^ k)) = Fv 2 h t i j k * (‖x‖ ^ i * ‖y‖ ^ j * ‖x - y‖ ^ k)
    rw [← mul_sum, ← sum_mul, show Fv 2 h t i j k = Fh h t i j k by simp [Fv], Fh]; /-> ⊢ -(1 / 2) * ((∑ i_1 ∈ range 8, if shi i_1 ≤ i + 1 ∧ shj i_1 ≤ j + 1 ∧ shk i_1 ≤ k + 1 then shc i_1 h t (i + 1 - shi i_1) (j + 1 - shj i_1) (k + 1 - shk i_1) else 0) * (‖x‖ ^ i * ‖y‖ ^ j * ‖x - y‖ ^ k)) = (-∑ s ∈ range 8, if shi s ≤ i + 1 ∧ shj s ≤ j + 1 ∧ shk s ≤ k + 1 then shc s h t (i + 1 - shi s) (j + 1 - shj s) (k + 1 - shk s) else 0) / 2 * (‖x‖ ^ i * ‖y‖ ^ j * ‖x - y‖ ^ k) -/ ring
  refine (LQ.sum (range 22) fun i _ => LQ.sum (range 22) fun j _ => LQ.sum (range 22) fun k _ => LQ.sum (range 7) fun t ht => (k1 t (rg ht) i k).mul (Fz h t i j k * ‖y‖ ^ j * Ee ‖y‖)).eq (fun _ => ?_) ?_
  --> ⊢ ∑ i ∈ range 22, ∑ i_1 ∈ range 22, ∑ i_2 ∈ range 22, ∑ i_3 ∈ range 7, Fz h i_3 i i_1 i_2 * ‖y‖ ^ i_1 * Ee ‖y‖ * (An i_3 M x✝ y * (‖x✝‖ ^ i * Ee ‖x✝‖ * ‖x✝ - y‖ ^ i_2)) = HF M (Fz h) x✝ y
  · simp only [HF, P3, mul_sum, sum_mul]; symm; rw [sum_comm]; sc i _h; rw [sum_comm]; sc j _h; rw [sum_comm]; sc k _h; sc t _h; /-> i : ℕ;  _h✝² : i ∈ range 22;  j : ℕ;  _h✝¹ : j ∈ range 22;  k : ℕ;  _h✝ : k ∈ range 22;  t : ℕ;  _h : t ∈ range 7  ⊢ An t M x✝ y * (Fz h t i j k * (‖x✝‖ ^ i * ‖y‖ ^ j * ‖x✝ - y‖ ^ k)) * (Ee ‖x✝‖ * Ee ‖y‖) = Fz h t i j k * ‖y‖ ^ j * Ee ‖y‖ * (An t M x✝ y * (‖x✝‖ ^ i * Ee ‖x✝‖ * ‖x✝ - y‖ ^ k)) -/ ring
  simp only [HW, HF, k2]; simp only [P3, mul_sum, sum_mul, sum_div]
  simp only [sum_comm (s := range 8) (t := range 22), sum_comm (s := range 7) (t := range 22), ← sum_sub_distrib]
  sc i _h; sc j _h; sc k _h
  --> i : ℕ;  _h✝¹ : i ∈ range 22;  j : ℕ;  _h✝ : j ∈ range 22;  k : ℕ;  _h : k ∈ range 22  ⊢ (long)
  have z : ∑ t ∈ range 7, (An t M x y * shc 7 h t i j k + 2 * k * Fz h t i j k * Ad t M x y) = 0 := by
    simp [sum_range_succ, Ad_An, m, shc]; /-> ⊢ 2 * ↑k * Fz h 1 i j k * An 2 M x y + -(An 2 M x y * (2 * ↑k * Fz h 1 i j k)) + 2 * ↑k * Fz h 4 i j k * An 6 M x y + -(An 5 M x y * (2 * ↑k * (2 * Fz h 6 i j k))) + (-(An 6 M x y * (2 * ↑k * Fz h 4 i j k)) + 2 * ↑k * Fz h 6 i j k * (2 * An 5 M x y)) = 0 -/ ring
  rw [← sub_eq_zero, ← sum_sub_distrib, ← zero_mul (-(‖x‖ ^ i * ‖y‖ ^ j * ‖x - y‖ ^ k * Ee ‖x‖ * Ee ‖y‖ / ‖x - y‖ ^ 2)), ← z, sum_mul]; sc t _h
  --> t : ℕ;  _h : t ∈ range 7  ⊢ (long)
  simp only [sum_range_succ, sum_range_zero]; generalize shc 7 h t i j k = q
  --> q : ℝ  ⊢ (long)
  norm_num [shc, shi, shj, shk]; field_simp; ring
end
def Uw (w : ℕ) (x : Config 2) : ℝ := HF (w % 5) (Fz (w / 5)) (x 0) (x 1)
def Wv (v w : ℕ) (x : Config 2) : ℝ := HW (w % 5) (Fv v (w / 5)) (x 0) (x 1)
theorem m5 (w) : w % 5 < 5 := by omega
@[fun_prop] theorem Uw_trial (w) : Trial (Uw w) := by
  have e (P : Po) (i : Fin 2) : Tempered fun x : Config 2 => ev P (x i) :=
    ev_ind (p := fun f => Tempered fun x : Config 2 => f (x i)) (fun _ => by fun_prop) (fun _ _ a b => a.add b) (fun _ _ a => a.mul (by fun_prop)) P
  refine Trial.tempered_mul (trial_two Ee_trial Ee_trial) ?_
  --> ⊢ Tempered fun x => ∑ t ∈ range 7, An t (w % 5) (x 0) (x 1) * P3 (Fz (w / 5) t) ‖x 0‖ ‖x 1‖ ‖x 0 - x 1‖
  have a (t) : Tempered fun x : Config 2 => An t (w % 5) (x 0) (x 1) := Tempered.sum _ fun _ _ => Tempered.mul (by fun_prop) ((e _ 0).mul (e _ 1))
  exact Tempered.sum _ fun t _ => (a t).mul (by unfold P3; /-> t : ℕ;  x✝ : t ∈ range 7  ⊢ Tempered fun x => ∑ i ∈ range 22, ∑ j ∈ range 22, ∑ k ∈ range 22, Fz (w / 5) t i j k * (‖x 0‖ ^ i * ‖x 1‖ ^ j * ‖x 0 - x 1‖ ^ k) -/ fun_prop)
theorem Wv0 (w) : ∀ᵐ x, Wv 0 w x = Uw w x := ae_two.mono fun _ h => HW0 h.1 h.2.1 h.2.2
def hm (a b c : ℕ) (x y : Space) : ℝ := ‖x‖ ^ a / ‖x‖ * Ee ‖x‖ * (‖y‖ ^ b / ‖y‖ * Ee ‖y‖) * (‖x - y‖ ^ c / ‖x - y‖)
def TS (d : ℕ) : Finset (Σ _ : ℕ, Σ _ : ℕ, ℕ) := (range d).sigma fun i => (range (d - i)).sigma fun j => range (d - i - j)
theorem TS_sum (d) (f : ℕ → ℕ → ℕ → ℝ) : ∑ i ∈ range d, ∑ j ∈ range (d - i), ∑ k ∈ range (d - i - j), f i j k = ∑ p ∈ TS d, f p.1 p.2.1 p.2.2 := by simp only [TS, sum_sigma]
theorem TS_mem {d p} : p ∈ TS d ↔ p.1 + p.2.1 + p.2.2 < d := by simp only [TS, mem_sigma, mem_range]; /-> ⊢ p.fst < d ∧ p.snd.fst < d - p.fst ∧ p.snd.snd < d - p.fst - p.snd.fst ↔ p.fst + p.snd.fst + p.snd.snd < d -/ omega
theorem t_lt {u} (k : u ∈ range (tnn h)) : t0 h + u < 7 := by have := rg k; unfold tnn t0 at *; /-> k : u ∈ range (if cty h = 0 then 1 else if cty h = 1 then 2 else if cty h = 2 then 1 else 3);  this : u < if cty h = 0 then 1 else if cty h = 1 then 2 else if cty h = 2 then 1 else 3  ⊢ (if cty h = 0 then 0 else if cty h = 1 then 1 else if cty h = 2 then 3 else 4) + u < 7 -/ grind
theorem Fv_nz {i j k} (a : h < nch) (b : v < 3) (c : t < 7) (p : Fv v h t i j k ≠ 0) : t0 h ≤ t ∧ t < t0 h + tnn h ∧ i + j + k < cdg h ∧ 0 < i + j + k := by
  by_cases l : i + j + k < 22
  --> l : i + j + k < 22
  · exact (F_Fzero h a v b t c i (by omega) j (by omega) k (by omega)).resolve_right p
  --> l : ¬i + j + k < 22
  have z (t i j k) (l : 19 ≤ i + j + k) : Fz h t i j k = 0 := by by_contra q; have := Fz_lt q; /-> q : ¬Fz h t i j k = 0;  this : i + j + k < 19  ⊢ False -/ omega
  have this (t i j) (l : 22 ≤ i + j + k) : Fh h t i j k = 0 := by
    rw [Fh, sum_eq_zero]; /-> ⊢ -0 / 2 = 0 -/ simp
    --> ⊢ ∀ x ∈ range 8, (if shi x ≤ i + 1 ∧ shj x ≤ j + 1 ∧ shk x ≤ k + 1 then shc x h t (i + 1 - shi x) (j + 1 - shj x) (k + 1 - shk x) else 0) = 0
    intro s hs
    --> s : ℕ;  hs : s ∈ range 8
    --> ⊢ (if shi s ≤ i + 1 ∧ shj s ≤ j + 1 ∧ shk s ≤ k + 1 then shc s h t (i + 1 - shi s) (j + 1 - shj s) (k + 1 - shk s) else 0) = 0
    have : shi s + shj s + shk s ≤ 6 := by revert s; /-> ⊢ ∀ s ∈ range 8, shi s + shj s + shk s ≤ 6 -/ decide
    have this (t) := z t (i + 1 - shi s) (j + 1 - shj s) (k + 1 - shk s) (by omega)
    --> this : ∀ (t : ℕ), Fz h t (i + 1 - shi s) (j + 1 - shj s) (k + 1 - shk s) = 0
    simp [shc, this]
  exfalso; apply p; rw [Fv, this _ _ _ (by omega), this _ _ _ (by omega), z _ _ _ _ (by omega), z _ _ _ _ (by omega)]; /-> ⊢ (if v = 0 then if 1 ≤ i ∧ 1 ≤ j ∧ 1 ≤ k then 0 else 0 else if v = 1 then 0 + tsg h t * 0 + if 1 ≤ i ∧ 1 ≤ j then 0 else 0 else 0) = 0 -/ simp
theorem HW_ex (a : h < nch) (b : v < 3) (m : M < 5) {x y : Space} (hx : x ≠ 0) (hy : y ≠ 0) : HW M (Fv v h) x y =
    ∑ u ∈ range (tnn h), ∑ e ∈ range 3, tN (t0 h + u) M e * ∑ p ∈ TS (cdg h), FT (cso h + u) v p.1 p.2.1 p.2.2 *
      (Yh (tA (t0 h + u) M e) x * Yh (tB (t0 h + u) M e) y * hm (tla (t0 h + u) + p.1) (tlb (t0 h + u) + p.2.1) p.2.2 x y) := by
  rw [HW, HF, ← sum_subset (s₁ := Ico (t0 h) (t0 h + tnn h)) (fun t k => by
    --> t : ℕ;  k : t ∈ Ico (t0 h) (t0 h + tnn h)  ⊢ t ∈ range 7
    have := mem_Ico.1 k; have := t_lt (h := h) (u := t - t0 h) (mem_range.2 (by omega)); simp; omega) fun t c d => by
      --> t : ℕ;  c : t ∈ range 7;  d : t ∉ Ico (t0 h) (t0 h + tnn h)
      --> ⊢ An t M x y * P3 (Fv v h t) ‖x‖ ‖y‖ ‖x - y‖ = 0
      have this (i j k) : Fv v h t i j k = 0 := by by_contra p; have := Fv_nz a b (rg c) p; /-> p : ¬Fv v h t i j k = 0;  this : t0 h ≤ t ∧ t < t0 h + tnn h ∧ i + j + k < cdg h ∧ 0 < i + j + k  ⊢ False -/ exact d (mem_Ico.2 (by omega))
      simp [P3, this], sum_Ico_eq_sum_range, Nat.add_sub_cancel_left, sum_mul, sum_div]
  --> ⊢ ∑ i ∈ range (tnn h), An (t0 h + i) M x y * P3 (Fv v h (t0 h + i)) ‖x‖ ‖y‖ ‖x - y‖ * (Ee ‖x‖ * Ee ‖y‖) / (‖x‖ * ‖y‖ * ‖x - y‖) = …
  sc u hu
  --> u : ℕ;  hu : u ∈ range (tnn h)
  --> ⊢ An (t0 h + u) M x y * P3 (Fv v h (t0 h + u)) ‖x‖ ‖y‖ ‖x - y‖ * (Ee ‖x‖ * Ee ‖y‖) / (‖x‖ * ‖y‖ * ‖x - y‖) = …
  obtain ⟨d, s1, s2⟩ := F_slot h a u (rg hu)
  --> d : cdg h ≤ 22;  s1 : sch (cso h + u) = h;  s2 : slt (cso h + u) = t0 h + u
  have e (r s q) : P3 (Fv v h (t0 h + u)) r s q = ∑ p ∈ TS (cdg h), Fv v h (t0 h + u) p.1 p.2.1 p.2.2 * (r ^ p.1 * s ^ p.2.1 * q ^ p.2.2) := by
    rw [sum_subset (s₂ := (range 22).sigma fun _ => (range 22).sigma fun _ => range 22) (fun p k => by have := TS_mem.1 k; simp only [mem_sigma, mem_range]; /-> p : (_ : ℕ) × (_ : ℕ) × ℕ;  k : p ∈ TS (cdg h);  this : p.fst + p.snd.fst + p.snd.snd < cdg h  ⊢ p.fst < 22 ∧ p.snd.fst < 22 ∧ p.snd.snd < 22 -/ omega)
      fun p _ k => by by_contra q; /-> p : (_ : ℕ) × (_ : ℕ) × ℕ;  x✝ : p ∈ (range 22).sigma fun x => (range 22).sigma fun x => range 22;  k : p ∉ TS (cdg h);  q : ¬Fv v h (t0 h + u) p.fst p.snd.fst p.snd.snd * (r ^ p.fst * s ^ p.snd.fst * q✝ ^ p.snd.snd) = 0  ⊢ False -/ exact k (TS_mem.2 (Fv_nz a b (t_lt hu) (left_ne_zero_of_mul q)).2.2.1)]
    --> ⊢ P3 (Fv v h (t0 h + u)) r s q = ∑ x ∈ (range 22).sigma fun x => (range 22).sigma fun x => range 22, Fv v h (t0 h + u) x.fst x.snd.fst x.snd.snd * (r ^ x.fst * s ^ x.snd.fst * q ^ x.snd.snd)
    simp only [P3, sum_sigma]
  rw [e, An, sum_mul, sum_mul, sum_div]; sc e he
  --> e : ℕ;  he : e ∈ range 3
  --> ⊢ (tN (t0 h + u) M e * (ev (YP (tA (t0 h + u) M e)) x * ev (YP (tB (t0 h + u) M e)) y) * ∑ p ∈ TS (cdg h), Fv v h (t0 h + u) p.fst p.snd.fst p.snd.snd * (‖x‖ ^ p.fst * ‖y‖ ^ p.snd.fst * ‖x - y‖ ^ p.snd.snd)) * (Ee ‖x‖ * Ee ‖y‖) / (‖x‖ * ‖y‖ * ‖x - y‖) = …
  obtain ⟨p1, p2, p3, p4⟩ := tAB _ (t_lt hu) M m e (rg he)
  --> p1 : tA (t0 h + u) M e < 9;  p2 : tB (t0 h + u) M e < 9;  p3 : lA (tA (t0 h + u) M e) = tla (t0 h + u)
  --> p4 : lA (tB (t0 h + u) M e) = tlb (t0 h + u)
  simp only [mul_sum, sum_mul, sum_div]; sc p hp
  --> p : (_ : ℕ) × (_ : ℕ) × ℕ;  hp : p ∈ TS (cdg h)
  --> ⊢ … * (… * …) * (Ee ‖x‖ * Ee ‖y‖) / (‖x‖ * ‖y‖ * ‖x - y‖) = tN (t0 h + u) M e * (… * …)
  rw [FT, s1, s2, if_pos (TS_mem.1 hp), YP_Yh (by omega) hx, YP_Yh (by omega) hy, p3, p4, hm]; /-> ⊢ tN (t0 h + u) M e * (Yh (tA (t0 h + u) M e) x * ‖x‖ ^ tla (t0 h + u) * (Yh (tB (t0 h + u) M e) y * ‖y‖ ^ tlb (t0 h + u))) * … * (Ee ‖x‖ * Ee ‖y‖) / (‖x‖ * ‖y‖ * ‖x - y‖) = tN (t0 h + u) M e * (Fv v h (t0 h + u) p.fst p.snd.fst p.snd.snd * (… * (‖x‖ ^ (tla (t0 h + u) + p.fst) / ‖x‖ * Ee ‖x‖ * (‖y‖ ^ (tlb (t0 h + u) + p.snd.fst) / ‖y‖ * Ee ‖y‖) * (‖x - y‖ ^ p.snd.snd / ‖x - y‖)))) -/ ring
theorem Wv_hi (hw : w / 5 < nch) (hv : v < 3) (hA : A < 81) (hB : B < 81) {a b} (ha : lA A ≤ a) (hb : lA B ≤ b) (c) :
    HI volume (fun x : Config 2 => Yh A (x 0) * Yh B (x 1) * hm a b c (x 0) (x 1) * Wv v w x)
      (∑ u ∈ range (tnn (w / 5)), ∑ k ∈ range (tlb (t0 (w / 5) + u) + 1), AH A B (t0 (w / 5) + u) (w % 5) k * HJ (cso (w / 5) + u) v (lA B + tlb (t0 (w / 5) + u) - 2 * k) a b c) := by
  unfold Wv; have m := m5 w; generalize w / 5 = h at *; generalize w % 5 = M at *
  --> h : ℕ;  hw : h < nch;  M : ℕ;  m : M < 5
  --> ⊢ HI volume (fun x => … * HW M (Fv v h) (x 0) (x 1)) (∑ u ∈ range (tnn h), ∑ k ∈ range (tlb (t0 h + u) + 1), AH A B (t0 h + u) M k * HJ (cso h + u) v (lA B + tlb (t0 h + u) - 2 * k) a b c)
  have this (u) (hu : u ∈ range (tnn h)) (e) (he : e ∈ range 3) (p : Σ _ : ℕ, Σ _ : ℕ, ℕ) : HI volume (fun x : Config 2 => FT (cso h + u) v p.1 p.2.1 p.2.2 * (Yh A (x 0) * Yh B (x 1) * (Yh (tA (t0 h + u) M e) (x 0) * Yh (tB (t0 h + u) M e) (x 1)) * Kn (tla (t0 h + u) + a + p.1) (tlb (t0 h + u) + b + p.2.1) (c + p.2.2) x))
      (FT (cso h + u) v p.1 p.2.1 p.2.2 * ∑ k ∈ range (tlb (t0 h + u) + 1), an0 A B (tA (t0 h + u) M e) (tB (t0 h + u) M e) k * JJ (lA B + tlb (t0 h + u) - 2 * k) (tla (t0 h + u) + a + p.1) (tlb (t0 h + u) + b + p.2.1) (c + p.2.2)) := by
    by_cases z : FT (cso h + u) v p.1 p.2.1 p.2.2 = 0
    --> z : FT (cso h + u) v p.fst p.snd.fst p.snd.snd = 0
    · simp [z, HI]
    --> z : ¬FT (cso h + u) v p.fst p.snd.fst p.snd.snd = 0
    obtain ⟨d, s1, s2⟩ := F_slot h hw u (rg hu)
    --> d : cdg h ≤ 22;  s1 : sch (cso h + u) = h;  s2 : slt (cso h + u) = t0 h + u
    obtain ⟨p1, p2, p3, p4⟩ := tAB _ (t_lt hu) M m e (rg he)
    --> p1 : tA (t0 h + u) M e < 9;  p2 : tB (t0 h + u) M e < 9;  p3 : lA (tA (t0 h + u) M e) = tla (t0 h + u)
    --> p4 : lA (tB (t0 h + u) M e) = tlb (t0 h + u)
    rw [FT, s1, s2] at z
    --> z : ¬(if p.fst + p.snd.fst + p.snd.snd < cdg h then Fv v h (t0 h + u) p.fst p.snd.fst p.snd.snd else 0) = 0
    have q := (Fv_nz hw hv (t_lt hu) (ite_ne_right_iff.1 z).2).2.2.2
    --> q : 0 < p.fst + p.snd.fst + p.snd.snd
    rw [← p4]; /-> ⊢ HI volume (fun x => … * (… * Kn (tla (t0 h + u) + a + p.fst) (lA (tB (t0 h + u) M e) + b + p.snd.fst) (c + p.snd.snd) x)) (… * ∑ k ∈ range (lA (tB (t0 h + u) M e) + 1), … * JJ (lA B + lA (tB (t0 h + u) M e) - 2 * k) (tla (t0 h + u) + a + p.fst) (lA (tB (t0 h + u) M e) + b + p.snd.fst) (c + p.snd.snd)) -/ exact (TB (by omega) hB (by omega) p2 (by omega) (by omega) (by omega)).mul _
  refine (HI.sum _ fun u hu => HI.sum _ fun e he => (HI.sum (TS (cdg h)) fun p _ => this u hu e he p).mul (tN (t0 h + u) M e)).ae ?_ ?_
  --> ⊢ ∀ᵐ (x : Config 2), ∑ i ∈ range (tnn h), ∑ i_1 ∈ range 3, tN (t0 h + i) M i_1 * ∑ i_2 ∈ TS (cdg h), FT (cso h + i) v i_2.fst i_2.snd.fst i_2.snd.snd * (Yh A (x 0) * Yh B (x 1) * (Yh (tA (t0 h + i) M i_1) (x 0) * Yh (tB (t0 h + i) M i_1) (x 1)) * Kn (tla (t0 h + i) + a + i_2.fst) (tlb (t0 h + i) + b + i_2.snd.fst) (c + i_2.snd.snd) x) = …
  · filter_upwards [ae_two] with x ⟨p, q, _⟩
    --> x : Config 2;  p : x 0 ≠ 0;  q : x 1 ≠ 0;  right✝ : x 0 ≠ x 1
    rw [HW_ex hw hv m p q]; simp only [mul_sum]; sc u _h; sc e _h; sc p _h; unfold Kn K1 hm; /-> u : ℕ;  _h✝¹ : u ∈ range (tnn h);  e : ℕ;  _h✝ : e ∈ range 3;  p : (_ : ℕ) × (_ : ℕ) × ℕ;  _h : p ∈ TS (cdg h)  ⊢ (long) -/ ring
  --> ⊢ ∑ i ∈ range (tnn h), ∑ i_1 ∈ range 3, tN (t0 h + i) M i_1 * ∑ i_2 ∈ TS (cdg h), FT (cso h + i) v i_2.fst i_2.snd.fst i_2.snd.snd * ∑ k ∈ range (tlb (t0 h + i) + 1), an0 A B (tA (t0 h + i) M i_1) (tB (t0 h + i) M i_1) k * JJ (lA B + tlb (t0 h + i) - 2 * k) (tla (t0 h + i) + a + i_2.fst) (tlb (t0 h + i) + b + i_2.snd.fst) (c + i_2.snd.snd) = ∑ u ∈ range (tnn h), …
  · sc u hu; simp only [HJ, (F_slot h hw u (rg hu)).2, TS_sum, AH, sum_mul]; simp only [mul_sum]
    --> u : ℕ;  hu : u ∈ range (tnn h)  ⊢ (long)
    symm; rw [sum_comm]; sc e _h; rw [sum_comm]; sc p _h; sc k _h; /-> e : ℕ;  _h✝¹ : e ∈ range 3;  p : (_ : ℕ) × (_ : ℕ) × ℕ;  _h✝ : p ∈ TS (cdg h);  k : ℕ;  _h : k ∈ range (tlb (t0 h + u) + 1)  ⊢ (long) -/ ring
theorem RHw_eq (z s L l1 l2 v n m) : RHw z s L l1 l2 v n m = ∑ i ∈ range 22, oc z l1 n i * ∑ j ∈ range 22, oc z l2 m j * HJ s v L (l1 + i + 1) (l2 + j + 1) 1 := by
  have this (a b) : HJw s v L a b = HJ s v L (a + 1) (b + 1) 1 := by unfold HJw HJt; /-> ⊢ (if hjc s L a b = 1 then if hjc s L a b = 1 then HJ s v L (a + 1) (b + 1) 1 else 0 else HJ s v L (a + 1) (b + 1) 1) = HJ s v L (a + 1) (b + 1) 1 -/ split_ifs <;> rfl
  simp only [RHw]; split_ifs with h
  --> h : rhd (rhi s L l1 l2) 0 = z ∧ rhd (rhi s L l1 l2) 1 = s ∧ rhd (rhi s L l1 l2) 2 = L ∧ rhd (rhi s L l1 l2) 3 = l1 ∧ rhd (rhi s L l1 l2) 4 = l2
  --> ⊢ RHt (rhi s L l1 l2) v n m = …
  · simp only [RHt, H2t, h, H2, this]
  --> h : ¬(rhd (rhi s L l1 l2) 0 = z ∧ rhd (rhi s L l1 l2) 1 = s ∧ rhd (rhi s L l1 l2) 2 = L ∧ rhd (rhi s L l1 l2) 3 = l1 ∧ rhd (rhi s L l1 l2) 4 = l2)
  --> ⊢ ∑ i ∈ range 22, oc z l1 n i * H2 z s L l1 l2 v i m = …
  · simp only [H2, this]
theorem Wv_orb (hw : w / 5 < nch) (hv : v < 3) (hA : A < 81) (hB : B < 81) : ∫ x : Config 2, Wv v w x * (orb z A n (x 0) * orb z B m (x 1)) = HM z v w A n B m := by
  refine ((HI.sum (range 22) fun i _ => HI.sum (range 22) fun j _ => (Wv_hi hw hv hA hB (a := lA A + i + 1) (b := lA B + j + 1) (by omega) (by omega) 1).mul (oc z (lA A) n i * oc z (lA B) m j)).ae ?_ ?_).2
  --> ⊢ ∀ᵐ (x : Config 2), ∑ i ∈ range 22, ∑ i_1 ∈ range 22, oc z (lA A) n i * oc z (lA B) m i_1 * (Yh A (x 0) * Yh B (x 1) * hm (lA A + i + 1) (lA B + i_1 + 1) 1 (x 0) (x 1) * Wv v w x) = …
  · filter_upwards [ae_two] with x ⟨p, q, r⟩
    --> x : Config 2;  p : x 0 ≠ 0;  q : x 1 ≠ 0;  r : x 0 ≠ x 1
    rw [orb, orb, sum_mul_sum]; simp only [mul_sum]; sc i _h; sc j _h
    --> i : ℕ;  _h✝ : i ∈ range 22;  j : ℕ;  _h : j ∈ range 22
    --> ⊢ oc z (lA A) n i * oc z (lA B) m j * (Yh A (x 0) * Yh B (x 1) * hm (lA A + i + 1) (lA B + j + 1) 1 (x 0) (x 1) * Wv v w x) = Wv v w x * (oc z (lA A) n i * mon A i (x 0) * (oc z (lA B) m j * mon B j (x 1)))
    rw [mon_bf (by omega) _ p, mon_bf (by omega) _ q, hm, pow_one, div_self (norm_ne_zero_iff.2 (sub_ne_zero.2 r)), bf, bf]; /-> ⊢ oc z (lA A) n i * oc z (lA B) m j * (Yh A (x 0) * Yh B (x 1) * (‖x 0‖ ^ (lA A + i + 1) / ‖x 0‖ * Ee ‖x 0‖ * (‖x 1‖ ^ (lA B + j + 1) / ‖x 1‖ * Ee ‖x 1‖) * 1) * Wv v w x) = Wv v w x * (oc z (lA A) n i * (Yh A (x 0) * (‖x 0‖ ^ (lA A + i + 1) / ‖x 0‖ * Ee ‖x 0‖)) * (oc z (lA B) m j * (Yh B (x 1) * (‖x 1‖ ^ (lA B + j + 1) / ‖x 1‖ * Ee ‖x 1‖)))) -/ ring
  --> ⊢ ∑ i ∈ range 22, ∑ i_1 ∈ range 22, oc z (lA A) n i * oc z (lA B) m i_1 * ∑ u ∈ range (tnn (w / 5)), ∑ k ∈ range (tlb (t0 (w / 5) + u) + 1), AH A B (t0 (w / 5) + u) (w % 5) k * HJ (cso (w / 5) + u) v (lA B + tlb (t0 (w / 5) + u) - 2 * k) (lA A + i + 1) (lA B + i_1 + 1) 1 = HM z v w A n B m
  · simp only [mul_sum, sum_comm (s := range 22) (t := range (tnn _)), sum_comm (s := range 22) (t := range (tlb _ + 1))]
    --> ⊢ ∑ x ∈ range (tnn (w / 5)), ∑ y ∈ range (tlb (t0 (w / 5) + x) + 1), ∑ x_1 ∈ range 22, ∑ x_2 ∈ range 22, oc z (lA A) n x_1 * oc z (lA B) m x_2 * (AH A B (t0 (w / 5) + x) (w % 5) y * HJ (cso (w / 5) + x) v (lA B + tlb (t0 (w / 5) + x) - 2 * y) (lA A + x_1 + 1) (lA B + x_2 + 1) 1) = HM z v w A n B m
    rw [HM]; sc u hu; sc k hk
    --> u : ℕ;  hu : u ∈ range (tnn (w / 5));  k : ℕ;  hk : k ∈ range (tlb (t0 (w / 5) + u) + 1)
    --> ⊢ ∑ x ∈ range 22, ∑ x_1 ∈ range 22, oc z (lA A) n x * oc z (lA B) m x_1 * (AH A B (t0 (w / 5) + u) (w % 5) k * HJ (cso (w / 5) + u) v (lA B + tlb (t0 (w / 5) + u) - 2 * k) (lA A + x + 1) (lA B + x_1 + 1) 1) = if ahf A B (t0 (w / 5) + u) (w % 5) k = 0 then 0 else AH A B (t0 (w / 5) + u) (w % 5) k * RHw z (cso (w / 5) + u) (lA B + tlb (t0 (w / 5) + u) - 2 * k) (lA A) (lA B) v n m
    have l : tlb (t0 (w / 5) + u) ≤ 2 := by unfold tlb tla; /-> ⊢ (if tsw (t0 (w / 5) + u) = 4 then 2 else if tsw (t0 (w / 5) + u) = 1 ∨ tsw (t0 (w / 5) + u) = 3 ∨ tsw (t0 (w / 5) + u) = 6 then 1 else 0) ≤ 2 -/ split_ifs <;> omega
    split_ifs with h
    --> h : ahf A B (t0 (w / 5) + u) (w % 5) k = 0
    --> ⊢ ∑ x ∈ range 22, ∑ x_1 ∈ range 22, oc z (lA A) n x * oc z (lA B) m x_1 * (AH A B (t0 (w / 5) + u) (w % 5) k * HJ (cso (w / 5) + u) v (lA B + tlb (t0 (w / 5) + u) - 2 * k) (lA A + x + 1) (lA B + x_1 + 1) 1) = 0
    · simp [(F_ahf A hA B hB _ (t_lt hu) _ (m5 w) k (by have := rg hk; omega)).resolve_left (not_not.2 h)]
    --> h : ¬ahf A B (t0 (w / 5) + u) (w % 5) k = 0
    --> ⊢ ∑ x ∈ range 22, ∑ x_1 ∈ range 22, oc z (lA A) n x * oc z (lA B) m x_1 * (AH A B (t0 (w / 5) + u) (w % 5) k * HJ (cso (w / 5) + u) v (lA B + tlb (t0 (w / 5) + u) - 2 * k) (lA A + x + 1) (lA B + x_1 + 1) 1) = AH A B (t0 (w / 5) + u) (w % 5) k * RHw z (cso (w / 5) + u) (lA B + tlb (t0 (w / 5) + u) - 2 * k) (lA A) (lA B) v n m
    · simp only [RHw_eq, mul_sum]; sc i _h; sc j _h; /-> i : ℕ;  _h✝ : i ∈ range 22;  j : ℕ;  _h : j ∈ range 22  ⊢ oc z (lA A) n i * oc z (lA B) m j * (AH A B (t0 (w / 5) + u) (w % 5) k * HJ (cso (w / 5) + u) v … (lA A + i + 1) (lA B + j + 1) 1) = AH A B (t0 (w / 5) + u) (w % 5) k * (oc z (lA A) n i * (oc z (lA B) m j * HJ (cso (w / 5) + u) v … (lA A + i + 1) (lA B + j + 1) 1)) -/ ring
theorem Wv_gram {x y} (hy : y / 5 < nch) (hx : x < 3) (hw : w / 5 < nch) (hv : v < 3) : HI volume (fun p => Wv x y p * Wv v w p) (Gramw x y v w) := by
  have T {u e} (hu : u ∈ range (tnn (y / 5))) (he : e ∈ range 3) := tAB _ (t_lt hu) _ (m5 y) e (rg he)
  --> T : ∀ {u e : ℕ}, u ∈ range (tnn (y / 5)) → e ∈ range 3 → tA (t0 (y / 5) + u) (y % 5) e < 9 ∧ tB (t0 (y / 5) + u) (y % 5) e < 9 ∧ lA (tA (t0 (y / 5) + u) (y % 5) e) = tla (t0 (y / 5) + u) ∧ lA (tB (t0 (y / 5) + u) (y % 5) e) = tlb (t0 (y / 5) + u)
  refine (HI.sum (range (tnn (y / 5))) fun u hu => HI.sum (range 3) fun e he => (HI.sum (TS (cdg (y / 5))) fun p _ =>
    (Wv_hi hw hv (A := tA (t0 (y / 5) + u) (y % 5) e) (B := tB (t0 (y / 5) + u) (y % 5) e) (a := tla (t0 (y / 5) + u) + p.1) (b := tlb (t0 (y / 5) + u) + p.2.1)
      (by have := T hu he; omega) (by have := T hu he; omega) (by have := T hu he; omega) (by have := T hu he; omega) p.2.2).mul
      (FT (cso (y / 5) + u) x p.1 p.2.1 p.2.2)).mul (tN (t0 (y / 5) + u) (y % 5) e)).ae ?_ ?_
  --> ⊢ ∀ᵐ (x_1 : Config 2), ∑ i ∈ range (tnn (y / 5)), ∑ i_1 ∈ range 3, tN (t0 (y / 5) + i) (y % 5) i_1 * ∑ i_2 ∈ TS (cdg (y / 5)), FT (cso (y / 5) + i) x i_2.fst i_2.snd.fst i_2.snd.snd * (Yh (tA (t0 (y / 5) + i) (y % 5) i_1) (x_1 0) * Yh (tB (t0 (y / 5) + i) (y % 5) i_1) (x_1 1) * hm (tla (t0 (y / 5) + i) + i_2.fst) (tlb (t0 (y / 5) + i) + i_2.snd.fst) i_2.snd.snd (x_1 0) (x_1 1) * Wv v w x_1) = Wv x y x_1 * Wv v w x_1
  · filter_upwards [ae_two] with r ⟨p, q, _⟩
    --> r : Config 2;  p : r 0 ≠ 0;  q : r 1 ≠ 0;  right✝ : r 0 ≠ r 1
    --> ⊢ ∑ i ∈ range (tnn (y / 5)), ∑ i_1 ∈ range 3, tN (t0 (y / 5) + i) (y % 5) i_1 * ∑ i_2 ∈ TS (cdg (y / 5)), … * (Yh (tA (t0 (y / 5) + i) (y % 5) i_1) (r 0) * Yh (tB (t0 (y / 5) + i) (y % 5) i_1) (r 1) * hm (tla (t0 (y / 5) + i) + i_2.fst) … i_2.snd.snd (r 0) (r 1) * Wv v w r) = Wv x y r * Wv v w r
    rw [show Wv x y r = _ from HW_ex hy hx (m5 y) p q]; /-> ⊢ … = (∑ u ∈ range (tnn (y / 5)), ∑ e ∈ range 3, tN (t0 (y / 5) + u) (y % 5) e * ∑ p ∈ TS (cdg (y / 5)), FT (cso (y / 5) + u) x p.fst p.snd.fst p.snd.snd * (Yh (tA (t0 (y / 5) + u) (y % 5) e) (r 0) * Yh (tB (t0 (y / 5) + u) (y % 5) e) (r 1) * hm (tla (t0 (y / 5) + u) + p.fst) (tlb (t0 (y / 5) + u) + p.snd.fst) p.snd.snd (r 0) (r 1))) * Wv v w r -/ simp only [mul_sum, sum_mul, mul_assoc]
  · have g (s v L a b c) : GMw s v L a b c = HJ s v L a b c := by unfold GMw GMt; /-> ⊢ (if a + b + c < gmd s L then if a + b + c < gmd s L then HJ s v L a b c else 0 else HJ s v L a b c) = HJ s v L a b c -/ split_ifs <;> rfl
    rw [show Gramw x y v w = Gram x y v w by unfold Gramw Gramt; split_ifs <;> rfl, Gram]; sc r hr
    --> r : ℕ;  hr : r ∈ range (tnn (y / 5))  ⊢ (long)
    simp only [mul_sum, sum_comm (s := TS _), sum_comm (s := range 3) (t := range _)]; sc u hu; sc k hk
    --> u : ℕ;  hu : u ∈ range (tnn (w / 5));  k : ℕ;  hk : k ∈ range (tlb (t0 (w / 5) + u) + 1)  ⊢ (long)
    have l : tlb (t0 (w / 5) + u) ≤ 2 := by unfold tlb tla; split_ifs <;> omega
    have hh (a b c : ℝ) (P : Prop) [Decidable P] (h : P → a = 0) : (if P then 0 else a * b) = a * b := by split_ifs with k <;> simp [*]
    have hf := F_agf _ (t_lt hr) _ (m5 y) _ (t_lt hu) _ (m5 w) k (by have := rg hk; /-> this : k < tlb (t0 (w / 5) + u) + 1  ⊢ k < 3 -/ omega)
    --> hf : agf (t0 (y / 5) + r) (y % 5) (t0 (w / 5) + u) (w % 5) k ≠ 0 ∨ AG (t0 (y / 5) + r) (y % 5) (t0 (w / 5) + u) (w % 5) k = 0
    --> ⊢ (long)
    rw [hh _ _ 0 _ fun h => hf.resolve_left (not_not.2 h)]
    simp only [AG, GR, (F_slot _ hy r (rg hr)).2, TS_sum, g, sum_mul]; sc e he; rw [mul_sum, (T hr he).2.2.2]; sc p _h; /-> e : ℕ;  he : e ∈ range 3;  p : (_ : ℕ) × (_ : ℕ) × ℕ;  _h : p ∈ TS (cdg (y / 5))  ⊢ (long) -/ ring
theorem Wv_L2 (hw : w / 5 < nch) (hv : v < 3) : MemLp (Wv v w) 2 := by
  refine (memLp_two_iff_integrable_sq ?_).2 (by simpa only [pow_two] using (Wv_gram hw hv hw hv).1)
  --> ⊢ AEStronglyMeasurable (Wv v w) volume
  have := Ee_cont
  --> this : Continuous Ee
  exact (Measurable.div (Continuous.measurable (by unfold HF An P3; fun_prop)) (by fun_prop)).aestronglyMeasurable
def S1 : Particles 2 := sys ![1, 0] fun x => vn 1 (x 0)
def S12 : Particles 2 := sys 1 fun x => vn 1 (x 0) + vn 1 (x 1) + 1 / ‖x 0 - x 1‖
theorem Uw_ap {x : Config 2} (h : Apart [0] x) : ContDiffAt ℝ 2 (Uw w) x ∧ -lapOf 0 (Uw w) x / 2 + vn 1 (x 0) * Uw w x = Wv 2 w x ∧
    -(lapOf 0 (Uw w) x + lapOf 1 (Uw w) x) / 2 + (vn 1 (x 0) + vn 1 (x 1) + 1 / ‖x 0 - x 1‖) * Uw w x = Wv 1 w x := by
  have a := h.1 0 0 (by simp); have b := h.1 1 0 (by simp); have c := h.2 0 1 (by decide)
  --> a : x 0 ≠ 0;  b : x 1 ≠ 0;  c : x 0 ≠ x 1
  have n0 : ContDiffAt ℝ 2 (fun x : Config 2 => ‖x 0‖) x := ContDiffAt.norm ℝ (by fun_prop) a
  have n1 : ContDiffAt ℝ 2 (fun x : Config 2 => ‖x 1‖) x := ContDiffAt.norm ℝ (by fun_prop) b
  have n2 : ContDiffAt ℝ 2 (fun x : Config 2 => ‖x 0 - x 1‖) x := ContDiffAt.norm ℝ (by fun_prop) (sub_ne_zero.2 c)
  have e : ContDiff ℝ 2 Ee := by unfold Ee; /-> ⊢ ContDiff ℝ 2 fun r => rexp (-(28 * r)) / √(4 * π) -/ fun_prop
  have d : ContDiffAt ℝ 2 (Uw w) x := ContDiffAt.mul (ContDiffAt.sum fun t _ => ContDiffAt.mul (by unfold An; /-> t : ℕ;  x✝ : t ∈ range 7  ⊢ ContDiffAt ℝ 2 (fun x => ∑ e ∈ range 3, tN t (w % 5) e * (ev (YP (tA t (w % 5) e)) (x 0) * ev (YP (tB t (w % 5) e)) (x 1))) x -/ fun_prop)
    (ContDiffAt.sum fun i _ => ContDiffAt.sum fun j _ => ContDiffAt.sum fun k _ => contDiffAt_const.mul (((n0.pow i).mul (n1.pow j)).mul (n2.pow k)))) ((e.comp_contDiffAt x n0).mul (e.comp_contDiffAt x n1))
  have l0 : lapOf 0 (Uw w) x = _ := lapOf0 (F := HF (w % 5) (Fz (w / 5))) d (HW2 a b c (m5 w))
  --> l0 : lapOf 0 (Uw w) x = -2 * HW (w % 5) (Fv 2 (w / 5)) (x 0) (x 1) - 62 / ‖x 0‖ * HF (w % 5) (Fz (w / 5)) (x 0) (x 1)
  have l1 : lapOf 1 (Uw w) x = _ := lapOf1 (F := HF (w % 5) (Fz (w / 5))) d (((HW2 (h := w / 5) b a c.symm (m5 w)).mul _).eq (fun _ => (U_sw (m5 w) _ _).symm) rfl)
  --> l1 : lapOf 1 (Uw w) x = (-1) ^ csg (w / 5) * (-2 * HW (w % 5) (Fv 2 (w / 5)) (x 1) (x 0) - 62 / ‖x 1‖ * HF (w % 5) (Fz (w / 5)) (x 1) (x 0))
  refine ⟨d, ?_, ?_⟩ <;> simp only [l0, l1] <;> simp only [Wv, Uw, vn, HW1 a b c (m5 w), Nat.cast_one]
  --> ⊢ -(-2 * HW (w % 5) (Fv 2 (w / 5)) (x 0) (x 1) - 62 / ‖x 0‖ * HF (w % 5) (Fz (w / 5)) (x 0) (x 1)) / 2 + -(31 * 1) / ‖x 0‖ * HF (w % 5) (Fz (w / 5)) (x 0) (x 1) = HW (w % 5) (Fv 2 (w / 5)) (x 0) (x 1)
  · ring
  · rw [U_sw (m5 w) (x 0)]; ring
theorem S1_w : Weight S1.potential := by simp only [S1, sys, vn]; /-> ⊢ Weight fun x => -(31 * ↑1) / ‖x 0‖ -/ fun_prop
theorem S12_w : Weight S12.potential := by simp only [S12, sys, vn]; /-> ⊢ Weight fun x => -(31 * ↑1) / ‖x 0‖ + -(31 * ↑1) / ‖x 1‖ + 1 / ‖x 0 - x 1‖ -/ fun_prop (disch := decide)
theorem Wv_w (hw : w / 5 < nch) (hv : v < 3) : Weight (Wv v w) := by have := Weight₂.of_memLp (Wv_L2 hw hv); /-> this : Weight₂ (Wv v w) -/ fun_prop
theorem green1 (hw : w / 5 < nch) {g} (hg : Trial g) : form S1 (Uw w) g = ∫ x, Wv 2 w x * g x :=
  green [0] S1_w (Uw_trial w) hg (Wv_w hw (by omega)) (fun _ h => (Uw_ap h).1) fun x h => by rw [← (Uw_ap h).2.1]; simp [S1, sys]; /-> ⊢ -(lapOf 0 (Uw w) x / 2) = -lapOf 0 (Uw w) x / 2 -/ ring
theorem green12 (hw : w / 5 < nch) {g} (hg : Trial g) : form S12 (Uw w) g = ∫ x, Wv 1 w x * g x := …  -- left out, as it's much like another proof
end GA
end
end

-- Module NLeak
section

end

-- Module Leak
section
noncomputable section
namespace GA
open QM Finset Real MeasureTheory Filter Topology Numerics
set_option maxHeartbeats 200000
variable [FHyl] {z A B n m t M h v w N : ℕ} {b : ℕ → Space → ℝ}
def XM : Finset (ℕ × ℕ) := range 2 ×ˢ range 90
def rf (c : ℕ → ℕ → ℝ) (r : ℝ) : ℝ := ∑ p ∈ XM, c p.1 p.2 * am p.1 p.2 r
def IIc (c d : ℕ → ℕ → ℝ) : ℝ := ∑ p ∈ XM, c p.1 p.2 * ∑ q ∈ XM, d q.1 q.2 * FP (p.1 + q.1) (p.2 + q.2)
def PPc (z : ℕ) (c : ℕ → ℕ → ℝ) (d n : ℕ) : ℝ := ∑ p ∈ XM, c p.1 p.2 * PF z d n p.1 p.2
def rep (α : ℕ → ℝ) (c : ℕ → ℕ → ℝ) (x : Space) : ℝ := (∑ D ∈ range 121, α D * Yh D x) * rf c ‖x‖
def AAc (α β : ℕ → ℝ) (d : ℕ) : ℝ := ∑ D ∈ range 121, if d = 9 ∨ lA D = d then α D * β D else 0
def LG (z : ℕ) (α : ℕ → ℝ) (c : ℕ → ℕ → ℝ) (β : ℕ → ℝ) (e : ℕ → ℕ → ℝ) : ℝ := AAc α β 9 * IIc c e - ∑ d ∈ range 9, AAc α β d * ∑ n ∈ range 22, PPc z c d n * PPc z e d n
theorem Ser.rf {c r v} (h : Ser c 90 r v) : rf c r = v / r ^ 12 * Ee r := by
  rw [← h.val, GA.rf, XM, sum_product, sum_comm, sum_div, sum_mul]; sc m _h; simp only [sum_range_succ, sum_range_zero, am]; /-> m : ℕ;  _h : m ∈ range 90  ⊢ 0 + c 0 m * (r ^ m / r ^ 12 * rexp (-(56 * r)) ^ 0 * Ee r) + c 1 m * (r ^ m / r ^ 12 * rexp (-(56 * r)) ^ 1 * Ee r) = (c 0 m + c 1 m * rexp (-(56 * r))) * r ^ m / r ^ 12 * Ee r -/ ring
theorem FS.ss {ι κ} {s : Finset ι} {t : Finset κ} {f : ι → Space → ℝ} {g : κ → Space → ℝ} {v : ι → κ → ℝ} (c : ι → ℝ) (d : κ → ℝ)
    (h : ∀ i ∈ s, ∀ j ∈ t, FS (fun x => f i x * g j x) (v i j)) : FS (fun x => (∑ i ∈ s, c i * f i x) * ∑ j ∈ t, d j * g j x) (∑ i ∈ s, ∑ j ∈ t, c i * d j * v i j) :=
  (FS.sum s fun i a => FS.sum t fun j b => (h i a j b).mul (c i * d j)).ae (ae_of_all _ fun x => by rw [sum_mul_sum]; sc i _h; sc j _h; ring) rfl
theorem rep_am (α c) (hB : B < 121) (u n) : FS (fun x => rep α c x * (Yh B x * am u n ‖x‖)) (α B * ∑ p ∈ XM, c p.1 p.2 * FP (p.1 + u) (p.2 + n)) := by
  refine (FS.sum XM fun p _ => FS.sum (range 121) fun D d => (FS_am (rg d) hB p.1 p.2 u n).mul (α D * c p.1 p.2)).ae (ae_of_all _ fun x => ?_) ?_
  --> x : Space
  --> ⊢ ∑ i ∈ XM, ∑ i_1 ∈ range 121, α i_1 * c i.1 i.2 * (Yh i_1 x * Yh B x * (am i.1 i.2 ‖x‖ * am u n ‖x‖)) = rep α c x * (Yh B x * am u n ‖x‖)
  · rw [rep, rf, mul_sum]; simp only [sum_mul]; sc p _h; sc D _h; /-> p : ℕ × ℕ;  _h✝ : p ∈ XM;  D : ℕ;  _h : D ∈ range 121  ⊢ α D * c p.1 p.2 * (Yh D x * Yh B x * (am p.1 p.2 ‖x‖ * am u n ‖x‖)) = α D * Yh D x * (c p.1 p.2 * am p.1 p.2 ‖x‖) * (Yh B x * am u n ‖x‖) -/ ring
  --> ⊢ ∑ x ∈ XM, ∑ x_1 ∈ range 121, α x_1 * c x.1 x.2 * ((if x_1 = B then 1 else 0) * FP (x.1 + u) (x.2 + n)) = α B * …
  · rw [mul_sum]; sc p _h; /-> p : ℕ × ℕ;  _h : p ∈ XM  ⊢ ∑ x ∈ range 121, α x * c p.1 p.2 * ((if x = B then 1 else 0) * FP (p.1 + u) (p.2 + n)) = α B * (c p.1 p.2 * FP (p.1 + u) (p.2 + n)) -/ simp [hB, mul_assoc]
theorem rep_rep (α c β d) : FS (fun x => rep α c x * rep β d x) (AAc α β 9 * IIc c d) := by
  refine (FS.sum (range 121) fun D h => FS.sum XM fun p _ => (rep_am α c (rg h) p.1 p.2).mul (β D * d p.1 p.2)).ae (ae_of_all _ fun x => ?_) ?_
  --> x : Space
  --> ⊢ ∑ i ∈ range 121, ∑ i_1 ∈ XM, β i * d i_1.1 i_1.2 * (rep α c x * (Yh i x * am i_1.1 i_1.2 ‖x‖)) = rep α c x * rep β d x
  · generalize rep α c x = q; rw [rep, rf, sum_mul_sum]; simp only [mul_sum]; sc D _h; sc p _h; /-> q : ℝ;  D : ℕ;  _h✝ : D ∈ range 121;  p : ℕ × ℕ;  _h : p ∈ XM  ⊢ β D * d p.1 p.2 * (q * (Yh D x * am p.1 p.2 ‖x‖)) = q * (β D * Yh D x * (d p.1 p.2 * am p.1 p.2 ‖x‖)) -/ ring
  --> ⊢ ∑ x ∈ range 121, ∑ x_1 ∈ XM, β x * d x_1.1 x_1.2 * (α x * ∑ p ∈ XM, c p.1 p.2 * FP (p.1 + x_1.1) (p.2 + x_1.2)) = AAc α β 9 * IIc c d
  · simp only [AAc, true_or, if_true, sum_mul]; sc D _h; simp only [IIc, mul_sum]; rw [sum_comm]; sc p _h; sc q _h; /-> D : ℕ;  _h✝¹ : D ∈ range 121;  p : ℕ × ℕ;  _h✝ : p ∈ XM;  q : ℕ × ℕ;  _h : q ∈ XM  ⊢ β D * d q.1 q.2 * (α D * (c p.1 p.2 * FP (p.1 + q.1) (p.2 + q.2))) = α D * β D * (c p.1 p.2 * (d q.1 q.2 * FP (p.1 + q.1) (p.2 + q.2))) -/ ring
theorem rep_orb (α c) (a : A < 121) : FS (fun x => orb z A n x * rep α c x) (α A * PPc z c (lA A) n) := by
  refine (FS.sum (range 22) fun j _ => (rep_am α c a 0 (lA A + j + 12)).mul (oc z (lA A) n j)).ae ?_ ?_
  --> ⊢ ∀ᵐ (x : Space), ∑ i ∈ range 22, oc z (lA A) n i * (rep α c x * (Yh A x * am 0 (lA A + i + 12) ‖x‖)) = orb z A n x * rep α c x
  · filter_upwards [ae_nz] with x h; have := norm_ne_zero_iff.2 h
    --> x : Space;  h : x ≠ 0;  this : ‖x‖ ≠ 0
    rw [orb, sum_mul]; sc j _h; rw [mon, YP_Yh a h, am]; field_simp; /-> j : ℕ;  _h : j ∈ range 22  ⊢ oc z (lA A) n j * rep α c x * Yh A x * ‖x‖ ^ (lA A + j + 12) * Ee ‖x‖ = oc z (lA A) n j * rep α c x * Yh A x * ‖x‖ ^ 12 * Ee ‖x‖ * ‖x‖ ^ lA A * ‖x‖ ^ j -/ ring
  --> ⊢ ∑ x ∈ range 22, oc z (lA A) n x * (α A * ∑ p ∈ XM, c p.1 p.2 * FP (p.1 + 0) (p.2 + (lA A + x + 12))) = α A * PPc z c (lA A) n
  · simp only [PPc, PF, mul_sum, add_zero]; rw [sum_comm]; sc p _h; sc j _h; /-> p : ℕ × ℕ;  _h✝ : p ∈ XM;  j : ℕ;  _h : j ∈ range 22  ⊢ oc z (lA A) n j * (α A * (c p.1 p.2 * FP p.1 (p.2 + (lA A + j + 12)))) = α A * (c p.1 p.2 * (oc z (lA A) n j * FP p.1 (p.2 + (lA A + j + 12)))) -/ ring
theorem leak {ι} (e : Ext 1782 (ob z) N b) (s : Finset ι) (t : ι → ℝ) (α : ι → ℕ → ℝ) (c : ι → ℕ → ℕ → ℝ) {F : Config 2 → ℝ} {φ : Space → ℝ} (hF : MemLp F 2) (hφ : Trial φ)
    (h : ∀ᵐ x, HI volume (fun y => F ![x, y] * φ y) (∑ i ∈ s, t i * rep (α i) (c i) x)) :
    ∑ q ∈ Ico 1782 N, (∫ x, F x * (b q (x 0) * φ (x 1))) ^ 2 ≤ ∑ i ∈ s, ∑ j ∈ s, t i * t j * LG z (α i) (c i) (α j) (c j) := by
  have L : MemLp (fun x => ∑ i ∈ s, t i * rep (α i) (c i) x) 2 := by
    have ms : Measurable fun x => ∑ i ∈ s, t i * rep (α i) (c i) x := by have := Ee_cont; unfold rep rf am Yh; /-> this : Continuous Ee  ⊢ Measurable fun x => ∑ i ∈ s, t i * ((∑ D ∈ range 121, α i D * ev (YP D) (dir x)) * ∑ p ∈ XM, c i p.1 p.2 * (‖x‖ ^ p.2 / ‖x‖ ^ 12 * rexp (-(56 * ‖x‖)) ^ p.1 * Ee ‖x‖)) -/ fun_prop
    refine (memLp_two_iff_integrable_sq ms.aestronglyMeasurable).2 ?_
    --> ⊢ Integrable (fun x => (∑ i ∈ s, t i * rep (α i) (c i) x) ^ 2) volume
    obtain ⟨p, q⟩ := HI.two (f := fun x => F x ^ 2) ⟨hF.integrable_sq, rfl⟩
    --> p : ∀ᵐ (x : Space), Integrable (fun y => F ![x, y] ^ 2) volume
    --> q : HI volume (fun x => ∫ (y : Space), F ![x, y] ^ 2) (∫ (x : Config 2), (fun x => F x ^ 2) x)
    refine (q.1.mul_const (∫ y, φ y ^ 2)).mono' (ms.pow_const 2).aestronglyMeasurable ?_
    --> ⊢ ∀ᵐ (a : Space), ‖(∑ i ∈ s, t i * rep (α i) (c i) a) ^ 2‖ ≤ (∫ (y : Space), F ![a, y] ^ 2) * ∫ (y : Space), φ y ^ 2
    filter_upwards [h, p] with x h p
    --> x : Space;  h : HI volume (fun y => F ![x, y] * φ y) (∑ i ∈ s, t i * rep (α i) (c i) x)
    --> p : Integrable (fun y => F ![x, y] ^ 2) volume
    --> ⊢ ‖(∑ i ∈ s, t i * rep (α i) (c i) x) ^ 2‖ ≤ (∫ (y : Space), F ![x, y] ^ 2) * ∫ (y : Space), φ y ^ 2
    rw [norm_of_nonneg (sq_nonneg _), ← h.2]
    --> ⊢ (∫ (x_1 : Space), (fun y => F ![x, y] * φ y) x_1) ^ 2 ≤ …
    have := discrim_le_zero (a := ∫ y, F ![x, y] ^ 2) (b := 2 * ∫ y, F ![x, y] * φ y) (c := ∫ y, φ y ^ 2) fun u => by
      --> u : ℝ
      --> ⊢ 0 ≤ (∫ (y : Space), F ![x, y] ^ 2) * (u * u) + (2 * ∫ (y : Space), F ![x, y] * φ y) * u + ∫ (y : Space), φ y ^ 2
      have k := (((HI.mul ⟨p, rfl⟩ (u * u)).add (HI.mul ⟨h.1, rfl⟩ (2 * u))).add ⟨hφ.memLp.integrable_sq, rfl⟩).2
      --> k : ∫ (x_1 : Space), (fun x_2 => u * u * F ![x, x_2] ^ 2 + 2 * u * (F ![x, x_2] * φ x_2) + φ x_2 ^ 2) x_1 ∂volume = (u * u * ∫ (x_1 : Space), F ![x, x_1] ^ 2 ∂volume + 2 * u * ∫ (x_1 : Space), F ![x, x_1] * φ x_1) + ∫ (x : Space), φ x ^ 2 ∂volume
      refine le_trans (integral_nonneg fun y => ?_) (k.trans (by ring)).le
      --> y : Space  ⊢ 0 y ≤ u * u * F ![x, y] ^ 2 + 2 * u * (F ![x, y] * φ y) + φ y ^ 2
      simp only [Pi.zero_apply]; /-> ⊢ 0 ≤ u * u * F ![x, y] ^ 2 + 2 * u * (F ![x, y] * φ y) + φ y ^ 2 -/ nlinarith only [sq_nonneg (u * F ![x, y] + φ y)]
    --> this : discrim (∫ (y : Space), F ![x, y] ^ 2) (2 * ∫ (y : Space), F ![x, y] * φ y) (∫ (y : Space), φ y ^ 2) ≤ 0
    unfold discrim at this; /-> this : (2 * ∫ (y : Space), F ![x, y] * φ y) ^ 2 - (4 * ∫ (y : Space), F ![x, y] ^ 2) * ∫ (y : Space), φ y ^ 2 ≤ 0 -/ linarith only [this]
  have k (g : Space → ℝ) (hg : Trial g) : ∫ x, F x * (g (x 0) * φ (x 1)) = ∫ x, g x * ∑ i ∈ s, t i * rep (α i) (c i) x := by
    rw [← (HI.two (f := fun x => F x * (g (x 0) * φ (x 1))) ⟨hF.integrable_mul (trial_two hg hφ).memLp, rfl⟩).2.2]
    --> ⊢ ∫ (x : Space), (fun x => ∫ (y : Space), F ![x, y] * (g (![x, y] 0) * φ (![x, y] 1))) x = …
    refine integral_congr_ae (h.mono fun x h => ?_)
    --> x : Space;  h : HI volume (fun y => F ![x, y] * φ y) (∑ i ∈ s, t i * rep (α i) (c i) x)
    --> ⊢ … = (fun x => …) x
    simp only [← h.2, ← integral_const_mul]; congr 1; ext y; simp; /-> y : Space  ⊢ F ![x, y] * (g x * φ y) = g x * (F ![x, y] * φ y) -/ ring
  have bs := QM.bessel (u := b) (range N) (fun i a => (e.o.trial i (rg a)).memLp) (fun i a j c => e.o.overlap i (rg a) j (rg c)) L
  --> bs : ∑ i ∈ range N, (∫ (x : Space), b i x * ∑ i ∈ s, t i * rep (α i) (c i) x ∂volume) ^ 2 ≤ ∫ (x : Space), (∑ i ∈ s, t i * rep (α i) (c i) x) ^ 2 ∂volume
  rw [← sum_range_add_sum_Ico _ e.le, ← le_sub_iff_add_le'] at bs
  --> bs : ∑ k ∈ Ico 1782 N, (∫ (x : Space), b k x * ∑ i ∈ s, t i * rep (α i) (c i) x ∂volume) ^ 2 ≤ … - ∑ k ∈ range 1782, (∫ (x : Space), b k x * ∑ i ∈ s, t i * rep (α i) (c i) x ∂volume) ^ 2
  rw [sum_congr rfl fun q a => by rw [k _ (e.o.trial q (mem_Ico.1 a).2)]]
  --> ⊢ ∑ q ∈ Ico 1782 N, (∫ (x : Space), b q x * ∑ i ∈ s, t i * rep (α i) (c i) x) ^ 2 ≤ …
  refine bs.trans (le_of_eq ?_)
  --> ⊢ ∫ (x : Space), (∑ i ∈ s, t i * rep (α i) (c i) x) ^ 2 ∂volume - ∑ k ∈ range 1782, (∫ (x : Space), b k x * ∑ i ∈ s, t i * rep (α i) (c i) x ∂volume) ^ 2 = …
  simp only [LG, mul_sub, sum_sub_distrib]
  --> ⊢ … = ∑ x ∈ s, ∑ x_1 ∈ s, t x * t x_1 * (AAc (α x) (α x_1) 9 * IIc (c x) (c x_1)) - ∑ x ∈ s, ∑ x_1 ∈ s, t x * t x_1 * ∑ d ∈ range 9, AAc (α x) (α x_1) d * ∑ n ∈ range 22, PPc z (c x) d n * PPc z (c x_1) d n
  refine congrArg₂ _ ?_ ?_
  --> ⊢ ∫ (x : Space), (∑ i ∈ s, t i * rep (α i) (c i) x) ^ 2 ∂volume = ∑ x ∈ s, ∑ x_1 ∈ s, t x * t x_1 * (AAc (α x) (α x_1) 9 * IIc (c x) (c x_1))
  · simp only [pow_two]; /-> ⊢ ∫ (x : Space), (∑ i ∈ s, t i * rep (α i) (c i) x) * ∑ i ∈ s, t i * rep (α i) (c i) x ∂volume = … -/ exact (FS.ss t t fun i _ j _ => rep_rep ..).val (L.integrable_mul L)
  --> ⊢ ∑ k ∈ range 1782, (∫ (x : Space), b k x * ∑ i ∈ s, t i * rep (α i) (c i) x ∂volume) ^ 2 = ∑ x ∈ s, ∑ x_1 ∈ s, t x * t x_1 * ∑ d ∈ range 9, AAc (α x) (α x_1) d * ∑ n ∈ range 22, PPc z (c x) d n * PPc z (c x_1) d n
  rw [show 1782 = 22 * 81 from rfl, sum_blk]
  --> ⊢ ∑ A ∈ range 81, ∑ n ∈ range 22, (∫ (x : Space), b (22 * A + n) x * ∑ i ∈ s, t i * rep (α i) (c i) x ∂volume) ^ 2 = …
  trans ∑ A ∈ range 81, ∑ n ∈ range 22, (∑ i ∈ s, t i * (α i A * PPc z (c i) (lA A) n)) ^ 2
  --> ⊢ … = ∑ A ∈ range 81, ∑ n ∈ range 22, (∑ i ∈ s, t i * (α i A * PPc z (c i) (lA A) n)) ^ 2
  · sc A a; sc n hn; rw [e.orb (rg a) (rg hn)]; congr 1
    --> A : ℕ;  a : A ∈ range 81;  n : ℕ;  hn : n ∈ range 22
    --> ⊢ ∫ (x : Space), orb z A n x * ∑ i ∈ s, t i * rep (α i) (c i) x ∂volume = ∑ i ∈ s, …
    exact ((FS.sum s fun i _ => (rep_orb (α i) (c i) (by have := rg a; omega)).mul (t i)).ae (ae_of_all _ fun x => by rw [mul_sum]; sc i _h; exact mul_left_comm ..) rfl).val ((orb_trial z A n).memLp.integrable_mul L)
  --> ⊢ ∑ A ∈ range 81, ∑ n ∈ range 22, (∑ i ∈ s, t i * (α i A * PPc z (c i) (lA A) n)) ^ 2 = …
  simp only [pow_two, sum_mul_sum]; simp only [sum_comm (s := range _) (t := s)]; sc i _h; sc j _h
  --> i : ι;  _h✝ : i ∈ s;  j : ι;  _h : j ∈ s
  --> ⊢ ∑ x ∈ range 81, ∑ x_1 ∈ range 22, t i * (α i x * PPc z (c i) (lA x) x_1) * (t j * (α j x * PPc z (c j) (lA x) x_1)) = t i * t j * ∑ d ∈ range 9, AAc (α i) (α j) d * ∑ n ∈ range 22, PPc z (c i) d n * PPc z (c j) d n
  have this (G : ℕ → ℝ) : ∑ d ∈ range 9, AAc (α i) (α j) d * G d = ∑ A ∈ range 81, α i A * α j A * G (lA A) := by
    trans ∑ d ∈ range 9, ∑ A ∈ range 81, if lA A = d then α i A * α j A * G d else 0
    --> ⊢ … = ∑ d ∈ range 9, ∑ A ∈ range 81, if lA A = d then α i A * α j A * G d else 0
    · sc d hd; have := rg hd
      --> d : ℕ;  hd : d ∈ range 9;  this : d < 9
      --> ⊢ AAc (α i) (α j) d * G d = ∑ A ∈ range 81, if lA A = d then α i A * α j A * G d else 0
      rw [sum_subset (range_subset_range.2 (by omega : 81 ≤ 121)) fun A a b => if_neg (by have := lA_le A (rg a) 8 (by omega); simp at b; /-> e : Ext 1782 (ob z) N b✝;  bs : ∑ k ∈ Ico 1782 N, (∫ (x : Space), b✝ k x * ∑ i ∈ s, t i * rep (α i) (c i) x ∂volume) ^ 2 ≤ … - ∑ k ∈ range 1782, (∫ (x : Space), b✝ k x * ∑ i ∈ s, t i * rep (α i) (c i) x ∂volume) ^ 2;  A : ℕ;  a : A ∈ range 121;  this : lA A ≤ 8 ↔ A < (8 + 1) * (8 + 1);  b : 81 ≤ A  ⊢ ¬lA A = d -/ omega)]
      --> ⊢ AAc (α i) (α j) d * G d = ∑ x ∈ range 121, if lA x = d then α i x * α j x * G d else 0
      simp only [AAc, show d ≠ 9 by omega, false_or, sum_mul, ite_mul, zero_mul]
    --> ⊢ (∑ d ∈ range 9, ∑ A ∈ range 81, if lA A = d then α i A * α j A * G d else 0) = …
    rw [sum_comm]; sc A a; /-> A : ℕ;  a : A ∈ range 81  ⊢ (∑ x ∈ range 9, if lA A = x then α i A * α j A * G x else 0) = α i A * α j A * G (lA A) -/ rw [sum_ite_eq, if_pos (mem_range.2 (by have := lA8 (rg a); /-> this : lA A ≤ 8  ⊢ lA A < 9 -/ omega))]
  rw [this]; simp only [mul_sum]; sc A _h; sc n _h; /-> A : ℕ;  _h✝ : A ∈ range 81;  n : ℕ;  _h : n ∈ range 22  ⊢ t i * (α i A * PPc z (c i) (lA A) n) * (t j * (α j A * PPc z (c j) (lA A) n)) = t i * t j * (α i A * α j A * (PPc z (c i) (lA A) n * PPc z (c j) (lA A) n)) -/ ring
theorem le_rt {a x : ℝ} (h : a ≤ x) : √a ≤ rt x := sqrt_le_sqrt (by linarith [le_abs_self x])
theorem rt_nn (x) : 0 ≤ rt x := sqrt_nonneg _
def phi (z a : ℕ) : Space → ℝ := orb z (a - 1) (ir (2 * a) % 2)
theorem irl : ∀ a < 5, ir (2 * a) / 2 = lA (a - 1) ∧ lA (a - 1) ≤ 1 := by decide +kernel
theorem orb3 {c} (hc : c < 5) (hA : A < 81) (hB : B < 81) (o : A < 4 ∨ B < 4) : ∀ᵐ x, HI volume (fun y => 1 / ‖x - y‖ * (orb z A n x * orb z B m y) * phi z c y)
    (∑ k ∈ range (ir (2 * c) / 2 + 1), rep (fun D => an0 D B A (c - 1) k) (OC z k (lA A) n (lA B) m (ir (2 * c))) x) := by
  obtain ⟨r, l⟩ := irl c hc
  --> r : ir (2 * c) / 2 = lA (c - 1);  l : lA (c - 1) ≤ 1
  have l9 : lA A + lA B ≤ 9 ∧ (A < 9 ∨ lA B ≤ 1) := by
    have := lA8 hA; have := lA8 hB; have := lA_le A (by omega) 1 (by omega); have := lA_le B (by omega) 1 (by omega); /-> this✝² : lA A ≤ 8;  this✝¹ : lA B ≤ 8;  this✝ : lA A ≤ 1 ↔ A < (1 + 1) * (1 + 1);  this : lA B ≤ 1 ↔ B < (1 + 1) * (1 + 1) -/ omega
  filter_upwards [ae_nz, ae_all_iff.2 fun e : ℕ => OB (B := B) (a := A) (b := c - 1) (β := lA B + lA (c - 1) + e + 2) (γ := 1) (by omega) (by omega) (by omega) (by omega) (by omega) (by omega) (by omega)] with x hx h
  --> x : Space;  hx : x ≠ 0
  --> h : ∀ (i : ℕ), HI volume (fun y => Yh A x * (Yh (c - 1) y * Yh B y) * K1 (lA B + lA (c - 1) + i + 2) 1 ‖y‖ ‖x - y‖) (∑ k ∈ range (lA (c - 1) + 1), (∑ D ∈ range 121, an0 D B A (c - 1) k * Yh D x) * (Ph (lA B + lA (c - 1) - 2 * k) (lA B + lA (c - 1) + i + 2) 1 ‖x‖ / ‖x‖ ^ 11))
  have nx := norm_ne_zero_iff.2 hx
  --> nx : ‖x‖ ≠ 0
  refine ((HI.sum (range 43) fun e _ => (h e).mul (PP z (lA B) m (lA (c - 1)) (ir (2 * c) % 2) e)).mul (Ee ‖x‖ * ‖x‖ ^ lA A * ∑ j ∈ range 22, oc z (lA A) n j * ‖x‖ ^ j)).ae ?_ ?_
  --> ⊢ ∀ᵐ (x_1 : Space), (Ee ‖x‖ * ‖x‖ ^ lA A * ∑ j ∈ range 22, oc z (lA A) n j * ‖x‖ ^ j) * ∑ i ∈ range 43, PP z (lA B) m (lA (c - 1)) (ir (2 * c) % 2) i * (Yh A x * (Yh (c - 1) x_1 * Yh B x_1) * K1 (lA B + lA (c - 1) + i + 2) 1 ‖x_1‖ ‖x - x_1‖) = 1 / ‖x - x_1‖ * (orb z A n x * orb z B m x_1) * phi z c x_1
  · filter_upwards [ae_nz] with y hy; have ny := norm_ne_zero_iff.2 hy
    --> y : Space;  hy : y ≠ 0;  ny : ‖y‖ ≠ 0
    --> ⊢ … * ∑ i ∈ range 43, … * (Yh A x * (Yh (c - 1) y * Yh B y) * K1 (lA B + lA (c - 1) + i + 2) 1 ‖y‖ ‖x - y‖) = 1 / ‖x - y‖ * (orb z A n x * orb z B m y) * phi z c y
    trans Ee ‖x‖ * ‖x‖ ^ lA A * (∑ j ∈ range 22, oc z (lA A) n j * ‖x‖ ^ j) * ((∑ e ∈ range 43, PP z (lA B) m (lA (c - 1)) (ir (2 * c) % 2) e * ‖y‖ ^ e) * (Yh A x * (Yh (c - 1) y * Yh B y) * ‖y‖ ^ (lA B + lA (c - 1)) * Ee ‖y‖ ^ 2 / ‖x - y‖))
    --> ⊢ … = (Ee ‖x‖ * ‖x‖ ^ lA A * ∑ j ∈ range 22, oc z (lA A) n j * ‖x‖ ^ j) * ((∑ e ∈ range 43, PP z (lA B) m (lA (c - 1)) (ir (2 * c) % 2) e * ‖y‖ ^ e) * (Yh A x * (Yh (c - 1) y * Yh B y) * ‖y‖ ^ (lA B + lA (c - 1)) * Ee ‖y‖ ^ 2 / ‖x - y‖))
    · congr 1; rw [sum_mul]; sc e _h; rw [K1, pow_one, pow_two ‖x - y‖, div_self_mul_self', pow_add _ _ 2, mul_div_cancel_right₀ _ (pow_ne_zero 2 ny)]; /-> e : ℕ;  _h : e ∈ range 43  ⊢ … * (Yh A x * (Yh (c - 1) y * Yh B y) * (‖y‖ ^ (lA B + lA (c - 1) + e) * Ee ‖y‖ ^ 2 * ‖x - y‖⁻¹)) = PP z (lA B) m (lA (c - 1)) (ir (2 * c) % 2) e * ‖y‖ ^ e * … -/ ring
    --> ⊢ … * ((∑ e ∈ range 43, PP z (lA B) m (lA (c - 1)) (ir (2 * c) % 2) e * ‖y‖ ^ e) * (Yh A x * (Yh (c - 1) y * Yh B y) * ‖y‖ ^ (lA B + lA (c - 1)) * Ee ‖y‖ ^ 2 / ‖x - y‖)) = …
    rw [PP_eq, phi, orb_Yh (by omega) hx, orb_Yh (by omega) hy, orb_Yh (by omega) hy]; /-> ⊢ … * (((∑ j ∈ range 22, oc z (lA B) m j * ‖y‖ ^ j) * ∑ j ∈ range 22, oc z (lA (c - 1)) (ir (2 * c) % 2) j * ‖y‖ ^ j) * …) = 1 / ‖x - y‖ * ((Yh A x * Ee ‖x‖ * ‖x‖ ^ lA A * ∑ j ∈ range 22, oc z (lA A) n j * ‖x‖ ^ j) * (Yh B y * Ee ‖y‖ * ‖y‖ ^ lA B * ∑ j ∈ range 22, oc z (lA B) m j * ‖y‖ ^ j)) * (Yh (c - 1) y * Ee ‖y‖ * ‖y‖ ^ lA (c - 1) * ∑ j ∈ range 22, oc z (lA (c - 1)) (ir (2 * c) % 2) j * ‖y‖ ^ j) -/ ring
  --> ⊢ (Ee ‖x‖ * ‖x‖ ^ lA A * ∑ j ∈ range 22, oc z (lA A) n j * ‖x‖ ^ j) * ∑ i ∈ range 43, PP z (lA B) m (lA (c - 1)) (ir (2 * c) % 2) i * ∑ k ∈ range (lA (c - 1) + 1), (∑ D ∈ range 121, an0 D B A (c - 1) k * Yh D x) * (Ph (lA B + lA (c - 1) - 2 * k) (lA B + lA (c - 1) + i + 2) 1 ‖x‖ / ‖x‖ ^ 11) = ∑ k ∈ range (ir (2 * c) / 2 + 1), …
  · rw [r]; simp only [mul_sum (range (lA _ + 1))]; rw [sum_comm (s := range 43), mul_sum (range (lA _ + 1))]; sc k hk
    --> k : ℕ;  hk : k ∈ range (lA (c - 1) + 1)
    --> ⊢ … * ∑ x_1 ∈ range 43, PP z (lA B) m (lA (c - 1)) (ir (2 * c) % 2) x_1 * (… * (Ph (lA B + lA (c - 1) - 2 * k) (lA B + lA (c - 1) + x_1 + 2) 1 ‖x‖ / ‖x‖ ^ 11)) = …
    have s1 : Ser (PQ z k (lA B) m (ir (2 * c))) (55 + lA B) ‖x‖ (∑ e ∈ range 43, PP z (lA B) m (lA (c - 1)) (ir (2 * c) % 2) e * Ph (lA B + lA (c - 1) - 2 * k) (lA B + lA (c - 1) + e + 2) 1 ‖x‖) := by
      unfold PQ PH1; rw [r]; /-> ⊢ Ser (fun x m_1 => ∑ e ∈ range 43, … * PH (lA B + lA (c - 1) - 2 * k) (lA B + lA (c - 1) + e + 2) 1 x m_1) (55 + lA B) ‖x‖ (∑ e ∈ range 43, PP z (lA B) m (lA (c - 1)) (ir (2 * c) % 2) e * …) -/ exact Ser.sum _ fun e he => (PH_ser (by omega) (by omega) (by omega) (by have := rg he; omega) _).mul _
    have s2 := Ser.sum (range 22) fun j hj => (s1.shift (lA A + j + 1) 90 (by have := rg hj; omega)).mul (oc z (lA A) n j)
    --> s2 : Ser (fun x m_1 => ∑ i ∈ range 22, oc z (lA A) n i * if lA A + i + 1 ≤ m_1 then PQ z k (lA B) m (ir (2 * c)) x (m_1 - (lA A + i + 1)) else 0) 90 ‖x‖ (∑ i ∈ range 22, oc z (lA A) n i * (‖x‖ ^ (lA A + i + 1) * ∑ e ∈ range 43, PP z (lA B) m (lA (c - 1)) (ir (2 * c) % 2) e * Ph (lA B + lA (c - 1) - 2 * k) (lA B + lA (c - 1) + e + 2) 1 ‖x‖))
    rw [rep, Ser.rf (c := OC z k (lA A) n (lA B) m (ir (2 * c))) s2]
    --> ⊢ … = (∑ D ∈ range 121, an0 D B A (c - 1) k * Yh D x) * ((∑ i ∈ range 22, oc z (lA A) n i * (‖x‖ ^ (lA A + i + 1) * ∑ e ∈ range 43, PP z (lA B) m (lA (c - 1)) (ir (2 * c) % 2) e * Ph (lA B + lA (c - 1) - 2 * k) (lA B + lA (c - 1) + e + 2) 1 ‖x‖)) / ‖x‖ ^ 12 * Ee ‖x‖)
    generalize ∑ D ∈ range 121, an0 D B A (c - 1) k * Yh D x = Y
    --> Y : ℝ  ⊢ … * ∑ x_1 ∈ range 43, … * (Y * …) = Y * …
    simp only [mul_sum, sum_mul, sum_div]; rw [sum_comm]; sc j _h; sc e _h; field_simp; /-> j : ℕ;  _h✝ : j ∈ range 22;  e : ℕ;  _h : e ∈ range 43  ⊢ Ee ‖x‖ * ‖x‖ ^ lA A * oc z (lA A) n j * ‖x‖ ^ j * … * Y * … * ‖x‖ = Ee ‖x‖ * oc z (lA A) n j * PP z (lA B) m (lA (c - 1)) (ir (2 * c) % 2) e * Y * Ph (lA B + lA (c - 1) - 2 * k) (lA B + lA (c - 1) + e + 2) 1 ‖x‖ * ‖x‖ ^ (lA A + j + 1) -/ ring
def gfn (z y A a n : ℕ) (x : Config 2) : ℝ := if y = 0 then orb z A n (x 0) * phi z a (x 1) else phi z a (x 0) * orb z A n (x 1)
theorem G0_c {A B D} (a : A < 121) (b : B < 121) (d : D < 121) : G0 A B D = G0 B A D ∧ G0 A B D = G0 D B A := by
  rw [G0_eq a b d, G0_eq b a d, G0_eq d b a]; /-> ⊢ av (YP A * YP B * YP D) = av (YP B * YP A * YP D) ∧ av (YP A * YP B * YP D) = av (YP D * YP B * YP A) -/ exact ⟨by rw [mul_comm (YP A)], by rw [show YP A * YP B * YP D = YP D * YP B * YP A by ring]⟩
theorem an0_sel {D B A c k} (hD : D < 121) (hB : B < 121) (hA : A < 121) (hc : c < 4) (o : A < 4 ∨ B < 4) (h : an0 D B A c k ≠ 0) :
    (lA A + lA B + lA c + lA D) % 2 = 0 ∧ lA D ≤ lA A + lA B + lA c ∧ (B < 4 → lA A ≤ lA D + lA B + lA c) ∧ (A < 4 → lA B ≤ lA D + lA A + lA c) := by
  rw [an0] at h
  --> h : (∑ C ∈ range 121, if lA C + 2 * k = lA B + lA c then Gt c B C * Gw D A C else 0) ≠ 0
  obtain ⟨C, hC, p⟩ := exists_ne_zero_of_sum_ne_zero h
  --> C : ℕ;  hC : C ∈ range 121;  p : (if lA C + 2 * k = lA B + lA c then Gt c B C * Gw D A C else 0) ≠ 0
  replace hC := rg hC
  --> hC : C < 121
  obtain ⟨_, p⟩ := ite_ne_right_iff.1 p
  --> left✝ : lA C + 2 * k = lA B + lA c;  p : Gt c B C * Gw D A C ≠ 0
  rw [Gt, Gw_eq hD hA hC] at p
  --> p : G0 c B C * G0 D A C ≠ 0
  obtain ⟨i, _, _⟩ := G0_sel (by omega) hB hC (left_ne_zero_of_mul p)
  --> i : ℕ;  left✝ : i ≤ lA c;  right✝ : lA C + 2 * i = lA B + lA c
  have q := right_ne_zero_of_mul p
  --> q : G0 D A C ≠ 0
  have a (o : A < 4) := G0_sel (by omega) hD hC ((G0_c hD hA hC).1 ▸ q)
  --> a : A < 4 → ∃ k ≤ lA A, lA C + 2 * k = lA D + lA A
  have b (o : B < 4) := G0_sel ((lA_le C hC 2 (by omega)).1 (by have := lA_le B hB 1 (by omega); have := lA_le c (by omega) 1 (by omega); omega)) hA hD ((G0_c hD hA hC).2 ▸ q)
  --> b : B < 4 → ∃ k ≤ lA C, lA D + 2 * k = lA A + lA C
  refine ⟨?_, ?_, fun o => by obtain ⟨j, _, _⟩ := b o; omega, fun o => by obtain ⟨j, _, _⟩ := a o; omega⟩ <;>
    (obtain ⟨j, _, _⟩ | ⟨j, _, _⟩ := o.imp a b <;> omega)
theorem Gam_le (e : Ext 1782 (ob z) N b) {a c} (hA : A < 81) (ha : a < 5) (hc : c < 5) (y) (t : ℕ → ℝ) :
    ∑ q ∈ Ico 1782 N, (∑ n ∈ range 22, t n * ∫ x : Config 2, 1 / ‖x 0 - x 1‖ * gfn z y A a n x * (b q (x 0) * phi z c (x 1))) ^ 2 ≤ ∑ n ∈ range 22, ∑ m ∈ range 22, t n * t m * Gam z y A a c n m := by
  have L (n) : MemLp (fun x : Config 2 => 1 / ‖x 0 - x 1‖ * gfn z y A a n x) 2 := by
    have : Trial (gfn z y A a n) := by unfold gfn phi; /-> ⊢ Trial fun x => if y = 0 then orb z A n (x 0) * orb z (a - 1) (ir (2 * a) % 2) (x 1) else orb z (a - 1) (ir (2 * a) % 2) (x 0) * orb z A n (x 1) -/ split_ifs <;> exact trial_two (orb_trial ..) (orb_trial ..)
    exact Decays₂.memLp (by fun_prop (disch := decide))
  have RCe {n} (hn : n ∈ range 22) (k) : RC z y (lA A) (ir (2 * a)) (ir (2 * c)) (k * 22 + n) = if y = 0 then OC z k (lA A) n (lA (a - 1)) (ir (2 * a) % 2) (ir (2 * c)) else OC z k (lA (a - 1)) (ir (2 * a) % 2) (lA A) n (ir (2 * c)) := by
    have := rg hn; ext x m; rw [RC, (irl a ha).1, show (k * 22 + n) / 22 = k by omega, show (k * 22 + n) % 22 = n by omega]; /-> this : n < 22;  x m : ℕ  ⊢ (if y = 0 then OC z k (lA A) n (lA (a - 1)) (ir (2 * a) % 2) (ir (2 * c)) x m else OC z k (lA (a - 1)) (ir (2 * a) % 2) (lA A) n (ir (2 * c)) x m) = (if y = 0 then … else …) x m -/ split_ifs <;> rfl
  have := leak e (range 22 ×ˢ range (ir (2 * c) / 2 + 1)) (fun p => t p.1) (fun p => AO A y (a - 1) (c - 1) p.2) (fun p => RC z y (lA A) (ir (2 * a)) (ir (2 * c)) (p.2 * 22 + p.1))
    (memLp_finset_sum (range 22) fun n _ => (L n).const_mul (t n)) (φ := phi z c) (orb_trial ..) (by
      --> ⊢ ∀ᵐ (x : Space), HI volume (fun y_1 => (∑ i ∈ range 22, t i * (1 / ‖![x, y_1] 0 - ![x, y_1] 1‖ * gfn z y A a i ![x, y_1])) * phi z c y_1) (∑ i ∈ range 22 ×ˢ range (ir (2 * c) / 2 + 1), t i.1 * rep (AO A y (a - 1) (c - 1) i.2) (RC z y (lA A) (ir (2 * a)) (ir (2 * c)) (i.2 * 22 + i.1)) x)
      have this (n) : ∀ᵐ x, n ∈ range 22 → HI volume (fun p => 1 / ‖x - p‖ * gfn z y A a n ![x, p] * phi z c p) (∑ k ∈ range (ir (2 * c) / 2 + 1), rep (AO A y (a - 1) (c - 1) k) (RC z y (lA A) (ir (2 * a)) (ir (2 * c)) (k * 22 + n)) x) := by
        filter_upwards [orb3 (z := z) (A := A) (n := n) (B := a - 1) (m := ir (2 * a) % 2) hc hA (by omega) (by omega), orb3 (z := z) (B := A) (m := n) (A := a - 1) (n := ir (2 * a) % 2) hc (by omega) hA (by omega)] with x p q hn
        --> x : Space
        --> p : HI volume (fun y => 1 / ‖x - y‖ * (orb z A n x * orb z (a - 1) (ir (2 * a) % 2) y) * phi z c y) (∑ k ∈ range (ir (2 * c) / 2 + 1), rep (fun D => an0 D (a - 1) A (c - 1) k) (OC z k (lA A) n (lA (a - 1)) (ir (2 * a) % 2) (ir (2 * c))) x)
        --> q : HI volume (fun y => 1 / ‖x - y‖ * (orb z (a - 1) (ir (2 * a) % 2) x * orb z A n y) * phi z c y) (∑ k ∈ range (ir (2 * c) / 2 + 1), rep (fun D => an0 D A (a - 1) (c - 1) k) (OC z k (lA (a - 1)) (ir (2 * a) % 2) (lA A) n (ir (2 * c))) x)
        --> hn : n ∈ range 22
        simp only [RCe hn]; unfold gfn AO; split_ifs; /-> h✝ : y = 0  ⊢ HI volume (fun p => 1 / ‖x - p‖ * (orb z A n (![x, p] 0) * phi z a (![x, p] 1)) * phi z c p) (∑ x_1 ∈ range (ir (2 * c) / 2 + 1), rep (fun D => an0 D (a - 1) A (c - 1) x_1) (OC z x_1 (lA A) n (lA (a - 1)) (ir (2 * a) % 2) (ir (2 * c))) x) -/ exacts [p, q]
      filter_upwards [ae_all_iff.2 this] with x h
      --> x : Space
      --> h : ∀ i ∈ range 22, HI volume (fun p => 1 / ‖x - p‖ * gfn z y A a i ![x, p] * phi z c p) (∑ k ∈ range (ir (2 * c) / 2 + 1), rep (AO A y (a - 1) (c - 1) k) (RC z y (lA A) (ir (2 * a)) (ir (2 * c)) (k * 22 + i)) x)
      refine (HI.sum _ fun n hn => (h n hn).mul (t n)).eq (fun p => ?_) (by simp only [sum_product, mul_sum])
      --> p : Space
      --> ⊢ ∑ i ∈ range 22, t i * (1 / ‖x - p‖ * gfn z y A a i ![x, p] * phi z c p) = (∑ i ∈ range 22, t i * (1 / ‖![x, p] 0 - ![x, p] 1‖ * gfn z y A a i ![x, p])) * phi z c p
      rw [sum_mul]; sc n _h; simp only [Matrix.cons_val_zero, Matrix.cons_val_one]; /-> n : ℕ;  _h : n ∈ range 22  ⊢ t n * (1 / ‖x - p‖ * gfn z y A a n ![x, p] * phi z c p) = t n * (1 / ‖x - p‖ * gfn z y A a n ![x, p]) * phi z c p -/ ring)
  refine le_trans (le_of_eq ?_) (this.trans (le_of_eq ?_))
  --> ⊢ … = ∑ q ∈ Ico 1782 N, (∫ (x : Config 2), (∑ i ∈ range 22, t i * (1 / ‖x 0 - x 1‖ * gfn z y A a i x)) * (b q (x 0) * phi z c (x 1))) ^ 2
  · sc q hq; congr 1; symm
    --> q : ℕ;  hq : q ∈ Ico 1782 N
    --> ⊢ ∫ (x : Config 2), … = ∑ n ∈ range 22, t n * ∫ (x : Config 2), 1 / ‖x 0 - x 1‖ * gfn z y A a n x * (b q (x 0) * phi z c (x 1))
    exact ((HI.sum (range 22) fun n _ => HI.mul (f := fun x : Config 2 => 1 / ‖x 0 - x 1‖ * gfn z y A a n x * (b q (x 0) * phi z c (x 1))) ⟨(L n).integrable_mul (trial_two (e.o.trial q (mem_Ico.1 hq).2) (orb_trial ..)).memLp, rfl⟩ (t n)).eq (fun x => by simp only [sum_mul, mul_assoc]) rfl).2
  --> ⊢ ∑ i ∈ range 22 ×ˢ range (ir (2 * c) / 2 + 1), ∑ j ∈ range 22 ×ˢ range (ir (2 * c) / 2 + 1), t i.1 * t j.1 * LG z (AO A y (a - 1) (c - 1) i.2) (RC z y (lA A) (ir (2 * a)) (ir (2 * c)) (i.2 * 22 + i.1)) (AO A y (a - 1) (c - 1) j.2) (RC z y (lA A) (ir (2 * a)) (ir (2 * c)) (j.2 * 22 + j.1)) = …
  simp only [sum_product]; sc n _h; rw [sum_comm]; sc m _h; simp only [← mul_sum]; congr 1; rw [Gam]; sc k _h; sc j _h
  --> n : ℕ;  _h✝² : n ∈ range 22;  m : ℕ;  _h✝¹ : m ∈ range 22;  k : ℕ
  --> _h✝ : k ∈ range (ir (2 * c) / 2 + 1);  j : ℕ;  _h : j ∈ range (ir (2 * c) / 2 + 1)
  --> ⊢ LG z (AO A y (a - 1) (c - 1) k) (RC z y (lA A) (ir (2 * a)) (ir (2 * c)) (k * 22 + n)) (AO A y (a - 1) (c - 1) j) (RC z y (lA A) (ir (2 * a)) (ir (2 * c)) (j * 22 + m)) = AAo A y (a - 1) (c - 1) k j 9 * RI z y (lA A) (ir (2 * a)) (ir (2 * c)) (k * 22 + n) (j * 22 + m) - ∑ d ∈ range 9, AAo A y (a - 1) (c - 1) k j d * RG z y (lA A) (ir (2 * a)) (ir (2 * c)) d (k * 22 + n) (j * 22 + m)
  have aa (d) : AAo A y (a - 1) (c - 1) k j d = AAc (AO A y (a - 1) (c - 1) k) (AO A y (a - 1) (c - 1) j) d := by rw [AAo, AAc]
  simp only [aa, LG]; refine congrArg₂ _ (by simp only [IIc, XM, sum_product, RI, RT]) ?_
  --> ⊢ ∑ d ∈ range 9, AAc (AO A y (a - 1) (c - 1) k) (AO A y (a - 1) (c - 1) j) d * ∑ n_1 ∈ range 22, PPc z … d n_1 * PPc z … d n_1 = ∑ x ∈ range 9, AAc (AO A y (a - 1) (c - 1) k) (AO A y (a - 1) (c - 1) j) x * RG z y (lA A) (ir (2 * a)) (ir (2 * c)) x (k * 22 + n) (j * 22 + m)
  sc d hd; have := rg hd
  --> d : ℕ;  hd : d ∈ range 9;  this : d < 9
  --> ⊢ … = AAc (AO A y (a - 1) (c - 1) k) (AO A y (a - 1) (c - 1) j) d * RG z y (lA A) (ir (2 * a)) (ir (2 * c)) d (k * 22 + n) (j * 22 + m)
  by_cases r : rpc (lA A) (ir (2 * a)) (ir (2 * c)) d = 1
  --> r : rpc (lA A) (ir (2 * a)) (ir (2 * c)) d = 1
  · simp only [RG, RP, r, if_true, PPc, XM, sum_product]
  --> r : ¬rpc (lA A) (ir (2 * a)) (ir (2 * c)) d = 1
  rw [AAc, sum_eq_zero, zero_mul, zero_mul]
  --> ⊢ ∀ x ∈ range 121, (if d = 9 ∨ lA x = d then AO A y (a - 1) (c - 1) k x * AO A y (a - 1) (c - 1) j x else 0) = 0
  intro D hD; by_contra p; obtain ⟨l, p⟩ := ite_ne_right_iff.1 p; replace p := left_ne_zero_of_mul p
  --> D : ℕ;  hD : D ∈ range 121
  --> p✝ : ¬(if d = 9 ∨ lA D = d then AO A y (a - 1) (c - 1) k D * AO A y (a - 1) (c - 1) j D else 0) = 0
  --> l : d = 9 ∨ lA D = d;  p : AO A y (a - 1) (c - 1) k D ≠ 0  ⊢ False
  apply r; rw [rpc, if_pos]; rw [(irl a ha).1, (irl c hc).1]; rw [AO] at p
  --> p : (if y = 0 then an0 D (a - 1) A (c - 1) k else an0 D A (a - 1) (c - 1) k) ≠ 0
  --> ⊢ d < 9 ∧ (lA A + lA (a - 1) + lA (c - 1) + d) % 2 = 0 ∧ d ≤ lA A + lA (a - 1) + lA (c - 1) ∧ lA A ≤ d + lA (a - 1) + lA (c - 1)
  split_ifs at p <;> (have := an0_sel (rg hD) (by omega) (by omega) (by omega) (by omega) p; omega)
theorem Ser.sum' {ι n r} (s : Finset ι) {c : ι → ℕ → ℕ → ℝ} {v : ι → ℝ} (h : ∀ i ∈ s, Ser (c i) n r (v i)) :
    Ser (fun x m => ∑ i ∈ s, c i x m) n r (∑ i ∈ s, v i) := …  -- left out, as it's much like another proof
theorem LK3_le (e : Ext 1782 (ob z) N b) {c} (hw : w / 5 < nch) (hz : chz (w / 5) = z) (hv : v < 3) (hc : c < 5) :
    nm (Ico 1782 N) (fun q => ∫ x, Wv v w x * (b q (x 0) * phi z c (x 1))) ≤ LK3 w v c := by
  obtain ⟨r, l⟩ := irl c hc
  --> r : ir (2 * c) / 2 = lA (c - 1);  l : lA (c - 1) ≤ 1
  refine le_rt ((leak e (range (tnn (w / 5)) ×ˢ range (ir (2 * c) / 2 + 1)) (fun _ => 1) (fun p D => AL D (t0 (w / 5) + p.1) (w % 5) (c - 1) p.2) (fun p => HC (cso (w / 5) + p.1) v (ir (2 * c)) p.2)
    (Wv_L2 hw hv) (φ := phi z c) (orb_trial ..) ?_).trans (le_of_eq (by simp only [sum_product, one_mul, LG, AAc, AAh, IIc, PPc, XM, HT, HP, true_or, if_true]; sc s hs; sc k _h; sc t ht; /-> s : ℕ;  hs : s ∈ range (tnn (w / 5));  k : ℕ;  _h : k ∈ range (ir (2 * c) / 2 + 1);  t : ℕ;  ht : t ∈ range (tnn (w / 5))  ⊢ (long) -/ rw [(F_slot _ hw s (rg hs)).2.1, (F_slot _ hw t (rg ht)).2.1, hz])))
  --> ⊢ ∀ᵐ (x : Space), HI volume (fun y => Wv v w ![x, y] * phi z c y) (∑ i ∈ range (tnn (w / 5)) ×ˢ range (ir (2 * c) / 2 + 1), 1 * rep (fun D => AL D (t0 (w / 5) + i.1) (w % 5) (c - 1) i.2) (HC (cso (w / 5) + i.1) v (ir (2 * c)) i.2) x)
  unfold Wv; have m := m5 w; generalize w / 5 = h at *; generalize w % 5 = M at *
  --> h : ℕ;  hw : h < nch;  hz : chz h = z;  M : ℕ;  m : M < 5
  --> ⊢ ∀ᵐ (x : Space), HI volume (fun y => HW M (Fv v h) (![x, y] 0) (![x, y] 1) * phi z c y) (∑ i ∈ range (tnn h) ×ˢ range (ir (2 * c) / 2 + 1), 1 * rep (fun D => AL D (t0 h + i.1) M (c - 1) i.2) (HC (cso h + i.1) v (ir (2 * c)) i.2) x)
  have tl (t) : tla t ≤ 2 ∧ tlb t ≤ 2 := by unfold tlb tla; /-> ⊢ (if t = 4 then 2 else if t = 1 ∨ t = 3 ∨ t = 6 then 1 else 0) ≤ 2 ∧ (if tsw t = 4 then 2 else if tsw t = 1 ∨ tsw t = 3 ∨ tsw t = 6 then 1 else 0) ≤ 2 -/ split_ifs <;> omega
  have this (u e j k i : ℕ) := eventually_imp_distrib_left.2 fun hu : u ∈ range (tnn h) ∧ e ∈ range 3 =>
    have T := tAB _ (t_lt hu.1) M m e (rg hu.2); have T2 := tl (t0 h + u)
    OB (B := tB (t0 h + u) M e) (a := tA (t0 h + u) M e) (b := c - 1) (β := tlb (t0 h + u) + j + (lA (c - 1) + i + 1)) (γ := k + 1) (by omega) (by omega) (by omega) (by omega) (by omega) (by omega) (by omega)
  simp only [← ae_all_iff] at this
  filter_upwards [ae_nz, this] with x hx H
  --> x : Space;  hx : x ≠ 0
  clear this; have nx := norm_ne_zero_iff.2 hx
  --> nx : ‖x‖ ≠ 0
  refine (HI.sum (range (tnn h)) fun u hu => HI.sum (range 3) fun e he => HI.sum (TS (cdg h)) fun p _ => HI.sum (range 22) fun i _ => (H u e p.2.1 p.2.2 i ⟨hu, he⟩).mul
    (tN (t0 h + u) M e * FT (cso h + u) v p.1 p.2.1 p.2.2 * oc z (lA (c - 1)) (ir (2 * c) % 2) i * (‖x‖ ^ (tla (t0 h + u) + p.1) / ‖x‖ * Ee ‖x‖))).ae ?_ ?_ <;> clear H
  · filter_upwards [ae_nz] with y hy; have ny := norm_ne_zero_iff.2 hy
    --> y : Space;  hy : y ≠ 0;  ny : ‖y‖ ≠ 0
    --> ⊢ ∑ i ∈ range (tnn h), ∑ i_1 ∈ range 3, ∑ i_2 ∈ TS (cdg h), ∑ i_3 ∈ range 22, tN (t0 h + i) M i_1 * FT (cso h + i) v i_2.fst i_2.snd.fst i_2.snd.snd * oc z (lA (c - 1)) (ir (2 * c) % 2) i_3 * (‖x‖ ^ (tla (t0 h + i) + i_2.fst) / ‖x‖ * Ee ‖x‖) * (Yh (tA (t0 h + i) M i_1) x * (Yh (c - 1) y * Yh (tB (t0 h + i) M i_1) y) * K1 (tlb (t0 h + i) + i_2.snd.fst + (lA (c - 1) + i_3 + 1)) (i_2.snd.snd + 1) ‖y‖ ‖x - y‖) = …
    simp only [Matrix.cons_val_zero, Matrix.cons_val_one]
    --> ⊢ … = HW M (Fv v h) x y * phi z c y
    rw [HW_ex hw hv m hx hy, sum_mul]; sc u _h; rw [sum_mul]; sc e _h; rw [mul_sum, sum_mul]; sc p _h; rw [phi, orb, mul_sum]; sc i _h
    --> u : ℕ;  _h✝² : u ∈ range (tnn h);  e : ℕ;  _h✝¹ : e ∈ range 3;  p : (_ : ℕ) × (_ : ℕ) × ℕ
    --> _h✝ : p ∈ TS (cdg h);  i : ℕ;  _h : i ∈ range 22  ⊢ (long)
    rw [mon, YP_Yh (by omega) hy, K1, hm]
    by_cases q : ‖x - y‖ = 0
    --> q : ‖x - y‖ = 0  ⊢ (long)
    · simp [q]
    --> q : ¬‖x - y‖ = 0  ⊢ (long)
    · field_simp; ring
  rw [sum_product]; sc u hu
  --> u : ℕ;  hu : u ∈ range (tnn h)  ⊢ (long)
  obtain ⟨d, s1, s2⟩ := F_slot h hw u (rg hu)
  --> d : cdg h ≤ 22;  s1 : sch (cso h + u) = h;  s2 : slt (cso h + u) = t0 h + u  ⊢ (long)
  have := tl (t0 h + u)
  --> this : tla (t0 h + u) ≤ 2 ∧ tlb (t0 h + u) ≤ 2  ⊢ (long)
  simp only [r, one_mul, mul_sum (range (lA _ + 1)), sum_comm (t := range (lA _ + 1))]; sc k hk
  --> k : ℕ;  hk : k ∈ range (lA (c - 1) + 1)  ⊢ (long)
  have s := Ser.sum' (TS (cdg h)) fun p hp =>
    have T := TS_mem.1 hp
    ((Ser.sum (range 22) fun i hi => (PH_ser (k := tlb (t0 h + u) + lA (c - 1) - 2 * k) (b := tlb (t0 h + u) + p.2.1 + (lA (c - 1) + i + 1)) (c := p.2.2 + 1) (n := 60)
      (by omega) (by omega) (by omega) (by have := rg hi; omega) ‖x‖).mul (oc z (lA (c - 1)) (ir (2 * c) % 2) i)).mul (FT (cso h + u) v p.1 p.2.1 p.2.2)).shift (tla (t0 h + u) + p.1) 90 (by omega)
  have s' := Ser.rf s
  rw [rep, Eq.trans (congrArg (fun c => rf c ‖x‖) (?_ : HC (cso h + u) v (ir (2 * c)) k = _)) s']
  swap
  --> ⊢ HC (cso h + u) v (ir (2 * c)) k = fun x m => ∑ i ∈ TS (cdg h), if tla (t0 h + u) + i.fst ≤ m then FT (cso h + u) v i.fst i.snd.fst i.snd.snd * ∑ i_1 ∈ range 22, oc z (lA (c - 1)) (ir (2 * c) % 2) i_1 * PH (tlb (t0 h + u) + lA (c - 1) - 2 * k) (tlb (t0 h + u) + i.snd.fst + (lA (c - 1) + i_1 + 1)) (i.snd.snd + 1) x (m - (tla (t0 h + u) + i.fst)) else 0
  · ext x m; simp only [HC, r, s1, s2, hz, if_pos (Nat.lt_succ_iff.1 (rg hk)), TS, sum_sigma, PB, PH2]; sc i _h; /-> hx : x✝ ≠ 0;  nx : ‖x✝‖ ≠ 0;  x m i : ℕ;  _h : i ∈ range (cdg h)  ⊢ (long) -/ split_ifs <;> simp only [sum_const_zero]
  clear s s'
  rw [show ∑ D ∈ range 121, AL D (t0 h + u) M (c - 1) k * Yh D x = ∑ e ∈ range 3, tN (t0 h + u) M e * ∑ D ∈ range 121, an0 D (tB (t0 h + u) M e) (tA (t0 h + u) M e) (c - 1) k * Yh D x by
    simp only [AL, sum_mul, mul_sum, mul_assoc]; exact sum_comm, sum_mul]
  sc e he; rw [(tAB _ (t_lt hu) M m e (rg he)).2.2.2]
  --> e : ℕ;  he : e ∈ range 3  ⊢ (long)
  generalize ∑ D ∈ range 121, an0 D (tB (t0 h + u) M e) (tA (t0 h + u) M e) (c - 1) k * Yh D x = Y
  --> Y : ℝ  ⊢ (long)
  simp only [mul_sum, sum_mul, sum_div]; sc p _h; sc i _h; /-> p : (_ : ℕ) × (_ : ℕ) × ℕ;  _h✝ : p ∈ TS (cdg h);  i : ℕ;  _h : i ∈ range 22  ⊢ (long) -/ field_simp
end GA
end
end

-- Module NGap
def NGap.Facts : Prop :=
  (∀ «m» : ℕ, «m» < (1024 : ℕ) → (∀ «z» : ℕ, «z» < (3 : ℕ) → (∀ «s» : ℕ, «s» < (4 : ℕ) → (((Numerics.«moC» «z» «s» «m») = (1 : ℕ)) ∨ (((Numerics.«moC» «z» «s» «m») = (0 : ℕ)) ∧ ((((Numerics.«sek» «z» «s» «m») = (0 : ℕ)) ∧ ((«s» ≠ «z») ∨ ((Numerics.«ps0» «z» «m») = (0 : … (the rest restates the numerics in Lean)
section
class FGap : Prop extends FMask, FHyl where
  hGap : NGap.Facts
theorem F_mo [FGap] : type_of% ((id FGap.hGap : NGap.Facts).1) := (id FGap.hGap : NGap.Facts).1
theorem F_par [FGap] : type_of% ((id FGap.hGap : NGap.Facts).2.1) := (id FGap.hGap : NGap.Facts).2.1
theorem F_gap [FGap] : type_of% ((id FGap.hGap : NGap.Facts).2.2.1) := (id FGap.hGap : NGap.Facts).2.2.1
end

-- Module Bnd
section
noncomputable section
namespace GA
open QM QM.CI Finset Real MeasureTheory Filter Topology Numerics
set_option maxHeartbeats 200000
def Cd (n : ℤ) : Submodule ℝ Vec where
  carrier := {v | ∀ S : Finset ℕ, (#S : ℤ) ≠ n → v S = 0}
  add_mem' a b S h := by simp [a S h, b S h]
  zero_mem' _ _ := rfl
  smul_mem' c v a S h := by simp [a S h]
theorem Cd_ann {n v} (h : v ∈ Cd n) (p) : ann p v ∈ Cd (n - 1) := fun S k => by
  --> ⊢ (ann p) v S = 0
  rw [ann_apply]; split_ifs with e; /-> e : p ∈ S  ⊢ 0 = 0 -/ · rfl
  --> e : p ∉ S  ⊢ phase p S * v (insert p S) = 0
  rw [h _ (by rw [card_insert_of_notMem e]; omega), mul_zero]
theorem Cd_cre {n v} (h : v ∈ Cd (n - 1)) (p) : cre p v ∈ Cd n := fun S k => by
  --> ⊢ (cre p) v S = 0
  rw [cre_apply]; split_ifs with e; swap; /-> e : p ∉ S  ⊢ 0 = 0 -/ · rfl
  --> e : p ∈ S  ⊢ phase p S * v (S.erase p) = 0
  rw [h _ (by have := card_erase_add_one e; omega), mul_zero]
theorem Cd_cc (H : Ham) {n} {x : ℕ → ℕ → Vec} (h : ∀ p q, x p q ∈ Cd (n - 1 - 1)) : H.cc x ∈ Cd n :=
  Submodule.smul_mem _ _ (sum_mem fun p _ => sum_mem fun q _ => Cd_cre (Cd_cre (h p q) q) p)
theorem Ham.hA_eq (H : Ham) (p v) : H.hA p v = ∑ s ∈ H.R, H.h p s • ann s v := by simp [Ham.hA]
theorem Ham.G_eq (H : Ham) (p q v) : H.G p q v = ∑ s ∈ H.R, ∑ t ∈ H.R, H.V p q s t • ann t (ann s v) := by simp [Ham.G]
theorem Cd_op (H : Ham) {n v} (h : v ∈ Cd n) : H.op v ∈ Cd n := by
  rw [H.op_eq]; refine add_mem (sum_mem fun p _ => Cd_cre ?_ p) (Cd_cc H fun p q => ?_)
  --> p : ℕ;  x✝ : p ∈ H.R  ⊢ (H.hA p) v ∈ Cd (n - 1)
  · rw [H.hA_eq]; /-> ⊢ ∑ s ∈ H.R, H.h p s • (ann s) v ∈ Cd (n - 1) -/ exact sum_mem fun s _ => Submodule.smul_mem _ _ (Cd_ann h s)
  --> p q : ℕ  ⊢ (H.G p q) v ∈ Cd (n - 1 - 1)
  · rw [H.G_eq]; /-> ⊢ ∑ s ∈ H.R, ∑ t ∈ H.R, H.V p q s t • (ann t) ((ann s) v) ∈ Cd (n - 1 - 1) -/ exact sum_mem fun s _ => sum_mem fun t _ => Submodule.smul_mem _ _ (Cd_ann (Cd_ann h s) t)
theorem gr {a n : ℕ} (h : a < n) : a ∈ range n := mem_range.2 h
theorem nm_zero {ι : Type} {s : Finset ι} {f : ι → ℝ} (h : ∀ i ∈ s, f i = 0) : nm s f = 0 := by
  rw [nm, sum_eq_zero fun i k => by simp [h i k], Real.sqrt_zero]
variable [FGap] {z : ℕ}
namespace Bs
variable (B : Bs z)
theorem Qs_R {p} (h : p ∈ B.Qs) : p ∈ B.H.R := B.H.XR (B.Qs_X h)
theorem IR {a} (h : a < 10) : io a ∈ B.H.R := B.PR (io_lt h)
theorem X_iff {p} : p ∈ B.H.X ↔ p ∈ B.H.R ∧ p ∉ II := by rw [B.H.mem_X, B.HI]
theorem odX {p n} (hp : p < 162) (hn : n < 22) (h : ¬ n < ni p) : od p n ∈ B.H.X := B.X_iff.2 ⟨B.PR (od_lt hp hn), by rwa [od_II hn]⟩
theorem hleak2 {p} (hp : p < 162) (t : ℕ → ℝ) : ∑ q ∈ B.Qs, (∑ n ∈ range 22, B.H.h q (od p n) * t n) ^ 2 ≤ ∑ n ∈ range 22, ∑ m ∈ range 22, t n * t m * hgam z (lB p) n m := by
  have A : p / 2 < 121 := by omega
  set f : Space → ℝ := fun x => ∑ n ∈ range 22, t n * horb 1 z (p / 2) n x
  have L : MemLp f 2 := memLp_finset_sum _ fun n _ => (horb_L2 ..).const_mul _
  have ov {g : Space → ℝ} (hg : MemLp g 2) : ∫ x, g x * f x = ∑ n ∈ range 22, t n * ∫ x, horb 1 z (p / 2) n x * g x := by
    simp only [← integral_const_mul]
    --> ⊢ ∫ (x : Space), g x * f x = ∑ x ∈ range 22, ∫ (a : Space), t x * (horb 1 z (p / 2) x a * g a)
    rw [← integral_finset_sum _ fun n _ => by exact ((horb_L2 1 z (p / 2) n).integrable_mul hg).const_mul (t n)]
    --> ⊢ ∫ (x : Space), g x * f x = ∫ (a : Space), ∑ i ∈ range 22, t i * (horb 1 z (p / 2) i a * g a)
    refine integral_congr_ae (.of_forall fun x => ?_); simp only [f, mul_sum]; /-> x : Space  ⊢ ∑ i ∈ range 22, g x * (t i * horb 1 z (p / 2) i x) = ∑ i ∈ range 22, t i * (horb 1 z (p / 2) i x * g x) -/ sring
  have b := QM.bessel (range B.N) (fun i h => (B.e.o.trial i (rg h)).memLp) (fun i h j k => B.e.o.overlap i (rg h) j (rg k)) L
  --> b : ∑ i ∈ range B.N, (∫ (x : Space), B.b i x * f x) ^ 2 ≤ ∫ (x : Space), f x ^ 2
  rw [← sum_range_add_sum_Ico _ B.e.le, ← B.sum_Qs _ (Nat.mod_lt p two_pos)] at b
  --> b : (∑ k ∈ range 1782, (∫ (x : Space), B.b k x * f x) ^ 2 + ∑ p_1 ∈ B.Qs, if p_1 % 2 = p % 2 then (∫ (x : Space), B.b (p_1 / 2) x * f x) ^ 2 else 0) ≤ ∫ (x : Space), f x ^ 2
  have e1 : ∑ i ∈ range 1782, (∫ x, B.b i x * f x) ^ 2 = ∑ i ∈ range 22, (∑ n ∈ range 22, t n * hrad 1 z (lB p) i n) ^ 2 := by
    rw [sum_blk 81 22, sum_eq_single_of_mem (p / 2) (gr (by omega))]
    --> ⊢ ∑ n ∈ range 22, (∫ (x : Space), B.b (22 * (p / 2) + n) x * f x) ^ 2 = …
    · sc i hi; rw [B.e.orb (by omega) (rg hi), ov (orb_trial ..).memLp]; /-> i : ℕ;  hi : i ∈ range 22  ⊢ (∑ n ∈ range 22, t n * ∫ (x : Space), horb 1 z (p / 2) n x * orb z (p / 2) i x) ^ 2 = … -/ simp only [horb_orb A A, if_true, lB]
    --> ⊢ ∀ b ∈ range 81, b ≠ p / 2 → ∑ n ∈ range 22, (∫ (x : Space), B.b (22 * b + n) x * f x) ^ 2 = 0
    · intro C hC k; refine sum_eq_zero fun i hi => ?_
      --> C : ℕ;  hC : C ∈ range 81;  k : C ≠ p / 2;  i : ℕ;  hi : i ∈ range 22
      --> ⊢ (∫ (x : Space), B.b (22 * C + i) x * f x) ^ 2 = 0
      rw [B.e.orb (rg hC) (rg hi), ov (orb_trial ..).memLp]; /-> ⊢ (∑ n ∈ range 22, t n * ∫ (x : Space), horb 1 z (p / 2) n x * orb z C i x) ^ 2 = 0 -/ simp [horb_orb A (show C < 121 by have := rg hC; omega), k.symm]
  have e2 : ∫ x, f x ^ 2 = ∑ n ∈ range 22, ∑ m ∈ range 22, t n * t m * hgam z (lB p) n m + ∑ i ∈ range 22, (∑ n ∈ range 22, t n * hrad 1 z (lB p) i n) ^ 2 := by
    simp only [sq, sum_mul_sum]; rw [ov L, sum_rot]; simp only [ov (horb_L2 ..), horb_horb A A, if_true, lB, mul_sum]
    --> ⊢ ∑ x ∈ range 22, ∑ i ∈ range 22, t x * (t i * (hgam z (lA (p / 2)) i x + ∑ i_1 ∈ range 22, hrad 1 z (lA (p / 2)) i_1 i * hrad 1 z (lA (p / 2)) i_1 x)) = ∑ n ∈ range 22, ∑ m ∈ range 22, t n * t m * hgam z (lA (p / 2)) n m + ∑ b ∈ range 22, ∑ c ∈ range 22, ∑ a ∈ range 22, t b * hrad 1 z (lA (p / 2)) a b * (t c * hrad 1 z (lA (p / 2)) a c)
    rw [sum_comm]; simp only [mul_add, mul_sum, ← sum_add_distrib]
    --> ⊢ ∑ x ∈ range 22, ∑ x_1 ∈ range 22, (t x_1 * (t x * hgam z (lA (p / 2)) x x_1) + ∑ i ∈ range 22, t x_1 * (t x * (hrad 1 z (lA (p / 2)) i x * hrad 1 z (lA (p / 2)) i x_1))) = ∑ x ∈ range 22, ∑ x_1 ∈ range 22, (t x * t x_1 * hgam z (lA (p / 2)) x x_1 + ∑ a ∈ range 22, t x * hrad 1 z (lA (p / 2)) a x * (t x_1 * hrad 1 z (lA (p / 2)) a x_1))
    sc n _h; sc m _h; refine congrArg₂ _ (by ring) ?_; /-> n : ℕ;  _h✝ : n ∈ range 22;  m : ℕ;  _h : m ∈ range 22  ⊢ ∑ i ∈ range 22, t m * (t n * (hrad 1 z (lA (p / 2)) i n * hrad 1 z (lA (p / 2)) i m)) = ∑ a ∈ range 22, t n * hrad 1 z (lA (p / 2)) a n * (t m * hrad 1 z (lA (p / 2)) a m) -/ sring
  rw [e1, e2, add_comm, add_le_add_iff_right] at b
  --> b : (∑ p_1 ∈ B.Qs, …) ≤ ∑ n ∈ range 22, ∑ m ∈ range 22, t n * t m * hgam z (lB p) n m
  refine le_trans (le_of_eq ?_) b; sc q hq
  --> q : ℕ;  hq : q ∈ B.Qs  ⊢ … = if q % 2 = p % 2 then (∫ (x : Space), B.b (q / 2) x * f x) ^ 2 else 0
  have T := B.e.o.trial (q / 2) (by have := mem_Ico.1 hq; /-> this : 3564 ≤ q ∧ q < 2 * B.N  ⊢ q / 2 < B.N -/ omega)
  --> T : Trial (B.b (q / 2))
  simp only [B.Hh, hk, od_mod]; split_ifs; swap; /-> h✝ : ¬q % 2 = p % 2  ⊢ (∑ x ∈ range 22, 0 * t x) ^ 2 = 0 -/ · simp
  --> h✝ : q % 2 = p % 2  ⊢ (∑ x ∈ range 22, form₁ (vn 1) (B.b (q / 2)) (B.b (od p x / 2)) * t x) ^ 2 = …
  rw [ov T.memLp]; refine congrArg (· ^ 2) ?_; sc n hn; /-> n : ℕ;  hn : n ∈ range 22  ⊢ form₁ (vn 1) (B.b (q / 2)) (B.b (od p n / 2)) * t n = t n * ∫ (x : Space), horb 1 z (p / 2) n x * B.b (q / 2) x -/ rw [B.b_od hp (rg hn), form₁_comm, orb_green A 1 T, mul_comm]
theorem hleak {p} (hp : p < 162) (t : ℕ → ℝ) : nm B.Qs (fun q => ∑ n ∈ range 22, B.H.h q (od p n) * t n) ≤ rt (∑ n ∈ range 22, ∑ m ∈ range 22, t n * t m * hgam z (lB p) n m) := le_rt (B.hleak2 hp t)
theorem hleak1 {a} (ha : a < 10) : nm B.Qs (fun q => B.H.h q (io a)) ≤ rt (hgam z (lB (ia a)) (ib a) (ib a)) := by
  simpa [ib_lt, io] using B.hleak (ia_lt ha) fun n => if n = ib a then 1 else 0
theorem b_io {a} (ha : a < 10) : B.b (io a / 2) = phi z (a / 2) := by
  rw [io, B.b_od (ia_lt ha) (ib_lt a), phi, (irf a ha).2.2.1, (irf _ (show 2 * (a / 2) < 10 by omega)).2.1.symm]; /-> ⊢ orb z (a / 2 - 1) (ib a) = orb z (a / 2 - 1) (ib (2 * (a / 2))) -/ simp [ib]
theorem _root_.GA.io_mod (a) : io a % 2 = a % 2 := by rw [io, od_mod, ia]; /-> ⊢ (2 * (a / 2 - 1) + a % 2) % 2 = a % 2 -/ omega
def Vy (y q b s a : ℕ) := if y = 0 then B.H.V q b s a else B.H.V q b a s
theorem Vleak {s a b} (hs : s < 162) (ha : a < 10) (hb : b < 10) (y) (t : ℕ → ℝ) : ∑ q ∈ B.Qs, (∑ n ∈ range 22, t n * B.Vy y q (io b) (od s n) (io a)) ^ 2 ≤
    if (if y = 0 then a else s) % 2 = b % 2 then ∑ n ∈ range 22, ∑ m ∈ range 22, t n * t m * Gam z y (s / 2) (a / 2) (b / 2) n m else 0 := by
  have g := Gam_le B.e (A := s / 2) (a := a / 2) (c := b / 2) (by omega) (by omega) (by omega) y t
  --> g : ∑ q ∈ Ico 1782 B.N, (∑ n ∈ range 22, t n * ∫ (x : Config 2), 1 / ‖x 0 - x 1‖ * gfn z y (s / 2) (a / 2) n x * (B.b q (x 0) * phi z (b / 2) (x 1))) ^ 2 ≤ ∑ n ∈ range 22, ∑ m ∈ range 22, t n * t m * Gam z y (s / 2) (a / 2) (b / 2) n m
  rw [← B.sum_Qs _ (Nat.mod_lt (if y = 0 then s else a) two_pos)] at g
  --> g : (∑ p ∈ B.Qs, if p % 2 = (if y = 0 then s else a) % 2 then (∑ n ∈ range 22, t n * ∫ (x : Config 2), … * (B.b (p / 2) (x 0) * phi z (b / 2) (x 1))) ^ 2 else 0) ≤ …
  by_cases c : (if y = 0 then a else s) % 2 = b % 2
  --> c : (if y = 0 then a else s) % 2 = b % 2
  · rw [if_pos c]; refine le_trans (le_of_eq ?_) g; sc q _h
    --> q : ℕ;  _h : q ∈ B.Qs
    --> ⊢ … = if q % 2 = (if y = 0 then s else a) % 2 then (∑ n ∈ range 22, t n * ∫ (x : Config 2), 1 / ‖x 0 - x 1‖ * gfn z y (s / 2) (a / 2) n x * (B.b (q / 2) (x 0) * phi z (b / 2) (x 1))) ^ 2 else 0
    by_cases k : y = 0 <;> simp only [k, if_true, if_false] at c <;>
    · simp only [Vy, k, if_true, if_false, B.HV, Vk, io_mod, od_mod, c, and_true]; split_ifs; swap; · simp
      refine congrArg (· ^ 2) ?_; sc n hn; refine congrArg _ (integral_congr_ae (.of_forall fun x => ?_))
      simp only [kc1, bb, B.b_io ha, B.b_io hb, B.b_od hs (rg hn), gfn, k, if_true, if_false]; ring
  --> c : ¬(if y = 0 then a else s) % 2 = b % 2
  · rw [if_neg c]; /-> ⊢ ∑ q ∈ B.Qs, (∑ n ∈ range 22, t n * B.Vy y q (io b) (od s n) (io a)) ^ 2 ≤ 0 -/ by_cases k : y = 0 <;> simp only [k, if_true, if_false] at c <;> simp [Vy, k, B.HV, Vk, io_mod, od_mod, Ne.symm c]
theorem gV_leak {t} (ht : t < 1010) : nm B.Qs (fun q => B.gV q t) ≤ lkF z t := by
  unfold gV lkF; by_cases h : t < 1000 <;> simp only [h, if_true, if_false]; swap; /-> h : ¬t < 1000  ⊢ (nm B.Qs fun q => B.H.h q (io (t % 10))) ≤ rt (hgam z (lB (ia (t % 10))) (ib (t % 10)) (ib (t % 10))) -/ · exact B.hleak1 (by omega)
  --> h : t < 1000
  --> ⊢ (nm B.Qs fun q => B.H.V q (io (t / 100)) (io (t / 10 % 10)) (io (t % 10))) ≤ if t / 100 % 2 = t % 10 % 2 then rt (Gam z 0 (ia (t / 10 % 10) / 2) (t % 10 / 2) (t / 100 / 2) (ib (t / 10 % 10)) (ib (t / 10 % 10))) else 0
  have := B.Vleak (ia_lt (show t / 10 % 10 < 10 by omega)) (show t % 10 < 10 by omega) (show t / 100 < 10 by omega) 0 fun n => if n = ib (t / 10 % 10) then 1 else 0
  --> this : ∑ q ∈ B.Qs, (∑ n ∈ range 22, (if n = ib (t / 10 % 10) then 1 else 0) * B.Vy 0 q (io (t / 100)) (od (ia (t / 10 % 10)) n) (io (t % 10))) ^ 2 ≤ if (if 0 = 0 then t % 10 else ia (t / 10 % 10)) % 2 = t / 100 % 2 then ∑ n ∈ range 22, ∑ m ∈ range 22, ((if n = ib (t / 10 % 10) then 1 else 0) * if m = ib (t / 10 % 10) then 1 else 0) * Gam z 0 (ia (t / 10 % 10) / 2) (t % 10 / 2) (t / 100 / 2) n m else 0
  simp only [Vy, if_true, ite_mul, mul_ite, one_mul, zero_mul, mul_one, mul_zero, sum_ite_eq', mem_range, ib_lt] at this
  --> this : ∑ x ∈ B.Qs, B.H.V x (io (t / 100)) (od (ia (t / 10 % 10)) (ib (t / 10 % 10))) (io (t % 10)) ^ 2 ≤ if t % 10 % 2 = t / 100 % 2 then Gam z 0 (ia (t / 10 % 10) / 2) (t % 10 / 2) (t / 100 / 2) (ib (t / 10 % 10)) (ib (t / 10 % 10)) else 0
  split_ifs with k
  --> k : t / 100 % 2 = t % 10 % 2
  --> ⊢ (nm B.Qs fun q => B.H.V q (io (t / 100)) (io (t / 10 % 10)) (io (t % 10))) ≤ rt (Gam z 0 (ia (t / 10 % 10) / 2) (t % 10 / 2) (t / 100 / 2) (ib (t / 10 % 10)) (ib (t / 10 % 10)))
  · rw [if_pos k.symm] at this; /-> this : ∑ x ∈ B.Qs, B.H.V x (io (t / 100)) (od (ia (t / 10 % 10)) (ib (t / 10 % 10))) (io (t % 10)) ^ 2 ≤ Gam z 0 (ia (t / 10 % 10) / 2) (t % 10 / 2) (t / 100 / 2) (ib (t / 10 % 10)) (ib (t / 10 % 10)) -/ exact le_rt this
  --> k : ¬t / 100 % 2 = t % 10 % 2
  --> ⊢ (nm B.Qs fun q => B.H.V q (io (t / 100)) (io (t / 10 % 10)) (io (t % 10))) ≤ 0
  · rw [if_neg (Ne.symm k)] at this; /-> this : ∑ x ∈ B.Qs, B.H.V x (io (t / 100)) (od (ia (t / 10 % 10)) (ib (t / 10 % 10))) (io (t % 10)) ^ 2 ≤ 0 -/ exact (Real.sqrt_eq_zero'.2 this).le
theorem Lam_eq (m) : B.H.Lam (ms m) = LAM 1 z m := by rw [Fk.Lam, B.He1, B.Lam_ms]
theorem _root_.GA.LD_eq (z m) : LAM 1 z m - dl z = LD z m := by rw [LD]
variable {r : Vec} (hr : r ∈ Cd (z + 4))
include hr in
theorem Co1 : B.H.Co (dl z) 1 r = ∑ m ∈ range 1024, if pc m = z + 3 then ∑ p ∈ B.H.X, ann p r (ms m) ^ 2 / (LD z m + ef 0 z p) else 0 := by
  rw [B.H.Co_eq _ _ (by omega)]; simp only [Fk.LW_succ, Fk.LW_zero, B.HI, sum_ms, B.Lam_eq, LD_eq, if_true, B.He0, sum_div, sum_comm (t := range 1024)]
  --> ⊢ ∑ x ∈ range 1024, ∑ i ∈ B.H.X, (LD z x + (0 + ef 0 z i))⁻¹ * ((ann i) r (ms x) * (ann i) r (ms x)) / (↑0 + 1) = …
  sc m _h; split_ifs with k
  --> m : ℕ;  _h : m ∈ range 1024;  k : pc m = z + 3
  --> ⊢ ∑ i ∈ B.H.X, (LD z m + (0 + ef 0 z i))⁻¹ * ((ann i) r (ms m) * (ann i) r (ms m)) / (↑0 + 1) = …
  · push_cast; (try simp only [sum_div]); repeat refine sum_congr rfl fun _ _ => ?_
    --> x✝ : x✝¹ ∈ B.H.X
    --> ⊢ (LD z m + (0 + ef 0 z x✝¹))⁻¹ * ((ann x✝¹) r (ms m) * (ann x✝¹) r (ms m)) / (0 + 1) = (ann x✝¹) r (ms m) ^ 2 / (LD z m + ef 0 z x✝¹)
    ring_nf
  --> m : ℕ;  _h : m ∈ range 1024;  k : ¬pc m = z + 3
  --> ⊢ ∑ i ∈ B.H.X, (LD z m + (0 + ef 0 z i))⁻¹ * ((ann i) r (ms m) * (ann i) r (ms m)) / (↑0 + 1) = 0
  · exact sum_eq_zero fun p _ => by simp [Cd_ann hr p (ms m) (by rw [card_ms]; /-> p : ℕ;  x✝ : p ∈ B.H.X  ⊢ ↑(pc m) ≠ ↑z + 4 - 1 -/ omega)]
include hr in
theorem Co2 : B.H.Co (dl z) 2 r = ∑ m ∈ range 1024, if pc m = z + 2 then (∑ p ∈ B.H.X, ∑ q ∈ B.H.X, pr r (ms m) p q ^ 2 / (LD z m + (ef 1 z p + ef 1 z q))) / 2 else 0 := by
  rw [B.H.Co_eq _ _ (by omega), if_neg (by omega)]; simp only [Fk.LW_succ, Fk.LW_zero, B.HI, sum_ms, B.Lam_eq, LD_eq, B.He1, sum_div, sum_comm (t := range 1024), pr]
  --> ⊢ ∑ x ∈ range 1024, ∑ x_1 ∈ B.H.X, ∑ i ∈ B.H.X, (LD z x + (0 + ef 1 z i + ef 1 z x_1))⁻¹ * ((ann i) ((ann x_1) r) (ms x) * (ann i) ((ann x_1) r) (ms x)) / (↑0 + 1) / (↑1 + 1) = ∑ x ∈ range 1024, if pc x = z + 2 then ∑ x_1 ∈ B.H.X, ∑ i ∈ B.H.X, (ann i) ((ann x_1) r) (ms x) ^ 2 / (LD z x + (ef 1 z x_1 + ef 1 z i)) / 2 else 0
  sc m _h; split_ifs with k
  --> m : ℕ;  _h : m ∈ range 1024;  k : pc m = z + 2
  --> ⊢ ∑ x ∈ B.H.X, ∑ i ∈ B.H.X, (LD z m + (0 + ef 1 z i + ef 1 z x))⁻¹ * ((ann i) ((ann x) r) (ms m) * (ann i) ((ann x) r) (ms m)) / (↑0 + 1) / (↑1 + 1) = ∑ x ∈ B.H.X, ∑ i ∈ B.H.X, (ann i) ((ann x) r) (ms m) ^ 2 / (LD z m + (ef 1 z x + ef 1 z i)) / 2
  · push_cast; (try simp only [sum_div]); repeat refine sum_congr rfl fun _ _ => ?_
    --> x✝² : x✝³ ∈ B.H.X;  x✝ : x✝¹ ∈ B.H.X
    --> ⊢ (LD z m + (0 + ef 1 z x✝¹ + ef 1 z x✝³))⁻¹ * ((ann x✝¹) ((ann x✝³) r) (ms m) * (ann x✝¹) ((ann x✝³) r) (ms m)) / (0 + 1) / (1 + 1) = (ann x✝¹) ((ann x✝³) r) (ms m) ^ 2 / (LD z m + (ef 1 z x✝³ + ef 1 z x✝¹)) / 2
    ring_nf
  --> m : ℕ;  _h : m ∈ range 1024;  k : ¬pc m = z + 2
  --> ⊢ ∑ x ∈ B.H.X, ∑ i ∈ B.H.X, (LD z m + (0 + ef 1 z i + ef 1 z x))⁻¹ * ((ann i) ((ann x) r) (ms m) * (ann i) ((ann x) r) (ms m)) / (↑0 + 1) / (↑1 + 1) = 0
  · exact sum_eq_zero fun p _ => sum_eq_zero fun q _ => by simp [Cd_ann (Cd_ann hr p) q (ms m) (by rw [card_ms]; /-> p : ℕ;  x✝¹ : p ∈ B.H.X;  q : ℕ;  x✝ : q ∈ B.H.X  ⊢ ↑(pc m) ≠ ↑z + 4 - 1 - 1 -/ omega)]
include hr in
theorem Co3 : B.H.Co (dl z) 3 r = ∑ m ∈ range 1024, if pc m = z + 1 then (∑ p ∈ B.H.X, ∑ q ∈ B.H.X, ∑ s ∈ B.H.X, ann s (ann q (ann p r)) (ms m) ^ 2 / (LD z m + (ef 1 z p + ef 1 z q + ef 1 z s))) / 6 else 0 := by
  rw [B.H.Co_eq _ _ (by omega), if_neg (by omega)]; simp only [Fk.LW_succ, Fk.LW_zero, B.HI, sum_ms, B.Lam_eq, LD_eq, B.He1, sum_div, sum_comm (t := range 1024)]
  sc m _h; split_ifs with k
  --> m : ℕ;  _h : m ∈ range 1024;  k : pc m = z + 1
  --> ⊢ ∑ x ∈ B.H.X, ∑ x_1 ∈ B.H.X, ∑ i ∈ B.H.X, (LD z m + (0 + ef 1 z i + ef 1 z x_1 + ef 1 z x))⁻¹ * ((ann i) ((ann x_1) ((ann x) r)) (ms m) * (ann i) ((ann x_1) ((ann x) r)) (ms m)) / (↑0 + 1) / (↑1 + 1) / (↑2 + 1) = ∑ x ∈ B.H.X, ∑ x_1 ∈ B.H.X, ∑ i ∈ B.H.X, (ann i) ((ann x_1) ((ann x) r)) (ms m) ^ 2 / (LD z m + (ef 1 z x + ef 1 z x_1 + ef 1 z i)) / 6
  · push_cast; (try simp only [sum_div]); repeat refine sum_congr rfl fun _ _ => ?_
    --> x✝⁴ : x✝⁵ ∈ B.H.X;  x✝² : x✝³ ∈ B.H.X;  x✝ : x✝¹ ∈ B.H.X
    --> ⊢ (LD z m + (0 + ef 1 z x✝¹ + ef 1 z x✝³ + ef 1 z x✝⁵))⁻¹ * ((ann x✝¹) ((ann x✝³) ((ann x✝⁵) r)) (ms m) * (ann x✝¹) ((ann x✝³) ((ann x✝⁵) r)) (ms m)) / (0 + 1) / (1 + 1) / (2 + 1) = (ann x✝¹) ((ann x✝³) ((ann x✝⁵) r)) (ms m) ^ 2 / (LD z m + (ef 1 z x✝⁵ + ef 1 z x✝³ + ef 1 z x✝¹)) / 6
    ring_nf
  --> m : ℕ;  _h : m ∈ range 1024;  k : ¬pc m = z + 1
  --> ⊢ ∑ x ∈ B.H.X, ∑ x_1 ∈ B.H.X, ∑ i ∈ B.H.X, (LD z m + (0 + ef 1 z i + ef 1 z x_1 + ef 1 z x))⁻¹ * ((ann i) ((ann x_1) ((ann x) r)) (ms m) * (ann i) ((ann x_1) ((ann x) r)) (ms m)) / (↑0 + 1) / (↑1 + 1) / (↑2 + 1) = 0
  · exact sum_eq_zero fun p _ => sum_eq_zero fun q _ => sum_eq_zero fun s _ => by simp [Cd_ann (Cd_ann (Cd_ann hr p) q) s (ms m) (by rw [card_ms]; /-> p : ℕ;  x✝² : p ∈ B.H.X;  q : ℕ;  x✝¹ : q ∈ B.H.X;  s : ℕ;  x✝ : s ∈ B.H.X  ⊢ ↑(pc m) ≠ ↑z + 4 - 1 - 1 - 1 -/ omega)]
include hr in
theorem Co4 : B.H.Co (dl z) 4 r = ∑ m ∈ range 1024, if pc m = z then (∑ p ∈ B.H.X, ∑ q ∈ B.H.X, ∑ s ∈ B.H.X, ∑ t ∈ B.H.X, ann t (ann s (ann q (ann p r))) (ms m) ^ 2 / (LD z m + (ef 1 z p + ef 1 z q + ef 1 z s + ef 1 z t))) / 24 else 0 := by
  rw [B.H.Co_eq _ _ (by omega), if_neg (by omega)]; simp only [Fk.LW_succ, Fk.LW_zero, B.HI, sum_ms, B.Lam_eq, LD_eq, B.He1, sum_div, sum_comm (t := range 1024)]
  sc m _h; split_ifs with k
  --> m : ℕ;  _h : m ∈ range 1024;  k : pc m = z  ⊢ (long)
  · push_cast; (try simp only [sum_div]); repeat refine sum_congr rfl fun _ _ => ?_
    --> x✝⁶ : x✝⁷ ∈ B.H.X;  x✝⁴ : x✝⁵ ∈ B.H.X;  x✝² : x✝³ ∈ B.H.X;  x✝ : x✝¹ ∈ B.H.X
    --> ⊢ (LD z m + (0 + ef 1 z x✝¹ + ef 1 z x✝³ + ef 1 z x✝⁵ + ef 1 z x✝⁷))⁻¹ * ((ann x✝¹) ((ann x✝³) ((ann x✝⁵) ((ann x✝⁷) r))) (ms m) * (ann x✝¹) ((ann x✝³) ((ann x✝⁵) ((ann x✝⁷) r))) (ms m)) / (0 + 1) / (1 + 1) / (2 + 1) / (3 + 1) = (ann x✝¹) ((ann x✝³) ((ann x✝⁵) ((ann x✝⁷) r))) (ms m) ^ 2 / (LD z m + (ef 1 z x✝⁷ + ef 1 z x✝⁵ + ef 1 z x✝³ + ef 1 z x✝¹)) / 24
    ring_nf
  --> m : ℕ;  _h : m ∈ range 1024;  k : ¬pc m = z
  --> ⊢ ∑ x ∈ B.H.X, ∑ x_1 ∈ B.H.X, ∑ x_2 ∈ B.H.X, ∑ i ∈ B.H.X, (LD z m + (0 + ef 1 z i + ef 1 z x_2 + ef 1 z x_1 + ef 1 z x))⁻¹ * ((ann i) ((ann x_2) ((ann x_1) ((ann x) r))) (ms m) * (ann i) ((ann x_2) ((ann x_1) ((ann x) r))) (ms m)) / (↑0 + 1) / (↑1 + 1) / (↑2 + 1) / (↑3 + 1) = 0
  · exact sum_eq_zero fun p _ => sum_eq_zero fun q _ => sum_eq_zero fun s _ => sum_eq_zero fun t _ => by simp [Cd_ann (Cd_ann (Cd_ann (Cd_ann hr p) q) s) t (ms m) (by rw [card_ms]; /-> p : ℕ;  x✝³ : p ∈ B.H.X;  q : ℕ;  x✝² : q ∈ B.H.X;  s : ℕ;  x✝¹ : s ∈ B.H.X;  t : ℕ;  x✝ : t ∈ B.H.X  ⊢ ↑(pc m) ≠ ↑z + 4 - 1 - 1 - 1 - 1 -/ omega)]
theorem X1 {m l} {f : ℕ → ℝ} (hm : m < 1024) (k : pc m = z + 3) (h : nm B.Qs f ≤ l) : ∑ p ∈ B.H.X, f p ^ 2 / (LD z m + ef 0 z p) ≤
    ∑ p ∈ range 162, ∑ n ∈ range 22, (if n < ni p then 0 else f (od p n) ^ 2 / (LD z m + eps 0 z (lB p) n)) + l ^ 2 / (LD z m - 30.1) := by
  rw [B.sum_XP]; refine add_le_add (le_of_eq ?_) ?_
  --> ⊢ (∑ p ∈ range 162, ∑ n ∈ range 22, if n < ni p then 0 else f (od p n) ^ 2 / (LD z m + ef 0 z (od p n))) = ∑ p ∈ range 162, …
  · sc p hp; sc n hn; /-> p : ℕ;  hp : p ∈ range 162;  n : ℕ;  hn : n ∈ range 22  ⊢ (if n < ni p then 0 else …) = … -/ rw [ef_od _ (rg hp) (rg hn)]
  --> ⊢ ∑ p ∈ B.Qs, f p ^ 2 / (LD z m + ef 0 z p) ≤ l ^ 2 / (LD z m - 30.1)
  · rw [sum_congr rfl fun p hp => by rw [B.Qs_ef hp, ← sub_eq_add_neg], ← sum_div]
    --> ⊢ (∑ i ∈ B.Qs, f i ^ 2) / (LD z m - 30.1) ≤ l ^ 2 / (LD z m - 30.1)
    exact div_le_div_of_nonneg_right (nm_le_sq h) (sub_nonneg.2 ((F_Dpos m hm z B.hz).1.resolve_left (not_not.2 k)).1.le)
theorem D_gt {S} (h : S ⊆ B.H.R) (c : #S = z + 4) (k : 1 ≤ B.H.ex S) : dl z < B.H.D S := by
  obtain ⟨m, hm, e⟩ := ms_ex (S := S ∩ B.H.I) (by rw [B.HI]; /-> ⊢ S ∩ II ⊆ II -/ exact inter_subset_right)
  --> m : ℕ;  hm : m < 1024;  e : ms m = S ∩ B.H.I
  have n : B.H.ex S + pc m = z + 4 := by rw [← card_ms, e, ← c]; /-> ⊢ B.H.ex S + #(S ∩ B.H.I) = #S -/ exact card_sdiff_add_card_inter _ _
  have X : S \ B.H.I ⊆ B.H.X := sdiff_subset_sdiff h le_rfl
  have F := F_Dpos m hm z B.hz; have L := LD_eq z m
  --> F : (pc m ≠ z + 3 ∨ 30.1 < LD z m ∧ ∀ p < 162, ∀ n < 22, n < ni p ∨ 0 < LD z m + eps 0 z (lB p) n) ∧ (z + 2 < pc m ∨ 0 < LD z m + ↑(z + 4 - pc m) * eX z)
  --> L : LAM 1 z m - dl z = LD z m
  rw [B.H.D_pos k, ← e, B.Lam_eq]; split_ifs with o
  --> o : B.H.ex S = 1  ⊢ dl z < LAM 1 z m + ∑ x ∈ S \ B.H.I, B.H.e0 x
  · obtain ⟨p, hp⟩ := card_eq_one.1 o; rw [hp] at X ⊢; rw [sum_singleton, B.He0]
    --> p : ℕ;  X : {p} ⊆ B.H.X;  hp : S \ B.H.I = {p}  ⊢ dl z < LAM 1 z m + ef 0 z p
    have F := F.1.resolve_left (by omega)
    --> F : 30.1 < LD z m ∧ ∀ p < 162, ∀ n < 22, n < ni p ∨ 0 < LD z m + eps 0 z (lB p) n
    rcases B.X_cases (X (mem_singleton_self p)) with ⟨p, hp', n, hn, i, rfl⟩ | q
    --> hp' : p < 162;  n : ℕ;  hn : n < 22;  i : ¬n < ni p;  X : {od p n} ⊆ B.H.X;  hp : S \ B.H.I = {od p n}
    --> ⊢ dl z < LAM 1 z m + ef 0 z (od p n)
    · rw [ef_od _ hp' hn]; /-> ⊢ dl z < LAM 1 z m + eps 0 z (lB p) n -/ linarith [(F.2 p hp' n hn).resolve_left i]
    --> q : p ∈ B.Qs
    · rw [B.Qs_ef q]; /-> ⊢ dl z < LAM 1 z m + -30.1 -/ linarith [F.1]
  --> o : ¬B.H.ex S = 1  ⊢ dl z < LAM 1 z m + ∑ x ∈ S \ B.H.I, B.H.e1 x
  · have F := F.2.resolve_left (by omega); rw [show z + 4 - pc m = #(S \ B.H.I) by unfold Fk.ex at n; omega] at F
    --> F : 0 < LD z m + ↑(#(S \ B.H.I)) * eX z
    have := card_nsmul_le_sum _ _ _ fun p hp => B.eX_le (X hp); rw [B.He1]; rw [nsmul_eq_mul] at this; /-> this : ↑(#(S \ B.H.I)) * eX z ≤ ∑ p ∈ S \ B.H.I, ef 1 z p  ⊢ dl z < LAM 1 z m + ∑ x ∈ S \ B.H.I, ef 1 z x -/ linarith
theorem _root_.GA.VG_eq {a s} (c b t) (ha : a < 10) (hs : s < 10) : VG z c a b s t = Vin z 0 a b s t / (lam z c + eX z - 30.1) + ∑ p ∈ range 162, ∑ q ∈ range 162, ∑ n ∈ range 22, ∑ m ∈ range 22,
    vwt z c (lB p) (lB q) n m * (Vsp z 1 p n q m (ia a) (ib a) b * Vsp z 1 p n q m (ia s) (ib s) t) := by
  rw [VG]; refine congrArg _ ?_; sc p _h
  --> p : ℕ;  _h : p ∈ range 162
  --> ⊢ (if vgt a b s t p = 0 then 0 else ∑ q ∈ range 162, ∑ k ∈ range (ir b / 2 + 1), ∑ j ∈ range (ir t / 2 + 1), if af p q (ia a) b k * af p q (ia s) t j = 0 then 0 else ag p q (ia a) b k * ag p q (ia s) t j * RRw z c (lB p) (lB q) (ir a) (ir b) k (ir s) (ir t) j) = …
  have R (z c l1 l2 a b k s t j) : RRw z c l1 l2 a b k s t j = RR z c l1 l2 a b k s t j := by unfold RRw RRt; /-> ⊢ (if r4k 1 k l1 l2 (a / 2) b * r4k 1 j l1 l2 (s / 2) t = 1 then if r4k 1 k l1 l2 (a / 2) b * r4k 1 j l1 l2 (s / 2) t = 1 then RR z c l1 l2 a b k s t j else 0 else RR z c l1 l2 a b k s t j) = RR z c l1 l2 a b k s t j -/ split_ifs <;> rfl
  rw [ite_eq_right_iff.2]
  --> ⊢ (∑ q ∈ range 162, …) = …
  · sc q _h; simp only [Vsp, sum_mul_sum]; simp only [mul_sum]; rw [sum_22]; sc k _h; sc j _h
    --> q : ℕ;  _h✝¹ : q ∈ range 162;  k : ℕ;  _h✝ : k ∈ range (ir b / 2 + 1);  j : ℕ
    --> _h : j ∈ range (ir t / 2 + 1)
    --> ⊢ (if … then 0 else …) = ∑ a_1 ∈ range 22, ∑ b_1 ∈ range 22, vwt z c (lB p) (lB q) a_1 b_1 * ((if af p q (ia a) b k = 0 then 0 else ag p q (ia a) b k * R4w z 1 k (lB p) (lB q) (lB (ia a)) (ir b) a_1 b_1 (ib a)) * if af p q (ia s) t j = 0 then 0 else ag p q (ia s) t j * R4w z 1 j (lB p) (lB q) (lB (ia s)) (ir t) a_1 b_1 (ib s))
    by_cases x : af p q (ia a) b k = 0; /-> x : af p q (ia a) b k = 0 -/ · simp [x]
    --> x : ¬af p q (ia a) b k = 0
    by_cases y : af p q (ia s) t j = 0; /-> y : af p q (ia s) t j = 0 -/ · simp [y]
    --> y : ¬af p q (ia s) t j = 0
    obtain ⟨a1, a2, a3, -⟩ := irf a ha; obtain ⟨s1, s2, s3, -⟩ := irf s hs
    --> a1 : ir a / 2 = lA (a / 2 - 1);  a2 : ib a = ir a % 2;  a3 : ia a / 2 = a / 2 - 1
    --> s1 : ir s / 2 = lA (s / 2 - 1);  s2 : ib s = ir s % 2;  s3 : ia s / 2 = s / 2 - 1
    simp only [mul_eq_zero, x, y, or_self, if_false, R, RR, mul_sum, lB, a1, a2, a3, s1, s2, s3]; sring
  --> ⊢ vgt a b s t p = 0 → 0 = …
  · intro h; simp only [vgt, vgf, sum_eq_zero_iff] at h
    --> h : ∀ i ∈ range 162, ∀ i_1 ∈ range (ir b / 2 + 1), ∀ i_2 ∈ range (ir t / 2 + 1), af p i (ia a) b i_1 * af p i (ia s) t i_2 = 0
    exact (sum_eq_zero fun q hq => sum_eq_zero fun k hk => sum_eq_zero fun j hj => if_pos (h q hq k hk j hj)).symm
theorem V_od {p n q m s k a} (hp : p < 162) (hn : n < 22) (hq : q < 162) (hm : m < 22) (hs : s < 162) (hk : k < 22) (ha : a < 10) :
    B.H.V (od p n) (od q m) (od s k) (io a) = Vsp z 1 p n q m s k a := by rw [B.HV, B.Vk_od 1 hp hn hq hm hs hk ha]
theorem _root_.GA.ni_iff (p n) : n + lB p < 2 ↔ n < ni p := by
  by_cases h : p < 8
  --> h : p < 8
  · have : ∀ p < 8, lB p + ni p = 2 := by decide +kernel
    have := this p h; /-> this : lB p + ni p = 2 -/ omega
  --> h : ¬p < 8
  · have : 2 ≤ lB p := by
      rw [lB, lA, sum_range_succ', sum_range_succ', if_pos (by omega), if_pos (by omega)]; /-> ⊢ 2 ≤ (∑ k ∈ range 8, if (k + 1 + 1 + 1) * (k + 1 + 1 + 1) ≤ p / 2 then 1 else 0) + 1 + 1 -/ omega
    unfold ni; /-> ⊢ n + lB p < 2 ↔ n < if p < 2 then 2 else if p < 8 then 1 else 0 -/ split_ifs <;> omega
theorem Qs_ge {p} (h : p ∈ B.Qs) : ¬ p < 3564 := (mem_Ico.1 h).1.not_gt
theorem R_cases {i} (h : i ∈ B.H.R) : (∃ p < 162, ∃ n < 22, od p n = i) ∨ i ∈ B.Qs :=
  (lt_or_ge i 3564).imp od_ex fun k => mem_Ico.2 ⟨k, by rwa [B.HR, mem_range] at h⟩
theorem sum_R0 {f : ℕ → ℝ} (h : ∀ p ∈ B.Qs, f p = 0) : ∑ p ∈ B.H.R, f p = ∑ p ∈ range 162, ∑ n ∈ range 22, f (od p n) := by rw [B.sum_RP, sum_eq_zero h, add_zero]
theorem sum_RR0 {f : Mat} (h : ∀ p q, ¬ (p < 3564 ∧ q < 3564) → f p q = 0) : ∑ p ∈ B.H.R, ∑ q ∈ B.H.R, f p q = ∑ p ∈ range 162, ∑ q ∈ range 162, ∑ n ∈ range 22, ∑ m ∈ range 22, f (od p n) (od q m) := by
  rw [B.sum_R0 fun p hp => sum_eq_zero fun q _ => h _ _ fun k => B.Qs_ge hp k.1]; sc p _h; rw [sum_comm (s := range 162)]; sc n _h
  --> p : ℕ;  _h✝ : p ∈ range 162;  n : ℕ;  _h : n ∈ range 22
  --> ⊢ ∑ x ∈ B.H.R, f (od p n) x = ∑ x ∈ range 162, ∑ m ∈ range 22, f (od p n) (od x m)
  exact B.sum_R0 fun q hq => h _ _ fun k => B.Qs_ge hq k.2
theorem lam_pos {c p} (hc : c < 8) (hp : p ∈ B.H.X) : 0 < lam z c / 2 + ef 1 z p := by linarith [F_lam z B.hz c hc, B.eX_le hp]
theorem VG_le {c} (hc : c < 8) (t : Mat) : ∑ p ∈ B.H.X, ∑ q ∈ B.H.X, (∑ a ∈ range 10, ∑ b ∈ range 10, B.H.V p q (io a) (io b) * t a b) ^ 2 / (lam z c + ef 1 z p + ef 1 z q) ≤
    ∑ a ∈ range 10, ∑ b ∈ range 10, ∑ s ∈ range 10, ∑ u ∈ range 10, t a b * t s u * VG z c a b s u := by
  obtain ⟨y, hy⟩ : ∃ y : Mat, ∀ p q, ∑ a ∈ range 10, ∑ b ∈ range 10, B.H.V p q (io a) (io b) * t a b = y p q := ⟨_, fun _ _ => rfl⟩
  have k0 : 0 < lam z c + eX z - 30.1 := by linarith [F_lam z B.hz c hc, (F_eX z B.hz 0 (by omega) 0 (by omega)).1]
  have v := B.V_sq (S := range 10 ×ˢ range 10) (P := fun i => io i.1) (Q := fun i => io i.2) (fun i => t i.1 i.2) fun i h => ⟨io_lt (rg (mem_product.1 h).1), io_lt (rg (mem_product.1 h).2)⟩
  --> v : ∑ p ∈ B.H.R, ∑ q ∈ B.H.R, (∑ i ∈ range 10 ×ˢ range 10, t i.1 i.2 * B.H.V p q (io i.1) (io i.2)) ^ 2 ≤ ∑ i ∈ range 10 ×ˢ range 10, ∑ j ∈ range 10 ×ˢ range 10, t i.1 i.2 * t j.1 j.2 * B.Vk 0 (io i.1) (io i.2) (io j.1) (io j.2)
  simp only [sum_product, mul_comm (t _ _) (B.H.V _ _ _ _), hy] at v ⊢
  --> v : ∑ x ∈ B.H.R, ∑ x_1 ∈ B.H.R, y x x_1 ^ 2 ≤ ∑ x ∈ range 10, ∑ x_1 ∈ range 10, ∑ x_2 ∈ range 10, ∑ x_3 ∈ range 10, t x x_1 * t x_2 x_3 * B.Vk 0 (io x) (io x_1) (io x_2) (io x_3)
  --> ⊢ ∑ x ∈ B.H.X, ∑ x_1 ∈ B.H.X, y x x_1 ^ 2 / (lam z c + ef 1 z x + ef 1 z x_1) ≤ …
  set w : Mat := fun p q => if p < 3564 ∧ q < 3564 then (if p ∈ II ∨ q ∈ II then 0 else 1 / (lam z c + ef 1 z p + ef 1 z q)) - 1 / (lam z c + eX z - 30.1) else 0
  trans (∑ p ∈ B.H.R, ∑ q ∈ B.H.R, y p q ^ 2) / (lam z c + eX z - 30.1) + ∑ p ∈ B.H.R, ∑ q ∈ B.H.R, w p q * y p q ^ 2
  --> ⊢ … ≤ (∑ p ∈ B.H.R, ∑ q ∈ B.H.R, y p q ^ 2) / (lam z c + eX z - 30.1) + ∑ p ∈ B.H.R, ∑ q ∈ B.H.R, w p q * y p q ^ 2
  · simp only [sum_div, ← sum_add_distrib]; rw [B.sum_XR]; sl p hp
    --> p : ℕ;  hp : p ∈ B.H.R
    --> ⊢ (if p ∈ II then 0 else ∑ x ∈ B.H.X, y p x ^ 2 / (lam z c + ef 1 z p + ef 1 z x)) ≤ ∑ x ∈ B.H.R, (y p x ^ 2 / (lam z c + eX z - 30.1) + w p x * y p x ^ 2)
    have nn (q) (h : p ∈ II ∨ q ∈ II) : 0 ≤ y p q ^ 2 / (lam z c + eX z - 30.1) + w p q * y p q ^ 2 := by
      simp only [w, h, if_true]; split_ifs; /-> h✝ : p < 3564 ∧ q < 3564  ⊢ 0 ≤ y p q ^ 2 / (lam z c + eX z - 30.1) + (0 - 1 / (lam z c + eX z - 30.1)) * y p q ^ 2 -/ · exact le_of_eq (by ring)
      --> h✝ : ¬(p < 3564 ∧ q < 3564)  ⊢ 0 ≤ y p q ^ 2 / (lam z c + eX z - 30.1) + 0 * y p q ^ 2
      · rw [zero_mul, add_zero]; /-> ⊢ 0 ≤ y p q ^ 2 / (lam z c + eX z - 30.1) -/ positivity
    split_ifs with a; /-> a : p ∈ II  ⊢ 0 ≤ ∑ x ∈ B.H.R, (y p x ^ 2 / (lam z c + eX z - 30.1) + w p x * y p x ^ 2) -/ · exact sum_nonneg fun q _ => nn q (.inl a)
    --> a : p ∉ II
    --> ⊢ ∑ x ∈ B.H.X, y p x ^ 2 / (lam z c + ef 1 z p + ef 1 z x) ≤ ∑ x ∈ B.H.R, (y p x ^ 2 / (lam z c + eX z - 30.1) + w p x * y p x ^ 2)
    rw [B.sum_XR]; sl q hq; split_ifs with b; /-> q : ℕ;  hq : q ∈ B.H.R;  b : q ∈ II  ⊢ 0 ≤ y p q ^ 2 / (lam z c + eX z - 30.1) + w p q * y p q ^ 2 -/ · exact nn q (.inr b)
    --> q : ℕ;  hq : q ∈ B.H.R;  b : q ∉ II
    --> ⊢ y p q ^ 2 / (lam z c + ef 1 z p + ef 1 z q) ≤ y p q ^ 2 / (lam z c + eX z - 30.1) + w p q * y p q ^ 2
    simp only [w, a, b, or_self, if_false]; split_ifs with h; /-> h : p < 3564 ∧ q < 3564  ⊢ … ≤ y p q ^ 2 / (lam z c + eX z - 30.1) + (1 / (lam z c + ef 1 z p + ef 1 z q) - 1 / (lam z c + eX z - 30.1)) * y p q ^ 2 -/ · exact le_of_eq (by ring)
    --> h : ¬(p < 3564 ∧ q < 3564)
    --> ⊢ y p q ^ 2 / (lam z c + ef 1 z p + ef 1 z q) ≤ y p q ^ 2 / (lam z c + eX z - 30.1) + 0 * y p q ^ 2
    rw [zero_mul, add_zero]; refine div_le_div_of_nonneg_left (sq_nonneg _) k0 ?_
    --> ⊢ lam z c + eX z - 30.1 ≤ lam z c + ef 1 z p + ef 1 z q
    have := B.eX_le (B.X_iff.2 ⟨hp, a⟩); have := B.eX_le (B.X_iff.2 ⟨hq, b⟩)
    --> this✝ : eX z ≤ ef 1 z p;  this : eX z ≤ ef 1 z q
    rcases not_and_or.1 h with h | h <;> (have : ef 1 z _ = -30.1 := if_neg h; linarith)
  --> ⊢ (∑ p ∈ B.H.R, ∑ q ∈ B.H.R, y p q ^ 2) / (lam z c + eX z - 30.1) + ∑ p ∈ B.H.R, ∑ q ∈ B.H.R, w p q * y p q ^ 2 ≤ …
  rw [B.sum_RR0 (f := fun p q => w p q * y p q ^ 2) fun p q h => by simp only [w, h, if_false, zero_mul]]
  --> ⊢ … + ∑ p ∈ range 162, ∑ q ∈ range 162, ∑ n ∈ range 22, ∑ m ∈ range 22, w (od p n) (od q m) * y (od p n) (od q m) ^ 2 ≤ …
  refine (add_le_add (div_le_div_of_nonneg_right v k0.le) le_rfl).trans (le_of_eq ?_)
  --> ⊢ (∑ x ∈ range 10, ∑ x_1 ∈ range 10, ∑ x_2 ∈ range 10, ∑ x_3 ∈ range 10, t x x_1 * t x_2 x_3 * B.Vk 0 (io x) (io x_1) (io x_2) (io x_3)) / (lam z c + eX z - 30.1) + … = …
  simp only [← hy, sq, sum_mul]; simp only [mul_sum, sum_div, sum_comm (s := range 22) (t := range 10), sum_comm (s := range 162) (t := range 10), ← sum_add_distrib]
  --> ⊢ ∑ x ∈ range 10, ∑ x_1 ∈ range 10, ∑ x_2 ∈ range 10, ∑ x_3 ∈ range 10, (… / (lam z c + eX z - 30.1) + ∑ x_4 ∈ range 162, ∑ x_5 ∈ range 162, ∑ x_6 ∈ range 22, ∑ x_7 ∈ range 22, w (od x_4 x_6) (od x_5 x_7) * (B.H.V (od x_4 x_6) (od x_5 x_7) (io x) (io x_1) * t x x_1 * (B.H.V (od x_4 x_6) (od x_5 x_7) (io x_2) (io x_3) * t x_2 x_3))) = …
  sc a ha; sc b hb; sc s hs; sc u hu
  --> a : ℕ;  ha : a ∈ range 10;  b : ℕ;  hb : b ∈ range 10;  s : ℕ;  hs : s ∈ range 10;  u : ℕ
  --> hu : u ∈ range 10
  --> ⊢ t a b * t s u * B.Vk 0 (io a) (io b) (io s) (io u) / (lam z c + eX z - 30.1) + ∑ x ∈ range 162, ∑ x_1 ∈ range 162, ∑ x_2 ∈ range 22, ∑ x_3 ∈ range 22, w (od x x_2) (od x_1 x_3) * (B.H.V (od x x_2) (od x_1 x_3) (io a) (io b) * t a b * (B.H.V (od x x_2) (od x_1 x_3) (io s) (io u) * t s u)) = t a b * t s u * VG z c a b s u
  rw [VG_eq _ _ _ (rg ha) (rg hs), mul_add, B.Vk_io 0 (rg ha) (rg hb) (rg hs) (rg hu), mul_div_assoc]; refine congrArg _ ?_
  --> ⊢ … = t a b * t s u * ∑ p ∈ range 162, ∑ q ∈ range 162, ∑ n ∈ range 22, ∑ m ∈ range 22, vwt z c (lB p) (lB q) n m * (Vsp z 1 p n q m (ia a) (ib a) b * Vsp z 1 p n q m (ia s) (ib s) u)
  simp only [mul_sum]; sc p hp; sc q hq; sc n hn; sc m hm
  --> p : ℕ;  hp : p ∈ range 162;  q : ℕ;  hq : q ∈ range 162;  n : ℕ;  hn : n ∈ range 22;  m : ℕ
  --> hm : m ∈ range 22
  --> ⊢ w (od p n) (od q m) * (B.H.V (od p n) (od q m) (io a) (io b) * t a b * (B.H.V (od p n) (od q m) (io s) (io u) * t s u)) = t a b * t s u * (vwt z c (lB p) (lB q) n m * …)
  rw [← B.V_od (rg hp) (rg hn) (rg hq) (rg hm) (ia_lt (rg ha)) (ib_lt a) (rg hb), ← B.V_od (rg hp) (rg hn) (rg hq) (rg hm) (ia_lt (rg hs)) (ib_lt s) (rg hu)]
  --> ⊢ … = t a b * t s u * (vwt z c (lB p) (lB q) n m * (B.H.V (od p n) (od q m) (od (ia a) (ib a)) (io b) * B.H.V (od p n) (od q m) (od (ia s) (ib s)) (io u)))
  simp only [w, od_lt (rg hp) (rg hn), od_lt (rg hq) (rg hm), and_self, if_true, od_II (rg hn), od_II (rg hm), vwt, ni_iff, ef_od _ (rg hp) (rg hn), ef_od _ (rg hq) (rg hm), io]; ring
end Bs
end GA
end
end

-- Module Gap
section
noncomputable section
namespace GA
open QM QM.CI Finset Real MeasureTheory Filter Topology Numerics
set_option maxHeartbeats 200000
def QF (n : ℕ) (x : ℕ → ℝ) (M : Mat) := ∑ i ∈ range n, ∑ j ∈ range n, x i * M i j * x j
theorem QF_sum (n x) (s : Finset ℕ) (M : ℕ → Mat) : QF n x (fun i j => ∑ m ∈ s, M m i j) = ∑ m ∈ s, QF n x fun i j => M m i j := by
  simp only [QF, mul_sum, sum_mul]; /-> ⊢ ∑ x_1 ∈ range n, ∑ x_2 ∈ range n, ∑ i ∈ s, x x_1 * M i x_1 x_2 * x x_2 = ∑ m ∈ s, ∑ x_1 ∈ range n, ∑ x_2 ∈ range n, x x_1 * M m x_1 x_2 * x x_2 -/ exact (sum_rot ..).symm
theorem QF_rk (n x) (a b : ℕ → ℝ) (c : ℝ) : QF n x (fun i j => a i * b j * c) = (∑ i ∈ range n, a i * x i) * (∑ i ∈ range n, b i * x i) * c := by
  rw [QF, sum_mul_sum]; simp only [sum_mul]; /-> ⊢ ∑ i ∈ range n, ∑ j ∈ range n, x i * (a i * b j * c) * x j = ∑ x_1 ∈ range n, ∑ i ∈ range n, a x_1 * x x_1 * (b i * x i) * c -/ sring
variable [FGap] {z s : ℕ}
def MoS (z s : ℕ) := ((range 1024).filter fun m => moC z s m = 1).image ms
theorem mem_Mo {m} (h : m < 1024) : ms m ∈ MoS z s ↔ moC z s m = 1 := by
  simp only [MoS, mem_image, mem_filter, mem_range]
  --> ⊢ (∃ a, (a < 1024 ∧ moC z s a = 1) ∧ ms a = ms m) ↔ moC z s m = 1
  exact ⟨fun ⟨a, b, c⟩ => (ms_inj b.1 h).1 c ▸ b.2, fun k => ⟨m, ⟨h, k⟩, rfl⟩⟩
theorem Mo_sub {S} (h : S ∈ MoS z s) : S ⊆ II := by obtain ⟨m, -, rfl⟩ := mem_image.1 h; /-> m : ℕ;  h : ms m ∈ MoS z s  ⊢ ms m ⊆ II -/ exact ms_sub m
theorem Mo_pc {m} (hz : z < 3) (hs : s < 4) (h : moC z s m = 1) : pc m = z + 4 := by
  rw [moC] at h; obtain ⟨i, hi, k⟩ := exists_ne_zero_of_sum_ne_zero (h.trans_ne one_ne_zero)
  --> h : (∑ i ∈ range (moN z s), if moL z s i = m then 1 else 0) = 1;  i : ℕ;  hi : i ∈ range (moN z s)
  --> k : (if moL z s i = m then 1 else 0) ≠ 0
  rw [← (ite_ne_right_iff.1 k).1]; /-> ⊢ pc (moL z s i) = z + 4 -/ exact ((F_par z hz s hs).2.2.2.2 i (rg hi)).2
theorem Mo_Cd {Φ : Vec} (hz : z < 3) (hs : s < 4) (h : ∀ S ∉ MoS z s, Φ S = 0) : Φ ∈ Cd (z + 4) := fun S k => h S fun e => by
  --> ⊢ False
  obtain ⟨m, hm, rfl⟩ := ms_ex (Mo_sub e); rw [card_ms, Mo_pc hz hs ((mem_Mo hm).1 e)] at k; /-> m : ℕ;  hm : m < 1024;  k : ↑(z + 4) ≠ ↑z + 4;  e : ms m ∈ MoS z s -/ omega
theorem sum_Mo {Φ : Vec} (hz : z < 3) (hs : s < 4) (h : ∀ S ∉ MoS z s, Φ S = 0) (f : ℕ → ℝ) :
    ∑ i ∈ range (moN z s), f (moL z s i) * Φ (ms (moL z s i)) = ∑ K ∈ range 1024, f K * Φ (ms K) :=
  sum_list (fun K => f K * Φ (ms K)) (fun i hi => ((F_par z hz s hs).2.2.2.2 i hi).1) fun K hK => or_iff_not_imp_left.2 fun k => by
    --> ⊢ f K * Φ (ms K) = 0
    rw [h _ (by rwa [mem_Mo hK, moC]), mul_zero]
theorem Bx1_eq (K L) : Bx1 z K L = ∑ m ∈ range 1024, ∑ p ∈ range 162, ∑ n ∈ range 22, Fm z p n K m * Fm z p n L m * (if pc m = z + 3 then if n < ni p then 0 else (LD z m + eps 0 z (lB p) n)⁻¹ else 0) := by
  rw [Bx1]; sc m _h; split_ifs; swap; /-> m : ℕ;  _h : m ∈ range 1024;  h✝ : ¬pc m = z + 3  ⊢ 0 = ∑ x ∈ range 162, ∑ x_1 ∈ range 22, Fm z x x_1 K m * Fm z x x_1 L m * 0 -/ · simp
  --> m : ℕ;  _h : m ∈ range 1024;  h✝ : pc m = z + 3
  --> ⊢ (∑ p ∈ range 162, if fq p K m = 0 then 0 else ∑ n ∈ range 22, if n < ni p then 0 else Fm z p n K m * Fm z p n L m / (LD z m + eps 0 z (lB p) n)) = ∑ x ∈ range 162, ∑ x_1 ∈ range 22, Fm z x x_1 K m * Fm z x x_1 L m * if x_1 < ni x then 0 else (LD z m + eps 0 z (lB x) x_1)⁻¹
  sc p _h; split_ifs with k; /-> p : ℕ;  _h : p ∈ range 162;  k : fq p K m = 0  ⊢ 0 = ∑ x ∈ range 22, Fm z p x K m * Fm z p x L m * if x < ni p then 0 else (LD z m + eps 0 z (lB p) x)⁻¹ -/ · simp [fq_zero k]
  --> p : ℕ;  _h : p ∈ range 162;  k : ¬fq p K m = 0
  --> ⊢ (∑ n ∈ range 22, …) = ∑ x ∈ range 22, Fm z p x K m * Fm z p x L m * if x < ni p then 0 else (LD z m + eps 0 z (lB p) x)⁻¹
  sc n _h; /-> n : ℕ;  _h : n ∈ range 22  ⊢ (if n < ni p then 0 else …) = Fm z p n K m * Fm z p n L m * if n < ni p then 0 else (LD z m + eps 0 z (lB p) n)⁻¹ -/ split_ifs <;> ring
theorem Bx2_eq (K L) : Bx2 z K L = ∑ m ∈ range 1024, ∑ a ∈ range 10, ∑ b ∈ range 10, ∑ s ∈ range 10, ∑ t ∈ range 10, prm K m a b * prm L m s t * (if pc m = z + 2 then VG z (cls z m) a b s t / 2 else 0) := by
  rw [Bx2, sum_div]; sc m _h; split_ifs; swap; /-> m : ℕ;  _h : m ∈ range 1024;  h✝ : ¬pc m = z + 2  ⊢ 0 / 2 = ∑ x ∈ range 10, ∑ x_1 ∈ range 10, ∑ x_2 ∈ range 10, ∑ x_3 ∈ range 10, prm K m x x_1 * prm L m x_2 x_3 * 0 -/ · simp
  --> m : ℕ;  _h : m ∈ range 1024;  h✝ : pc m = z + 2
  --> ⊢ (∑ a ∈ range 10, ∑ b ∈ range 10, if prm K m a b = 0 then 0 else ∑ s ∈ range 10, ∑ t ∈ range 10, prm K m a b * prm L m s t * VG z (cls z m) a b s t) / 2 = ∑ x ∈ range 10, ∑ x_1 ∈ range 10, ∑ x_2 ∈ range 10, ∑ x_3 ∈ range 10, prm K m x x_1 * prm L m x_2 x_3 * (VG z (cls z m) x x_1 x_2 x_3 / 2)
  simp only [sum_div]; sc a _h; sc b _h; split_ifs with k; /-> a : ℕ;  _h✝ : a ∈ range 10;  b : ℕ;  _h : b ∈ range 10;  k : prm K m a b = 0  ⊢ 0 / 2 = ∑ x ∈ range 10, ∑ x_1 ∈ range 10, prm K m a b * prm L m x x_1 * (VG z (cls z m) a b x x_1 / 2) -/ · simp [k]
  --> a : ℕ;  _h✝ : a ∈ range 10;  b : ℕ;  _h : b ∈ range 10;  k : ¬prm K m a b = 0
  --> ⊢ (∑ s ∈ range 10, …) / 2 = ∑ x ∈ range 10, ∑ x_1 ∈ range 10, prm K m a b * prm L m x x_1 * (VG z (cls z m) a b x x_1 / 2)
  simp only [sum_div]; /-> ⊢ ∑ x ∈ range 10, ∑ i ∈ range 10, prm K m a b * prm L m x i * VG z (cls z m) a b x i / 2 = … -/ sring
namespace Bs
variable (B : Bs z)
theorem dot0 {v : Vec} (h : B.H.Lv (· = 0) v) (u) : dot B.H.M u v = ∑ m ∈ range 1024, u (ms m) * v (ms m) := by
  rw [← B.LS0 fun S => u S * v S, dot_apply, Fk.LS]; sc S _h; split_ifs with k; /-> S : Finset ℕ;  _h : S ∈ B.H.R.powerset;  k : B.H.ex S = 0  ⊢ u S * v S = u S * v S -/ · rfl
  --> S : Finset ℕ;  _h : S ∈ B.H.R.powerset;  k : ¬B.H.ex S = 0  ⊢ u S * v S = 0
  rw [h S k, mul_zero]
theorem gap {Φ : Vec} (hs : s < 4) (h : ∀ S ∉ MoS z s, Φ S = 0) (o : s = z → ∑ m ∈ range 1024, ps0 z m * Φ (ms m) = 0) :
    (dl z + gam z) * dot B.H.M Φ Φ + B.H.LS 0 (fun S => if S ∈ MoS z s then 0 else B.H.op Φ S ^ 2) / Dz z + B.H.Co (dl z) 1 (B.H.op Φ) / mu z s 0 + B.H.Co (dl z) 2 (B.H.op Φ) / mu z s 1 ≤ B.H.Q Φ Φ := by
  have hz := B.hz
  --> hz : z < 3
  have L : B.H.Lv (· = 0) Φ := fun S k => h S fun e => k (B.H.ex_zero.2 (B.HI ▸ Mo_sub e))
  have C := Cd_op B.H.toHam (Mo_Cd hz hs h)
  --> C : B.H.op Φ ∈ Cd (↑z + 4)
  have S := sum_Mo hz hs h
  --> S : ∀ (f : ℕ → ℝ), ∑ i ∈ range (moN z s), f (moL z s i) * Φ (ms (moL z s i)) = ∑ K ∈ range 1024, f K * Φ (ms K)
  obtain ⟨-, -, D, M, -⟩ := F_par z hz s hs
  --> D : 0 < Dz z;  M : ∀ i < 2, 0 < mu z s i ∧ mu z s i < 1
  let Q := QF (moN z s) fun i => Φ (ms (moL z s i))
  have b0 : B.H.LS 0 (fun S => if S ∈ MoS z s then 0 else B.H.op Φ S ^ 2) = Q fun i j => ∑ m ∈ range 1024, Hm z (moL z s i) m * Hm z (moL z s j) m * (if moC z s m = 0 then 1 else 0) := by
    simp only [Q, QF_sum, QF_rk, B.LS0]; sc m hm
    --> m : ℕ;  hm : m ∈ range 1024
    --> ⊢ (if ms m ∈ MoS z s then 0 else B.H.op Φ (ms m) ^ 2) = ((∑ i ∈ range (moN z s), Hm z (moL z s i) m * Φ (ms (moL z s i))) * ∑ i ∈ range (moN z s), Hm z (moL z s i) m * Φ (ms (moL z s i))) * if moC z s m = 0 then 1 else 0
    simp only [S (Hm z · m), mem_Mo (rg hm), B.op_ms L (rg hm)]
    --> ⊢ (if moC z s m = 1 then 0 else (∑ K ∈ range 1024, Hm z K m * Φ (ms K)) ^ 2) = ((∑ K ∈ range 1024, Hm z K m * Φ (ms K)) * ∑ K ∈ range 1024, Hm z K m * Φ (ms K)) * if moC z s m = 0 then 1 else 0
    rcases F_mo m (rg hm) z hz s hs with k | ⟨k, -⟩ <;> simp [k, sq]
  have b1 : B.H.Co (dl z) 1 (B.H.op Φ) ≤ Q (fun i j => Bx1 z (moL z s i) (moL z s j)) + Bxl z s * dot B.H.M Φ Φ := by
    simp only [Q, Bx1_eq, QF_sum, QF_rk]; rw [B.Co1 C, Bxl, sum_mul, ← sum_add_distrib]; sl m hm; split_ifs with k; swap; /-> m : ℕ;  hm : m ∈ range 1024;  k : ¬pc m = z + 3  ⊢ 0 ≤ ∑ x ∈ range 162, ∑ x_1 ∈ range 22, ((∑ i ∈ range (moN z s), Fm z x x_1 (moL z s i) m * Φ (ms (moL z s i))) * ∑ i ∈ range (moN z s), Fm z x x_1 (moL z s i) m * Φ (ms (moL z s i))) * 0 + 0 * ((dot B.H.M) Φ) Φ -/ · simp
    --> m : ℕ;  hm : m ∈ range 1024;  k : pc m = z + 3
    --> ⊢ ∑ p ∈ B.H.X, (ann p) (B.H.op Φ) (ms m) ^ 2 / (LD z m + ef 0 z p) ≤ (∑ x ∈ range 162, ∑ x_1 ∈ range 22, ((∑ i ∈ range (moN z s), Fm z x x_1 (moL z s i) m * Φ (ms (moL z s i))) * ∑ i ∈ range (moN z s), Fm z x x_1 (moL z s i) m * Φ (ms (moL z s i))) * if x_1 < ni x then 0 else (LD z m + eps 0 z (lB x) x_1)⁻¹) + (∑ t ∈ range 1010, lkF z t * |fS m t| * ↑(moC z s (fK m t))) ^ 2 / (LD z m - 30.1) * ((dot B.H.M) Φ) Φ
    rw [sum_congr rfl fun p hp => by rw [B.H.ann_op (B.H.XR hp), L.kill hp, map_zero, zero_add]]
    --> ⊢ ∑ p ∈ B.H.X, (B.H.F p) Φ (ms m) ^ 2 / (LD z m + ef 0 z p) ≤ …
    have l : nm B.Qs (fun p => B.H.F p Φ (ms m)) ≤ (∑ t ∈ range 1010, lkF z t * |fS m t| * moC z s (fK m t)) * √(dot B.H.M Φ Φ) := by
      simp only [B.F_ms L, sum_mul]; refine nm_sum _ fun t ht => ?_
      --> t : ℕ;  ht : t ∈ range 1010
      --> ⊢ (nm B.Qs fun p => B.gV p t * fS m t * Φ (ms (fK m t))) ≤ … * √(((dot B.H.M) Φ) Φ)
      have g := B.gV_leak (rg ht); have g0 := (nm_nn _ _).trans g
      --> g : (nm B.Qs fun q => B.gV q t) ≤ lkF z t;  g0 : 0 ≤ lkF z t
      refine (nm_of (nm_smul (fS m t * Φ (ms (fK m t))) g) fun _ _ => by ring).trans ?_
      --> ⊢ |fS m t * Φ (ms (fK m t))| * lkF z t ≤ lkF z t * |fS m t| * ↑(moC z s (fK m t)) * √(((dot B.H.M) Φ) Φ)
      have : |Φ (ms (fK m t))| ≤ moC z s (fK m t) * √(dot B.H.M Φ Φ) := by
        by_cases e : moC z s (fK m t) = 1
        --> e : moC z s (fK m t) = 1
        · rw [e, Nat.cast_one, one_mul, B.dot0 L]; refine abs_le_sqrt ?_; rw [sq]
          --> ⊢ Φ (ms (fK m t)) * Φ (ms (fK m t)) ≤ ∑ m ∈ range 1024, Φ (ms m) * Φ (ms m)
          exact single_le_sum (f := fun m => Φ (ms m) * Φ (ms m)) (fun _ _ => mul_self_nonneg _) (gr (fK_lt (rg hm) t))
        --> e : ¬moC z s (fK m t) = 1
        · rw [h _ (by rwa [mem_Mo (fK_lt (rg hm) t)]), abs_zero]; /-> ⊢ 0 ≤ ↑(moC z s (fK m t)) * √(((dot B.H.M) Φ) Φ) -/ positivity
      rw [abs_mul]; /-> ⊢ |fS m t| * |Φ (ms (fK m t))| * lkF z t ≤ lkF z t * |fS m t| * ↑(moC z s (fK m t)) * √(((dot B.H.M) Φ) Φ) -/ linarith [mul_le_mul_of_nonneg_left this (mul_nonneg g0 (abs_nonneg (fS m t)))]
    refine (B.X1 (rg hm) k l).trans (le_of_eq (congrArg₂ _ ?_ ?_))
    --> ⊢ (∑ p ∈ range 162, ∑ n ∈ range 22, if n < ni p then 0 else (B.H.F (od p n)) Φ (ms m) ^ 2 / (LD z m + eps 0 z (lB p) n)) = ∑ x ∈ range 162, …
    · sc p hp; sc n hn; rw [S (Fm z p n · m), B.F_od L (rg hp) (rg hn) (rg hm)]; /-> p : ℕ;  hp : p ∈ range 162;  n : ℕ;  hn : n ∈ range 22  ⊢ (if n < ni p then 0 else (∑ K ∈ range 1024, Fm z p n K m * Φ (ms K)) ^ 2 / (LD z m + eps 0 z (lB p) n)) = ((∑ K ∈ range 1024, Fm z p n K m * Φ (ms K)) * ∑ K ∈ range 1024, Fm z p n K m * Φ (ms K)) * if n < ni p then 0 else (LD z m + eps 0 z (lB p) n)⁻¹ -/ split_ifs <;> ring
    --> ⊢ (… * √(((dot B.H.M) Φ) Φ)) ^ 2 / (LD z m - 30.1) = (∑ t ∈ range 1010, lkF z t * |fS m t| * ↑(moC z s (fK m t))) ^ 2 / (LD z m - 30.1) * ((dot B.H.M) Φ) Φ
    · rw [mul_pow, sq_sqrt (by rw [dot_apply]; exact sum_nonneg fun _ _ => mul_self_nonneg _)]; /-> ⊢ … * ((dot B.H.M) Φ) Φ / (LD z m - 30.1) = (∑ t ∈ range 1010, lkF z t * |fS m t| * ↑(moC z s (fK m t))) ^ 2 / (LD z m - 30.1) * ((dot B.H.M) Φ) Φ -/ ring
  have b2 : B.H.Co (dl z) 2 (B.H.op Φ) ≤ Q (fun i j => Bx2 z (moL z s i) (moL z s j)) := by
    simp only [Q, Bx2_eq, QF_sum, QF_rk]; rw [B.Co2 C]; sl m hm; split_ifs with k; swap; /-> m : ℕ;  hm : m ∈ range 1024;  k : ¬pc m = z + 2  ⊢ 0 ≤ ∑ x ∈ range 10, ∑ x_1 ∈ range 10, ∑ x_2 ∈ range 10, ∑ x_3 ∈ range 10, ((∑ i ∈ range (moN z s), prm (moL z s i) m x x_1 * Φ (ms (moL z s i))) * ∑ i ∈ range (moN z s), prm (moL z s i) m x_2 x_3 * Φ (ms (moL z s i))) * 0 -/ · simp
    --> m : ℕ;  hm : m ∈ range 1024;  k : pc m = z + 2
    --> ⊢ (∑ p ∈ B.H.X, ∑ q ∈ B.H.X, pr (B.H.op Φ) (ms m) p q ^ 2 / (LD z m + (ef 1 z p + ef 1 z q))) / 2 ≤ ∑ x ∈ range 10, ∑ x_1 ∈ range 10, ∑ x_2 ∈ range 10, ∑ x_3 ∈ range 10, ((∑ i ∈ range (moN z s), prm (moL z s i) m x x_1 * Φ (ms (moL z s i))) * ∑ i ∈ range (moN z s), prm (moL z s i) m x_2 x_3 * Φ (ms (moL z s i))) * (VG z (cls z m) x x_1 x_2 x_3 / 2)
    obtain ⟨c, l⟩ := ((F_cls m (rg hm) z hz).resolve_left (by omega)).resolve_left (by omega)
    --> c : cls z m < 8;  l : ↑(z + 4 - pc m) * lam z (cls z m) ≤ 2 * LD z m
    rw [show z + 4 - pc m = 2 by omega] at l; push_cast at l
    --> l : 2 * lam z (cls z m) ≤ 2 * LD z m
    simp only [← mul_div_assoc, ← sum_div]; refine div_le_div_of_nonneg_right (le_trans ?_ (B.VG_le c _)) two_pos.le
    --> ⊢ ∑ p ∈ B.H.X, … ≤ ∑ p ∈ B.H.X, ∑ q ∈ B.H.X, (∑ a ∈ range 10, ∑ b ∈ range 10, B.H.V p q (io a) (io b) * ∑ i ∈ range (moN z s), prm (moL z s i) m a b * Φ (ms (moL z s i))) ^ 2 / (lam z (cls z m) + ef 1 z p + ef 1 z q)
    sl p hp; sl q hq
    --> p : ℕ;  hp : p ∈ B.H.X;  q : ℕ;  hq : q ∈ B.H.X
    --> ⊢ pr (B.H.op Φ) (ms m) p q ^ 2 / (LD z m + (ef 1 z p + ef 1 z q)) ≤ (∑ a ∈ range 10, ∑ b ∈ range 10, B.H.V p q (io a) (io b) * ∑ i ∈ range (moN z s), prm (moL z s i) m a b * Φ (ms (moL z s i))) ^ 2 / (lam z (cls z m) + ef 1 z p + ef 1 z q)
    refine (div_le_div_of_nonneg_left (sq_nonneg _) (c := lam z (cls z m) + ef 1 z p + ef 1 z q) (by linarith [B.lam_pos c hp, B.lam_pos c hq]) (by linarith)).trans (le_of_eq (congrArg (· ^ 2 / _) ?_))
    --> ⊢ pr (B.H.op Φ) (ms m) p q = ∑ a ∈ range 10, …
    rw [pr, B.H.ann_op (B.H.XR hp), L.kill hp, map_zero, zero_add, B.H.ann_F (B.H.XR hq), L.kill hq, map_zero, sub_zero, B.G_ms L]
    --> ⊢ ∑ s ∈ range 10, ∑ t ∈ range 10, B.H.V p q (io s) (io t) * pr Φ (ms m) (io s) (io t) = …
    sc a ha; sc b hb; rw [S (prm · m a b), pr, ann_ms (rg hb), ann_ms (rg ha)]
    --> a : ℕ;  ha : a ∈ range 10;  b : ℕ;  hb : b ∈ range 10
    --> ⊢ B.H.V p q (io a) (io b) * (sgA m b * (sgA (flp m b) a * Φ (ms (flp (flp m b) a)))) = B.H.V p q (io a) (io b) * ∑ K ∈ range 1024, prm K m a b * Φ (ms K)
    simp [prm, flp_lt (flp_lt (rg hm) (rg hb)) (rg ha), mul_assoc]
  have q : dot B.H.M (B.H.op Φ) Φ = Q fun i j => Hm z (moL z s i) (moL z s j) := by
    rw [B.dot0 L, sum_congr rfl fun m hm => by rw [B.op_ms L (rg hm), ← S (Hm z · m)], ← S]; simp only [Q, QF, sum_mul]; rw [sum_comm]; /-> ⊢ ∑ y ∈ range (moN z s), ∑ x ∈ range (moN z s), Hm z (moL z s y) (moL z s x) * Φ (ms (moL z s y)) * Φ (ms (moL z s x)) = ∑ i ∈ range (moN z s), ∑ j ∈ range (moN z s), Φ (ms (moL z s i)) * Hm z (moL z s i) (moL z s j) * Φ (ms (moL z s j)) -/ sring
  have n : dot B.H.M Φ Φ = Q fun i j => if i = j then 1 else 0 := by
    rw [B.dot0 L, ← S]; simp only [Q, QF]; sc i hi; /-> i : ℕ;  hi : i ∈ range (moN z s)  ⊢ Φ (ms (moL z s i)) * Φ (ms (moL z s i)) = ∑ j ∈ range (moN z s), (Φ (ms (moL z s i)) * if i = j then 1 else 0) * Φ (ms (moL z s j)) -/ simp [rg hi]
  have g : Q (fun i j => ps0 z (moL z s i) * ps0 z (moL z s j) * if s = z then 1000.0 else 0) = 0 := by
    simp only [Q, QF_rk, S]; split_ifs with k; /-> k : s = z  ⊢ ((∑ K ∈ range 1024, ps0 z K * Φ (ms K)) * ∑ K ∈ range 1024, ps0 z K * Φ (ms K)) * 1000.0 = 0 -/ · simp [o k]
    --> k : ¬s = z  ⊢ ((∑ K ∈ range 1024, ps0 z K * Φ (ms K)) * ∑ K ∈ range 1024, ps0 z K * Φ (ms K)) * 0 = 0
    simp
  have P : 0 ≤ Q (fun i j => Hm z (moL z s i) (moL z s j)) + Q (fun i j => ps0 z (moL z s i) * ps0 z (moL z s j) * if s = z then 1000.0 else 0)
      - Q (fun i j => ∑ m ∈ range 1024, Hm z (moL z s i) m * Hm z (moL z s j) m * (if moC z s m = 0 then 1 else 0)) / Dz z - Q (fun i j => Bx1 z (moL z s i) (moL z s j)) / mu z s 0
      - Q (fun i j => Bx2 z (moL z s i) (moL z s j)) / mu z s 1 - (En z + dl z + gam z + Bxl z s / mu z s 0) * Q (fun i j => if i = j then 1 else 0) := by
    refine (F_gap z hz s hs fun i => Φ (ms (moL z s i))).trans (le_of_eq ?_)
    --> ⊢ ∑ i ∈ range (moN z s), ∑ j ∈ range (moN z s), Φ (ms (moL z s i)) * (fun i j => HMo z s i (moL z s j) + (if s = z then 1000.0 else 0) * (ps0 z (moL z s i) * ps0 z (moL z s j)) - BX z s i j 0 / Dz z - BX z s i j 1 / mu z s 0 - BX z s i j 2 / mu z s 1 - if i = j then En z + dl z + gam z + Bxl z s / mu z s 0 else 0) i j * Φ (ms (moL z s j)) = …
    simp only [Q, QF, sum_div, mul_sum (range (moN z s)), ← sum_add_distrib, ← sum_sub_distrib]; sc i hi; sc j hj
    --> i : ℕ;  hi : i ∈ range (moN z s);  j : ℕ;  hj : j ∈ range (moN z s)  ⊢ (long)
    simp only [show (1000.0:ℝ) = 1000 by norm_num, BX, rg hi, rg hj, and_self, if_true, one_ne_zero, if_false, OfNat.ofNat_ne_zero, OfNat.ofNat_ne_one, HMo, mul_boole]; split_ifs <;> ring
  rw [← q, g, ← b0, ← n] at P; rw [Fk.Q, B.HE]
  --> P : 0 ≤ ((dot B.H.M) (B.H.op Φ)) Φ + 0 - (B.H.LS 0 fun S => if S ∈ MoS z s then 0 else B.H.op Φ S ^ 2) / Dz z - … - … - … * ((dot B.H.M) Φ) Φ
  --> ⊢ … ≤ ((dot B.H.M) (B.H.op Φ)) Φ - En z * ((dot B.H.M) Φ) Φ
  have := div_le_div_of_nonneg_right b1 (M 0 (by omega)).1.le; have k := div_le_div_of_nonneg_right b2 (M 1 (by omega)).1.le
  --> this : B.H.Co (dl z) 1 (B.H.op Φ) / mu z s 0 ≤ ((Q fun i j => Bx1 z (moL z s i) (moL z s j)) + Bxl z s * ((dot B.H.M) Φ) Φ) / mu z s 0
  --> k : B.H.Co (dl z) 2 (B.H.op Φ) / mu z s 1 ≤ (Q fun i j => Bx2 z (moL z s i) (moL z s j)) / mu z s 1
  clear g; linear_combination P + this + k
theorem par_ms {σ : Fin 3 → Bool} {v : Vec} (h : VPar B.b σ v) {m} (k : v (ms m) ≠ 0) (j : Fin 3) :
    (bit m (![8, 4, 6] j) + bit m (![9, 5, 7] j)) % 2 = (σ j).toNat := by
  have := h _ j (fun p => if oi p / 2 - 1 = ![3, 1, 2] j then -1 else 1) k fun p hp y => by
    --> p : ℕ;  hp : p ∈ ms m;  y : Space
    --> ⊢ B.b (p / 2) ((Rf j) y) = (if oi p / 2 - 1 = ![3, 1, 2] j then -1 else 1) * B.b (p / 2) y
    obtain ⟨a, ha, rfl⟩ := II_ex (ms_sub m hp)
    --> a : ℕ;  ha : a < 10;  hp : io a ∈ ms m
    --> ⊢ B.b (io a / 2) ((Rf j) y) = (if oi (io a) / 2 - 1 = ![3, 1, 2] j then -1 else 1) * B.b (io a / 2) y
    simp only [oi_io a ha, B.b_io ha, phi, orb, mul_sum, mon, LinearIsometryEquiv.norm_map, YP_ev]
    --> ⊢ ∑ x ∈ range 22, oc z (lA (a / 2 - 1)) (ir (2 * (a / 2)) % 2) x * (ny (a / 2 - 1) * ev (YR (a / 2 - 1)) ((Rf j) y) * (‖y‖ ^ x * Ee ‖y‖)) = ∑ i ∈ range 22, (if a / 2 - 1 = ![3, 1, 2] j then -1 else 1) * (oc z (lA (a / 2 - 1)) (ir (2 * (a / 2)) % 2) i * (ny (a / 2 - 1) * ev (YR (a / 2 - 1)) y * (‖y‖ ^ i * Ee ‖y‖)))
    have : ev (YR (a / 2 - 1)) (Rf j y) = (if a / 2 - 1 = ![3, 1, 2] j then -1 else 1) * ev (YR (a / 2 - 1)) y := by
      have l : a / 2 - 1 < 4 := by omega
      generalize a / 2 - 1 = A at l; /-> A : ℕ;  l : A < 4  ⊢ ev (YR A) ((Rf j) y) = (if A = ![3, 1, 2] j then -1 else 1) * ev (YR A) y -/ interval_cases A <;> fin_cases j <;> simp [YR_tab, Rf_apply]
    rw [this]; /-> ⊢ ∑ x ∈ range 22, … * (ny (a / 2 - 1) * (… * ev (YR (a / 2 - 1)) y) * (‖y‖ ^ x * Ee ‖y‖)) = ∑ i ∈ range 22, (if a / 2 - 1 = ![3, 1, 2] j then -1 else 1) * … -/ sring
  --> this : (∏ p ∈ ms m, if oi p / 2 - 1 = ![3, 1, 2] j then -1 else 1) = sgB (σ j)
  rw [prod_in, prod_congr rfl fun a ha => by rw [oi_io a (rg ha)]] at this
  --> this : ∏ a ∈ range 10, (if a / 2 - 1 = ![3, 1, 2] j then -1 else 1) ^ bit m a = sgB (σ j)
  have e : (-1 : ℝ) ^ (bit m (![8, 4, 6] j) + bit m (![9, 5, 7] j)) = sgB (σ j) := by
    rw [← this]; /-> ⊢ … = ∏ a ∈ range 10, (if a / 2 - 1 = ![3, 1, 2] j then -1 else 1) ^ bit m a -/ fin_cases j <;> simp [prod_range_succ, pow_add]
  rw [neg_one_pow_eq_pow_mod_two] at e
  --> e : (-1) ^ ((bit m (![8, 4, 6] j) + bit m (![9, 5, 7] j)) % 2) = sgB (σ j)
  rcases Nat.mod_two_eq_zero_or_one (bit m (![8, 4, 6] j) + bit m (![9, 5, 7] j)) with a | a <;> rw [a] at e ⊢ <;> revert e <;> cases σ j <;> norm_num [sgB]
theorem _root_.GA.pcs_ms (m s) : #{p ∈ ms m | spn p = s} = pcs m s := by
  rw [card_filter, sum_in, pcs]; sc a _h; /-> a : ℕ;  _h : a ∈ range 10  ⊢ (if bit m a = 1 then if spn (io a) = s then 1 else 0 else 0) = if a % 2 = s then bit m a else 0 -/ rcases bit_01 m a with k | k <;> simp [k, spn, io_mod]
end Bs
end GA
end
end

-- Module NLow
def NLow.Facts : Prop :=
  (∀ «z» : ℕ, «z» < (3 : ℕ) → (∀ «m» : ℕ, «m» < (1024 : ℕ) → ((Numerics.«ps0» «z» «m») = (0 : ℝ)))) ∧
  (∀ «z» : ℕ, «z» < (3 : ℕ) → (∀ «m» : ℕ, «m» < (1024 : ℕ) → (((Numerics.«up0» «z» «m») = (0 : ℝ)) ∨ (((Numerics.«spk» «z» (Numerics.«pcs» «m» (0 : ℕ)) (Numerics.«pcs» «m» (1 : ℕ))) = (1 : ℕ)) ∧ ((Numerics.«pc» «m») = («z» + (4 : ℕ))))))) ∧
  True
section
class FLow : Prop extends FGap where
  hLow : NLow.Facts
theorem F_ps00 [FLow] : type_of% ((id FLow.hLow : NLow.Facts).1) := (id FLow.hLow : NLow.Facts).1
theorem F_up0 [FLow] : type_of% ((id FLow.hLow : NLow.Facts).2.1) := (id FLow.hLow : NLow.Facts).2.1
end

-- Module Lower
section
noncomputable section
namespace GA
open QM QM.CI Finset Real MeasureTheory Filter Topology Numerics
set_option maxHeartbeats 200000
variable [FLow] {z s : ℕ}
theorem Bs.lower (B : Bs z) {v : Vec} {σ : Fin 3 → Bool} (hs : s < 4) (hv : v ∈ sector (2 * B.N) spn ((z+5)/2) ((z+4)/2))
    (hp : VPar B.b σ v) (h : (σ 0).toNat = s / 2 ∧ (σ 1).toNat = s / 2 ∧ (σ 2).toNat = s % 2) : 0 ≤ B.H.Q v v := by
  have hz := B.hz
  --> hz : z < 3
  obtain ⟨d, g, D, M, -⟩ := F_par z hz s hs
  --> d : 0 < dl z;  g : 0 < gam z;  D : 0 < Dz z;  M : ∀ i < 2, 0 < mu z s i ∧ mu z s i < 1
  obtain ⟨Φ, hΦ⟩ : ∃ Φ : Vec, ∀ S, Φ S = if S ∈ MoS z s then v S else 0 := ⟨_, fun _ => rfl⟩
  obtain ⟨η, hη⟩ : ∃ Φ : Vec, ∀ S, Φ S = if S ∈ MoS z s then 0 else v S := ⟨_, fun _ => rfl⟩
  have e : Φ + η = v := by ext S; rw [Pi.add_apply, hΦ, hη]; /-> S : Finset ℕ  ⊢ ((if S ∈ MoS z s then v S else 0) + if S ∈ MoS z s then 0 else v S) = v S -/ split_ifs <;> simp
  have P : ∀ S ∉ MoS z s, Φ S = 0 := fun S k => by rw [hΦ, if_neg k]
  have V := mem_sector.1 hv
  --> V : ∀ (A : Finset ℕ), v A ≠ 0 → A ⊆ range (2 * B.N) ∧ #A = (z + 5) / 2 + (z + 4) / 2 ∧ #({p ∈ A | spn p = 0}) = (z + 5) / 2 ∧ #({p ∈ A | spn p = 1}) = (z + 4) / 2
  have := B.H.core (Ψ := 0) (τ := 0) (r := 0) (Φ := Φ) (η := η) (Mo := MoS z s) (c := 0) (θ := 1) (d := dl z) (e := 0) one_pos g D (M 0 (by omega)) (M 1 (by omega))
    (fun S k => B.HI ▸ Mo_sub k) P (fun S k => by rw [hη, if_pos k]) ?_ ?_ (fun _ _ _ => rfl) ?_
    (B.gap hs P fun _ => sum_eq_zero fun m hm => by rw [F_ps00 z hz m (rg hm), zero_mul])
  --> this : 0 ^ 2 * (B.H.Q 0 0 - 0 - (B.H.Br 0 0 + (B.H.LS 0 fun x => 0 x ^ 2) / gam z + B.H.Co (dl z) 1 0 / (1 - mu z s 0) + B.H.Co (dl z) 2 0 / (1 - mu z s 1) + B.H.Co (dl z) 3 0 + B.H.Co (dl z) 4 0) / 1) ≤ B.H.Q (0 • 0 + (Φ + η)) (0 • 0 + (Φ + η))
  · rwa [zero_smul, zero_add, e, zero_pow two_ne_zero, zero_mul] at this
  --> ⊢ ∀ S ⊆ B.H.R, 1 ≤ B.H.ex S → dl z < B.H.D S ∨ η S = 0 ∧ 0 S = 0 ∧ B.H.op Φ S = 0
  · intro S a b
    --> S : Finset ℕ;  a : S ⊆ B.H.R;  b : 1 ≤ B.H.ex S
    by_cases c : #S = z + 4
    --> c : #S = z + 4
    · exact .inl (B.D_gt a c b)
    --> c : ¬#S = z + 4
    refine .inr ⟨?_, rfl, Cd_op B.H.toHam (Mo_Cd hz hs P) S (by omega)⟩
    --> ⊢ η S = 0
    have : v S = 0 := by by_contra k; have := (V S k).2.1; /-> k : ¬v S = 0;  this : #S = (z + 5) / 2 + (z + 4) / 2  ⊢ False -/ omega
    rw [hη, this, ite_self]
  --> ⊢ ∀ S ⊆ B.H.I, η S ≠ 0 → dl z + gam z + Dz z ≤ B.H.D S
  · intro S a b
    --> S : Finset ℕ;  a : S ⊆ B.H.I;  b : η S ≠ 0
    obtain ⟨m, hm, rfl⟩ := ms_ex (B.HI ▸ a)
    --> m : ℕ;  hm : m < 1024;  a : ms m ⊆ B.H.I;  b : η (ms m) ≠ 0  ⊢ dl z + gam z + Dz z ≤ B.H.D (ms m)
    rw [B.H.D_zero a, B.He0, B.Lam_ms]
    --> ⊢ dl z + gam z + Dz z ≤ LAM 0 z m
    rw [hη] at b; split_ifs at b with k; /-> k : ms m ∈ MoS z s;  b : 0 ≠ 0 -/ · exact absurd rfl b
    --> k : ms m ∉ MoS z s;  b : v (ms m) ≠ 0
    rcases F_mo m hm z hz s hs with o | ⟨-, ⟨o, -⟩ | o⟩
    --> o : moC z s m = 1
    · exact absurd ((mem_Mo hm).2 o) k
    swap; /-> o : dl z + gam z + Dz z ≤ LAM 0 z m -/ · exact o
    --> o : sek z s m = 0
    obtain ⟨-, -, u, w⟩ := V _ b
    --> u : #({p ∈ ms m | spn p = 0}) = (z + 5) / 2;  w : #({p ∈ ms m | spn p = 1}) = (z + 4) / 2
    rw [pcs_ms] at u w
    --> u : pcs m 0 = (z + 5) / 2;  w : pcs m 1 = (z + 4) / 2
    have p0 : (bit m 8 + bit m 9) % 2 = _ := B.par_ms hp b 0
    --> p0 : (bit m 8 + bit m 9) % 2 = (σ 0).toNat
    have p1 : (bit m 4 + bit m 5) % 2 = _ := B.par_ms hp b 1
    --> p1 : (bit m 4 + bit m 5) % 2 = (σ 1).toNat
    have p2 : (bit m 6 + bit m 7) % 2 = _ := B.par_ms hp b 2
    --> p2 : (bit m 6 + bit m 7) % 2 = (σ 2).toNat
    rw [sek, if_pos ⟨by rw [spk, if_pos ⟨u, w⟩], p1.trans h.2.1, p0.trans h.1, p2.trans h.2.2⟩] at o
    --> o : 1 = 0
    omega
  --> ⊢ 0 ≤ 2 * 0 * (B.H.Q 0 (Φ + η) - ((dot B.H.M) 0) (Φ + η) - B.H.Br 0 (Φ + η)) + 0 ^ 2 * 0 + (1 - 1) * B.H.Q (Φ + η) (Φ + η) + 1 * dl z * ((dot B.H.M) (Φ + η)) (Φ + η)
  · have : 0 ≤ dot B.H.M (Φ + η) (Φ + η) := by rw [dot_apply]; /-> ⊢ 0 ≤ ∑ A ∈ (range B.H.M).powerset, (Φ + η) A * (Φ + η) A -/ exact sum_nonneg fun _ _ => mul_self_nonneg _
    linarith [mul_nonneg d.le this]

theorem lowerE (hz : z < 3) : En z ≤ (molecule (z + 4) ((z+5)/2) nuclei).groundEnergy := by
  have hN : (z+5)/2 + (z+4)/2 = z + 4 := by omega
  refine (regular_molecule _ _ _).le_groundEnergy_iff.2 (lower_of hN (ob_on z) fun t => ?_)
  --> t : Fin 3 → Bool
  --> ⊢ ∃ σ, ∀ (n : ℕ) (b : ℕ → Space → ℝ), Ext 1782 (ob z) n b → ∀ v ∈ sector (2 * n) spn ((z + 5) / 2) ((z + 4) / 2), VPar b (t ∘ ⇑σ) v → 0 ≤ form (SE (z + 4) ((z + 5) / 2) (En z)) (wv (z + 4) ((z + 5) / 2) n b v) (wv (z + 4) ((z + 5) / 2) n b v)
  have : ∃ σ : Equiv.Perm (Fin 3), t (σ 0) = t (σ 1) := by
    by_cases a : t 0 = t 1; /-> a : t 0 = t 1 -/ · exact ⟨1, a⟩
    --> a : ¬t 0 = t 1
    by_cases b : t 0 = t 2; /-> b : t 0 = t 2 -/ · exact ⟨Equiv.swap 1 2, b⟩
    --> b : ¬t 0 = t 2
    refine ⟨Equiv.swap 0 2, show t 2 = t 1 from ?_⟩
    --> ⊢ t 2 = t 1
    revert a b; /-> ⊢ ¬t 0 = t 1 → ¬t 0 = t 2 → t 2 = t 1 -/ cases t 0 <;> cases t 1 <;> cases t 2 <;> simp
  obtain ⟨σ, h⟩ := this
  --> σ : Equiv.Perm (Fin 3);  h : t (σ 0) = t (σ 1)
  refine ⟨σ, fun n b e v hv hp => ?_⟩
  --> n : ℕ;  b : ℕ → Space → ℝ;  e : Ext 1782 (ob z) n b;  v : Vec
  --> hv : v ∈ sector (2 * n) spn ((z + 5) / 2) ((z + 4) / 2);  hp : VPar b (t ∘ ⇑σ) v
  let B : Bs z := ⟨n, b, hz, e⟩
  have a := Bool.toNat_le (t (σ 1)); have c := Bool.toNat_le (t (σ 2))
  --> a : (t (σ 1)).toNat ≤ 1;  c : (t (σ 2)).toNat ≤ 1
  refine (B.lower (s := 2 * (t (σ 1)).toNat + (t (σ 2)).toNat) (by omega) hv hp ?_).trans_eq (B.form_Q hN hv).symm
  --> ⊢ ((t ∘ ⇑σ) 0).toNat = (2 * (t (σ 1)).toNat + (t (σ 2)).toNat) / 2 ∧ ((t ∘ ⇑σ) 1).toNat = (2 * (t (σ 1)).toNat + (t (σ 2)).toNat) / 2 ∧ ((t ∘ ⇑σ) 2).toNat = (2 * (t (σ 1)).toNat + (t (σ 2)).toNat) % 2
  simp only [Function.comp, h]; /-> ⊢ (t (σ 1)).toNat = … ∧ (t (σ 1)).toNat = … ∧ (t (σ 2)).toNat = … -/ omega

theorem Bs.upper (B : Bs z) {v : Vec} (hv : v ∈ sector (2 * B.N) spn ((z+5)/2) ((z+4)/2)) {E : ℝ}
    (h : dot B.H.M (B.H.op v) v - E * dot B.H.M v v < 0) : (molecule (z + 4) ((z+5)/2) nuclei).groundEnergy < E := by
  have hN : (z+5)/2 + (z+4)/2 = z + 4 := by omega
  have o : SpinOrbitals (2 * B.N) spn (sb B.b) := spinO B.e.o
  have T : Trial (wv (z+4) ((z+5)/2) B.N B.b v) := trial_wave o
  refine (regular_molecule _ _ _).groundEnergy_lt ((smoothable_pauli _).admits T pauli_wave) ?_
  --> ⊢ ….energy (wv (z + 4) ((z + 5) / 2) B.N B.b v) < E * ∫ (x : Config (z + 4)), wv (z + 4) ((z + 5) / 2) B.N B.b v x ^ 2
  have := B.form_Q hN hv
  --> this : form (SE (z + 4) ((z + 5) / 2) (En z)) (wv (z + 4) ((z + 5) / 2) B.N B.b v) (wv (z + 4) ((z + 5) / 2) B.N B.b v) = B.H.Q v v
  rw [SE_form T T, form_self, overlap_wave o hN hv hv, Fk.Q, B.HE] at this
  --> this : (molecule (z + 4) ((z + 5) / 2) nuclei).energy … - En z * ((dot (2 * B.N)) v) v = ((dot B.H.M) (B.H.op v)) v - En z * ((dot B.H.M) v) v
  simp only [sq]; rw [overlap_wave o hN hv hv]; rw [B.HM] at h this
  --> h : ((dot (2 * B.N)) (B.H.op v)) v - E * ((dot (2 * B.N)) v) v < 0
  --> this : … = ((dot (2 * B.N)) (B.H.op v)) v - En z * ((dot (2 * B.N)) v) v
  --> ⊢ … < E * ((dot (2 * B.N)) v) v
  linarith

def mkV (x : ℕ → ℝ) : Vec := fun S => ∑ m ∈ range 1024, if S = ms m then x m else 0
lemma mkV_ms (x) {m} (h : m < 1024) : mkV x (ms m) = x m := by
  rw [mkV, sum_eq_single_of_mem m (gr h) fun n hn k => if_neg fun e => k ((ms_inj h (rg hn)).1 e).symm, if_pos rfl]
lemma mkV_ne {x S} (h : mkV x S ≠ 0) : ∃ m < 1024, S = ms m ∧ x m ≠ 0 := by
  rw [mkV] at h
  --> h : (∑ m ∈ range 1024, if S = ms m then x m else 0) ≠ 0
  obtain ⟨m, hm, k⟩ := exists_ne_zero_of_sum_ne_zero h
  --> m : ℕ;  hm : m ∈ range 1024;  k : (if S = ms m then x m else 0) ≠ 0
  exact ⟨m, rg hm, ite_ne_right_iff.1 k⟩
attribute [irreducible] mkV
lemma Bs.mkV_Lv (B : Bs z) (x) : B.H.Lv (· = 0) (mkV x) := fun S k => by
  --> ⊢ mkV x S = 0
  by_contra h; obtain ⟨m, -, rfl, -⟩ := mkV_ne h; /-> m : ℕ;  k : ¬(fun x => x = 0) (B.H.ex (ms m));  h : ¬mkV x (ms m) = 0  ⊢ False -/ exact k (B.ex_ms m)
lemma Bs.mkV_sec (B : Bs z) {x : ℕ → ℝ} {u d} (h : ∀ m < 1024, x m ≠ 0 → pc m = u + d ∧ pcs m 0 = u ∧ pcs m 1 = d) : mkV x ∈ sector (2 * B.N) spn u d := by
  refine mem_sector.2 fun S k => ?_
  --> S : Finset ℕ;  k : mkV x S ≠ 0
  --> ⊢ S ⊆ range (2 * B.N) ∧ #S = u + d ∧ #({p ∈ S | spn p = 0}) = u ∧ #({p ∈ S | spn p = 1}) = d
  obtain ⟨m, hm, rfl, k⟩ := mkV_ne k
  --> m : ℕ;  hm : m < 1024;  k✝ : x m ≠ 0;  k : mkV x (ms m) ≠ 0
  --> ⊢ ms m ⊆ range (2 * B.N) ∧ #(ms m) = u + d ∧ #({p ∈ ms m | spn p = 0}) = u ∧ #({p ∈ ms m | spn p = 1}) = d
  rw [card_ms, pcs_ms, pcs_ms]
  --> ⊢ ms m ⊆ range (2 * B.N) ∧ pc m = u + d ∧ pcs m 0 = u ∧ pcs m 1 = d
  exact ⟨(ms_sub m).trans (by rw [← B.HM, ← B.HI]; exact B.H.hI), h m hm (mkV_ms x hm ▸ k)⟩
lemma Bs.up0_sec (B : Bs z) : mkV (up0 z) ∈ sector (2 * B.N) spn ((z+5)/2) ((z+4)/2) := B.mkV_sec fun m hm k => by
  --> ⊢ pc m = (z + 5) / 2 + (z + 4) / 2 ∧ pcs m 0 = (z + 5) / 2 ∧ pcs m 1 = (z + 4) / 2
  obtain ⟨a, b⟩ := (F_up0 z B.hz m hm).resolve_left k
  --> a : spk z (pcs m 0) (pcs m 1) = 1;  b : pc m = z + 4
  rw [spk] at a; split_ifs at a with c
  --> c : pcs m 0 = (z + 5) / 2 ∧ pcs m 1 = (z + 4) / 2;  a : 1 = 1
  exact ⟨by omega, c⟩
lemma Bs.up0_en (B : Bs z) : dot B.H.M (B.H.op (mkV (up0 z))) (mkV (up0 z)) - Eu z * dot B.H.M (mkV (up0 z)) (mkV (up0 z)) = U00 z := by
  rw [B.dot0 (B.mkV_Lv _), B.dot0 (B.mkV_Lv _), U00]
  --> ⊢ ∑ m ∈ range 1024, B.H.op (mkV (up0 z)) (ms m) * mkV (up0 z) (ms m) - Eu z * ∑ m ∈ range 1024, mkV (up0 z) (ms m) * mkV (up0 z) (ms m) = (∑ m ∈ range 1024, if spk z (pcs m 0) (pcs m 1) = 1 then (∑ K ∈ range 1024, Hm z K m * up0 z K) * up0 z m else 0) - Eu z * ∑ m ∈ range 1024, up0 z m * up0 z m
  refine congrArg₂ _ (sum_congr rfl fun m hm => ?_) (congrArg _ (sum_congr rfl fun m hm => by rw [mkV_ms _ (rg hm)]))
  --> m : ℕ;  hm : m ∈ range 1024
  --> ⊢ B.H.op (mkV (up0 z)) (ms m) * mkV (up0 z) (ms m) = if spk z (pcs m 0) (pcs m 1) = 1 then (∑ K ∈ range 1024, Hm z K m * up0 z K) * up0 z m else 0
  rw [B.op_ms (B.mkV_Lv _) (rg hm), mkV_ms _ (rg hm), sum_congr rfl fun m hm => by rw [mkV_ms _ (rg hm)]]
  --> ⊢ (∑ m_1 ∈ range 1024, Hm z m_1 m * up0 z m_1) * up0 z m = …
  by_cases c : spk z (pcs m 0) (pcs m 1) = 1
  --> c : spk z (pcs m 0) (pcs m 1) = 1
  · rw [if_pos c]
  --> c : ¬spk z (pcs m 0) (pcs m 1) = 1
  · rw [if_neg c, (F_up0 z B.hz m (rg hm)).resolve_right fun k => c k.1, mul_zero]
def Bs0 (hz : z < 3) : Bs z := ⟨1782, ob z, hz, ⟨ob_on z, le_rfl, fun _ _ => rfl⟩⟩
end GA
end
end

-- Module Twb
section
noncomputable section
namespace GA
open QM QM.CI Finset Real MeasureTheory Filter Topology Numerics
set_option maxHeartbeats 200000
variable [FGap] {z : ℕ}
def Sg (m y c : ℝ) : Particles 2 := sys ![1, m] fun x => y * vn 1 (x 0) + m * y * vn 1 (x 1) + c * kc 1 x
def S0 : Particles 2 := sys 0 fun _ => 1
def WW (x : Config 2) : ℝ := 1 + 31 * (1 / ‖x 0 - 0‖) + 31 * (1 / ‖x 1 - 0‖) + 1 / ‖x 0 - x 1‖
theorem vn1 (x) : vn 1 x = -31 * (1 / ‖x - 0‖) := by simp [vn]; /-> ⊢ -31 / ‖x‖ = -(31 * ‖x‖⁻¹) -/ ring
@[fun_prop] theorem vn_w2 (i : Fin 2) : Weight fun x : Config 2 => vn 1 (x i) := by simp only [vn1]; /-> ⊢ Weight fun x => -31 * (1 / ‖x i - 0‖) -/ fun_prop
theorem Sg_w (m y c) : Weight (Sg m y c).potential := by simp only [Sg, sys]; /-> ⊢ Weight fun x => y * vn 1 (x 0) + m * y * vn 1 (x 1) + c * kc 1 x -/ fun_prop
theorem WW_ok : WOK WW := ⟨by unfold WW; fun_prop, fun x => by simp only [WW, add_assoc, le_add_iff_nonneg_right]; /-> ⊢ 0 ≤ 31 * (1 / ‖x 0 - 0‖) + (31 * (1 / ‖x 1 - 0‖) + 1 / ‖x 0 - x 1‖) -/ positivity⟩
theorem S0_b : Below S0 WW := WW_ok.ov
theorem S1_eq : S1 = Sg 0 1 0 := by simp [S1, Sg]
theorem S12_eq : S12 = Sg 1 1 1 := by
  simp only [S12, Sg, kc1, one_mul]; congr 1; ext i; /-> i : Fin 2  ⊢ 1 i = ![1, 1] i -/ fin_cases i <;> rfl
theorem Sg_b {m : ℝ} (h : m = 0 ∨ m = 1) : Below (Sg m 1 m) WW := by
  refine ⟨Sg_w _ _ _, fun i => by fin_cases i <;> simp [Sg, sys, h], fun x => ?_⟩
  --> x : Fin 2 → Space  ⊢ |(Sg m 1 m).potential x| ≤ WW x
  have p (y : Space) : 0 ≤ 1 / ‖y‖ := by positivity
  simp only [Sg, sys, WW, vn1, kc1, abs_le]
  --> ⊢ -(1 + 31 * (1 / ‖x 0 - 0‖) + 31 * (1 / ‖x 1 - 0‖) + 1 / ‖x 0 - x 1‖) ≤ 1 * (-31 * (1 / ‖x 0 - 0‖)) + m * 1 * (-31 * (1 / ‖x 1 - 0‖)) + m * (1 / ‖x 0 - x 1‖) ∧ 1 * (-31 * (1 / ‖x 0 - 0‖)) + m * 1 * (-31 * (1 / ‖x 1 - 0‖)) + m * (1 / ‖x 0 - x 1‖) ≤ 1 + 31 * (1 / ‖x 0 - 0‖) + 31 * (1 / ‖x 1 - 0‖) + 1 / ‖x 0 - x 1‖
  rcases h with rfl | rfl <;> constructor <;> linarith [p (x 0 - 0), p (x 1 - 0), p (x 0 - x 1)]
theorem form_ex {f : Config 2 → ℝ} (h : Trial f) (S : Particles 2) (a b c d : ℝ)
    (k : ∀ x, S.potential x = a + b * (1 / ‖x 0 - 0‖) + c * (1 / ‖x 1 - 0‖) + d * (1 / ‖x 0 - x 1‖)) :
    form S f f = (∫ x, gradSqOf 0 f x) / (2 * S.mass 0) + (∫ x, gradSqOf 1 f x) / (2 * S.mass 1) + (a * (∫ x, f x ^ 2) + b * (∫ x, 1 / ‖x 0 - 0‖ * f x ^ 2) + c * (∫ x, 1 / ‖x 1 - 0‖ * f x ^ 2) + d * ∫ x, 1 / ‖x 0 - x 1‖ * f x ^ 2) := by
  rw [form_eq (by rw [funext k]; fun_prop) h h, Fin.sum_univ_two]
  --> ⊢ ∑ k, (∫ (x : Config 2), pd (unitOf 0 k) f x * pd (unitOf 0 k) f x) / (2 * S.mass 0) + ∑ k, (∫ (x : Config 2), pd (unitOf 1 k) f x * pd (unitOf 1 k) f x) / (2 * S.mass 1) + ∫ (x : Fin 2 → Space), S.potential x * (f x * f x) = …
  simp only [k, add_mul, mul_assoc, gradSqOf, sq]
  simp (disch := fun_prop) only [integral_add, integral_finsetSum, integral_const_mul, sum_div]
theorem hardy2 {f : Config 2 → ℝ} (h : Trial f) : form (sys 1 WW) f f ≤ 34 * (form (Sg 1 1 1) f f + 1980 * form S0 f f) ∧ 0 ≤ form (Sg 0 0 (-34)) f f + 578 * form S0 f f := by
  have T (f : Config 2 → ℝ) (t : Test f) : form (sys 1 WW) f f ≤ 34 * (form (Sg 1 1 1) f f + 1980 * form S0 f f) ∧ 0 ≤ form (Sg 0 0 (-34)) f f + 578 * form S0 f f := by
    have h : Trial f := t.trial
    have e (m y c) := form_ex h (Sg m y c) 0 (-31 * y) (-31 * m * y) c fun x => by simp only [Sg, sys, vn1, kc1]; /-> m y c : ℝ;  x : Fin 2 → Space  ⊢ y * (-31 * (1 / ‖x 0 - 0‖)) + m * y * (-31 * (1 / ‖x 1 - 0‖)) + c * (1 / ‖x 0 - x 1‖) = 0 + -31 * y * (1 / ‖x 0 - 0‖) + -31 * m * y * (1 / ‖x 1 - 0‖) + c * (1 / ‖x 0 - x 1‖) -/ ring
    --> e : ∀ (m y c : ℝ), form (Sg m y c) f f = (∫ (x : Config 2), gradSqOf 0 f x) / (2 * (Sg m y c).mass 0) + (∫ (x : Config 2), gradSqOf 1 f x) / (2 * (Sg m y c).mass 1) + ((((0 * ∫ (x : Config 2), f x ^ 2) + -31 * y * ∫ (x : Config 2), 1 / ‖x 0 - 0‖ * f x ^ 2) + -31 * m * y * ∫ (x : Config 2), 1 / ‖x 1 - 0‖ * f x ^ 2) + c * ∫ (x : Config 2), 1 / ‖x 0 - x 1‖ * f x ^ 2)
    rw [e, e, form_ex h S0 1 0 0 0 fun x => by simp [S0, sys], form_ex h (sys 1 WW) 1 31 31 1 fun x => by simp [WW, sys]]
    simp only [Sg, S0, sys, Pi.one_apply, Pi.zero_apply, Matrix.cons_val_zero, Matrix.cons_val_one, mul_zero, div_zero, mul_one]
    have g (i) : 0 ≤ ∫ x, gradSqOf i f x := integral_nonneg fun x => by unfold gradSqOf; /-> i : Fin 2;  x : Config 2  ⊢ 0 x ≤ ∑ k, pd (unitOf i k) f x ^ 2 -/ positivity
    have n : 0 ≤ ∫ x, f x ^ 2 := by positivity
    have v : 0 ≤ ∫ x, 1 / ‖x 0 - x 1‖ * f x ^ 2 := by positivity
    constructor
    · linarith [coulomb_nucleus_le t 0 0 62, coulomb_nucleus_le t 1 0 62, g 0, g 1]
    · linarith [coulomb_pair_le t (i := 0) (j := 1) (by decide) 34]
  obtain ⟨F, a⟩ : ∃ F, Approximates F f := by first | exact ⟨_, h.approximates⟩ | exact h.approximates
  have L {S : Particles 2} (w : Weight S.potential) := a.tendsto_form a w
  --> L : ∀ {S : Particles 2}, Weight S.potential → Tendsto (fun n => form S (F n) (F n)) atTop (𝓝 (form S f f))
  exact ⟨le_of_tendsto_of_tendsto' (L WW_ok.self.w) (((L (Sg_w _ _ _)).add ((L S0_b.w).const_mul _)).const_mul _) fun n => (T _ (a.test n)).1,
    ge_of_tendsto' ((L (Sg_w _ _ _)).add ((L S0_b.w).const_mul _)) fun n => (T _ (a.test n)).2⟩
theorem sum_spin (n) (f : ℕ → ℝ) : ∑ p ∈ range (2 * n), f p = ∑ s ∈ range 2, ∑ i ∈ range n, f (2 * i + s) := by
  rw [sum_comm]; induction n with
  --> ⊢ ∑ p ∈ range (2 * 0), f p = ∑ y ∈ range 0, ∑ x ∈ range 2, f (2 * y + x)
  | zero => simp
  --> h : ∑ p ∈ range (2 * n), f p = ∑ y ∈ range n, ∑ x ∈ range 2, f (2 * y + x)
  --> ⊢ ∑ p ∈ range (2 * (n + 1)), f p = ∑ y ∈ range (n + 1), ∑ x ∈ range 2, f (2 * y + x)
  | succ n h => rw [Nat.mul_succ, sum_range_add, h, sum_range_succ _ n]
theorem sp_md {s} (h : s ∈ range 2) (i) : (2 * i + s) % 2 = s ∧ (2 * i + s) / 2 = i := by have := rg h; /-> this : s < 2 -/ omega
abbrev SF := ℕ → ℕ → Config 2 → ℝ
namespace Bs
variable (B : Bs z)
theorem form_bb {i j k l} (hi : i ∈ range B.N) (hj : j ∈ range B.N) (hk : k ∈ range B.N) (hl : l ∈ range B.N) {m : ℝ} (hm : m = 0 ∨ m = 1) (y : ℕ) (c) :
    form (Sg m y c) (bb B.b i j) (bb B.b k l) = form₁ (vn y) (B.b i) (B.b k) * (if j = l then 1 else 0) + m * ((if i = k then 1 else 0) * form₁ (vn y) (B.b j) (B.b l)) + c * B.W 1 i j k l := by
  have o := B.e.o
  --> o : Orbitals B.N B.b
  have T {i} (h : i ∈ range B.N) : Trial (B.b i) := by first | exact o.trial i (rg h) | exact o.trial i h
  have O {i j} (h : i ∈ range B.N) (k : j ∈ range B.N) : ∫ x, B.b i x * B.b j x = if i = j then 1 else 0 := by first | exact o.overlap i (rg h) j (rg k) | exact o.overlap i h j k
  have P {i j} (h : i ∈ range B.N) (k : j ∈ range B.N) (d) : ∀ᵐ x, pd (unitOf 0 d) (bb B.b i j) x = pd (unit d) (B.b i) (x 0) * B.b j (x 1) ∧ pd (unitOf 1 d) (bb B.b i j) x = pd (unit d) (B.b j) (x 1) * B.b i (x 0) := by
    have p := Slater.pd_product (φ := ![B.b i, B.b j]) (Fin.forall_fin_two.2 ⟨T h, T k⟩)
    --> p : ∀ (i_1 : Fin (Nat.succ 0).succ) (k : Fin 3), ∀ᵐ (x : Config (Nat.succ 0).succ), pd (unitOf i_1 k) (fun x => ∏ m, ![B.b i, B.b j] m (x m)) x = pd (unit k) (![B.b i, B.b j] i_1) (x i_1) * ∏ m ∈ univ.erase i_1, ![B.b i, B.b j] m (x m)
    filter_upwards [p 0 d, p 1 d] with x a b
    --> x : Config 2
    --> a : pd (unitOf 0 d) (fun x => ∏ m, ![B.b i, B.b j] m (x m)) x = pd (unit d) (![B.b i, B.b j] 0) (x 0) * ∏ m ∈ univ.erase 0, ![B.b i, B.b j] m (x m)
    --> b : pd (unitOf 1 d) (fun x => ∏ m, ![B.b i, B.b j] m (x m)) x = pd (unit d) (![B.b i, B.b j] 1) (x 1) * ∏ m ∈ univ.erase 1, ![B.b i, B.b j] m (x m)
    simp only [Fin.prod_univ_two, show (univ : Finset (Fin 2)).erase 0 = {1} by decide, show (univ : Finset (Fin 2)).erase 1 = {0} by decide, prod_singleton] at a b
    --> a : pd (unitOf 0 d) (fun x => ![B.b i, B.b j] 0 (x 0) * ![B.b i, B.b j] 1 (x 1)) x = … * ![B.b i, B.b j] 1 (x 1)
    --> b : pd (unitOf 1 d) (fun x => ![B.b i, B.b j] 0 (x 0) * ![B.b i, B.b j] 1 (x 1)) x = … * ![B.b i, B.b j] 0 (x 0)
    exact ⟨a, b⟩
  have a (d) : ∫ x, pd (unitOf 0 d) (bb B.b i j) x * pd (unitOf 0 d) (bb B.b k l) x = (∫ x, pd (unit d) (B.b i) x * pd (unit d) (B.b k) x) * ∫ x, B.b j x * B.b l x := by
    rw [← int_two]; apply integral_congr_ae; filter_upwards [P hi hj d, P hk hl d] with x a b; rw [a.1, b.1]; ring
  have b (d) : ∫ x, pd (unitOf 1 d) (bb B.b i j) x * pd (unitOf 1 d) (bb B.b k l) x = (∫ x, B.b i x * B.b k x) * ∫ x, pd (unit d) (B.b j) x * pd (unit d) (B.b l) x := by
    rw [← int_two]; apply integral_congr_ae; filter_upwards [P hi hj d, P hk hl d] with x a b; rw [a.2, b.2]; ring
  have t1 := trial_bb o hi hj; have t2 := trial_bb o hk hl
  --> t1 : Trial (bb B.b i j);  t2 : Trial (bb B.b k l)
  have u : y * ∫ x, vn 1 (x 0) * (bb B.b i j x * bb B.b k l x) = (∫ x, vn y x * (B.b i x * B.b k x)) * ∫ x, B.b j x * B.b l x := by
    rw [← int_two, ← integral_const_mul]; congr 1; ext x; simp only [vn, bb]; push_cast; /-> x : Config 2  ⊢ ↑y * (-(31 * 1) / ‖x 0‖ * (B.b i (x 0) * B.b j (x 1) * (B.b k (x 0) * B.b l (x 1)))) = -(31 * ↑y) / ‖x 0‖ * (B.b i (x 0) * B.b k (x 0)) * (B.b j (x 1) * B.b l (x 1)) -/ ring
  have v : y * ∫ x, vn 1 (x 1) * (bb B.b i j x * bb B.b k l x) = (∫ x, B.b i x * B.b k x) * ∫ x, vn y x * (B.b j x * B.b l x) := by
    rw [← int_two, ← integral_const_mul]; congr 1; ext x; simp only [vn, bb]; push_cast; /-> x : Config 2  ⊢ ↑y * (-(31 * 1) / ‖x 1‖ * (B.b i (x 0) * B.b j (x 1) * (B.b k (x 0) * B.b l (x 1)))) = B.b i (x 0) * B.b k (x 0) * (-(31 * ↑y) / ‖x 1‖ * (B.b j (x 1) * B.b l (x 1))) -/ ring
  rw [form_eq (Sg_w _ _ _) t1 t2, form₁_eq (vn_w _) (T hi) (T hk), form₁_eq (vn_w _) (T hj) (T hl), ← O hi hk, ← O hj hl, Fin.sum_univ_two, Bs.W]
  simp only [a, b, Sg, sys, Matrix.cons_val_zero, Matrix.cons_val_one, Fin.sum_univ_three, add_mul, mul_assoc]
  rw [integral_add (by fun_prop) (by fun_prop), integral_add (by fun_prop) (by fun_prop)]; simp only [integral_const_mul]
  rw [u, v]; rcases hm with rfl | rfl <;> ring
def tn (a : Mat) : SF := fun s t => ten B.N B.b fun i j => a (2 * i + s) (2 * j + t)
def Ov (S : Particles 2) (u : SF) : Mat := fun p q => form S (u (p % 2) (q % 2)) (bb B.b (p / 2) (q / 2))
theorem tn_t (a s t) : Trial (B.tn a s t) := trial_ten B.e.o _
theorem R2 {p} (h : p ∈ B.H.R) : p / 2 ∈ range B.N := by rw [B.HR] at h; have := rg h; /-> h : p ∈ range (2 * B.N);  this : p < 2 * B.N -/ exact gr (by omega)
theorem sum_sp (f : Mat) : ∑ p ∈ B.H.R, ∑ q ∈ B.H.R, f p q = ∑ s ∈ range 2, ∑ t ∈ range 2, ∑ i ∈ range B.N, ∑ j ∈ range B.N, f (2 * i + s) (2 * j + t) := by
  rw [B.HR]; simp only [sum_spin]; sc s _h; /-> s : ℕ;  _h : s ∈ range 2  ⊢ ∑ i ∈ range B.N, ∑ s_1 ∈ range 2, ∑ i_1 ∈ range B.N, f (2 * i + s) (2 * i_1 + s_1) = … -/ exact sum_comm
theorem ip_Ov {S : Particles 2} (w : Weight S.potential) {u : SF} (h : ∀ s t, Trial (u s t)) (a) : B.H.ip (B.Ov S u) a = ∑ s ∈ range 2, ∑ t ∈ range 2, form S (u s t) (B.tn a s t) := by
  rw [Ham.ip, sum_sp]; sc s hs; sc t ht; rw [tn, form_ten w B.e.o _ (h s t)]; simp only [Ov, sp_md hs, sp_md ht]; /-> s : ℕ;  hs : s ∈ range 2;  t : ℕ;  ht : t ∈ range 2  ⊢ ∑ x ∈ range B.N, ∑ x_1 ∈ range B.N, form S (u s t) (bb B.b x x_1) * a (2 * x + s) (2 * x_1 + t) = ∑ i ∈ range B.N, ∑ j ∈ range B.N, a (2 * i + s) (2 * j + t) * form S (u s t) (bb B.b i j) -/ sring
theorem Ov_tn {S : Particles 2} (w : Weight S.potential) (a) {p q} (hp : p ∈ B.H.R) (hq : q ∈ B.H.R) : B.Ov S (B.tn a) p q =
    ∑ r ∈ B.H.R, ∑ s ∈ B.H.R, if p % 2 = r % 2 then if q % 2 = s % 2 then a r s * form S (bb B.b (p / 2) (q / 2)) (bb B.b (r / 2) (s / 2)) else 0 else 0 := by
  rw [Ov, form_comm, tn, form_ten w B.e.o _ (trial_bb B.e.o (B.R2 hp) (B.R2 hq)), sum_sp]
  --> ⊢ ∑ i ∈ range B.N, ∑ j ∈ range B.N, a (2 * i + p % 2) (2 * j + q % 2) * form S (bb B.b (p / 2) (q / 2)) (bb B.b i j) = ∑ s ∈ range 2, ∑ t ∈ range 2, ∑ i ∈ range B.N, ∑ j ∈ range B.N, if p % 2 = (2 * i + s) % 2 then if q % 2 = (2 * j + t) % 2 then a (2 * i + s) (2 * j + t) * form S (bb B.b (p / 2) (q / 2)) (bb B.b ((2 * i + s) / 2) ((2 * j + t) / 2)) else 0 else 0
  have m (p) : p % 2 ∈ range 2 := gr (by omega)
  symm; rw [sum_eq_single_of_mem _ (m p) fun s hs k => by simp only [sp_md hs, k.symm, if_false, sum_const_zero], sum_eq_single_of_mem _ (m q) fun s hs k => by simp only [sp_md hs, k.symm, if_false, ite_self, sum_const_zero]]
  --> ⊢ (∑ i ∈ range B.N, ∑ j ∈ range B.N, if p % 2 = (2 * i + p % 2) % 2 then if q % 2 = (2 * j + q % 2) % 2 then a (2 * i + p % 2) (2 * j + q % 2) * form S (bb B.b (p / 2) (q / 2)) (bb B.b ((2 * i + p % 2) / 2) ((2 * j + q % 2) / 2)) else 0 else 0) = …
  simp only [sp_md (m _), if_true]
theorem Ov0_tn (a) {p q} (hp : p ∈ B.H.R) (hq : q ∈ B.H.R) : B.Ov S0 (B.tn a) p q = a p q := by
  rw [Ov, tn, S0, ov_ten B.e.o _ (rg (B.R2 hp)) (rg (B.R2 hq)), Nat.div_add_mod, Nat.div_add_mod]
theorem Ovg_tn (a) {m : ℝ} (hm : m = 0 ∨ m = 1) (y : ℕ) (c) {p q} (hp : p ∈ B.H.R) (hq : q ∈ B.H.R) : B.Ov (Sg m y c) (B.tn a) p q =
    ∑ r ∈ B.H.R, B.hk y p r * a r q + m * ∑ r ∈ B.H.R, B.hk y q r * a p r + c * B.H.v2 a p q := by
  rw [B.Ov_tn (Sg_w _ _ _) a hp hq]
  --> ⊢ (∑ r ∈ B.H.R, ∑ s ∈ B.H.R, if p % 2 = r % 2 then if q % 2 = s % 2 then a r s * form (Sg m (↑y) c) (bb B.b (p / 2) (q / 2)) (bb B.b (r / 2) (s / 2)) else 0 else 0) = …
  trans ∑ r ∈ B.H.R, ∑ s ∈ B.H.R, ((if q = s then B.hk y p r * a r s else 0) + (if p = r then m * (B.hk y q s * a r s) else 0) + c * (B.H.V p q r s * a r s))
  --> ⊢ … = ∑ r ∈ B.H.R, ∑ s ∈ B.H.R, (((if q = s then B.hk y p r * a r s else 0) + if p = r then m * (B.hk y q s * a r s) else 0) + c * (B.H.V p q r s * a r s))
  · sc r hr; sc s hs; rw [B.form_bb (B.R2 hp) (B.R2 hq) (B.R2 hr) (B.R2 hs) hm, B.HV]
    --> r : ℕ;  hr : r ∈ B.H.R;  s : ℕ;  hs : s ∈ B.H.R
    --> ⊢ (if p % 2 = r % 2 then if q % 2 = s % 2 then a r s * ((form₁ (vn y) (B.b (p / 2)) (B.b (r / 2)) * if q / 2 = s / 2 then 1 else 0) + m * ((if p / 2 = r / 2 then 1 else 0) * form₁ (vn y) (B.b (q / 2)) (B.b (s / 2))) + c * B.W 1 (p / 2) (q / 2) (r / 2) (s / 2)) else 0 else 0) = … + c * (B.Vk 1 p q r s * a r s)
    simp only [hk, Vk, show q = s ↔ q % 2 = s % 2 ∧ q / 2 = s / 2 by omega, show p = r ↔ p % 2 = r % 2 ∧ p / 2 = r / 2 by omega, ite_and]
    --> ⊢ … = ((if q % 2 = s % 2 then if q / 2 = s / 2 then (if p % 2 = r % 2 then form₁ (vn y) (B.b (p / 2)) (B.b (r / 2)) else 0) * a r s else 0 else 0) + if p % 2 = r % 2 then if p / 2 = r / 2 then m * ((if q % 2 = s % 2 then form₁ (vn y) (B.b (q / 2)) (B.b (s / 2)) else 0) * a r s) else 0 else 0) + c * ((if p % 2 = r % 2 then if q % 2 = s % 2 then B.W 1 (p / 2) (q / 2) (r / 2) (s / 2) else 0 else 0) * a r s)
    split_ifs <;> ring
  --> ⊢ ∑ r ∈ B.H.R, ∑ s ∈ B.H.R, (((if q = s then B.hk y p r * a r s else 0) + if p = r then m * (B.hk y q s * a r s) else 0) + c * (B.H.V p q r s * a r s)) = …
  · simp only [sum_add_distrib, sum_ite_irrel, sum_const_zero, sum_ite_eq, hp, hq, if_true, Ham.v2, mul_sum]
theorem _root_.GA.Ham.ip_congr (H : Ham) {a b : Mat} (h : ∀ p ∈ H.R, ∀ q ∈ H.R, a p q = b p q) (c) : H.ip a c = H.ip b c := by
  unfold Ham.ip; sc p hp; sc q hq; /-> p : ℕ;  hp : p ∈ H.R;  q : ℕ;  hq : q ∈ H.R  ⊢ a p q * c p q = b p q * c p q -/ rw [h p hp q hq]
theorem _root_.GA.Ham.ip_T (H : Ham) (a b : Mat) : H.ip (flip a) (flip b) = H.ip a b := sum_comm
theorem ip0 (a b) : B.H.ip (B.Ov S0 (B.tn a)) b = B.H.ip a b := B.H.ip_congr (fun _ hp _ hq => B.Ov0_tn a hp hq) b
theorem ipg (a b) {m : ℝ} (hm : m = 0 ∨ m = 1) : B.H.ip (B.Ov (Sg m 1 m) (B.tn a)) b = B.H.ip (B.H.h1 a) b + m * B.H.ip (B.H.h1 (flip a)) (flip b) + m * B.H.ip (B.H.v2 a) b := by
  rw [← B.H.ip_T (B.H.h1 (flip a))]; simp only [Ham.ip, mul_sum, ← sum_add_distrib]; sc p hp; sc q hq
  --> p : ℕ;  hp : p ∈ B.H.R;  q : ℕ;  hq : q ∈ B.H.R
  --> ⊢ B.Ov (Sg m 1 m) (B.tn a) p q * b p q = B.H.h1 a p q * b p q + m * (flip (B.H.h1 (flip a)) p q * flip (flip b) p q) + m * (B.H.v2 a p q * b p q)
  have := B.Ovg_tn a hm 1 m hp hq; rw [Nat.cast_one] at this; simp only [this, flip, Ham.h1, B.Hh]; /-> this : B.Ov (Sg m 1 m) (B.tn a) p q = ∑ r ∈ B.H.R, B.hk 1 p r * a r q + m * ∑ r ∈ B.H.R, B.hk 1 q r * a p r + m * B.H.v2 a p q  ⊢ (∑ r ∈ B.H.R, B.hk 1 p r * a r q + m * ∑ r ∈ B.H.R, B.hk 1 q r * a p r + m * B.H.v2 a p q) * b p q = (∑ r ∈ B.H.R, B.hk 1 p r * a r q) * b p q + m * ((∑ r ∈ B.H.R, B.hk 1 q r * a p r) * b p q) + m * (B.H.v2 a p q * b p q) -/ ring
def NN (a : Mat) := B.H.ip (B.H.h1 a) a + B.H.ip (B.H.h1 (flip a)) (flip a) + B.H.ip (B.H.v2 a) a + 1980 * B.H.ip a a
theorem nr_NN (a) : ∑ s ∈ range 2, ∑ t ∈ range 2, nr WW (B.tn a s t) ^ 2 ≤ 34 * B.NN a := by
  have := B.ipg a a (.inr rfl); simp only [one_mul] at this
  --> this : B.H.ip (B.Ov (Sg 1 1 1) (B.tn a)) a = B.H.ip (B.H.h1 a) a + B.H.ip (B.H.h1 (flip a)) (flip a) + B.H.ip (B.H.v2 a) a
  rw [NN, ← this, ← B.ip0 a, B.ip_Ov (Sg_w _ _ _) (B.tn_t a), B.ip_Ov S0_b.w (B.tn_t a)]; simp only [mul_sum, ← sum_add_distrib, WW_ok.sq]
  --> ⊢ ∑ x ∈ range 2, ∑ x_1 ∈ range 2, form (sys 1 WW) (B.tn a x x_1) (B.tn a x x_1) ≤ ∑ x ∈ range 2, ∑ i ∈ range 2, 34 * (form (Sg 1 1 1) (B.tn a x i) (B.tn a x i) + 1980 * form S0 (B.tn a x i) (B.tn a x i))
  sl s _h; sl t _h; /-> s : ℕ;  _h✝ : s ∈ range 2;  t : ℕ;  _h : t ∈ range 2  ⊢ form (sys 1 WW) (B.tn a s t) (B.tn a s t) ≤ 34 * (form (Sg 1 1 1) (B.tn a s t) (B.tn a s t) + 1980 * form S0 (B.tn a s t) (B.tn a s t)) -/ exact (hardy2 (B.tn_t a s t)).1
theorem hk_io {p n a} (y) (hp : p < 162) (hn : n < 22) (ha : a < 10) : B.hk y (od p n) (io a) = hin y z p n a := by
  rw [io, B.hk_od y hp hn (ia_lt ha) (ib_lt a), hin]
theorem hk_I (y) {f : ℕ → ℝ} (h : ∀ p ∈ B.H.X, f p = 0) (d : ℕ → ℝ) (k : ∀ x : ℕ → ℝ, 0 ≤ ∑ a ∈ range 10, ∑ b ∈ range 10, x a * ((if a = b then d a else 0) - hin y z (ia a) (ib a) b) * x b) :
    ∑ p ∈ B.H.R, (∑ r ∈ B.H.R, B.hk y p r * f r) * f p ≤ ∑ a ∈ range 10, d a * (f (io a) * f (io a)) := by
  rw [B.sum_RI fun p hp => by rw [h p hp, mul_zero], ← sub_nonneg, ← sum_sub_distrib]; refine (k fun a => f (io a)).trans (le_of_eq ?_)
  --> ⊢ ∑ a ∈ range 10, ∑ b ∈ range 10, f (io a) * ((if a = b then d a else 0) - hin y z (ia a) (ib a) b) * f (io b) = ∑ x ∈ range 10, (d x * (f (io x) * f (io x)) - (∑ r ∈ B.H.R, B.hk y (io x) r * f r) * f (io x))
  sc a ha; rw [B.sum_RI fun p hp => by rw [h p hp, mul_zero]]; simp only [mul_sub, sub_mul, sum_sub_distrib, mul_ite, ite_mul, mul_zero, zero_mul, sum_ite_eq, ha, if_true, sum_mul]
  --> a : ℕ;  ha : a ∈ range 10
  --> ⊢ f (io a) * d a * f (io a) - ∑ x ∈ range 10, f (io a) * hin y z (ia a) (ib a) x * f (io x) = d a * (f (io a) * f (io a)) - ∑ i ∈ range 10, B.hk y (io a) (io i) * f (io i) * f (io a)
  refine congrArg₂ _ (by ring) ?_; sc b hb; rw [← B.hk_io y (ia_lt (rg ha)) (ib_lt a) (rg hb), ← io]; /-> b : ℕ;  hb : b ∈ range 10  ⊢ f (io a) * B.hk y (io a) (io b) * f (io b) = B.hk y (io a) (io b) * f (io b) * f (io a) -/ ring
theorem hf_I {f : ℕ → ℝ} (h : ∀ p ∈ B.H.X, f p = 0) : B.H.hf f f ≤ ∑ a ∈ range 10, (12 + ef 1 z (io a)) * (f (io a) * f (io a)) := by
  rw [Ham.hf, B.Hh]; refine (B.hk_I 1 h _ (F_hup z B.hz)).trans (le_of_eq ?_); sc a ha; /-> a : ℕ;  ha : a ∈ range 10  ⊢ (12 + eps 1 z (lB (ia a)) (ib a)) * (f (io a) * f (io a)) = (12 + ef 1 z (io a)) * (f (io a) * f (io a)) -/ rw [← ef_od 1 (ia_lt (rg ha)) (ib_lt a), ← io]
theorem V_I {a : Mat} (h : ∀ p ∈ B.H.X, ∀ q, a p q = 0) : B.H.ip (B.H.v2 a) a ≤ 34 * B.H.ip a a := by
  have A : 0 ≤ B.H.ip (B.Ov (Sg 0 (0 : ℕ) (-34)) (B.tn a)) a + 578 * B.H.ip a a := by
    rw [← B.ip0 a, B.ip_Ov (Sg_w _ _ _) (B.tn_t a), B.ip_Ov S0_b.w (B.tn_t a), Nat.cast_zero]; simp only [mul_sum, ← sum_add_distrib]
    --> ⊢ 0 ≤ ∑ x ∈ range 2, ∑ x_1 ∈ range 2, (form (Sg 0 0 (-34)) (B.tn a x x_1) (B.tn a x x_1) + 578 * form S0 (B.tn a x x_1) (B.tn a x x_1))
    exact sum_nonneg fun s _ => sum_nonneg fun t _ => (hardy2 (B.tn_t a s t)).2
  let T : Mat := fun p q => ∑ r ∈ B.H.R, B.hk 0 p r * a r q
  rw [B.H.ip_congr (b := T + (-34 : ℝ) • B.H.v2 a) fun p hp q hq => by rw [B.Ovg_tn a (.inl rfl) 0 _ hp hq]; simp [T]] at A
  --> A : 0 ≤ B.H.ip (T + -34 • B.H.v2 a) a + 578 * B.H.ip a a
  have : B.H.ip T a ≤ 578 * B.H.ip a a := by
    rw [← B.H.ip_T, ← B.H.ip_T a, Ham.ip, Ham.ip, mul_sum]; sl q _h
    --> q : ℕ;  _h : q ∈ B.H.R
    --> ⊢ ∑ q_1 ∈ B.H.R, flip T q q_1 * flip a q q_1 ≤ 578 * ∑ q_1 ∈ B.H.R, flip a q q_1 * flip a q q_1
    refine (B.hk_I 0 (f := (a · q)) (fun p hp => h p hp q) _ (F_kin z B.hz)).trans (le_of_eq ?_)
    --> ⊢ ∑ a_1 ∈ range 10, 578.0 * (a (io a_1) q * a (io a_1) q) = 578 * ∑ q_1 ∈ B.H.R, flip a q q_1 * flip a q q_1
    rw [B.sum_RI fun p hp => by simp [flip, h p hp], mul_sum, show (578.0 : ℝ) = 578 by norm_num]; /-> ⊢ ∑ a_1 ∈ range 10, 578 * (a (io a_1) q * a (io a_1) q) = ∑ i ∈ range 10, 578 * (flip a q (io i) * flip a q (io i)) -/ simp only [flip]
  simp only [Ham.ip_add, Ham.ip_add', Ham.ip_smul, Ham.ip_smul'] at A; /-> A : 0 ≤ B.H.ip T a + -34 * B.H.ip (B.H.v2 a) a + 578 * B.H.ip a a -/ linarith
end Bs
end GA
end
end

-- Module NUp
def NUp.Facts : Prop :=
  (∀ «z» : ℕ, «z» < (3 : ℕ) → (∀ «i» : ℕ, «i» < (Numerics.«dtn» «z») → (∀ «a» : ℕ, «a» < («z» + (4 : ℕ)) → (((Numerics.«dto» «z» «i» «a») < (3564 : ℕ)) ∧ (((Numerics.«sdl» (Numerics.«sdi» (Numerics.«dto» «z» «i» «a»))) = (Numerics.«lA» ((Numerics.«dto» «z» «i» «a») / (44 : ℕ)))) ∧ ((Numerics.«sdn» (Numerics.«sdi» (Numerics.«dto» «z» «i» «a»))) = (((Numerics.«dto» «z» «i» «a») / (2 : ℕ)) % (22 : ℕ)))))))) ∧
  (∀ «z» : ℕ, «z» < (3 : ℕ) → (∀ «i» : ℕ, «i» < (Numerics.«dtn» «z») → (((∑ «a» ∈ Finset.range («z» + (4 : ℕ)), (if (((Numerics.«dto» «z» «i» «a») % (2 : ℕ)) = (0 : ℕ)) then (1 : ℕ) else (0 : ℕ))) = ((«z» + (5 : ℕ)) / (2 : ℕ))) ∧ ((∑ «a» ∈ Finset.range («z» + (4 : ℕ)), (if (((Numerics.«dto» «z» «i» «a») % (2 : ℕ)) = (1 : ℕ)) then (1 : ℕ) else (0 : ℕ))) = ((«z» + (4 : ℕ)) / (2 : ℕ)))))) ∧
  (∀ «z» : ℕ, «z» < (3 : ℕ) → ((Numerics.«dtU» «z») < (0 : ℝ))) ∧
  True
section
class FUp : Prop where
  hUp : NUp.Facts
theorem F_dok [FUp] : type_of% ((id FUp.hUp : NUp.Facts).1) := (id FUp.hUp : NUp.Facts).1
theorem F_dsp [FUp] : type_of% ((id FUp.hUp : NUp.Facts).2.1) := (id FUp.hUp : NUp.Facts).2.1
theorem F_dtU [FUp] : type_of% ((id FUp.hUp : NUp.Facts).2.2) := (id FUp.hUp : NUp.Facts).2.2
end

-- Module Upb
section
noncomputable section
namespace GA
open QM QM.CI Finset Real MeasureTheory Filter Topology Numerics
set_option maxHeartbeats 200000
variable [FGap] {z : ℕ}
theorem orb5 {A B n m a b r} (hA : A < 81) (hB : B < 81) (ha : a < 81) (hb : b < 9) (c k) :
    ∫ x : Config 2, kc c x * (orb z A n (x 0) * orb z B m (x 1) * (orb z a k (x 0) * orb z b r (x 1))) =
    ∑ j ∈ range (lA b + 1), an0 A B a b j * ∑ e ∈ range 43, PP z (lA A) n (lA a) k e * ∑ f ∈ range 43, PP z (lA B) m (lA b) r f * JJ (lA B + lA b - 2 * j) (lA A + lA a + e + 2) (lA B + lA b + f + 2) c := by
  refine ((HI.sum (range 43) fun e _ => HI.sum (range 43) fun f _ => (TB (A := A) (B := B) (a := a) (b := b) (α := lA A + lA a + e + 2) (β := lA B + lA b + f + 2) (γ := c)
    (by omega) hB (by omega) hb (by omega) (by omega) (by omega)).mul (PP z (lA A) n (lA a) k e * PP z (lA B) m (lA b) r f)).ae ?_ ?_).2
  --> ⊢ ∀ᵐ (x : Config 2), ∑ i ∈ range 43, ∑ i_1 ∈ range 43, PP z (lA A) n (lA a) k i * PP z (lA B) m (lA b) r i_1 * (Yh A (x 0) * Yh B (x 1) * (Yh a (x 0) * Yh b (x 1)) * Kn (lA A + lA a + i + 2) (lA B + lA b + i_1 + 2) c x) = …
  · filter_upwards [ae_two] with x ⟨p, q, _⟩
    --> x : Config 2;  p : x 0 ≠ 0;  q : x 1 ≠ 0;  right✝ : x 0 ≠ x 1
    have := norm_ne_zero_iff.2 p; have := norm_ne_zero_iff.2 q
    --> this✝ : ‖x 0‖ ≠ 0;  this : ‖x 1‖ ≠ 0
    trans (∑ e ∈ range 43, PP z (lA A) n (lA a) k e * ‖x 0‖ ^ e) * (∑ e ∈ range 43, PP z (lA B) m (lA b) r e * ‖x 1‖ ^ e) *
      (Yh A (x 0) * Yh B (x 1) * (Yh a (x 0) * Yh b (x 1)) * Kn (lA A + lA a + 2) (lA B + lA b + 2) c x)
    --> ⊢ … = ((∑ e ∈ range 43, PP z (lA A) n (lA a) k e * ‖x 0‖ ^ e) * ∑ e ∈ range 43, PP z (lA B) m (lA b) r e * ‖x 1‖ ^ e) * (Yh A (x 0) * Yh B (x 1) * (Yh a (x 0) * Yh b (x 1)) * Kn (lA A + lA a + 2) (lA B + lA b + 2) c x)
    · rw [sum_mul_sum]; simp only [sum_mul]; sc e _h; sc f _h; unfold Kn K1; ring
    --> ⊢ ((∑ e ∈ range 43, PP z (lA A) n (lA a) k e * ‖x 0‖ ^ e) * ∑ e ∈ range 43, PP z (lA B) m (lA b) r e * ‖x 1‖ ^ e) * (… * Kn (lA A + lA a + 2) (lA B + lA b + 2) c x) = …
    rw [PP_eq, PP_eq, orb_Yh (by omega) p, orb_Yh (by omega) p, orb_Yh (by omega) q, orb_Yh (by omega) q]; unfold Kn K1 kc
    have dv {r : ℝ} (h : r ≠ 0) (n : ℕ) : r ^ (n + 2) / r ^ 2 = r ^ n := by rw [pow_add, mul_div_cancel_right₀ _ (pow_ne_zero 2 h)]
    simp only [dv ‹‖x 0‖ ≠ 0›, dv ‹‖x 1‖ ≠ 0›]; ring
  --> ⊢ ∑ i ∈ range 43, ∑ i_1 ∈ range 43, PP z (lA A) n (lA a) k i * PP z (lA B) m (lA b) r i_1 * ∑ k ∈ range (lA b + 1), an0 A B a b k * JJ (lA B + lA b - 2 * k) (lA A + lA a + i + 2) (lA B + lA b + i_1 + 2) c = …
  simp only [mul_sum]; symm; rw [sum_comm]; sc e _h; rw [sum_comm]; sc f _h; sc j _h; /-> e : ℕ;  _h✝¹ : e ∈ range 43;  f : ℕ;  _h✝ : f ∈ range 43;  j : ℕ;  _h : j ∈ range (lA b + 1)  ⊢ an0 A B a b j * (PP z (lA A) n (lA a) k e * (PP z (lA B) m (lA b) r f * …)) = PP z (lA A) n (lA a) k e * PP z (lA B) m (lA b) r f * (an0 A B a b j * JJ (lA B + lA b - 2 * j) (lA A + lA a + e + 2) (lA B + lA b + f + 2) c) -/ ring
structure Bu (z : ℕ) where
  N : ℕ
  b : ℕ → Space → ℝ
  e : Ext 1782 (ob (z + 3)) N b
namespace Bu
variable (B : Bu z)
def W (c i j k l : ℕ) : ℝ := ∫ x, kc c x * (bb B.b i j x * bb B.b k l x)
def Vk (c p q r s : ℕ) : ℝ := if p % 2 = r % 2 ∧ q % 2 = s % 2 then B.W c (p / 2) (q / 2) (r / 2) (s / 2) else 0
theorem Vk_s (c p q r s) : B.Vk c p q r s = B.Vk c r s p q := if_congr (by omega) (by simp only [W, mul_comm]) rfl
theorem Vk_x (c p q r s) : B.Vk c p q r s = B.Vk c q p s r := if_congr (by omega) (by
  rw [W, ← int_swap]; simp [W, kc, bb, mul_comm, norm_sub_rev]) rfl
def hk (y p q : ℕ) : ℝ := if p % 2 = q % 2 then form₁ (vn y) (B.b (p / 2)) (B.b (q / 2)) else 0
def H : Ham := ⟨2 * B.N, B.hk 1, B.Vk 1, fun _ _ => if_congr eq_comm (form₁_comm ..) rfl, B.Vk_s 1, B.Vk_x 1⟩
theorem b_od {p n} (a : p < 162) (b : n < 22) : B.b (od p n / 2) = orb (z + 3) (p / 2) n := by rw [od_div, B.e.orb (by omega) b]
theorem hk_od {p n q m} (y) (hp : p < 162) (hn : n < 22) (hq : q < 162) (hm : m < 22) : B.hk y (od p n) (od q m) = if p = q then hrad y (z + 3) (lB p) n m else 0 := …  -- left out, as it's much like another proof
theorem HR : B.H.R = range (2 * B.N) := by unfold H; rfl
theorem HV : B.H.V = B.Vk 1 := by unfold H; rfl
theorem Hh : B.H.h = B.hk 1 := by unfold H; rfl
theorem form_Q {N up down v} (hN : up + down = N) (hv : v ∈ sector (2 * B.N) spn up down) :
    form (SE N up (Eup z)) (wv N up B.N B.b v) (wv N up B.N B.b v) = dot (2 * B.N) (B.H.op v) v - Eup z * dot (2 * B.N) v v := by
  have tb : TwoBody (SE N up (Eup z)).potential (-Eup z) (vn 1) fun y w => 1 / ‖y - w‖ :=
    { eq := fun x => by
        --> x : Config N
        --> ⊢ (SE N up (Eup z)).potential x = -Eup z + ∑ i, vn 1 (x i) + ∑ i, ∑ j < i, 1 / ‖x i - x j‖
        have : (!₂[0, 0, 0] : Space) = 0 := by ext i; fin_cases i <;> rfl
        simp [SE, sys, molecule, coulomb, nuclei, nuclearRepulsion, vn, this, neg_div]; /-> ⊢ ∑ x_1, ∑ x_2 < x_1, ‖x x_1 - x x_2‖⁻¹ - ∑ x_1, 31 / ‖x x_1‖ - Eup z = -Eup z + -∑ x_1, 31 / ‖x x_1‖ + ∑ x_1, ∑ x_2 < x_1, ‖x x_1 - x x_2‖⁻¹ -/ ring
      symm := fun y w => by rw [norm_sub_rev] }
  rw [element_wave (elements_form (fun _ => rfl) tb) (spinO B.e.o) hN hv hv, show dot (2 * B.N) (B.H.op v) v = _ from B.H.dot_op v v, CI.element, sum_add_distrib, ← sum_div]
  have k (a b c d e : ℝ) (h : b = d) (k : c = e) : -Eup z * a + b + c / 2 = d + e / 2 - Eup z * a := by rw [h, k]; /-> ⊢ -Eup z * a + d + e / 2 = d + e / 2 - Eup z * a -/ ring
  refine k _ _ _ _ _ ?_ ?_
  --> ⊢ ∑ p ∈ range (2 * B.N), ∑ q ∈ range (2 * B.N), (if spn p = spn q then form₁ (vn 1) (sb B.b p) (sb B.b q) else 0) * ((dot (2 * B.N)) ((ann p) v)) ((ann q) v) = ∑ x ∈ B.H.R.powerset, B.H.hf (fun x_1 => (ann x_1) v x) fun x_1 => (ann x_1) v x
  · simp only [Ham.hf, sum_mul, HR, Hh, dot_apply, mul_sum]; symm; rw [sum_rot]; sc p _h; sc q _h; sc K _h; simp only [hk, spn, sb]; ring
  --> ⊢ ∑ p ∈ range (2 * B.N), ∑ q ∈ range (2 * B.N), ∑ r ∈ range (2 * B.N), ∑ s ∈ range (2 * B.N), (if spn p = spn q ∧ spn r = spn s then ∫ (y : Space) (z_1 : Space), (sb B.b p * sb B.b q) y * (sb B.b r * sb B.b s) z_1 * (1 / ‖y - z_1‖) else 0) * ((dot (2 * B.N)) ((ann r) ((ann p) v))) ((ann s) ((ann q) v)) = ∑ i ∈ B.H.R.powerset, B.H.ip (B.H.v2 (pr v i)) (pr v i)
  · simp only [Ham.ip, Ham.v2, sum_mul, HR, HV, dot_apply, mul_sum]; symm; rw [sum_rot]; sc p hp
    --> p : ℕ;  hp : p ∈ range (2 * B.N)  ⊢ (long)
    conv_rhs => rw [sum_comm]
    sc r hr; rw [sum_rot]; sc q hq; sc s hs; sc K _h
    --> r : ℕ;  hr : r ∈ range (2 * B.N);  q : ℕ;  hq : q ∈ range (2 * B.N);  s : ℕ;  hs : s ∈ range (2 * B.N)
    --> K : Finset ℕ;  _h : K ∈ (range (2 * B.N)).powerset
    --> ⊢ B.Vk 1 p r q s * pr v K q s * pr v K p r = … * ((ann r) ((ann p) v) K * (ann s) ((ann q) v) K)
    have t {p} (h : p ∈ range (2 * B.N)) : p / 2 ∈ range B.N := by simp at h ⊢; omega
    have : B.W 1 (p / 2) (r / 2) (q / 2) (s / 2) = ∫ y, ∫ w, (sb B.b p * sb B.b q) y * (sb B.b r * sb B.b s) w * (1 / ‖y - w‖) := by
      rw [W, int_iter (kc_int 1 (trial_bb B.e.o (t hp) (t hr)) (trial_bb B.e.o (t hq) (t hs)))]
      --> ⊢ ∫ (y : Space) (w : Space), kc 1 ![y, w] * (bb B.b (p / 2) (r / 2) ![y, w] * bb B.b (q / 2) (s / 2) ![y, w]) = …
      refine congrArg _ (funext fun y => congrArg _ (funext fun w => ?_)); simp [kc1, bb]; ring
    simp only [Vk, this, pr, spn]; ring

-- Left out here: 11 repetitive declarations (form_bb, tn, Ov, …, ip0).
end Bu
end GA
namespace GA
open QM QM.CI Finset Real MeasureTheory Filter Topology Numerics
def eD (o : ℕ → ℕ) (T : Finset ℕ) : Vec := fun A => if A = T.image o then 1 else 0
theorem ann_eD {o : ℕ → ℕ} (h : StrictMono o) (p T) : ann p (eD o T) = ∑ a ∈ T, (if p = o a then phase a T else 0) • eD o (T.erase a) := by
  ext A; rw [ann_apply]; simp only [Finset.sum_apply, Pi.smul_apply, smul_eq_mul, eD]
  --> A : Finset ℕ
  --> ⊢ (if p ∈ A then 0 else phase p A * if insert p A = image o T then 1 else 0) = ∑ c ∈ T, (if p = o c then phase c T else 0) * if A = image o (T.erase c) then 1 else 0
  by_cases k : p ∈ T.image o
  --> k : p ∈ image o T
  · obtain ⟨a, ha, rfl⟩ := mem_image.1 k
    --> a : ℕ;  ha : a ∈ T;  k : o a ∈ image o T
    --> ⊢ (if o a ∈ A then 0 else phase (o a) A * if insert (o a) A = image o T then 1 else 0) = ∑ c ∈ T, (if o a = o c then phase c T else 0) * …
    rw [sum_eq_single_of_mem a ha (fun b _ n => by simp [h.injective.eq_iff, n.symm]), if_pos rfl]
    --> ⊢ … = phase a T * if A = image o (T.erase a) then 1 else 0
    by_cases e : A = (T.erase a).image o
    --> e : A = image o (T.erase a)
    · have : phase (o a) A = phase a T := by
        rw [e, CI.phase, prod_image h.injective.injOn, CI.phase]; simp only [h.lt_iff_lt]; /-> ⊢ (∏ x ∈ T.erase a, if x < a then -1 else 1) = ∏ q ∈ T, if q < a then -1 else 1 -/ exact prod_erase _ (by simp)
      rw [if_pos e, this, e, image_erase h.injective, if_neg (notMem_erase _ _), if_pos (insert_erase k)]
    --> e : ¬A = image o (T.erase a)
    · rw [if_neg e]; split_ifs with x y <;> try simp
      --> x : o a ∉ A;  y : insert (o a) A = image o T  ⊢ phase (o a) A = 0
      exact absurd (by rw [image_erase h.injective, ← y, erase_insert x]) e
  --> k : p ∉ image o T
  · rw [sum_eq_zero fun a ha => by rw [if_neg fun e : p = o a => k (e ▸ mem_image_of_mem o ha), zero_mul],
      if_neg (fun e : insert p A = T.image o => k (e ▸ mem_insert_self _ _))]; /-> ⊢ (if p ∈ A then 0 else phase p A * 0) = 0 -/ simp
theorem det_bil {ι κ : Type} [DecidableEq κ] (I : Finset ι) (R : Finset κ) (S : Finset (Finset ℕ)) (w : ι → ℝ) (P : ι → κ) (D : ι → Finset ℕ) (h : κ → κ → ℝ)
    (f : Finset ℕ → κ → ℝ) (hf : ∀ K p, f K p = ∑ x ∈ I, if p = P x then if K = D x then w x else 0 else 0) (a : ∀ x ∈ I, P x ∈ R) (b : ∀ x ∈ I, D x ∈ S) :
    ∑ K ∈ S, ∑ p ∈ R, (∑ s ∈ R, h p s * f K s) * f K p = ∑ x ∈ I, ∑ y ∈ I, if D x = D y then w x * w y * h (P x) (P y) else 0 := by
  have k (K) (g : κ → ℝ) : ∑ s ∈ R, g s * f K s = ∑ x ∈ I, if K = D x then g (P x) * w x else 0 := by
    simp only [hf, mul_sum]; rw [sum_comm]; refine sum_congr rfl fun x hx => ?_; /-> x : ι;  hx : x ∈ I  ⊢ (∑ x_1 ∈ R, g x_1 * if x_1 = P x then if K = D x then w x else 0 else 0) = … -/ simp [a x hx]
  simp only [k]; rw [sum_comm]; refine sum_congr rfl fun x hx => ?_
  --> x : ι;  hx : x ∈ I
  --> ⊢ (∑ x_1 ∈ S, if x_1 = D x then (∑ x_2 ∈ I, if x_1 = D x_2 then h (P x) (P x_2) * w x_2 else 0) * w x else 0) = …
  rw [sum_ite_eq', if_pos (b x hx), sum_mul]; refine sum_congr rfl fun y _ => ?_; /-> y : ι;  x✝ : y ∈ I  ⊢ (if D x = D y then h (P x) (P y) * w y else 0) * w x = if D x = D y then w x * w y * h (P x) (P y) else 0 -/ split_ifs <;> ring
def TTu (z a b : ℕ) : Finset ℕ := (range (z + 4)).filter fun x => x ≠ a ∧ x ≠ b
def DDu (z i a b : ℕ) : Finset ℕ := (TTu z a b).image (dto z i)
def dvec (z : ℕ) : Vec := ∑ i ∈ range (dtn z), dtc z i • eD (dto z i) (range (z + 4))
variable {z : ℕ}
theorem dto_mono (z i) : StrictMono (dto z i) := strictMono_nat_of_lt_succ fun a => by
  --> ⊢ dto z i a < dto z i (a + 1)
  unfold dto; rw [sum_range_succ _ (a + 1)]; /-> ⊢ a + ∑ t ∈ range (a + 1), dtd z i t < a + 1 + (∑ x ∈ range (a + 1), dtd z i x + dtd z i (a + 1)) -/ omega
theorem TT9 (hz : z < 3) : TTu z 9 9 = range (z + 4) := by ext; simp [TTu]; /-> ⊢ a✝ < z + 4 → ¬a✝ = 9 -/ omega
theorem TT1 (a) : (range (z + 4)).erase a = TTu z a a := by ext; simp [TTu]; /-> ⊢ ¬a✝ = a ∧ a✝ < z + 4 ↔ a✝ < z + 4 ∧ ¬a✝ = a -/ omega
theorem TT2 (a b) : ((range (z + 4)).erase a).erase b = TTu z a b := by ext; simp [TTu]; /-> ⊢ ¬a✝ = b ∧ ¬a✝ = a ∧ a✝ < z + 4 ↔ a✝ < z + 4 ∧ ¬a✝ = a ∧ ¬a✝ = b -/ omega
theorem ph1_eq (a b) : phase b ((range (z + 4)).erase a) = ph1 z a b := by
  rw [CI.phase, ← filter_ne', prod_filter, ph1]; /-> ⊢ (∏ a_1 ∈ range (z + 4), if a_1 ≠ a then if a_1 < b then -1 else 1 else 1) = ∏ t ∈ range (z + 4), if t ≠ a then if t < b then -1.0 else 1.0 else 1.0 -/ try norm_num
theorem ph1_9 (hz : z < 3) (b) : phase b (range (z + 4)) = ph1 z 9 b := by rw [← ph1_eq, TT1, TT9 hz]
theorem dms_zero (i a b j c d) : dms z i a b j c d = 0 ↔ DDu z i a b ⊆ DDu z j c d := by
  rw [DDu, image_subset_iff, dms, sum_eq_zero_iff]
  --> ⊢ (∀ i_1 ∈ range (z + 4), (if i_1 ≠ a ∧ i_1 ≠ b ∧ (∑ y ∈ range (z + 4), if y ≠ c ∧ y ≠ d ∧ dto z j y = dto z i i_1 then 1 else 0) = 0 then 1 else 0) = 0) ↔ ∀ x ∈ TTu z a b, dto z i x ∈ DDu z j c d
  simp only [sum_eq_zero_iff, DDu, TTu, mem_image, mem_filter, ite_eq_right_iff, one_ne_zero, imp_false]
  --> ⊢ (∀ i_1 ∈ range (z + 4), ¬(i_1 ≠ a ∧ i_1 ≠ b ∧ ∀ i_2 ∈ range (z + 4), ¬(i_2 ≠ c ∧ i_2 ≠ d ∧ dto z j i_2 = dto z i i_1))) ↔ ∀ (x : ℕ), x ∈ range (z + 4) ∧ x ≠ a ∧ x ≠ b → ∃ a, (a ∈ range (z + 4) ∧ a ≠ c ∧ a ≠ d) ∧ dto z j a = dto z i x
  grind
theorem dms_eq (i a b j c d) : dms z i a b j c d = 0 ∧ dms z j c d i a b = 0 ↔ DDu z i a b = DDu z j c d := by
  rw [dms_zero, dms_zero, Subset.antisymm_iff]
theorem dms_g1 (hz : z < 3) {i a b j c d} (h : DDu z i a b = DDu z j c d) : dms z i a b j 9 9 = 0 := by
  rw [dms_zero, h, DDu, DDu, TT9 hz]; /-> ⊢ image (dto z j) (TTu z c d) ⊆ image (dto z j) (range (z + 4)) -/ exact image_subset_image (filter_subset _ _)
theorem dms_g2 {i a b j} (h : dms z i a b j 9 9 = 0) : dms z i 9 9 j 9 9 ≤ 2 := by
  rw [dms, sum_eq_zero_iff] at h
  --> h : ∀ i_1 ∈ range (z + 4), (if i_1 ≠ a ∧ i_1 ≠ b ∧ (∑ y ∈ range (z + 4), if y ≠ 9 ∧ y ≠ 9 ∧ dto z j y = dto z i i_1 then 1 else 0) = 0 then 1 else 0) = 0
  rw [dms, ← card_filter]; refine (card_le_card (t := {a, b}) fun x hx => ?_).trans card_le_two
  --> x : ℕ
  --> hx : x ∈ {i_1 ∈ range (z + 4) | i_1 ≠ 9 ∧ i_1 ≠ 9 ∧ (∑ y ∈ range (z + 4), if y ≠ 9 ∧ y ≠ 9 ∧ dto z j y = dto z i i_1 then 1 else 0) = 0}
  --> ⊢ x ∈ {a, b}
  rw [mem_filter] at hx; have := h x hx.1; by_contra n; simp only [mem_insert, mem_singleton, not_or] at n
  --> hx : x ∈ range (z + 4) ∧ x ≠ 9 ∧ x ≠ 9 ∧ (∑ y ∈ range (z + 4), if y ≠ 9 ∧ y ≠ 9 ∧ dto z j y = dto z i x then 1 else 0) = 0
  --> this : (if x ≠ a ∧ x ≠ b ∧ (∑ y ∈ range (z + 4), if y ≠ 9 ∧ y ≠ 9 ∧ dto z j y = dto z i x then 1 else 0) = 0 then 1 else 0) = 0
  --> n : ¬x = a ∧ ¬x = b  ⊢ False
  rw [if_pos ⟨n.1, n.2, hx.2.2.2⟩] at this; /-> this : 1 = 0 -/ omega
theorem dvec0 (hz : z < 3) (K) : dvec z K = ∑ i ∈ range (dtn z), if K = DDu z i 9 9 then dtc z i else 0 := by
  simp [dvec, eD, DDu, TT9 hz]
theorem dvec1 (hz : z < 3) (K p) : ann p (dvec z) K = ∑ x ∈ range (dtn z) ×ˢ range (z + 4), if p = dto z x.1 x.2 then if K = DDu z x.1 x.2 x.2 then dtc z x.1 * ph1 z 9 x.2 else 0 else 0 := by
  simp only [dvec, map_sum, map_smul, ann_eD (dto_mono _ _), Finset.sum_apply, Pi.smul_apply, smul_eq_mul, sum_product, mul_sum, ph1_9 hz, TT1]
  --> ⊢ ∑ x ∈ range (dtn z), ∑ i ∈ range (z + 4), dtc z x * ((if p = dto z x i then ph1 z 9 i else 0) * eD (dto z x) (TTu z i i) K) = ∑ x ∈ range (dtn z), ∑ x_1 ∈ range (z + 4), if p = dto z x x_1 then if K = DDu z x x_1 x_1 then dtc z x * ph1 z 9 x_1 else 0 else 0
  refine sum_congr rfl fun i _ => sum_congr rfl fun a _ => ?_
  --> i : ℕ;  x✝¹ : i ∈ range (dtn z);  a : ℕ;  x✝ : a ∈ range (z + 4)
  --> ⊢ dtc z i * ((if p = dto z i a then ph1 z 9 a else 0) * eD (dto z i) (TTu z a a) K) = if p = dto z i a then if K = DDu z i a a then dtc z i * ph1 z 9 a else 0 else 0
  by_cases h : K = DDu z i a a <;> simp only [if_pos, h, if_false] <;> simp_all [eD, DDu]
theorem dvec2 (hz : z < 3) (K) (p : ℕ × ℕ) : pr (dvec z) K p.1 p.2 = ∑ x ∈ range (dtn z) ×ˢ range (z + 4) ×ˢ range (z + 4), if p = (dto z x.1 x.2.1, dto z x.1 x.2.2) then if K = DDu z x.1 x.2.1 x.2.2 then dtc z x.1 * ph2 z x.2.1 x.2.2 else 0 else 0 := by
  simp only [pr, dvec, map_sum, map_smul, ann_eD (dto_mono _ _), Finset.sum_apply, Pi.smul_apply, smul_eq_mul, sum_product, mul_sum, ph1_9 hz, TT2, ph1_eq]
  --> ⊢ ∑ x ∈ range (dtn z), ∑ x_1 ∈ range (z + 4), ∑ i ∈ (range (z + 4)).erase x_1, dtc z x * ((if p.1 = dto z x x_1 then ph1 z 9 x_1 else 0) * ((if p.2 = dto z x i then ph1 z x_1 i else 0) * eD (dto z x) (TTu z x_1 i) K)) = ∑ x ∈ range (dtn z), ∑ x_1 ∈ range (z + 4), ∑ x_2 ∈ range (z + 4), if p = (dto z x x_1, dto z x x_2) then if K = DDu z x x_1 x_2 then dtc z x * ph2 z x_1 x_2 else 0 else 0
  refine sum_congr rfl fun i _ => sum_congr rfl fun a _ => ?_
  --> i : ℕ;  x✝¹ : i ∈ range (dtn z);  a : ℕ;  x✝ : a ∈ range (z + 4)
  --> ⊢ ∑ i_1 ∈ (range (z + 4)).erase a, dtc z i * ((if p.1 = dto z i a then ph1 z 9 a else 0) * ((if p.2 = dto z i i_1 then ph1 z a i_1 else 0) * eD (dto z i) (TTu z a i_1) K)) = ∑ x ∈ range (z + 4), if p = (dto z i a, dto z i x) then if K = DDu z i a x then dtc z i * ph2 z a x else 0 else 0
  rw [← filter_ne', sum_filter]; refine sum_congr rfl fun b _ => ?_
  --> b : ℕ;  x✝ : b ∈ range (z + 4)
  --> ⊢ (if b ≠ a then dtc z i * (… * ((if p.2 = dto z i b then ph1 z a b else 0) * eD (dto z i) (TTu z a b) K)) else 0) = if p = (dto z i a, dto z i b) then if K = DDu z i a b then dtc z i * ph2 z a b else 0 else 0
  rw [show eD (dto z i) (TTu z a b) K = if K = DDu z i a b then 1 else 0 from rfl, ph2]
  --> ⊢ (if b ≠ a then dtc z i * (… * (… * if K = DDu z i a b then 1 else 0)) else 0) = if p = (dto z i a, dto z i b) then if K = DDu z i a b then dtc z i * if b = a then 0 else ph1 z 9 a * ph1 z a b else 0 else 0
  simp only [Prod.ext_iff]; /-> ⊢ … = if p.1 = dto z i a ∧ p.2 = dto z i b then … else 0 -/ split_ifs <;> first | omega | simp
variable [FUp]
theorem dto_lt (hz : z < 3) {i a} (hi : i ∈ range (dtn z)) (ha : a ∈ range (z + 4)) : dto z i a ∈ range 3564 :=
  mem_range.2 (F_dok z hz i (mem_range.1 hi) a (mem_range.1 ha)).1
theorem DD_mem (hz : z < 3) {i} (hi : i ∈ range (dtn z)) (a b) : DDu z i a b ⊆ range 3564 :=
  image_subset_iff.2 fun _ h => dto_lt hz hi (mem_filter.1 h).1
theorem dvec_sec (hz : z < 3) : dvec z ∈ sector 3564 (fun p => p % 2) ((z + 5) / 2) ((z + 4) / 2) := by
  refine Submodule.sum_mem _ fun i hi => Submodule.smul_mem _ _ (mem_sector.2 fun A h => ?_)
  --> i : ℕ;  hi : i ∈ range (dtn z);  A : Finset ℕ;  h : eD (dto z i) (range (z + 4)) A ≠ 0
  --> ⊢ A ⊆ range 3564 ∧ #A = (z + 5) / 2 + (z + 4) / 2 ∧ #({p ∈ A | p % 2 = 0}) = (z + 5) / 2 ∧ #({p ∈ A | p % 2 = 1}) = (z + 4) / 2
  obtain rfl : A = (range (z + 4)).image (dto z i) := by simpa [eD] using h
  --> ⊢ image (dto z i) (range (z + 4)) ⊆ range 3564 ∧ #(image (dto z i) (range (z + 4))) = (z + 5) / 2 + (z + 4) / 2 ∧ #({p ∈ image (dto z i) (range (z + 4)) | p % 2 = 0}) = (z + 5) / 2 ∧ #({p ∈ image (dto z i) (range (z + 4)) | p % 2 = 1}) = (z + 4) / 2
  have := F_dsp z hz i (mem_range.1 hi)
  --> this : (∑ a ∈ range (z + 4), if dto z i a % 2 = 0 then 1 else 0) = (z + 5) / 2 ∧ (∑ a ∈ range (z + 4), if dto z i a % 2 = 1 then 1 else 0) = (z + 4) / 2
  simp only [filter_image, card_image_of_injective _ (dto_mono z i).injective]
  --> ⊢ … ∧ #(range (z + 4)) = (z + 5) / 2 + (z + 4) / 2 ∧ #({a ∈ range (z + 4) | dto z i a % 2 = 0}) = (z + 5) / 2 ∧ #({a ∈ range (z + 4) | dto z i a % 2 = 1}) = (z + 4) / 2
  rw [card_filter, card_filter, card_range]
  --> ⊢ … ∧ z + 4 = (z + 5) / 2 + (z + 4) / 2 ∧ (∑ i_1 ∈ range (z + 4), if dto z i i_1 % 2 = 0 then 1 else 0) = (z + 5) / 2 ∧ (∑ i_1 ∈ range (z + 4), if dto z i i_1 % 2 = 1 then 1 else 0) = (z + 4) / 2
  exact ⟨image_subset_iff.2 fun _ h => dto_lt hz hi h, by omega, this⟩
def Dok (p : ℕ) : Prop := p < 3564 ∧ sdl (sdi p) = lA (p / 44) ∧ sdn (sdi p) = p / 2 % 22
theorem dtH_eq (hz : z < 3) (i j) : (if dms z i 9 9 j 9 9 ≤ 2 then dtc z j * dtH z i j else 0) = dtc z j *
    ((∑ a ∈ range (z + 4), ∑ b ∈ range (z + 4), ∑ c ∈ range (z + 4), ∑ d ∈ range (z + 4), if DDu z i a b = DDu z j c d then dte z i a b j c d else 0) - if DDu z i 9 9 = DDu z j 9 9 then Eup z else 0) := by
  by_cases h : dms z i 9 9 j 9 9 ≤ 2
  --> h : dms z i 9 9 j 9 9 ≤ 2
  · rw [if_pos h, dtH]; simp only [dms_eq]; congr 2
    --> ⊢ (∑ x ∈ range (z + 4), ∑ x_1 ∈ range (z + 4), if dms z i x x_1 j 9 9 = 0 then ∑ x_2 ∈ range (z + 4), ∑ x_3 ∈ range (z + 4), if DDu z i x x_1 = DDu z j x_2 x_3 then dte z i x x_1 j x_2 x_3 else 0 else 0) = ∑ a ∈ range (z + 4), …
    refine sum_congr rfl fun a _ => sum_congr rfl fun b _ => ?_
    --> a : ℕ;  x✝¹ : a ∈ range (z + 4);  b : ℕ;  x✝ : b ∈ range (z + 4)
    --> ⊢ (if dms z i a b j 9 9 = 0 then ∑ x ∈ range (z + 4), ∑ x_1 ∈ range (z + 4), if DDu z i a b = DDu z j x x_1 then dte z i a b j x x_1 else 0 else 0) = …
    split_ifs with k; /-> k : dms z i a b j 9 9 = 0  ⊢ (∑ x ∈ range (z + 4), …) = ∑ x ∈ range (z + 4), ∑ x_1 ∈ range (z + 4), if DDu z i a b = DDu z j x x_1 then dte z i a b j x x_1 else 0 -/ rfl
    --> k : ¬dms z i a b j 9 9 = 0
    --> ⊢ 0 = ∑ x ∈ range (z + 4), ∑ x_1 ∈ range (z + 4), if DDu z i a b = DDu z j x x_1 then dte z i a b j x x_1 else 0
    exact (sum_eq_zero fun c _ => sum_eq_zero fun d _ => if_neg fun e => k (dms_g1 hz e)).symm
  --> h : ¬dms z i 9 9 j 9 9 ≤ 2
  · have this (a b c d : ℕ) : ¬DDu z i a b = DDu z j c d := fun e => h (dms_g2 (dms_g1 hz e))
    simp [h, this]
theorem det_main (hz : z < 3) (R : Finset ℕ) (hR : range 3564 ⊆ R) (h : ℕ → ℕ → ℝ) (V : ℕ × ℕ → ℕ × ℕ → ℝ) (hh : ∀ p q, Dok p → Dok q → h p q = hku 1 z p q)
    (hV : ∀ p q r s, Dok p → Dok q → Dok r → Dok s → V (p, q) (r, s) = Vup z p q r s) :
    ∑ K ∈ R.powerset, ∑ p ∈ R, (∑ s ∈ R, h p s * ann s (dvec z) K) * ann p (dvec z) K +
    (∑ K ∈ R.powerset, ∑ p ∈ R ×ˢ R, (∑ s ∈ R ×ˢ R, V p s * pr (dvec z) K s.1 s.2) * pr (dvec z) K p.1 p.2) / 2 - Eup z * ∑ K ∈ R.powerset, dvec z K * dvec z K < 0 := by
  have m {i} (hi : i ∈ range (dtn z)) (a b) := mem_powerset.2 ((DD_mem hz hi a b).trans hR)
  --> m : ∀ {i : ℕ}, i ∈ range (dtn z) → ∀ (a b : ℕ), DDu z i a b ∈ R.powerset
  have e0 := det_bil (range (dtn z)) {()} R.powerset (dtc z) (fun _ => ()) (DDu z · 9 9) (fun _ _ => 1) (fun K _ => dvec z K) (fun K _ => by simp [dvec0 hz]) (by simp) fun _ h => m h _ _
  --> e0 : ∑ K ∈ R.powerset, ∑ p ∈ {()}, (∑ s ∈ {()}, 1 * dvec z K) * dvec z K = ∑ x ∈ range (dtn z), ∑ y ∈ range (dtn z), if DDu z x 9 9 = DDu z y 9 9 then dtc z x * dtc z y * 1 else 0
  simp only [sum_singleton, one_mul] at e0
  --> e0 : ∑ x ∈ R.powerset, dvec z x * dvec z x = …
  rw [e0, det_bil _ R _ _ _ _ h _ (dvec1 hz) (fun x h => hR (dto_lt hz (mem_product.1 h).1 (mem_product.1 h).2)) fun x h => m (mem_product.1 h).1 _ _,
    det_bil _ (R ×ˢ R) _ _ _ _ V _ (dvec2 hz) (fun x h => by
      --> hh : ∀ (p q : ℕ), Dok p → Dok q → h✝ p q = hku 1 z p q;  x : ℕ × ℕ × ℕ
      --> h : x ∈ range (dtn z) ×ˢ range (z + 4) ×ˢ range (z + 4)
      --> ⊢ (dto z x.1 x.2.1, dto z x.1 x.2.2) ∈ R ×ˢ R
      simp only [mem_product] at h ⊢; exact ⟨hR (dto_lt hz h.1 h.2.1), hR (dto_lt hz h.1 h.2.2)⟩) fun x h => m (mem_product.1 h).1 _ _]
  refine lt_of_eq_of_lt ?_ (F_dtU.1 z hz)
  simp only [sum_product (range (dtn z))]
  rw [dtU, sum_div, mul_sum, ← sum_add_distrib, ← sum_sub_distrib]; refine sum_congr rfl fun i hi => ?_
  --> i : ℕ;  hi : i ∈ range (dtn z)  ⊢ (long)
  rw [dtR, if_pos (mem_range.1 hi), sum_comm, sum_comm (s := _ ×ˢ _), sum_div, mul_sum, mul_sum, ← sum_add_distrib, ← sum_sub_distrib]; refine sum_congr rfl fun j hj => ?_
  --> j : ℕ;  hj : j ∈ range (dtn z)  ⊢ (long)
  have ok {i a} (hi : i ∈ range (dtn z)) (ha : a ∈ range (z + 4)) : Dok (dto z i a) := F_dok z hz i (mem_range.1 hi) a (mem_range.1 ha)
  rw [dtH_eq hz, ← mul_assoc, mul_sub]; congr 1; swap; /-> ⊢ (Eup z * if DDu z i 9 9 = DDu z j 9 9 then dtc z i * dtc z j * 1 else 0) = dtc z i * dtc z j * if DDu z i 9 9 = DDu z j 9 9 then Eup z else 0 -/ split_ifs <;> ring
  simp only [sum_product]
  rw [sum_div, mul_sum, ← sum_add_distrib]; refine sum_congr rfl fun a ha => ?_
  --> a : ℕ;  ha : a ∈ range (z + 4)  ⊢ (long)
  trans ∑ b ∈ range (z + 4), ∑ c ∈ range (z + 4), ∑ d ∈ range (z + 4), ((if b = a then if d = c then if DDu z i a a = DDu z j c c then dtc z i * ph1 z 9 a * (dtc z j * ph1 z 9 c) * h (dto z i a) (dto z j c) else 0 else 0 else 0) +
    (if DDu z i a b = DDu z j c d then dtc z i * ph2 z a b * (dtc z j * ph2 z c d) * V (dto z i a, dto z i b) (dto z j c, dto z j d) else 0) / 2)
  · simp only [sum_add_distrib, sum_div]; congr 1
    --> ⊢ (∑ x ∈ range (z + 4), if DDu z i a a = DDu z j x x then dtc z i * ph1 z 9 a * (dtc z j * ph1 z 9 x) * h (dto z i a) (dto z j x) else 0) = ∑ x ∈ range (z + 4), ∑ x_1 ∈ range (z + 4), ∑ x_2 ∈ range (z + 4), if x = a then if x_2 = x_1 then if DDu z i a a = DDu z j x_1 x_1 then dtc z i * ph1 z 9 a * (dtc z j * ph1 z 9 x_1) * h (dto z i a) (dto z j x_1) else 0 else 0 else 0
    rw [sum_eq_single_of_mem (f := fun b => ∑ c ∈ range (z + 4), ∑ d ∈ range (z + 4), _) a ha (fun b _ n => by simp [n])]
    --> ⊢ … = ∑ c ∈ range (z + 4), ∑ d ∈ range (z + 4), if a = a then if d = c then if DDu z i a a = DDu z j c c then dtc z i * ph1 z 9 a * (dtc z j * ph1 z 9 c) * h (dto z i a) (dto z j c) else 0 else 0 else 0
    refine sum_congr rfl fun c hc => ?_; /-> c : ℕ;  hc : c ∈ range (z + 4)  ⊢ (if DDu z i a a = DDu z j c c then … else 0) = ∑ d ∈ range (z + 4), if a = a then if d = c then if DDu z i a a = DDu z j c c then dtc z i * ph1 z 9 a * (dtc z j * ph1 z 9 c) * h (dto z i a) (dto z j c) else 0 else 0 else 0 -/ simp only [if_true, sum_ite_eq', hc]
  simp only [mul_sum]; refine sum_congr rfl fun b hb => sum_congr rfl fun c hc => sum_congr rfl fun d hd => ?_
  --> b : ℕ;  hb : b ∈ range (z + 4);  c : ℕ;  hc : c ∈ range (z + 4);  d : ℕ;  hd : d ∈ range (z + 4)
  --> ⊢ (if b = a then if d = c then if DDu z i a a = DDu z j c c then dtc z i * ph1 z 9 a * (dtc z j * ph1 z 9 c) * h (dto z i a) (dto z j c) else 0 else 0 else 0) + (if DDu z i a b = DDu z j c d then dtc z i * ph2 z a b * (dtc z j * ph2 z c d) * V (dto z i a, dto z i b) (dto z j c, dto z j d) else 0) / 2 = dtc z i * dtc z j * if DDu z i a b = DDu z j c d then dte z i a b j c d else 0
  rw [dte, hh _ _ (ok hi ha) (ok hj hc), hV _ _ _ _ (ok hi ha) (ok hi hb) (ok hj hc) (ok hj hd)]
  by_cases x : b = a <;> by_cases y : d = c <;> simp only [x, y, if_true, if_false, and_self, and_false, false_and] <;> split_ifs <;> ring
end GA
end
end

-- Module Up
section
noncomputable section
namespace GA
open QM QM.CI Finset Real MeasureTheory Filter Topology Numerics
set_option maxHeartbeats 200000
variable [FGap] {z : ℕ}
namespace Bu
variable (B : Bu z)
theorem od_ex (p) : p = od (2 * (p / 44) + p % 2) (p / 2 % 22) := by unfold od; /-> ⊢ p = 2 * (22 * ((2 * (p / 44) + p % 2) / 2) + p / 2 % 22) + (2 * (p / 44) + p % 2) % 2 -/ omega
theorem b_ok {p} (h : p < 3564) : B.b (p / 2) = orb (z + 3) (p / 44) (p / 2 % 22) := by
  rw [← B.e.orb (by omega) (by omega)]; congr 1; /-> ⊢ p / 2 = 22 * (p / 44) + p / 2 % 22 -/ omega
theorem hk_ok (y) {p q} (a : p < 3564) (b : q < 3564) : B.hk y p q = hku y z p q := by
  conv_lhs => rw [od_ex p, od_ex q]
  --> ⊢ B.hk y (od (2 * (p / 44) + p % 2) (p / 2 % 22)) (od (2 * (q / 44) + q % 2) (q / 2 % 22)) = hku y z p q
  rw [B.hk_od y (by omega) (by omega) (by omega) (by omega), hku, lB, show (2 * (p / 44) + p % 2) / 2 = p / 44 by omega]
  --> ⊢ (if 2 * (p / 44) + p % 2 = 2 * (q / 44) + q % 2 then hrad y (z + 3) (lA (p / 44)) (p / 2 % 22) (q / 2 % 22) else 0) = if p % 2 = q % 2 ∧ p / 44 = q / 44 then hrad y (z + 3) (lA (p / 44)) (p / 2 % 22) (q / 2 % 22) else 0
  exact if_congr (by omega) rfl rfl
theorem W_ok {p q r s} (a : Dok p) (b : Dok q) (c : Dok r) (d : Dok s) (h : s < 396) : B.Vk 1 p q r s = Wlo z p q r s := by
  obtain ⟨a, a1, a2⟩ := a; obtain ⟨b, b1, b2⟩ := b; obtain ⟨c, c1, c2⟩ := c; obtain ⟨d, d1, d2⟩ := d
  --> a : p < 3564;  a1 : sdl (sdi p) = lA (p / 44);  a2 : sdn (sdi p) = p / 2 % 22;  b : q < 3564
  --> b1 : sdl (sdi q) = lA (q / 44);  b2 : sdn (sdi q) = q / 2 % 22;  c : r < 3564
  --> c1 : sdl (sdi r) = lA (r / 44);  c2 : sdn (sdi r) = r / 2 % 22;  d : s < 3564
  --> d1 : sdl (sdi s) = lA (s / 44);  d2 : sdn (sdi s) = s / 2 % 22
  rw [Vk, Wlo]; refine if_congr Iff.rfl ?_ rfl
  --> ⊢ B.W 1 (p / 2) (q / 2) (r / 2) (s / 2) = ∑ k ∈ range (lA (s / 44) + 1), anu (p / 44) (q / 44) (r / 44) (s / 44) k * R4u (sdi p) (sdi q) (sdi r) (sdi s) z k
  simp only [W, bb, B.b_ok a, B.b_ok b, B.b_ok c, B.b_ok d]
  --> ⊢ ∫ (x : Config 2), kc 1 x * (orb (z + 3) (p / 44) (p / 2 % 22) (x 0) * orb (z + 3) (q / 44) (q / 2 % 22) (x 1) * (orb (z + 3) (r / 44) (r / 2 % 22) (x 0) * orb (z + 3) (s / 44) (s / 2 % 22) (x 1))) = …
  rw [orb5 (by omega) (by omega) (by omega) (by omega)]; sc k hk
  --> k : ℕ;  hk : k ∈ range (lA (s / 44) + 1)
  --> ⊢ an0 (p / 44) (q / 44) (r / 44) (s / 44) k * ∑ e ∈ range 43, PP (z + 3) (lA (p / 44)) (p / 2 % 22) (lA (r / 44)) (r / 2 % 22) e * ∑ f ∈ range 43, PP (z + 3) (lA (q / 44)) (q / 2 % 22) (lA (s / 44)) (s / 2 % 22) f * JJ (lA (q / 44) + lA (s / 44) - 2 * k) (lA (p / 44) + lA (r / 44) + e + 2) (lA (q / 44) + lA (s / 44) + f + 2) 1 = …
  have : ¬lA (s / 44) < k := by have := rg hk; /-> this : k < lA (s / 44) + 1 -/ omega
  simp only [anu, R4u, PJu, a1, a2, b1, b2, c1, c2, d1, d2, if_neg this]
def Vb (p r : ℕ × ℕ) : ℝ := if (396 ≤ p.1 ∧ 396 ≤ p.2) ∧ (396 ≤ r.1 ∧ 396 ≤ r.2) then (if p.2 = r.2 then B.hk 0 p.1 r.1 / 34 + (if p.1 = r.1 then 17 else 0) else 0) else B.Vk 1 p.1 p.2 r.1 r.2
theorem Vb_ok (p q r s) (a : Dok p) (b : Dok q) (c : Dok r) (d : Dok s) : B.Vb (p, q) (r, s) = Vup z p q r s := by
  rw [Vup, Vb, show (17.0 : ℝ) = 17 by norm_num]; dsimp only
  --> ⊢ (if (396 ≤ p ∧ 396 ≤ q) ∧ 396 ≤ r ∧ 396 ≤ s then if q = s then B.hk 0 p r / 34 + if p = r then 17 else 0 else 0 else B.Vk 1 p q r s) = if s < 396 then Wlo z p q r s else if r < 396 then Wlo z q p s r else if q < 396 then Wlo z r s p q else if p < 396 then Wlo z s r q p else if q = s then hku 0 z p r / 34 + if p = r then 17 else 0 else 0
  by_cases h : s < 396; /-> h : s < 396 -/ rw [if_pos h, if_neg (by omega), B.W_ok a b c d h]
  --> h : ¬s < 396
  by_cases i : r < 396; /-> i : r < 396 -/ rw [if_neg h, if_pos i, if_neg (by omega), B.Vk_x, B.W_ok b a d c i]
  --> i : ¬r < 396
  by_cases j : q < 396; /-> j : q < 396 -/ rw [if_neg h, if_neg i, if_pos j, if_neg (by omega), B.Vk_s, B.W_ok c d a b j]
  --> j : ¬q < 396
  by_cases k : p < 396; /-> k : p < 396 -/ rw [if_neg h, if_neg i, if_neg j, if_pos k, if_neg (by omega), B.Vk_s, B.Vk_x, B.W_ok d c b a k]
  --> k : ¬p < 396
  rw [if_neg h, if_neg i, if_neg j, if_neg k, if_pos (by omega), B.hk_ok 0 a.1 c.1]
theorem V_kin (a : Mat) : 0 ≤ ∑ p ∈ B.H.R, ∑ q ∈ B.H.R, (∑ r ∈ B.H.R, ∑ s ∈ B.H.R, ((if q = s then B.hk 0 p r / 34 + (if p = r then 17 else 0) else 0) - B.Vk 1 p q r s) * a r s) * a p q := by
  have A : 0 ≤ B.H.ip (B.Ov (Sg 0 (0 : ℕ) (-34)) (B.tn a)) a + 578 * B.H.ip a a := by
    rw [← B.ip0 a, B.ip_Ov (Sg_w _ _ _) (B.tn_t a), B.ip_Ov S0_b.w (B.tn_t a), Nat.cast_zero]; simp only [mul_sum, ← sum_add_distrib]
    --> ⊢ 0 ≤ ∑ x ∈ range 2, ∑ x_1 ∈ range 2, (form (Sg 0 0 (-34)) (B.tn a x x_1) (B.tn a x x_1) + 578 * form S0 (B.tn a x x_1) (B.tn a x x_1))
    exact sum_nonneg fun s _ => sum_nonneg fun t _ => (hardy2 (B.tn_t a s t)).2
  refine (div_nonneg A (show (0 : ℝ) ≤ 34 by norm_num)).trans_eq ?_
  --> ⊢ (B.H.ip (B.Ov (Sg 0 (↑0) (-34)) (B.tn a)) a + 578 * B.H.ip a a) / 34 = …
  simp only [Ham.ip]; rw [mul_sum, ← sum_add_distrib, sum_div]; sc p hp; rw [mul_sum, ← sum_add_distrib, sum_div]; sc q hq
  --> p : ℕ;  hp : p ∈ B.H.R;  q : ℕ;  hq : q ∈ B.H.R
  --> ⊢ (B.Ov (Sg 0 (↑0) (-34)) (B.tn a) p q * a p q + 578 * (a p q * a p q)) / 34 = …
  rw [B.Ovg_tn a (.inl rfl) 0 _ hp hq]
  --> ⊢ ((∑ r ∈ B.H.R, B.hk 0 p r * a r q + 0 * ∑ r ∈ B.H.R, B.hk 0 q r * a p r + -34 * B.H.v2 a p q) * a p q + 578 * (a p q * a p q)) / 34 = …
  simp only [sub_mul _ (B.Vk _ _ _ _ _), sum_sub_distrib, ite_mul, zero_mul, sum_ite_eq, hp, hq, if_true, add_mul (_ / _), sum_add_distrib, Ham.v2, HV, div_mul_eq_mul_div, ← sum_div]
  --> ⊢ ((∑ r ∈ B.H.R, B.hk 0 p r * a r q + 0 + -34 * ∑ x ∈ B.H.R, ∑ x_1 ∈ B.H.R, B.Vk 1 p q x x_1 * a x x_1) * a p q + 578 * (a p q * a p q)) / 34 = ((∑ i ∈ B.H.R, B.hk 0 p i * a i q) / 34 + 17 * a p q - ∑ x ∈ B.H.R, ∑ x_1 ∈ B.H.R, B.Vk 1 p q x x_1 * a x x_1) * a p q
  ring
theorem Vb_le (a : Mat) : B.H.ip (B.H.v2 a) a ≤ ∑ p ∈ B.H.R ×ˢ B.H.R, (∑ s ∈ B.H.R ×ˢ B.H.R, B.Vb p s * a s.1 s.2) * a p.1 p.2 := by
  refine sub_nonneg.1 ((B.V_kin fun p q => if 396 ≤ p ∧ 396 ≤ q then a p q else 0).trans_eq ?_)
  --> ⊢ (∑ p ∈ B.H.R, ∑ q ∈ B.H.R, (∑ r ∈ B.H.R, ∑ s ∈ B.H.R, ((if q = s then B.hk 0 p r / 34 + if p = r then 17 else 0 else 0) - B.Vk 1 p q r s) * if 396 ≤ r ∧ 396 ≤ s then a r s else 0) * if 396 ≤ p ∧ 396 ≤ q then a p q else 0) = … - B.H.ip (B.H.v2 a) a
  simp only [sum_product, Ham.ip, Ham.v2, sum_mul, ← sum_sub_distrib, HV, Vb]; sc p _h; sc q _h; sc r _h; sc s _h
  --> p : ℕ;  _h✝² : p ∈ B.H.R;  q : ℕ;  _h✝¹ : q ∈ B.H.R;  r : ℕ;  _h✝ : r ∈ B.H.R;  s : ℕ;  _h : s ∈ B.H.R
  --> ⊢ ((… * …) * …) = (if (396 ≤ p ∧ 396 ≤ q) ∧ 396 ≤ r ∧ 396 ≤ s then if q = s then B.hk 0 p r / 34 + if p = r then 17 else 0 else 0 else B.Vk 1 p q r s) * a r s * a p q - B.Vk 1 p q r s * a r s * a p q
  by_cases x : 396 ≤ p ∧ 396 ≤ q <;> by_cases y : 396 ≤ r ∧ 396 ≤ s <;> simp only [x, y, and_self, and_false, false_and, if_true, if_false] <;> ring
include B in
theorem upper [FUp] (hz : z < 3) : (molecule (z + 4) ((z + 5) / 2) nuclei).groundEnergy < Eup z := by
  have hN : (z + 5) / 2 + (z + 4) / 2 = z + 4 := by omega
  have hR : range 3564 ⊆ range (2 * B.N) := range_mono (by have := B.e.le; omega)
  have hv : dvec z ∈ sector (2 * B.N) spn ((z + 5) / 2) ((z + 4) / 2) := mem_sector.2 fun A h =>
    have k := mem_sector.1 (dvec_sec hz) A h
    ⟨k.1.trans hR, k.2⟩
  have m := det_main hz B.H.R hR (B.hk 1) B.Vb (fun p q a b => B.hk_ok 1 a.1 b.1) B.Vb_ok
  --> m : ∑ K ∈ B.H.R.powerset, ∑ p ∈ B.H.R, (∑ s ∈ B.H.R, B.hk 1 p s * (ann s) (dvec z) K) * (ann p) (dvec z) K + (∑ K ∈ B.H.R.powerset, ∑ p ∈ B.H.R ×ˢ B.H.R, (∑ s ∈ B.H.R ×ˢ B.H.R, B.Vb p s * pr (dvec z) K s.1 s.2) * pr (dvec z) K p.1 p.2) / 2 - Eup z * ∑ K ∈ B.H.R.powerset, dvec z K * dvec z K < 0
  generalize dvec z = v at *
  --> v : Vec;  hv : v ∈ sector (2 * B.N) spn ((z + 5) / 2) ((z + 4) / 2)
  --> m : ∑ K ∈ B.H.R.powerset, ∑ p ∈ B.H.R, (∑ s ∈ B.H.R, B.hk 1 p s * (ann s) v K) * (ann p) v K + (∑ K ∈ B.H.R.powerset, ∑ p ∈ B.H.R ×ˢ B.H.R, (∑ s ∈ B.H.R ×ˢ B.H.R, B.Vb p s * pr v K s.1 s.2) * pr v K p.1 p.2) / 2 - Eup z * ∑ K ∈ B.H.R.powerset, v K * v K < 0
  have o : SpinOrbitals (2 * B.N) spn (sb B.b) := spinO B.e.o
  have T : Trial (wv (z + 4) ((z + 5) / 2) B.N B.b v) := trial_wave o
  refine (regular_molecule _ _ _).groundEnergy_lt ((smoothable_pauli _).admits T pauli_wave) ?_
  --> ⊢ ….energy (wv (z + 4) ((z + 5) / 2) B.N B.b v) < Eup z * ∫ (x : Config (z + 4)), wv (z + 4) ((z + 5) / 2) B.N B.b v x ^ 2
  have := B.form_Q hN hv
  --> this : form (SE (z + 4) ((z + 5) / 2) (Eup z)) (wv (z + 4) ((z + 5) / 2) B.N B.b v) (wv (z + 4) ((z + 5) / 2) B.N B.b v) = ((dot (2 * B.N)) (B.H.op v)) v - Eup z * ((dot (2 * B.N)) v) v
  rw [SE_form T T, form_self, overlap_wave o hN hv hv, show dot (2 * B.N) (B.H.op v) v = _ from B.H.dot_op v v, sum_add_distrib, ← sum_div] at this
  --> this : (molecule (z + 4) ((z + 5) / 2) nuclei).energy … - Eup z * ((dot (2 * B.N)) v) v = (∑ x ∈ B.H.R.powerset, B.H.hf (fun x_1 => (ann x_1) v x) fun x_1 => (ann x_1) v x) + (∑ i ∈ B.H.R.powerset, B.H.ip (B.H.v2 (pr v i)) (pr v i)) / 2 - Eup z * ((dot (2 * B.N)) v) v
  simp only [sq]; rw [overlap_wave o hN hv hv]
  --> ⊢ … < Eup z * ((dot (2 * B.N)) v) v
  have d : dot (2 * B.N) v v = ∑ K ∈ B.H.R.powerset, v K * v K := dot_apply _ _
  have l := sum_le_sum (s := B.H.R.powerset) fun K _ => B.Vb_le (pr v K)
  --> l : ∑ i ∈ B.H.R.powerset, B.H.ip (B.H.v2 (pr v i)) (pr v i) ≤ ∑ i ∈ B.H.R.powerset, ∑ p ∈ B.H.R ×ˢ B.H.R, (∑ s ∈ B.H.R ×ˢ B.H.R, B.Vb p s * pr v i s.1 s.2) * pr v i p.1 p.2
  simp only [Ham.hf, Hh] at this; rw [← d] at m
  --> m : … - Eup z * ((dot (2 * B.N)) v) v < 0
  --> this : … = ∑ x ∈ B.H.R.powerset, ∑ x_1 ∈ B.H.R, (∑ x_2 ∈ B.H.R, B.hk 1 x_1 x_2 * (ann x_2) v x) * (ann x_1) v x + … - Eup z * ((dot (2 * B.N)) v) v
  linarith
end Bu
theorem upperE [FUp] (hz : z < 3) : (molecule (z + 4) ((z + 5) / 2) nuclei).groundEnergy < Eup z :=
  Bu.upper ⟨1782, ob (z + 3), ⟨ob_on _, le_rfl, fun _ _ => rfl⟩⟩ hz
end GA
end
end

-- Module Main
def Main.Facts : Prop :=
  ((4.190162 : ℝ) < (((Numerics.«En» (0 : ℕ)) + (Numerics.«En» (2 : ℕ))) - ((2 : ℝ) * (Numerics.«Eup» (1 : ℕ))))) ∧
  ((((Numerics.«Eup» (0 : ℕ)) + (Numerics.«Eup» (2 : ℕ))) - ((2 : ℝ) * (Numerics.«En» (1 : ℕ)))) < (4.901914 : ℝ)) ∧
  True
theorem Facts.NAng (h : _root_.Facts) : NAng.Facts :=
  ⟨h.1, h.2.1, h.2.2.1, h.2.2.2.1, h.2.2.2.2.1, h.2.2.2.2.2.1, h.2.2.2.2.2.2.1, h.2.2.2.2.2.2.2.1, trivial⟩
theorem Facts.NOrb (h : _root_.Facts) : NOrb.Facts := …  -- left out, as it's much like another proof
theorem Facts.NMask (h : _root_.Facts) : NMask.Facts :=
  ⟨h.2.2.2.2.2.2.2.2.2.2.2.2.2.2.2.2.1, h.2.2.2.2.2.2.2.2.2.2.2.2.2.2.2.2.2.1, h.2.2.2.2.2.2.2.2.2.2.2.2.2.2.2.2.2.2.1, h.2.2.2.2.2.2.2.2.2.2.2.2.2.2.2.2.2.2.2.1, h.2.2.2.2.2.2.2.2.2.2.2.2.2.2.2.2.2.2.2.2.1, trivial⟩
theorem Facts.NHyl (h : _root_.Facts) : NHyl.Facts :=
  ⟨h.2.2.2.2.2.2.2.2.2.2.2.2.2.2.2.2.2.2.2.2.2.1, h.2.2.2.2.2.2.2.2.2.2.2.2.2.2.2.2.2.2.2.2.2.2.1, h.2.2.2.2.2.2.2.2.2.2.2.2.2.2.2.2.2.2.2.2.2.2.2.1, h.2.2.2.2.2.2.2.2.2.2.2.2.2.2.2.2.2.2.2.2.2.2.2.2.1, trivial⟩
theorem Facts.NGap (h : _root_.Facts) : NGap.Facts := …  -- left out, as it's much like another proof
theorem Facts.NLow (h : _root_.Facts) : NLow.Facts :=
  ⟨h.2.2.2.2.2.2.2.2.2.2.2.2.2.2.2.2.2.2.2.2.2.2.2.2.2.2.2.2.1, h.2.2.2.2.2.2.2.2.2.2.2.2.2.2.2.2.2.2.2.2.2.2.2.2.2.2.2.2.2.1, trivial⟩
theorem Facts.NUp (h : _root_.Facts) : NUp.Facts :=
  ⟨h.2.2.2.2.2.2.2.2.2.2.2.2.2.2.2.2.2.2.2.2.2.2.2.2.2.2.2.2.2.2.1, h.2.2.2.2.2.2.2.2.2.2.2.2.2.2.2.2.2.2.2.2.2.2.2.2.2.2.2.2.2.2.2.1, h.2.2.2.2.2.2.2.2.2.2.2.2.2.2.2.2.2.2.2.2.2.2.2.2.2.2.2.2.2.2.2.2.1, trivial⟩
theorem Facts.Main (h : _root_.Facts) : Main.Facts := …  -- left out, as it's much like another proof
section
theorem main : Facts → Claim (4.190162) ∧ ¬Claim (4.901914) := by
  intro h
  --> h : Facts
  have : FLow := { hAng := h.NAng, hOrb := h.NOrb, hMask := h.NMask, hHyl := h.NHyl, hGap := h.NGap, hLow := h.NLow }
  have : FUp := { hUp := h.NUp }
  obtain ⟨a, b, -⟩ := h.Main
  --> a : 4.190162 < Numerics.En 0 + Numerics.En 2 - 2 * Numerics.Eup 1
  --> b : Numerics.Eup 0 + Numerics.Eup 2 - 2 * Numerics.En 1 < 4.901914
  have U := fun z (hz : z < 3) => GA.upperE hz
  --> U : ∀ z < 3, (molecule (z + 4) ((z + 5) / 2) nuclei).groundEnergy < Numerics.Eup z
  have u0 : (molecule 4 2 nuclei).groundEnergy < _ := U 0 (by omega)
  --> u0 : (molecule 4 2 nuclei).groundEnergy < Numerics.Eup 0
  have u1 : (molecule 5 3 nuclei).groundEnergy < _ := U 1 (by omega)
  --> u1 : (molecule 5 3 nuclei).groundEnergy < Numerics.Eup 1
  have u2 : (molecule 6 3 nuclei).groundEnergy < _ := U 2 (by omega)
  --> u2 : (molecule 6 3 nuclei).groundEnergy < Numerics.Eup 2
  have l0 : _ ≤ (molecule 4 2 nuclei).groundEnergy := GA.lowerE (z := 0) (by omega)
  --> l0 : Numerics.En 0 ≤ (molecule 4 2 nuclei).groundEnergy
  have l1 : _ ≤ (molecule 5 3 nuclei).groundEnergy := GA.lowerE (z := 1) (by omega)
  --> l1 : Numerics.En 1 ≤ (molecule 5 3 nuclei).groundEnergy
  have l2 : _ ≤ (molecule 6 3 nuclei).groundEnergy := GA.lowerE (z := 2) (by omega)
  --> l2 : Numerics.En 2 ≤ (molecule 6 3 nuclei).groundEnergy
  unfold Claim quantity
  --> ⊢ 4.190162 ≤ (molecule 4 2 nuclei).groundEnergy + (molecule 6 3 nuclei).groundEnergy - 2 * (molecule 5 3 nuclei).groundEnergy ∧ ¬4.901914 ≤ (molecule 4 2 nuclei).groundEnergy + (molecule 6 3 nuclei).groundEnergy - 2 * (molecule 5 3 nuclei).groundEnergy
  constructor
  --> ⊢ 4.190162 ≤ (molecule 4 2 nuclei).groundEnergy + (molecule 6 3 nuclei).groundEnergy - 2 * (molecule 5 3 nuclei).groundEnergy
  · linarith
  --> ⊢ ¬4.901914 ≤ (molecule 4 2 nuclei).groundEnergy + (molecule 6 3 nuclei).groundEnergy - 2 * (molecule 5 3 nuclei).groundEnergy
  · intro k; /-> k : 4.901914 ≤ (molecule 4 2 nuclei).groundEnergy + (molecule 6 3 nuclei).groundEnergy - 2 * (molecule 5 3 nuclei).groundEnergy  ⊢ False -/ linarith
end
```
